# Entropy of an ice model with sources and sinks on the cubic lattice: a lower bound proved in Lean

## Problem

Each bond of the cubic lattice carries an arrow. At each site, either three arrows point out and three in, or all six point out, or all six point in. (These are the nowhere-zero flows modulo 3.) Take the 3L³ bonds that go in a positive direction from a site of an L by L by L cube, and let N(L) be the number of ways to put arrows on them so that the rule holds at each site whose six bonds are all among them. The number is the entropy per site: the limit of log N(L) / L³, with the natural logarithm.

## Result

The exact value is at least 1.0118253980985797675511749268802531995591331. This result is probabilistic: some of the numerical facts use random numbers, and the proof shows that the chance of a false bound passing is at most 10⁻⁹.

## The claim in Lean 4

```lean
import Mathlib

namespace Problem

noncomputable section

abbrev Site := Fin 3 → ℤ

def cube (L : ℕ) : Finset Site := Fintype.piFinset fun _ => Finset.Ico (0 : ℤ) L

/-- The bond `(x, i)` joins `x` to `x + Pi.single i 1`. Its arrow leaves `x` if the bond is in `S`,
and enters `x` otherwise. -/
def arrowsOut (S : Finset (Site × Fin 3)) (x : Site) : ℕ :=
  ∑ i : Fin 3, ((if (x, i) ∈ S then 1 else 0) + (if (x - Pi.single i 1, i) ∈ S then 0 else 1))

/-- The rule holds at each site whose six bonds are all in `cube L ×ˢ Finset.univ`. -/
def count (L : ℕ) : ℕ :=
  Nat.card {S : Finset (Site × Fin 3) // S ⊆ cube L ×ˢ Finset.univ ∧
    ∀ x ∈ cube L, (∀ i, 0 < x i) → 3 ∣ arrowsOut S x}

end

end Problem

noncomputable def value : ℝ :=
  Filter.limsup (fun L : ℕ => Real.log (Problem.count L) / (L : ℝ) ^ 3) Filter.atTop

def Lower (b : ℝ) : Prop := b ≤ value

def Upper (b : ℝ) : Prop := value ≤ b
```

## Numerical facts

The proof assumes some finite numerical facts, as the proposition `Facts`, with their definitions in the namespace `Numerics`. They were checked in ball arithmetic by a generated program, which isn't shown.

Some assertions are random. `Passes d` says that those hold for a draw `d` of independent uniform numbers, whose law is `Chance.law`. Of them, `Facts` says only that they hold with probability above 10⁻⁹.

## Proof

These are the proof's source modules, each compiled separately. Generated modules, and some other modules and declarations, are left out, often including the final theorem. Some of these lemmas weren't needed in the end, and some belong to baselines or tests with numerical facts of their own. Only the facts behind the result above were checked. Comments that start with `-->` or `/->` are Lean's own output: what is new in the first goal and its hypotheses before the next tactic, apart from very long entries. In them, … is a subterm that hasn't changed since that goal or hypothesis was last shown.

```lean
section -- P.Glue
/-! Copies the program into `Prog`, with its hints hidden and with names for its inner functions. The kernel checks the result. -/

set_option autoImplicit false
namespace Numerics

abbrev Fn := ℕ → ℕ → ℕ

structure PointHints where (zo zn : ℕ) (Zc : ℕ → ℕ)

/-- A hint may depend on the variables that are named before it. -/
structure BlockHints where
  VX : Fn
  VY : ℕ → Fn
  aux : (r1 : ℕ) → ℕ → Fn
  point : (alpha s o : ℕ) → PointHints

structure NetHints where
  zw : Fn
  zf : ℕ → Fn
  block : (rx J b : ℕ) → BlockHints

structure SchurHints where
  (members rank : Fn)
  member : ℕ → Fn
  xs : (a b : ℕ) → ℕ → ℕ

class Hints where
  schur : (n u : ℕ) → SchurHints
  coef : (p : ℕ) → Fn
  net : (p n : ℕ) → NetHints

end Numerics

namespace Glue
open Lean Meta

def copied (c : Name) := Name.str `Numerics.Prog c.getString!
def recursive := ["big", "bigm", "xprod", "kprod"]
def hidden := recursive ++
  "con huge uA uW uF odd D nH Az chi cols heavy Vh Lz knob listing anti ent ptr rl bar tier mate slot place batches ors pos limb kz NN MB shift group pick back".splitOn

def define (n : Name) (t v : Expr) (h : Nat) : MetaM Unit := do
  addDecl <| .defnDecl <| mkDefinitionValEx n [] t v (.regular h.toUInt32) .safe []
  enableRealizationsForConst n

def prove (n : Name) (t v : Expr) : MetaM Unit := addDecl <| .thmDecl <| mkTheoremValEx n [] t v []

/-- Replaces `a` by `b` for each `(a, b, _ : a = b)`. Like `copy` and `unlet`, it gives a term and a proof that it equals the old one. -/
def subst (v : Expr) (s : Array (Expr × Expr × Expr)) : MetaM (Expr × Expr) := do
  withLocalDeclsDND (← s.mapM fun x => return (`x, ← inferType x.1)) fun xs => do
    let f ← mkLambdaFVars xs (v.replace fun e => if e.isConst || e.isFVar then (s.findIdx? (·.1 == e)).map (xs[·]!) else none)
    return (f.beta (s.map (·.2.1)), ← s.foldlM (mkCongr · ·.2.2) (← mkEqRefl f))

partial def copy (v : Expr) : MetaM (Expr × Expr) := do
  let cs ← v.getUsedConstants.filterM fun c => do
    unless c.getPrefix == `Numerics && !c.getString!.endsWith "_" || c == ``Facts || c == ``Passes do return false
    let n := copied c
    if ← hasConst n then return true
    let i ← getConstInfo c
    let eq := mkApp3 (.const ``Eq [1]) i.type (mkConst c)
    if c.getString! ∈ hidden then
      let sub f := mkApp2 (.const f [1]) i.type (eq v).appFn!
      addDecl <| .opaqueDecl <| mkOpaqueValEx (n ++ `sub) [] (sub ``Subtype) (mkApp2 (sub ``Subtype.mk) (mkConst c) (← mkEqRefl (mkConst c))) false []
      define n i.type (.proj ``Subtype 0 (mkConst (n ++ `sub))) 0
      setIrreducibleAttribute n
      prove (n ++ `same) (eq (mkConst n)) (.proj ``Subtype 1 (mkConst (n ++ `sub)))
    else
      let (w, h) ← copy i.value!
      if w == i.value! then return false
      define n i.type w ((getMaxHeight (← getEnv) w).toNat + 1)
      prove (n ++ `same) (eq (mkConst n)) h
    if c.getString! ∈ recursive then
      let e := mkConst (← getUnfoldEqnFor? c).get!
      let (t, h) ← copy (← inferType e)
      prove (n ++ `step) t (← mkEqMP h e)
    return true
  subst v <| cs.map fun c => (mkConst c, mkConst (copied c), mkConst (copied c ++ `same))

/-- Names the inner functions one at a time. Comparing them all by unfolding would take exponential time. -/
partial def unlet (name : Name) (xs : Array Expr) (v : Expr) : MetaM (Expr × Expr) := do
  let (w, h) ← if name ∉ [`edge', `tail, `part2] then pure (v, ← mkEqRefl v) else lambdaTelescope v fun ys b => letTelescope b (preserveNondepLet := false) fun ls b => do
    let go e (s : Array (Expr × _)) := subst e (s.filter ((collectFVars {} e).fvarSet.contains ·.1.fvarId!))
    let (w, h) ← go b <| ← ls.foldlM (init := #[]) fun s l => do
      let d ← getFVarLocalDecl l
      let (w, h) ← go d.value s
      let (c, k) ← unlet d.userName (xs ++ ys) w
      return s.push (l, c, mkApp6 (.const ``Eq.trans [1]) d.type l w c h k)
    return (← mkLambdaFVars ys w, ← ys.foldrM (fun y h => do mkFunExt (← mkLambdaFVars #[y] h)) (← mkLetFVars ls (mkExpectedPropHint h (← mkEq b w)) false))
  let xs := xs.filter (w.containsFVar ·.fvarId!)
  let f ← mkLambdaFVars xs w
  define (copied name) (← inferType f) f (max 1000 (getMaxHeight (← getEnv) f).toNat + 1)
  return (mkAppN (mkConst (copied name)) xs, h)

def param : Expr → Option (Name × Expr)
  | .forallE n _ b _ => if n.hasMacroScopes then none else (n, b)
  | _ => none

def fields (t : Expr) : MetaM (List (Name × Expr)) := do
  let some s := t.constName?.bind (getStructureInfo? (← getEnv)) | return []
  forallTelescope (getStructureCtor (← getEnv) s.structName).type fun xs _ => return (s.fieldNames.zip (← xs.mapM inferType)).toList

partial def leaves (name : Name) (e t : Expr) : MetaM (List (Name × Expr)) := do
  if let some (n, b) := param t then return ← leaves name (e.app (.fvar ⟨n⟩)) b
  if (← fields t).isEmpty then return [(name, e)]
  (← fields t).zipIdx.flatMapM fun ((n, b), i) => leaves n (.proj t.constName! i e) b

structure Local where
  (name id : Name)
  (type value type' value' : Expr)
  params : List Name

def hints := Expr.const ``Numerics.Hints []

def close (mk : Name → Expr → Expr → BinderInfo → Expr) (x e : Expr) :=
  if x == .fvar ⟨`H⟩ then mk `H hints (e.abstract #[x]) .instImplicit else mk x.fvarId!.name (.const ``Nat []) (e.abstract #[x]) .default

def bindLocals (ls : List Local) (e : Expr) : Expr := Id.run do
  let mut used := collectFVars {} e
  let mut e := e
  for l in ls do
    if used.fvarSet.contains ⟨l.id⟩ then
      e := .letE l.name l.type l.value (e.abstract #[.fvar ⟨l.id⟩]) true
      used := collectFVars used l.value
  return e

partial def assemble (ls : List Local) (name : Name) (t : Expr) : MetaM Expr := do
  if let some (n, b) := param t then return close .lam (.fvar ⟨n⟩) (bindLocals (ls.filter (n ∈ ·.params)) (← assemble ls name b))
  unless (← fields t).isEmpty do return mkAppN (.const (t.constName! ++ `mk) []) (← (← fields t).toArray.mapM fun (n, b) => assemble ls n b)
  let some l := ls.find? (·.name == name) | throwError "no hint {name}"
  return .fvar ⟨l.id⟩

partial def lift (hs : List (Name × Expr)) (vars new : Array Expr) : Expr → StateM (List Local) Expr
  | .lam n _ b _ => let x := Expr.fvar ⟨n⟩; close .lam x <$> lift hs (vars.push x) (new.push x) b
  | .mdata _ e => lift hs vars new e
  | .letE name type v b _ => do
    let h ← if name ∈ [`schur', `patch, `test', `net, `block, `point] then lift hs vars new v else pure ((hs.lookup name).getD (v.instantiateRev new))
    let ls ← get
    let value := v.instantiateRev vars
    let id := name.num ls.length
    let params := (collectFVars {} value).fvarIds.toList.flatMap fun x => (ls.find? (·.id == x.name)).elim [x.name] (·.params)
    let xs := new.filter fun x => x.isFVar && h.containsFVar x.fvarId!
    set (Local.mk name id type value (xs.foldr (close .forallE) type) (xs.foldr (close .lam) h) params.eraseDups :: ls)
    lift hs (vars.push (.fvar ⟨id⟩)) (new.push (mkAppN (mkConst (copied name)) xs)) b
  | e => return e.instantiateRev new

def run : MetaM Unit := do
  discard <| copy (mkConst ``Facts)
  let (c, h) ← unlet `edge' #[] (← getConstInfo (copied `edge)).value!
  prove (copied `edge_eq) (← mkEq (mkConst (copied `edge)) c) h
  let cs ← [`schur, `test].mapM (getConstInfo <| copied ·)
  let H := Expr.fvar ⟨`H⟩
  let p := cs.zipIdx.foldr (fun (c, i) => mkAnd (mkApp3 (.const ``Eq [1]) c.type (.const c.name []) (.bvar (1 - i)))) (.const ``True [])
  let (e, ls) := (lift (← leaves .anonymous H hints) #[H] #[H] (cs.foldr (fun c e => .letE (.mkSimple (c.name.getString! ++ "'")) c.type c.value! e true) p) []).run
  let used := ls.foldl (fun s l => if s.contains (copied l.name) then s ++ l.value'.getUsedConstants else s) e.getUsedConstants
  for (l, i) in (ls.filter (used.contains <| copied ·.name)).reverse.zipIdx 1000 do define (copied l.name) l.type' l.value' i
  let p := close .lam H e
  prove (copied `exists_hints) (mkApp2 (.const ``Exists [1]) hints p) <| mkApp4 (.const ``Exists.intro [1]) hints p
    (bindLocals ls (← assemble ls .anonymous hints)) (← cs.foldrM (fun c h => do mkAppM ``And.intro #[← mkEqRefl (mkConst c.name), h]) (mkConst ``trivial))

run_meta run
end Glue

namespace Numerics.Prog

@[irreducible] noncomputable instance theHints : Hints := exists_hints.choose

theorem glue : schur = schur' ∧ test = test' ∧ True := by unfold theHints; exact exists_hints.choose_spec

end Numerics.Prog
end

section -- T.Tidy
/-! Most of the time that Lean would spend on these proofs goes to instances and simp lemmas that never apply. The command `tidy` hides them. -/

namespace Tidy
open Lean Meta Elab Command

/-- Parts of the names of modules and declarations. -/
def unwanted : Std.HashSet String := .ofList <| String.splitOn "CategoryTheory Category AlgebraicGeometry AlgebraicTopology Homology Lie NonAssoc NumberTheory \
  FieldTheory Geometry RepresentationTheory Combinatorics Computability ModelTheory Condensed CStarAlgebra Distribution Quantale Kleene Quandle BooleanRing \
  GradedMonoid GradeZero DirectSum Cone Closure AffineSpace Torsor AddTorsor IsSemireal IsFormallyReal IsRealClosed Flat Etale Unramified Smooth Dual FreeModule \
  OrzechProperty LittleWedderburn SimpleModule SimpleRing DedekindDomain LocalRing Valuation Artinian Noetherian HopfAlgebra Bialgebra Coalgebra EuclideanDomain \
  RKHS TopologicalSpace Connected Irreducible IsPerfect IsSimpleGroup IsSimpleAddGroup IsSimpleOrder OfSemiring OfCommSemiring CompleteBooleanAlgebra CompletePartialOrder \
  CompleteLattice CompleteLinearOrder OmegaCompletePartialOrder ChainCompletePartialOrder Heyting LinearOrderedCommMonoidWithZero LinearOrderedCommGroupWithZero \
  AddGroupWithTop CanonicallyOrderedMul IsOrderedMonoid IsOrderedCancelMonoid MulDistribMulAction Invertible instNonempty infSet_to_nonempty supSet_to_nonempty \
  top_nonempty bot_nonempty to_nonempty instNonemptyOfMonad FloorSemiring charZero_rclike complexToReal of_gt' forall_iff exists_iff CharP smul_left_cancel_iff sum_repr \
  le_of_subsingleton natCast_eq_nsmul_one sum_toMatrix_smul_self sum_single_smul star_def univ_sum_single_apply' sum_pi_single smul_mul' \
  isTorsionBySet_singleton_iff sum_measureReal_singleton sum_dite_eq sum_dite_eq' sum_dite_irrel div_self' RootPairing"

def bad : Name → Bool | .str n s => unwanted.contains s || bad n | _ => false

def everywhere {α β σ} (ext : ScopedEnvExtension α β σ) (f : σ → σ) : CommandElabM Unit :=
  modifyEnv (ext.ext.modifyState (asyncMode := .local) · fun s => { s with stateStack := s.stateStack.map fun t => { t with state := f t.state } })

elab "tidy" : command => do
  modifyScope fun s => { s with opts := s.opts |>.set `autoImplicit false |>.set `maxHeartbeats 1000000 |>.set `synthInstance.maxSize 2000 |>.set `linter.all false }
  let env ← getEnv
  unless isInstanceCore env ``IdemSemiring.toMulLeftMono do return
  let modules := env.header.moduleNames.map bad
  let hide n := bad n || (env.getModuleIdxFor? n).any (modules[·.toNat]!)
  let is := instanceExtension.getState env
  let is := { is with discrTree := is.discrTree.mapArrays (·.filter (!·.globalName?.any hide)), instanceNames := is.instanceNames.erase ``IdemSemiring.toMulLeftMono }
  let ss := simpExtension.getState env
  let ss := { ss with post := ss.post.mapArrays (·.filter (!hide ·.origin.key)) }
  everywhere instanceExtension fun _ => is
  everywhere simpExtension fun _ => ss

open Tactic in
/-- `simp` tries each local rule on every term with the same head. This also looks at the arguments. -/
elab "indexed " t:tactic : tactic => withMainContext do
  let r ← mkSimpContext t false
  let s ← (r.simpArgs.flatMap (·.2.simpTheorems)).foldlM (init := r.ctx.simpTheorems[0]!) fun s t => withNewMCtxDepth do
    if t.proof.isConst then return s
    let (_, _, e) ← forallMetaTelescopeReducing (← inferType (← t.getValue))
    return (s.eraseCore t.origin).addSimpTheorem { t with keys := ← DiscrTree.mkPath (← whnfR e).appFn!.appArg!, origin := .other `indexed }
  discard <| simpLocation (r.ctx.setSimpTheorems #[s]) r.simprocs none (expandOptLocation t.raw[5])

-- Left out here: 83 repetitive declarations (instIsCharPRealOfNatNat_t, instIsCharPComplexOfNatNat_t, instAddLeftMonoReal_t, …, graded_of_sign).
end Tidy
open Finset Matrix
noncomputable section
namespace Ice
variable {X : Type} [Fintype X] [DecidableEq X]

/-- `T` has a symmetry group `S₃`, generated by `U` and `G`. -/
structure SymS3 (T G U : Matrix X X ℝ) : Prop where
  (hT : Tᵀ = T) (h1 : Gᵀ = G) (h2 : G * G = 1) (h3 : Commute G T) (u1 : U * U = Uᵀ) (u2 : U * Uᵀ = 1) (u3 : Commute U T) (u4 : G * U = Uᵀ * G)

theorem SymS3.proj {T G U : Matrix X X ℝ} (h : SymS3 T G U) {y : X → ℝ} (hy : y ᵥ* G = y) : ∃ P, Commute G P ∧ ∀ V, Commute G V → Commute U V → Sector V P ∧
    (P * V).trace = (V.trace + 2 * (U * V).trace) / 3 ∧ (G * P * V).trace = (G * V).trace ∧ y ⬝ᵥ (P * V) *ᵥ y = (y ⬝ᵥ V *ᵥ y + 2 * y ⬝ᵥ (U * V) *ᵥ y) / 3 := by
  obtain ⟨-, h1, h2, -, u1, u2, -, u4⟩ := h
  --> h1 : Gᵀ = G;  h2 : G * G = 1;  u1 : U * U = Uᵀ;  u2 : U * Uᵀ = 1;  u4 : G * U = Uᵀ * G
  have u5 : Uᵀ * U = 1 := mul_eq_one_comm.1 u2
  have u6 : Uᵀ * Uᵀ = U := by rw [← transpose_mul, u1, transpose_transpose]
  have u7 : G * Uᵀ = U * G := by rw [← u1, ← mul_assoc, u4, mul_assoc, u4, ← mul_assoc, u6]
  refine ⟨(3⁻¹ : ℝ) • (1 + U + Uᵀ), .smul_right (by simp [Commute, SemiconjBy, add_mul, mul_add, u4, u7]; abel) _, fun V g u => ⟨⟨by simp; module, by
    --> V : Matrix X X ℝ;  g : Commute G V;  u : Commute U V
    --> ⊢ 3⁻¹ • (1 + U + Uᵀ) * 3⁻¹ • (1 + U + Uᵀ) = 3⁻¹ • (1 + U + Uᵀ)
    simp only [smul_mul_assoc, mul_smul_comm, add_mul, mul_add, u1, u2, u5, u6, mul_one, one_mul]; /-> ⊢ 3⁻¹ • (3⁻¹ • (1 + U + Uᵀ) + 3⁻¹ • (U + Uᵀ + 1) + 3⁻¹ • (Uᵀ + 1 + U)) = 3⁻¹ • (1 + U + Uᵀ) -/ module,
    (((Commute.one_left V).add_left u).add_left (u1 ▸ u.mul_left u)).smul_left _⟩, ?_⟩⟩
  --> V : Matrix X X ℝ;  g : Commute G V;  u : Commute U V
  --> ⊢ (3⁻¹ • (1 + U + Uᵀ) * V).trace = (V.trace + 2 * (U * V).trace) / 3 ∧ (G * 3⁻¹ • (1 + U + Uᵀ) * V).trace = (G * V).trace ∧ y ⬝ᵥ (3⁻¹ • (1 + U + Uᵀ) * V) *ᵥ y = …
  have t0 : Uᵀ * V = G * (U * V) * G := by rw [← mul_assoc, u4, g.right_comm, mul_assoc _ G, h2, mul_one]
  have t1 (W) : (U * W * Uᵀ * V).trace = (W * V).trace := by rw [mul_assoc, mul_assoc, trace_mul_comm, mul_assoc, mul_assoc, ← u.eq, ← mul_assoc Uᵀ, u5, one_mul]
  have t2 : (G * U * V).trace = (G * V).trace := by rw [← t1 G, ← u7, mul_assoc G Uᵀ, u6]
  have t3 : (G * Uᵀ * V).trace = (G * V).trace := by rw [← t1, ← mul_assoc U, ← u7, mul_assoc G, u6, mul_assoc G, u2, mul_one]
  have t4 (V) : (G * V * G).trace = V.trace := by rw [trace_mul_cycle, h2, one_mul]
  have t5 (V) : y ⬝ᵥ (G * V * G) *ᵥ y = y ⬝ᵥ V *ᵥ y := by rw [← mulVec_mulVec, ← mulVec_mulVec, dotProduct_mulVec, ← vecMul_transpose G, h1, hy]
  simp only [smul_mul_assoc, mul_smul_comm, add_mul, mul_add, mul_one, one_mul, t0, t2, t3, t4, t5, trace_smul, trace_add, smul_mulVec, add_mulVec, dotProduct_smul, dotProduct_add, smul_eq_mul]
  --> ⊢ 3⁻¹ * V.trace + 3⁻¹ * (U * V).trace + 3⁻¹ * (U * V).trace = (V.trace + 2 * (U * V).trace) / 3 ∧ 3⁻¹ * (G * V).trace + 3⁻¹ * (G * V).trace + 3⁻¹ * (G * V).trace = (G * V).trace ∧ 3⁻¹ * y ⬝ᵥ V *ᵥ y + 3⁻¹ * y ⬝ᵥ (U * V) *ᵥ y + 3⁻¹ * y ⬝ᵥ (U * V) *ᵥ y = …
  and_intros <;> ring

theorem sectors_S3 {T G U : Matrix X X ℝ} (h : SymS3 T G U) {y : X → ℝ} (hy : y ᵥ* G = y) :
    Graded (fun c => ((T ^ c).trace + 2 * (U * T ^ c).trace) / 3) (fun c => (G * T ^ c).trace)
      (fun k => (y ⬝ᵥ (T ^ k) *ᵥ y + 2 * y ⬝ᵥ (U * T ^ k) *ᵥ y) / 3) ∧
    Spec (fun c => ((T ^ c).trace - (U * T ^ c).trace) / 3)
      fun k => 2 * (y ⬝ᵥ (T ^ k) *ᵥ y - y ⬝ᵥ (U * T ^ k) *ᵥ y) / 3 := by
  obtain ⟨P, hc, k⟩ := h.proj hy
  --> P : Matrix X X ℝ;  hc : Commute G P
  --> k : ∀ (V : Matrix X X ℝ), Commute G V → Commute U V → Sector V P ∧ (P * V).trace = (V.trace + 2 * (U * V).trace) / 3 ∧ (G * P * V).trace = (G * V).trace ∧ y ⬝ᵥ (P * V) *ᵥ y = (y ⬝ᵥ V *ᵥ y + 2 * y ⬝ᵥ (U * V) *ᵥ y) / 3
  have hP := (k T h.h3 h.u3).1; replace k (c) := (k _ (h.h3.pow_right c) (h.u3.pow_right c)).2
  --> hP : Sector T P
  --> k : ∀ (c : ℕ), (P * T ^ c).trace = ((T ^ c).trace + 2 * (U * T ^ c).trace) / 3 ∧ (G * P * T ^ c).trace = (G * T ^ c).trace ∧ y ⬝ᵥ (P * T ^ c) *ᵥ y = (y ⬝ᵥ T ^ c *ᵥ y + 2 * y ⬝ᵥ (U * T ^ c) *ᵥ y) / 3
  refine ⟨(hP.graded h.1 h.2 h.3 h.4 hc hy).congr (fun c _ => ?_) (fun c _ => ?_) fun c => ?_,
    (hP.compl.graded h.1 h.2 h.3 h.4 ((Commute.one_right G).sub_right hc) hy).even.congr (fun c _ => ?_) fun c => ?_⟩ <;>
    simp only [ev, sub_mul, mul_sub, mul_one, one_mul, trace_sub, sub_mulVec, dotProduct_sub, k] <;> ring

-- Left out here: 72 repetitive declarations («termPull%_», «_aux_T_Fro___macroRules_Ice_termPull%__1», tacticSums_, …, graded_op).
end Ice
end
end
section
open Finset Matrix RealInnerProductSpace
noncomputable section
namespace Ice

def Alg (K : Type) : Type := FreeAlgebra ℝ K
deriving Ring, Algebra ℝ, StarRing

section
variable {K : Type}

def gen (l : K) : Alg K := FreeAlgebra.ι ℝ l
def word : Module.Basis (List K) ℝ (Alg K) := FreeAlgebra.basisFreeMonoid ℝ K
def Alg.lift {B : Type} [Ring B] [Algebra ℝ B] (f : K → B) : Alg K →ₐ[ℝ] B := FreeAlgebra.lift ℝ f

theorem Alg.lift_gen {B : Type} [Ring B] [Algebra ℝ B] (f : K → B) (l) : Alg.lift f (gen l) = f l := FreeAlgebra.lift_ι_apply ..

@[simp] theorem star_gen (l : K) : star (gen l) = gen l := FreeAlgebra.star_ι l

instance : StarModule ℝ (Alg K) := ⟨fun r f => by
  --> ⊢ star (r • f) = star r • star f
  have : star (algebraMap ℝ (Alg K) r) = algebraMap ℝ _ r := FreeAlgebra.star_algebraMap r
  --> this : star ((algebraMap ℝ (Alg K)) r) = (algebraMap ℝ (Alg K)) r
  rw [Algebra.smul_def, star_mul, this, ← Algebra.commutes, ← Algebra.smul_def]; /-> ⊢ r • star f = star r • star f -/ rfl⟩

theorem word_eq (w : List K) : word w = (w.map gen).prod := by
  have (w : FreeMonoid K) : FreeAlgebra.basisFreeMonoid ℝ K w = FreeMonoid.lift (FreeAlgebra.ι ℝ) w := by
    simp [FreeAlgebra.basisFreeMonoid, FreeAlgebra.equivMonoidAlgebraFreeMonoid]
  exact (this w).trans (FreeMonoid.lift_apply ..)

attribute [irreducible] gen word Alg.lift

theorem word_nil : word ([] : List K) = 1 := by simp [word_eq]
theorem word_cons (l : K) (w) : word (l :: w) = gen l * word w := by simp [word_eq]
theorem word_mul (v w : List K) : word v * word w = word (v ++ w) := by simp [word_eq]
theorem gen_word (l : K) : gen l = word [l] := by simp [word_eq]
theorem star_word (w : List K) : star (word w) = word w.reverse := by induction w <;> simp_all [word_eq]

@[elab_as_elim] theorem Alg.ind {P : Alg K → Prop} (f) (word : ∀ w, P (word w)) (add : ∀ f g, P f → P g → P (f + g))
    (smul : ∀ (r : ℝ) f, P f → P (r • f)) : P f :=
  Submodule.span_induction (by simpa) (by simpa using smul 0 _ (word [])) (fun f g _ _ => add f g) (fun r f _ => smul r f)
    (Ice.word.mem_span f)

def Alg.dot (f g : Alg K) : ℝ := (word.repr f).sum fun w r => r * word.repr g w

theorem Alg.coords {I : Type} [Fintype I] (v : I → Alg K) :
    ∃ s : Finset (List K), ∀ i g, dot (v i) g = ∑ w ∈ s, word.repr (v i) w * word.repr g w := by
  classical
  exact ⟨_, fun i g => Finsupp.sum_of_support_subset _ (subset_biUnion_of_mem (fun i => (word.repr (v i)).support) (mem_univ i)) _
    (by simp)⟩

theorem Alg.dot_comm (f g : Alg K) : dot f g = dot g f := by
  obtain ⟨s, h⟩ := coords ![f, g]
  --> s : Finset (List K)
  --> h : ∀ (i : Fin (Nat.succ 0).succ) (g_1 : Alg K), (![f, g] i).dot g_1 = ∑ w ∈ s, (word.repr (![f, g] i)) w * (word.repr g_1) w
  exact (h 0 g).trans (.trans (by simp [mul_comm]) (h 1 f).symm)

abbrev Alg.core : InnerProductSpace.Core ℝ (Alg K) where
  inner := dot
  conj_inner_symm f g := dot_comm g f
  re_inner_nonneg f := sum_nonneg fun _ _ => mul_self_nonneg _
  add_left f g h := by simp only [dot_comm _ h]; /-> ⊢ h.dot (f + g) = h.dot f + h.dot g -/ simp [dot, mul_add]
  smul_left f g r := by simp only [dot_comm _ g]; /-> ⊢ g.dot (r • f) = (starRingEnd ℝ) r * g.dot f -/ simp [dot, Finsupp.mul_sum, mul_left_comm]
  definite f h := word.ext_elem (by simpa using (sum_eq_zero_iff_of_nonneg fun _ _ => mul_self_nonneg _).1 h)

instance : NormedAddCommGroup (Alg K) := Alg.core.toNormedAddCommGroup
instance : InnerProductSpace ℝ (Alg K) := .ofCore Alg.core.toCore

theorem Alg.exists_coords {I : Type} [Fintype I] (v : I → Alg K) :
    ∃ (s : Finset (List K)) (x : List K → I → ℝ), ∀ c : I → ℝ, ‖∑ i, c i • v i‖ ^ 2 = ∑ w ∈ s, (∑ i, c i * x w i) ^ 2 := by
  obtain ⟨s, h⟩ := coords v
  --> s : Finset (List K)
  --> h : ∀ (i : I) (g : Alg K), (v i).dot g = ∑ w ∈ s, (word.repr (v i)) w * (word.repr g) w
  replace h (i g) : ⟪v i, g⟫ = _ := h i g
  --> h : ∀ (i : I) (g : Alg K), ⟪v i, g⟫ = ∑ w ∈ s, (word.repr (v i)) w * (word.repr g) w
  refine ⟨s, fun w i => word.repr (v i) w, fun c => ?_⟩
  --> c : I → ℝ  ⊢ ‖∑ i, c i • v i‖ ^ 2 = ∑ w ∈ s, (∑ i, c i * (fun w i => (word.repr (v i)) w) w i) ^ 2
  rw [← real_inner_self_eq_norm_sq]
  --> ⊢ ⟪∑ i, c i • v i, ∑ i, c i • v i⟫ = ∑ w ∈ s, (∑ i, c i * (fun w i => (word.repr (v i)) w) w i) ^ 2
  simp [-inner_self_eq_norm_sq_to_K, sum_inner, real_inner_smul_left, h, sq, sum_mul, mul_sum]
  --> ⊢ ∑ x, ∑ x_1 ∈ s, ∑ i, c x * ((word.repr (v x)) x_1 * (c i * (word.repr (v i)) x_1)) = ∑ x ∈ s, ∑ x_1, ∑ i, c i * (word.repr (v i)) x * (c x_1 * (word.repr (v x_1)) x)
  sums 1 1 0; /-> x✝⁵ : List K;  x✝⁴ : x✝⁵ ∈ s;  x✝³ : I;  x✝² : x✝³ ∈ univ;  x✝¹ : I;  x✝ : x✝¹ ∈ univ  ⊢ c x✝¹ * ((word.repr (v x✝¹)) x✝⁵ * (c x✝³ * (word.repr (v x✝³)) x✝⁵)) = c x✝¹ * (word.repr (v x✝¹)) x✝⁵ * (c x✝³ * (word.repr (v x✝³)) x✝⁵) -/ ring

variable [DecidableEq K]

theorem inner_word (v w : List K) : ⟪word v, word w⟫ = if v = w then 1 else 0 := by
  change Alg.dot _ _ = _; /-> ⊢ (word v).dot (word w) = if v = w then 1 else 0 -/ simp [Alg.dot, Finsupp.single_apply, eq_comm]

attribute [local simp] inner_add_left inner_add_right real_inner_smul_left real_inner_smul_right sum_inner inner_sum
attribute [-simp] inner_self_eq_norm_sq_to_K

/-- Reduces a linear identity to words. -/
macro "words " f:ident : tactic => `(tactic| (
  induction $f:ident using Alg.ind
  case add _ _ h1 h2 => simp [mul_add, add_mul, h1, h2, ite_add_zero]
  case smul _ _ h => simp [h]
  rename_i $f:ident))

@[simp] theorem inner_gen_mul (l k : K) (f g : Alg K) : ⟪gen l * f, gen k * g⟫ = if l = k then ⟪f, g⟫ else 0 := by
  words f; words g; /-> f g : List K  ⊢ ⟪gen l * word f, gen k * word g⟫ = if l = k then ⟪word f, word g⟫ else 0 -/ simp [← word_cons, inner_word, ite_and]

@[simp] theorem inner_one_gen (l : K) (f : Alg K) : ⟪1, gen l * f⟫ = 0 := by
  words f; /-> f : List K  ⊢ ⟪1, gen l * word f⟫ = 0 -/ simp [← word_cons, ← word_nil, inner_word]

@[simp] theorem inner_gen_one (l : K) (f : Alg K) : ⟪gen l * f, 1⟫ = 0 := by rw [real_inner_comm]; /-> ⊢ ⟪1, gen l * f⟫ = 0 -/ simp
@[simp] theorem inner_one_one : ⟪(1 : Alg K), 1⟫ = 1 := by simp [← word_nil, inner_word]
@[simp] theorem inner_gen (l k : K) : ⟪gen l, gen k⟫ = if l = k then 1 else 0 := by simp [gen_word, inner_word]

@[simp] theorem Alg.inner_star (f g : Alg K) : ⟪star f, star g⟫ = ⟪f, g⟫ := by words f; words g; /-> f g : List K  ⊢ ⟪star (word f), star (word g)⟫ = ⟪word f, word g⟫ -/ simp [star_word, inner_word]

end

attribute [local simp] inner_add_left inner_add_right real_inner_smul_left real_inner_smul_right sum_inner inner_sum
attribute [-simp] inner_self_eq_norm_sq_to_K

abbrev Mat (K P Q : Type) := Matrix P Q (Alg K)

variable {K P Q P' Q' : Type} [Fintype K] [DecidableEq K] [Fintype P] [Fintype Q] [Fintype P'] [Fintype Q']

abbrev matCore : InnerProductSpace.Core ℝ (Mat K P Q) where
  inner G H := ∑ p, ∑ q, ⟪G p q, H p q⟫
  conj_inner_symm := by simp [real_inner_comm]
  re_inner_nonneg G := by simp only [real_inner_self_eq_norm_sq, RCLike.re_to_real]; /-> ⊢ 0 ≤ ∑ x, ∑ x_1, ‖G x x_1‖ ^ 2 -/ positivity
  add_left := by simp [sum_add_distrib]
  smul_left := by simp [mul_sum]
  definite G h := Matrix.ext <| by
    --> ⊢ ∀ (i : P) (j : Q), G i j = 0 i j
    simp only [real_inner_self_eq_norm_sq, ← Fintype.sum_prod_type'] at h
    --> h : ∑ x, ‖G x.1 x.2‖ ^ 2 = 0
    simpa using (sum_eq_zero_iff_of_nonneg fun _ _ => sq_nonneg _).1 h

instance : NormedAddCommGroup (Mat K P Q) := matCore.toNormedAddCommGroup
instance : InnerProductSpace ℝ (Mat K P Q) := .ofCore matCore.toCore

theorem inner_mat (G H : Mat K P Q) : ⟪G, H⟫ = ∑ p, ∑ q, ⟪G p q, H p q⟫ := rfl
theorem norm_mat (G : Mat K P Q) : ‖G‖ ^ 2 = ∑ p, ∑ q, ‖G p q‖ ^ 2 := by simp only [← real_inner_self_eq_norm_sq, inner_mat]
theorem inner_ct (G H : Mat K P Q) : ⟪Gᴴ, Hᴴ⟫ = ⟪G, H⟫ := by simp [inner_mat]; /-> ⊢ ∑ x, ∑ q, ⟪G q x, H q x⟫ = ∑ p, ∑ q, ⟪G p q, H p q⟫ -/ exact sum_comm
theorem norm_ct (G : Mat K P Q) : ‖Gᴴ‖ = ‖G‖ := by simp only [norm_eq_sqrt_real_inner, inner_ct]

def sc (S : Matrix P Q ℝ) : Mat K P Q := of fun p q => S p q • 1
def lin (S : K → P → Q → ℝ) : Mat K P Q := of fun p q => ∑ l, S l p q • gen l

variable (K P) in
open Classical in
/-- Turns the second part of the row index into an open leg. -/
def leg : Mat K P (P × K) := of fun p q => if p = q.1 then gen q.2 else 0

scoped notation "𝐱" => leg

theorem leg_apply [DecidableEq P] (p q) : 𝐱 K P p q = if p = q.1 then gen q.2 else 0 := by rw [leg, of_apply]; /-> ⊢ (if p = q.1 then gen q.2 else 0) = if p = q.1 then gen q.2 else 0 -/ congr

/-- Degree 0. -/
class D0 (G : Mat K P Q) : Prop where out : ∃ S, G = sc S
/-- Degree 1. -/
class D1 (G : Mat K P Q) : Prop where out : ∃ S, G = lin S

theorem sc_mul (S : Matrix P Q ℝ) (S' : Matrix Q Q' ℝ) : (sc (S * S') : Mat K P Q') = sc (K := K) S * sc (K := K) S' := by
  ext; /-> i✝ : P;  j✝ : Q'  ⊢ sc (S * S') i✝ j✝ = (sc S * sc S') i✝ j✝ -/ simp [sc, mul_apply, sum_smul, smul_smul, mul_comm]

theorem sc_add (S S' : Matrix P Q ℝ) : (sc (S + S') : Mat K P Q) = sc S + sc S' := by ext; /-> i✝ : P;  j✝ : Q  ⊢ sc (S + S') i✝ j✝ = (sc S + sc S') i✝ j✝ -/ simp [sc, add_smul]
theorem sc_sub (S S' : Matrix P Q ℝ) : (sc (S - S') : Mat K P Q) = sc S - sc S' := by ext; /-> i✝ : P;  j✝ : Q  ⊢ sc (S - S') i✝ j✝ = (sc S - sc S') i✝ j✝ -/ simp [sc, sub_smul]
theorem sc_smul (r : ℝ) (S : Matrix P Q ℝ) : (sc (r • S) : Mat K P Q) = r • sc S := by ext; /-> i✝ : P;  j✝ : Q  ⊢ sc (r • S) i✝ j✝ = (r • sc S) i✝ j✝ -/ simp [sc, mul_smul]
theorem sc_ct (S : Matrix P Q ℝ) : (sc S : Mat K P Q)ᴴ = sc Sᵀ := by ext; /-> i✝ : Q;  j✝ : P  ⊢ (sc S)ᴴ i✝ j✝ = sc Sᵀ i✝ j✝ -/ simp [sc]
theorem sc_one [DecidableEq P] : (sc 1 : Mat K P P) = 1 := by ext; /-> i✝ j✝ : P  ⊢ sc 1 i✝ j✝ = 1 i✝ j✝ -/ simp [sc, one_apply]
theorem inner_sc (S S' : Matrix P Q ℝ) : ⟪(sc S : Mat K P Q), sc S'⟫ = ip S S' := by simp [inner_mat, sc, ip, mul_comm]

theorem leg_mul (G : Mat K (P × K) Q) (p q) : (𝐱 K P * G) p q = ∑ l, gen l * G (p, l) q := by
  classical simp [leg_apply, mul_apply, Fintype.sum_prod_type]

theorem mul_leg (G : Mat K P Q) (p q) : (G * 𝐱 K Q) p q = G p q.1 * gen q.2 := by classical simp [leg_apply, mul_apply]

theorem lin_eq (S : K → P → Q → ℝ) : lin S = 𝐱 K P * sc (K := K) (of fun p : P × K => S p.2 p.1) := by
  ext; /-> i✝ : P;  j✝ : Q  ⊢ lin S i✝ j✝ = (𝐱 K P * sc (of fun p => S p.2 p.1)) i✝ j✝ -/ simp [leg_mul, lin, sc]

theorem leg_sc (S : Matrix (P × K) Q ℝ) : 𝐱 K P * sc (K := K) S = lin fun l p => S (p, l) := (lin_eq fun l p => S (p, l)).symm

def hat (G : Mat K P Q) : Mat K (P × K) Q := sc (of fun p q => ⟪gen p.2, G p.1 q⟫)

theorem hat_lin (S : K → P → Q → ℝ) : hat (lin S) = sc (of fun p : P × K => S p.2 p.1) := by simp [hat, lin]

section
variable (G G' : Mat K P Q) (H : Mat K Q Q')

instance (S : Matrix P Q ℝ) : D0 (sc (K := K) S) := ⟨_, rfl⟩
instance (S : K → P → Q → ℝ) : D1 (lin S) := ⟨_, rfl⟩
instance : D0 (hat G) := ⟨_, rfl⟩
instance [DecidableEq P] : D0 (1 : Mat K P P) := ⟨_, sc_one.symm⟩
instance [h : D0 G] [k : D0 H] : D0 (G * H) := by obtain ⟨S, rfl⟩ := h; obtain ⟨S', rfl⟩ := k; /-> S : Matrix P Q ℝ;  S' : Matrix Q Q' ℝ  ⊢ D0 (sc S * sc S') -/ exact ⟨_, (sc_mul ..).symm⟩
instance [h : D0 G] [k : D0 G'] : D0 (G + G') := by obtain ⟨S, rfl⟩ := h; obtain ⟨S', rfl⟩ := k; /-> S S' : Matrix P Q ℝ  ⊢ D0 (sc S + sc S') -/ exact ⟨_, (sc_add ..).symm⟩
instance [h : D0 G] [k : D0 G'] : D0 (G - G') := by obtain ⟨S, rfl⟩ := h; obtain ⟨S', rfl⟩ := k; /-> S S' : Matrix P Q ℝ  ⊢ D0 (sc S - sc S') -/ exact ⟨_, (sc_sub ..).symm⟩
instance [h : D0 G] (r : ℝ) : D0 (r • G) := by obtain ⟨S, rfl⟩ := h; /-> S : Matrix P Q ℝ  ⊢ D0 (r • sc S) -/ exact ⟨_, (sc_smul ..).symm⟩
instance [h : D0 G] : D0 Gᴴ := by obtain ⟨S, rfl⟩ := h; /-> S : Matrix P Q ℝ  ⊢ D0 (sc S)ᴴ -/ exact ⟨_, sc_ct _⟩
instance [h : D1 G] : D1 Gᴴ := by obtain ⟨S, rfl⟩ := h; /-> S : K → P → Q → ℝ  ⊢ D1 (lin S)ᴴ -/ exact ⟨fun l p q => S l q p, by ext; /-> i✝ : Q;  j✝ : P  ⊢ (lin S)ᴴ i✝ j✝ = lin (fun l p q => S l q p) i✝ j✝ -/ simp [lin]⟩

instance : D1 (𝐱 K P) := by classical exact ⟨_, by rw [← leg_sc 1, sc_one, Matrix.mul_one]⟩

instance [h : D1 G] [k : D0 H] : D1 (G * H) := by
  obtain ⟨S, rfl⟩ := h; obtain ⟨S', rfl⟩ := k; rw [lin_eq, Matrix.mul_assoc, ← sc_mul, leg_sc]; /-> S : K → P → Q → ℝ;  S' : Matrix Q Q' ℝ  ⊢ D1 (lin fun l p => ((of fun p => S p.2 p.1) * S') (p, l)) -/ infer_instance

instance [D0 G] [D1 H] : D1 (G * H) := by simpa using (inferInstance : D1 (Hᴴ * Gᴴ)ᴴ)

theorem leg_hat [h : D1 G] : 𝐱 K P * hat G = G := by obtain ⟨S, rfl⟩ := h; /-> S : K → P → Q → ℝ  ⊢ 𝐱 K P * hat (lin S) = lin S -/ rw [hat_lin, lin_eq]

theorem inner_leg (G H : Mat K (P × K) Q) : ⟪𝐱 K P * G, 𝐱 K P * H⟫ = ⟪G, H⟫ := by
  simp [inner_mat, leg_mul, Fintype.sum_prod_type]; sums 0 1 0; /-> x✝⁵ : P;  x✝⁴ : x✝⁵ ∈ univ;  x✝³ : K;  x✝² : x✝³ ∈ univ;  x✝¹ : Q;  x✝ : x✝¹ ∈ univ  ⊢ ⟪G (x✝⁵, x✝³) x✝¹, H (x✝⁵, x✝³) x✝¹⟫ = ⟪G (x✝⁵, x✝³) x✝¹, H (x✝⁵, x✝³) x✝¹⟫ -/ rfl

theorem norm_leg (G : Mat K (P × K) Q) : ‖𝐱 K P * G‖ = ‖G‖ := by simp only [norm_eq_sqrt_real_inner, inner_leg]

theorem inner_leg' (G H : Mat K P (Q × K)) : ⟪G * (𝐱 K Q)ᴴ, H * (𝐱 K Q)ᴴ⟫ = ⟪G, H⟫ := by
  rw [← inner_ct]; /-> ⊢ ⟪(G * (𝐱 K Q)ᴴ)ᴴ, (H * (𝐱 K Q)ᴴ)ᴴ⟫ = ⟪G, H⟫ -/ simp [inner_leg, inner_ct]

theorem norm_leg' (G : Mat K P (Q × K)) : ‖G * (𝐱 K Q)ᴴ‖ = ‖G‖ := by simp only [norm_eq_sqrt_real_inner, inner_leg']

theorem leg_inj {G H : Mat K (P × K) Q} (h : 𝐱 K P * G = 𝐱 K P * H) : G = H :=
  ext_inner_left ℝ fun v => by rw [← inner_leg, h, inner_leg]

theorem hat_leg (G : Mat K (P × K) Q) [D0 G] : hat (𝐱 K P * G) = G := leg_inj (leg_hat _)

theorem inner_mul [h : D0 G] (v) : ⟪G * H, v⟫ = ⟪H, Gᴴ * v⟫ := by
  obtain ⟨S, rfl⟩ := h; simp [inner_mat, mul_apply, sc]; sums 2 1 0; /-> S : Matrix P Q ℝ;  x✝⁵ : Q;  x✝⁴ : x✝⁵ ∈ univ;  x✝³ : Q';  x✝² : x✝³ ∈ univ;  x✝¹ : P;  x✝ : x✝¹ ∈ univ  ⊢ S x✝¹ x✝⁵ * ⟪H x✝⁵ x✝³, v x✝¹ x✝³⟫ = S x✝¹ x✝⁵ * ⟪H x✝⁵ x✝³, v x✝¹ x✝³⟫ -/ rfl

theorem inner_mul' [D0 H] (v) : ⟪G * H, v⟫ = ⟪G, v * Hᴴ⟫ := by
  rw [← inner_ct, ← inner_ct G]; /-> ⊢ ⟪(G * H)ᴴ, vᴴ⟫ = ⟪Gᴴ, (v * Hᴴ)ᴴ⟫ -/ simp [inner_mul]

end

/-- `G` is dominated by `n` times `H`. -/
structure Dom (G : Mat K P Q) (H : Mat K P' Q) (n : ℝ) : Prop where
  pos : 0 ≤ n
  le : ∀ {I : Type} [Fintype I] (v : Mat K Q I), ‖G * v‖ ≤ n * ‖H * v‖

structure Col (G : Mat K P Q) (n : ℝ) : Prop where
  pos : 0 ≤ n
  le : ∀ {I : Type} [Fintype I] (v : Mat K Q I), ‖G * v‖ ≤ n * ‖v‖

theorem dom_sc {S : Matrix P Q ℝ} {S' : Matrix P' Q ℝ} {n : ℝ} (hn : 0 ≤ n)
    (h : ∀ x, ∑ p, (S *ᵥ x) p ^ 2 ≤ n ^ 2 * ∑ p, (S' *ᵥ x) p ^ 2) : Dom (sc (K := K) S) (sc S') n := by
  refine ⟨hn, fun v => le_of_sq_le_sq ?_ (by positivity)⟩
  --> v : Mat K Q I✝  ⊢ ‖sc S * v‖ ^ 2 ≤ (n * ‖sc S' * v‖) ^ 2
  rw [mul_pow, norm_mat, norm_mat, sum_comm, sum_comm (γ := P'), mul_sum]
  --> ⊢ ∑ y, ∑ x, ‖(sc S * v) x y‖ ^ 2 ≤ ∑ i, n ^ 2 * ∑ x, ‖(sc S' * v) x i‖ ^ 2
  refine sum_le_sum fun i _ => ?_
  --> i : I✝;  x✝ : i ∈ univ  ⊢ ∑ x, ‖(sc S * v) x i‖ ^ 2 ≤ n ^ 2 * ∑ x, ‖(sc S' * v) x i‖ ^ 2
  obtain ⟨s, x, e⟩ := Alg.exists_coords (v · i)
  --> s : Finset (List K);  x : List K → Q → ℝ
  --> e : ∀ (c : Q → ℝ), ‖∑ i_1, c i_1 • v i_1 i‖ ^ 2 = ∑ w ∈ s, (∑ i, c i * x w i) ^ 2
  simp only [sc, mul_apply, of_apply, smul_one_mul, e, sum_comm (t := s), mul_sum s]
  --> ⊢ ∑ y ∈ s, ∑ x_1, (∑ i, S x_1 i * x y i) ^ 2 ≤ ∑ i ∈ s, n ^ 2 * ∑ x_1, (∑ i_1, S' x_1 i_1 * x i i_1) ^ 2
  exact sum_le_sum fun w _ => h (x w)

section
variable {G : Mat K P Q} {H : Mat K P' Q} {n m : ℝ}

theorem Dom.col [DecidableEq Q] (h : Dom G (1 : Mat K Q Q) n) : Col G n := ⟨h.1, fun v => by simpa using h.2 v⟩

theorem Col.mono (h : Col G n) (k : n ≤ m) : Col G m := ⟨h.1.trans k, fun v => by grw [h.2, k]⟩

theorem Col.mul {H : Mat K Q Q'} (h : Col G n) (k : Col H m) : Col (G * H) (n * m) :=
  ⟨mul_nonneg h.1 k.1, fun v => by have := h.1; /-> this : 0 ≤ n  ⊢ ‖G * H * v‖ ≤ n * m * ‖v‖ -/ grw [Matrix.mul_assoc, h.2, k.2, mul_assoc]⟩

theorem Dom.trans (h : Dom G H n) (k : Col H m) : Col G (n * m) :=
  ⟨mul_nonneg h.1 k.1, fun v => by have := h.1; /-> this : 0 ≤ n  ⊢ ‖G * v‖ ≤ n * m * ‖v‖ -/ grw [h.2, k.2, mul_assoc]⟩

theorem Col.le' (h : Col G n) (v : Mat K P' Q) : ‖v * Gᴴ‖ ≤ n * ‖v‖ := by
  rw [← norm_ct]; /-> ⊢ ‖(v * Gᴴ)ᴴ‖ ≤ n * ‖v‖ -/ simpa [norm_ct] using h.2 vᴴ

theorem Dom.le' (h : Dom G H n) (v : Mat K Q' Q) : ‖v * Gᴴ‖ ≤ n * ‖v * Hᴴ‖ := by
  rw [← norm_ct, ← norm_ct (v * Hᴴ)]; /-> ⊢ ‖(v * Gᴴ)ᴴ‖ ≤ n * ‖(v * Hᴴ)ᴴ‖ -/ simpa using h.2 vᴴ

theorem le_of_sq_le_mul {x y : ℝ} (hy : 0 ≤ y) (h : x ^ 2 ≤ y * x) : x ≤ y := by by_contra! k; nlinarith

theorem Col.ct [D0 G] (h : Col G n) : Col Gᴴ n := ⟨h.1, fun v => le_of_sq_le_mul (mul_nonneg h.1 (norm_nonneg _)) <| by
  --> ⊢ ‖Gᴴ * v‖ ^ 2 ≤ n * ‖v‖ * ‖Gᴴ * v‖
  grw [← real_inner_self_eq_norm_sq, inner_mul, conjTranspose_conjTranspose, real_inner_le_norm, h.2]; /-> ⊢ ‖v‖ * (n * ‖Gᴴ * v‖) ≤ n * ‖v‖ * ‖Gᴴ * v‖ -/ linarith⟩

theorem col_leg {G : Mat K (P × K) Q} : Col (𝐱 K P * G) n ↔ Col G n := by
  constructor <;> exact fun h => ⟨h.1, fun v => by simpa only [Matrix.mul_assoc, norm_leg] using h.2 v⟩

theorem col_hat [D1 G] : Col (hat G) n ↔ Col G n := by rw [← col_leg, leg_hat]

variable (G H)

theorem col_norm [h : D0 G] : Col G ‖G‖ := by
  classical
  obtain ⟨S, rfl⟩ := h
  --> S : Matrix P Q ℝ  ⊢ Col (sc S) ‖sc S‖
  refine Dom.col (sc_one (K := K) (P := Q) ▸ dom_sc (norm_nonneg _) fun x => ?_)
  --> x : Q → ℝ  ⊢ ∑ p, (S *ᵥ x) p ^ 2 ≤ ‖sc S‖ ^ 2 * ∑ p, (1 *ᵥ x) p ^ 2
  rw [← real_inner_self_eq_norm_sq, inner_sc, one_mulVec, ip, sum_mul]
  --> ⊢ ∑ p, (S *ᵥ x) p ^ 2 ≤ ∑ i, (∑ j, S i j * S i j) * ∑ p, x p ^ 2
  simp only [← sq]
  --> ⊢ ∑ p, (S *ᵥ x) p ^ 2 ≤ ∑ x_1, (∑ x, S x_1 x ^ 2) * ∑ p, x p ^ 2
  exact sum_le_sum fun _ _ => sum_mul_sq_le_sq_mul_sq ..

theorem col_norm1 [D1 G] : Col G ‖G‖ := by simpa only [col_hat, ← norm_leg (hat G), leg_hat] using col_norm (hat G)

theorem norm_hat_mul [D1 G] (v : Mat K Q Q') : ‖hat G * v‖ = ‖G * v‖ := by rw [← norm_leg, ← Matrix.mul_assoc, leg_hat]

theorem norm_mul_hat [D1 G] (v : Mat K Q' Q) : ‖v * (hat G)ᴴ‖ = ‖v * Gᴴ‖ := by
  rw [← norm_leg', Matrix.mul_assoc, ← conjTranspose_mul, leg_hat]

theorem norm_gram [D0 G] [D0 H] : ‖G * Hᴴ‖ ^ 2 = ⟪Hᴴ * H, Gᴴ * G⟫ := by
  rw [← real_inner_self_eq_norm_sq, inner_mul, inner_mul', Matrix.mul_assoc]

theorem norm_gram_comm [D0 G] : ‖Gᴴ * G‖ = ‖G * Gᴴ‖ := by
  rw [← sq_eq_sq₀ (norm_nonneg _) (norm_nonneg _), norm_gram, real_inner_self_eq_norm_sq]

theorem schatten [D1 G] [D1 H] : ‖G * Hᴴ‖ ^ 2 ≤ ‖H * Hᴴ‖ * ‖G * Gᴴ‖ := by
  simpa only [norm_gram_comm, norm_hat_mul, norm_mul_hat] using (norm_gram (hat G) (hat H)).trans_le (real_inner_le_norm ..)

theorem col_schatten [D1 G] (hn : 0 ≤ n) (h : ‖G * Gᴴ‖ ≤ n ^ 2) : Col G n := by
  refine col_hat.1 ⟨hn, fun v => le_of_sq_le_sq ?_ (by positivity)⟩
  --> v : Mat K Q I✝  ⊢ ‖hat G * v‖ ^ 2 ≤ (n * ‖v‖) ^ 2
  grw [← real_inner_self_eq_norm_sq, inner_mul, real_inner_le_norm, ← Matrix.mul_assoc, (col_norm _).2, norm_gram_comm,
    norm_hat_mul, norm_mul_hat, h]
  --> ⊢ ‖v‖ * (n ^ 2 * ‖v‖) ≤ (n * ‖v‖) ^ 2
  linarith

end

/-- The tensor at each site. -/
class Vertex (K : Type) where
  a : Ten K K
  lr : ∀ k j l i, a k j l i = a j k l i
  sw : ∀ k j l i, a k j l i = a l i k j

variable [V : Vertex K]

theorem Vertex.ud (k j l i : K) : a k j l i = a k j i l := by rw [sw, lr, sw]

def Phi : Alg K →ₐ[ℝ] Mat K K K := Alg.lift fun i => lin fun l j k => V.a j k l i

theorem Phi_gen (i j k : K) : Phi (gen i) j k = ∑ l, V.a j k l i • gen l := by rw [Phi, Alg.lift_gen]; /-> ⊢ lin (fun l j k => Vertex.a j k l i) j k = ∑ l, Vertex.a j k l i • gen l -/ rfl

theorem Phi_gen_mul (i j k : K) (f) : Phi (gen i * f) j k = ∑ m, ∑ l, V.a j m l i • (gen l * Phi f m k) := by
  simp [mul_apply, Phi_gen, sum_mul]

theorem Phi_star (f : Alg K) : Phi (star f) = (Phi f)ᴴ := by
  have (i : K) : (Phi (gen i))ᴴ = Phi (gen i) := by ext j k; /-> j k : K  ⊢ (Phi (gen i))ᴴ j k = Phi (gen i) j k -/ simp [Phi_gen, V.lr k]
  words f; /-> f : List K  ⊢ Phi (star (word f)) = (Phi (word f))ᴴ -/ induction f <;> simp [word_nil, word_cons, *]

theorem inner_Phi (f g : Alg K) (j k) : ⟪f, Phi g j k⟫ = ⟪Phi f j k, g⟫ := by
  words f; words g
  --> f g : List K  ⊢ ⟪word f, Phi (word g) j k⟫ = ⟪Phi (word f) j k, word g⟫
  induction f generalizing g j <;> cases g <;> simp only [word_nil, word_cons, Phi_gen_mul]
  --> ⊢ ⟪1, Phi 1 j k⟫ = ⟪Phi 1 j k, 1⟫
  iterate 3 by_cases h : j = k <;> simp [h]
  --> tail_ih✝ : ∀ (j : K) (g : List K), ⟪word tail✝¹, Phi (word g) j k⟫ = ⟪Phi (word tail✝¹) j k, word g⟫
  --> ⊢ ⟪gen head✝¹ * word tail✝¹, ∑ m, ∑ l, Vertex.a j m l head✝ • (gen l * Phi (word tail✝) m k)⟫ = ⟪∑ m, ∑ l, Vertex.a j m l head✝¹ • (gen l * Phi (word tail✝¹) m k), gen head✝ * word tail✝⟫
  simp [*]; sums 0; /-> x✝ : x✝¹ ∈ univ  ⊢ Vertex.a j x✝¹ head✝¹ head✝ * ⟪Phi (word tail✝¹) x✝¹ k, word tail✝⟫ = Vertex.a j x✝¹ head✝ head✝¹ * ⟪Phi (word tail✝¹) x✝¹ k, word tail✝⟫ -/ rw [V.ud]

/-- Attaches a site to each open leg. -/
def φ (G : Mat K P Q) : Mat K (P × K) (Q × K) := of fun p q => Phi (G p.1 q.1) p.2 q.2

variable (K P) in
/-- The site, from two adjacent legs to the other two. -/
def turn : Mat K ((P × K) × K) ((P × K) × K) := hat (φ (𝐱 K P))

section
variable (G G' : Mat K P Q) (H : Mat K Q Q')

theorem φ_mul : φ (G * H) = φ G * φ H := by ext; /-> i✝ : P × K;  j✝ : Q' × K  ⊢ φ (G * H) i✝ j✝ = (φ G * φ H) i✝ j✝ -/ simp [φ, mul_apply, Fintype.sum_prod_type, Matrix.sum_apply]
theorem φ_add : φ (G + G') = φ G + φ G' := by ext; /-> i✝ : P × K;  j✝ : Q × K  ⊢ φ (G + G') i✝ j✝ = (φ G + φ G') i✝ j✝ -/ simp [φ]
theorem φ_sub : φ (G - G') = φ G - φ G' := by ext; /-> i✝ : P × K;  j✝ : Q × K  ⊢ φ (G - G') i✝ j✝ = (φ G - φ G') i✝ j✝ -/ simp [φ]
theorem φ_smul (r : ℝ) : φ (r • G) = r • φ G := by ext; /-> i✝ : P × K;  j✝ : Q × K  ⊢ φ (r • G) i✝ j✝ = (r • φ G) i✝ j✝ -/ simp [φ]
theorem φ_ct : (φ G)ᴴ = φ Gᴴ := by ext; /-> i✝ : Q × K;  j✝ : P × K  ⊢ (φ G)ᴴ i✝ j✝ = φ Gᴴ i✝ j✝ -/ simp [φ, Phi_star]

theorem φ_sc (S : Matrix P Q ℝ) : φ (sc (K := K) S) = sc (of fun p q => if p.2 = q.2 then S p.1 q.1 else 0) := by
  ext; /-> i✝ : P × K;  j✝ : Q × K  ⊢ φ (sc S) i✝ j✝ = sc (of fun p q => if p.2 = q.2 then S p.1 q.1 else 0) i✝ j✝ -/ simp [φ, sc, one_apply]

theorem φ_one [DecidableEq P] : φ (1 : Mat K P P) = 1 := by
  rw [← sc_one, φ_sc]; ext; /-> i✝ j✝ : P × K  ⊢ sc (of fun p q => if p.2 = q.2 then 1 p.1 q.1 else 0) i✝ j✝ = 1 i✝ j✝ -/ simp [sc, one_apply, Prod.ext_iff, ← ite_and, and_comm]

theorem φ_pow [DecidableEq P] (G : Mat K P P) (n : ℕ) : φ (G ^ n) = φ G ^ n := by
  induction n <;> simp [pow_succ, φ_one, φ_mul, *]

theorem φ_lin (S : K → P → Q → ℝ) : φ (lin S) = lin fun l p q => ∑ i, S i p.1 q.1 * V.a p.2 q.2 l i := by
  ext; simp [φ, lin, Matrix.sum_apply, Phi_gen, smul_sum, sum_smul, mul_smul]; /-> i✝ : P × K;  j✝ : Q × K  ⊢ ∑ x, ∑ x_1, S x i✝.1 j✝.1 • Vertex.a i✝.2 j✝.2 x_1 x • gen x_1 = ∑ x, ∑ x_1, S x_1 i✝.1 j✝.1 • Vertex.a i✝.2 j✝.2 x x_1 • gen x -/ exact sum_comm

instance [h : D0 G] : D0 (φ G) := by obtain ⟨S, rfl⟩ := h; /-> S : Matrix P Q ℝ  ⊢ D0 (φ (sc S)) -/ exact ⟨_, φ_sc S⟩
instance [h : D1 G] : D1 (φ G) := by obtain ⟨S, rfl⟩ := h; /-> S : K → P → Q → ℝ  ⊢ D1 (φ (lin S)) -/ exact ⟨_, φ_lin S⟩

theorem leg_φ [h : D0 G] : 𝐱 K P * φ G = G * 𝐱 K Q := by
  obtain ⟨S, rfl⟩ := h; rw [φ_sc]; ext; /-> S : Matrix P Q ℝ;  i✝ : P;  j✝ : Q × K  ⊢ (𝐱 K P * sc (of fun p q => if p.2 = q.2 then S p.1 q.1 else 0)) i✝ j✝ = (sc S * 𝐱 K Q) i✝ j✝ -/ simp [leg_mul, mul_leg, sc]

theorem φ_leg : φ (𝐱 K P) = 𝐱 K (P × K) * turn K P := (leg_hat _).symm

instance : D0 (turn K P) := ⟨_, rfl⟩

theorem turn_eq [DecidableEq P] : turn K P = sc (of fun p q => if p.1.1 = q.1.1 then V.a p.1.2 q.2 p.2 q.1.2 else 0) := by
  rw [turn, hat]; congr; ext p q
  --> p q : (P × K) × K
  --> ⊢ ⟪gen p.2, φ (𝐱 K P) p.1 q⟫ = if p.1.1 = q.1.1 then Vertex.a p.1.2 q.2 p.2 q.1.2 else 0
  by_cases h : p.1.1 = q.1.1 <;> simp [φ, leg, h, Phi_gen]

theorem turn_ct : (turn K P)ᴴ = turn K P := by
  classical
  rw [turn_eq, sc_ct]; congr 1; ext p q
  --> p q : (P × K) × K
  --> ⊢ (of fun p q => if p.1.1 = q.1.1 then Vertex.a p.1.2 q.2 p.2 q.1.2 else 0)ᵀ p q = of (fun p q => if p.1.1 = q.1.1 then Vertex.a p.1.2 q.2 p.2 q.1.2 else 0) p q
  simp only [transpose_apply, of_apply, eq_comm (a := q.1.1)]; /-> ⊢ (if p.1.1 = q.1.1 then Vertex.a q.1.2 p.2 q.2 p.1.2 else 0) = … -/ rw [V.sw, V.lr, V.ud]

theorem hat_φ [D1 G] : hat (φ G) = turn K P * φ (hat G) := leg_inj <| by
  --> ⊢ 𝐱 K (P × K) * hat (φ G) = 𝐱 K (P × K) * (turn K P * φ (hat G))
  rw [leg_hat, ← Matrix.mul_assoc, ← φ_leg, ← φ_mul, leg_hat]

/-- A site can join the row or the column. -/
theorem interchange [D1 G] : (hat G)ᴴ * φ (𝐱 K P) = 𝐱 K Q * (hat (φ G))ᴴ := by
  simp only [hat_φ, conjTranspose_mul, turn_ct, φ_ct, φ_leg, ← Matrix.mul_assoc, leg_φ]

theorem interchange' [D1 G] : φ (𝐱 K P)ᴴ * hat G = hat (φ G) * (𝐱 K Q)ᴴ := by
  simpa [φ_ct] using congr($(interchange G)ᴴ)

theorem norm_φ_mul [D0 G] (v : Mat K (Q × K) Q') : ‖φ G * v‖ = ‖G * (𝐱 K Q * v)‖ := by
  rw [← norm_leg, ← Matrix.mul_assoc, leg_φ, Matrix.mul_assoc]

end

/-- Closes four legs with a site. -/
def plug : Alg K →ₗ[ℝ] ℝ := word.constr ℝ fun | [l, j, i, k] => V.a j k l i | _ => 0

theorem plug_comm (f g : Alg K) : plug (f * g) = plug (g * f) := by
  have key (l) (g : Alg K) : plug (gen l * g) = plug (g * gen l) := by
    words g
    --> g : List K  ⊢ plug (gen l * word g) = plug (word g * gen l)
    simp only [gen_word, word_mul, plug, Module.Basis.constr_basis]
    --> ⊢ (match [l] ++ g with | [l, j, i, k] => Vertex.a j k l i | x => 0) = match g ++ [l] with | [l, j, i, k] => Vertex.a j k l i | x => 0
    rcases g with _ | ⟨_, _ | ⟨_, _ | ⟨_, _ | ⟨_, _ | _⟩⟩⟩⟩ <;> simp
    --> g : Alg K  ⊢ Vertex.a head✝² head✝ l head✝¹ = Vertex.a head✝¹ l head✝² head✝
    rw [V.sw, V.lr]
  words f
  --> f : List K  ⊢ plug (word f * g) = plug (g * word f)
  induction f generalizing g with
  --> ⊢ plug (word [] * g) = plug (g * word [])
  | nil => simp [word_nil]
  --> l : K;  w : List K;  ih : ∀ (g : Alg K), plug (word w * g) = plug (g * word w)
  --> ⊢ plug (word (l :: w) * g) = plug (g * word (l :: w))
  | cons l w ih => rw [word_cons, mul_assoc, key, mul_assoc, ih, mul_assoc]

def loop (G : Mat K P P) : ℝ := plug G.trace

theorem loop_add (G H : Mat K P P) : loop (G + H) = loop G + loop H := by simp [loop]
theorem loop_sub (G H : Mat K P P) : loop (G - H) = loop G - loop H := by simp [loop]

theorem loop_comm (G : Mat K P Q) (H : Mat K Q P) : loop (G * H) = loop (H * G) := by
  simp only [loop, trace, diag_apply, mul_apply, map_sum]; sums 1 0; /-> x✝³ : Q;  x✝² : x✝³ ∈ univ;  x✝¹ : P;  x✝ : x✝¹ ∈ univ  ⊢ plug (G x✝¹ x✝³ * H x✝³ x✝¹) = plug (H x✝³ x✝¹ * G x✝¹ x✝³) -/ apply plug_comm

theorem inner_φ (w : Mat K (P × K) (Q × K)) (v : Mat K P Q) [h : D1 w] [k : D1 v] :
    ⟪w, φ v⟫ = loop (wᴴ * ((𝐱 K P)ᴴ * v * 𝐱 K Q)) := by
  have e (p q) : ((𝐱 K P)ᴴ * v) p q = gen p.2 * v p.1 q := by classical simp [leg_apply, mul_apply, apply_ite star]
  have a (l j i k : K) : plug (gen l * (gen j * gen i * gen k)) = V.a j k l i := by simp [gen_word, word_mul, plug]
  simp only [loop, trace, diag_apply, mul_apply (M := wᴴ), mul_leg, e]
  --> ⊢ ⟪w, φ v⟫ = plug (∑ i, ∑ x, wᴴ i x * (gen x.2 * v x.1 i.1 * gen i.2))
  obtain ⟨S, rfl⟩ := h; obtain ⟨S', rfl⟩ := k
  --> S : K → P × K → Q × K → ℝ;  S' : K → P → Q → ℝ
  --> e : ∀ (p : P × K) (q : Q), ((𝐱 K P)ᴴ * lin S') p q = gen p.2 * lin S' p.1 q
  --> ⊢ ⟪lin S, φ (lin S')⟫ = plug (∑ i, ∑ x, (lin S)ᴴ i x * (gen x.2 * lin S' x.1 i.1 * gen i.2))
  rw [φ_lin]
  --> ⊢ ⟪lin S, lin fun l p q => ∑ i, S' i p.1 q.1 * Vertex.a p.2 q.2 l i⟫ = …
  simp [inner_mat, lin, sum_mul, mul_sum, a]
  --> ⊢ ∑ x, ∑ q, ∑ x_1, ∑ i, S' i x.1 q.1 * Vertex.a x.2 q.2 x_1 i * S x_1 x q = ∑ x, ∑ x_1, ∑ x_2, ∑ i, S' x_2 x_1.1 x.1 * (S i x_1 x * Vertex.a x_1.2 x.2 i x_2)
  sums 1 0 1 0; /-> x✝⁷ : Q × K;  x✝⁶ : x✝⁷ ∈ univ;  x✝⁵ : P × K;  x✝⁴ : x✝⁵ ∈ univ;  x✝³ : K;  x✝² : x✝³ ∈ univ;  x✝¹ : K;  x✝ : x✝¹ ∈ univ  ⊢ S' x✝³ x✝⁵.1 x✝⁷.1 * Vertex.a x✝⁵.2 x✝⁷.2 x✝¹ x✝³ * S x✝¹ x✝⁵ x✝⁷ = S' x✝³ x✝⁵.1 x✝⁷.1 * (S x✝¹ x✝⁵ x✝⁷ * Vertex.a x✝⁵.2 x✝⁷.2 x✝¹ x✝³) -/ ring

theorem loop_four (G : Mat K P Q) (H : Mat K Q P') (G' : Mat K P' Q') (H' : Mat K Q' P) [D1 G] [D1 H] [D1 G'] [D1 H'] :
    loop (G * H * (G' * H')) = ⟪hat Hᴴ * Gᴴ, φ G' * hat H'⟫ := by
  rw [real_inner_comm, inner_mul', real_inner_comm, inner_φ]
  --> ⊢ loop (G * H * (G' * H')) = loop ((hat Hᴴ * Gᴴ * (hat H')ᴴ)ᴴ * ((𝐱 K P')ᴴ * G' * 𝐱 K Q'))
  conv_lhs => rw [← leg_hat H', ← conjTranspose_conjTranspose H, ← leg_hat Hᴴ]
  --> ⊢ loop (G * (𝐱 K P' * hat Hᴴ)ᴴ * (G' * (𝐱 K Q' * hat H'))) = …
  simp only [conjTranspose_mul, conjTranspose_conjTranspose, Matrix.mul_assoc, loop_comm (hat H')]

/-- A column of sites between two edges. -/
def transfer (G : Mat K P P) (H : Mat K Q Q) : Mat K P Q →ₗ[ℝ] Mat K P Q where
  toFun v := (hat G)ᴴ * φ v * hat H
  map_add' := by simp [φ_add, Matrix.mul_add, Matrix.add_mul]
  map_smul' := by simp [φ_smul]

theorem transfer_eq (G : Mat K P P) (H : Mat K Q Q) (v) : transfer G H v = (hat G)ᴴ * φ v * hat H := rfl

theorem transfer_apply (G : Mat K P P) (H : Mat K Q Q) (v p q) :
    transfer G H v p q = ∑ y, ∑ k, ∑ x, ∑ j, ⟪gen k, H y q⟫ • ⟪gen j, G x p⟫ • Phi (v x y) j k := by
  simp [transfer_eq, mul_apply, hat, sc, φ, Fintype.sum_prod_type, smul_sum]

theorem transfer_symm {G : Mat K P P} {H : Mat K Q Q} (hG : Gᴴ = G) (hH : Hᴴ = H) : (transfer G H).IsSymmetric := fun v w => by
  --> ⊢ ⟪(transfer G H) v, w⟫ = ⟪v, (transfer G H) w⟫
  have key {P} {G : Mat K P P} (hG : Gᴴ = G) (l x y) : ⟪gen l, G x y⟫ = ⟪gen l, G y x⟫ := by
    rw [← Alg.inner_star, star_gen, ← conjTranspose_apply, hG]
  simp [inner_mat, transfer_apply, inner_Phi]
  --> ⊢ ∑ x, ∑ x_1, ∑ x_2, ∑ x_3, ∑ x_4, ∑ x_5, ⟪gen x_3, H x_2 x_1⟫ * (⟪gen x_5, G x_4 x⟫ * ⟪Phi (v x_4 x_2) x_5 x_3, w x x_1⟫) = ∑ x, ∑ x_1, ∑ x_2, ∑ x_3, ∑ x_4, ∑ x_5, ⟪gen x_3, H x_2 x_1⟫ * (⟪gen x_5, G x_4 x⟫ * ⟪Phi (v x x_1) x_5 x_3, w x_4 x_2⟫)
  sums 4 2 1 1 0 0
  --> x✝¹¹ : P;  x✝¹⁰ : x✝¹¹ ∈ univ;  x✝⁹ : Q;  x✝⁸ : x✝⁹ ∈ univ;  x✝⁷ : Q;  x✝⁶ : x✝⁷ ∈ univ;  x✝⁵ : K
  --> x✝⁴ : x✝⁵ ∈ univ;  x✝³ : P;  x✝² : x✝³ ∈ univ;  x✝¹ : K;  x✝ : x✝¹ ∈ univ
  --> ⊢ ⟪gen x✝⁵, H x✝⁹ x✝⁷⟫ * (⟪gen x✝¹, G x✝¹¹ x✝³⟫ * ⟪Phi (v x✝¹¹ x✝⁹) x✝¹ x✝⁵, w x✝³ x✝⁷⟫) = ⟪gen x✝⁵, H x✝⁷ x✝⁹⟫ * (⟪gen x✝¹, G x✝³ x✝¹¹⟫ * ⟪Phi (v x✝¹¹ x✝⁹) x✝¹ x✝⁵, w x✝³ x✝⁷⟫)
  rw [key hG, key hH]

theorem transfer_leg (G : Mat K P P) (H : Mat K Q Q) [D1 G] (v : Mat K (P × K) Q) :
    transfer G H (𝐱 K P * v) = 𝐱 K P * transfer (φ G) H v := by
  simp only [transfer_eq, φ_mul, ← Matrix.mul_assoc, interchange]

theorem transfer_leg' (G : Mat K P P) (H : Mat K Q Q) [D1 H] (v : Mat K P (Q × K)) :
    transfer G H (v * (𝐱 K Q)ᴴ) = transfer G (φ H) v * (𝐱 K Q)ᴴ := by
  simp only [transfer_eq, φ_mul, Matrix.mul_assoc, interchange']

end Ice
end
end

section -- T.Rect
/-! Rectangles of sites inside four edges, and the moments of an operator with a gap. -/

tidy
open Finset Matrix RealInnerProductSpace
noncomputable section
namespace Ice

section
variable {H : Type} [NormedAddCommGroup H] [InnerProductSpace ℝ H] (T : H →ₗ[ℝ] H) (y : H) (V : H → Prop) (Z : ℕ → ℝ) (l t η : ℝ)

/-- The top eigenvalue has size `l`, and the others that `V` sees have size at most `t`. -/
def Lead : Prop := ∃ (ψ : H) (μ : ℝ), ‖ψ‖ = 1 ∧ T ψ = μ • ψ ∧ l = |μ| ∧ ∀ v, V v → ‖T v - ⟪ψ, T v⟫ • ψ‖ ≤ t * ‖v - ⟪ψ, v⟫ • ψ‖

structure Moments : Prop where
  z : ∀ m ≤ 4, |Z m - 1| ≤ 30 * η
  top : |l - 1| ≤ 12 * η
  near : ∀ v, V v → ∃ s : ℝ, ‖T v - s • y‖ + |s| / 1000 ≤ (t + 0.002) * ‖v‖
  temple : ∃ e p, |l - 1 - (Z 3 - Z 2) - e| ≤ 24 * η ^ 2 ∧ |Z 4 - 2 * Z 3 + Z 2 - p| ≤ 156 * η ^ 2 ∧ (1 - t) * e ≤ p ∧
    p ≤ (1 + t) * e ∧ 0 ≤ e ∧ ∀ s : ℝ, p ≤ (‖T (T y - y) - s • y‖ + |s| / 1000) ^ 2

variable {T y V Z l t η}

theorem inner_iter (hT : T.IsSymmetric) (i j : ℕ) : ⟪T^[i] y, T^[j] y⟫ = ⟪y, T^[i + j] y⟫ := by
  induction i generalizing j with
  --> ⊢ ⟪(⇑T)^[0] y, (⇑T)^[j] y⟫ = ⟪y, (⇑T)^[0 + j] y⟫
  | zero => simp
  --> ih : ∀ (j : ℕ), ⟪(⇑T)^[i] y, (⇑T)^[j] y⟫ = ⟪y, (⇑T)^[i + j] y⟫
  --> ⊢ ⟪(⇑T)^[i + 1] y, (⇑T)^[j] y⟫ = ⟪y, (⇑T)^[i + 1 + j] y⟫
  | succ i ih => rw [Function.iterate_succ_apply', hT, ← Function.iterate_succ_apply' T, ih, Nat.succ_add]; /-> ⊢ ⟪y, (⇑T)^[i + j.succ] y⟫ = ⟪y, (⇑T)^[(i + j).succ] y⟫ -/ rfl

theorem abs_mul_le {x y a b : ℝ} (h : |x| ≤ a) (k : |y| ≤ b) : |x * y| ≤ a * b := norm_mul_le_of_le (α := ℝ) h k

theorem contract_var {z w : H} (t0 : 0 ≤ t) (t1 : t ≤ 1) (h : ‖w‖ ≤ t * ‖z‖) :
    (1 - t) * ⟪z, z - w⟫ ≤ ‖z - w‖ ^ 2 ∧ ‖z - w‖ ^ 2 ≤ (1 + t) * ⟪z, z - w⟫ ∧ 0 ≤ ⟪z, z - w⟫ := by
  rw [norm_sub_sq_real, inner_sub_right, real_inner_self_eq_norm_sq]
  --> ⊢ (1 - t) * (‖z‖ ^ 2 - ⟪z, w⟫) ≤ ‖z‖ ^ 2 - 2 * ⟪z, w⟫ + ‖w‖ ^ 2 ∧ ‖z‖ ^ 2 - 2 * ⟪z, w⟫ + ‖w‖ ^ 2 ≤ (1 + t) * (‖z‖ ^ 2 - ⟪z, w⟫) ∧ 0 ≤ ‖z‖ ^ 2 - ⟪z, w⟫
  obtain ⟨h1, h2⟩ := abs_le.1 (abs_real_inner_le_norm z w)
  --> h1 : -(‖z‖ * ‖w‖) ≤ ⟪z, w⟫;  h2 : ⟪z, w⟫ ≤ ‖z‖ * ‖w‖
  have h3 : 0 ≤ ‖z‖ - ‖w‖ := by linear_combination h + ‖z‖ * t1
  have := sub_nonneg.2 t1
  --> this : 0 ≤ 1 - t
  exact ⟨by linear_combination (1 + t) * h2 + (‖z‖ - ‖w‖) * h, by linear_combination (1 - t) * h1 + (‖z‖ + ‖w‖) * h,
    by linear_combination h2 + ‖z‖ * h3⟩

theorem Lead.moments (h : Lead T V l t) (hT : T.IsSymmetric) (hV : ∀ m, V (T^[m] y)) (hZ : ∀ m, ⟪y, T^[m] y⟫ = Z m)
    (t0 : 0 ≤ t) (t1 : t ≤ 1 / 4) (hη : η ≤ 1e-7) (hz : ∀ m ≤ 2, |Z m - 1| ≤ η) : Moments T y V Z l t η := by
  obtain ⟨ψ, μ, h1, h2, rfl, h⟩ := h
  --> ψ : H;  μ : ℝ;  h1 : ‖ψ‖ = 1;  h2 : T ψ = μ • ψ
  --> h : ∀ (v : H), V v → ‖T v - ⟪ψ, T v⟫ • ψ‖ ≤ t * ‖v - ⟪ψ, v⟫ • ψ‖  ⊢ Moments T y V Z |μ| t η
  let P (v : H) := v - ⟪ψ, v⟫ • ψ
  have py (v w) : ⟪P v, P w⟫ = ⟪v, w⟫ - ⟪ψ, v⟫ * ⟪ψ, w⟫ := by
    simp [P, inner_sub_left, inner_sub_right, inner_smul_left, inner_smul_right, h1, real_inner_comm ψ]
  have ev (v) : ⟪ψ, T v⟫ = μ * ⟪ψ, v⟫ := by rw [← hT, h2, real_inner_smul_left]
  obtain ⟨α, hα⟩ : ∃ α, ⟪ψ, y⟫ = α := ⟨_, rfl⟩
  have al (m) : ⟪ψ, T^[m] y⟫ = μ ^ m * α := by
    induction m with | zero => simpa | succ m ih => rw [Function.iterate_succ_apply', ev, ih]; /-> ih : ⟪ψ, (⇑T)^[m] y⟫ = μ ^ m * α  ⊢ μ * (μ ^ m * α) = μ ^ (m + 1) * α -/ ring
  obtain ⟨z, ez⟩ : ∃ z : ℕ → H, ∀ m, z m = P (T^[m] y) := ⟨_, fun _ => rfl⟩
  have zz (i j) : ⟪z i, z j⟫ = Z (i + j) - α ^ 2 * μ ^ (i + j) := by rw [ez, ez, py, inner_iter hT, hZ, al, al]; /-> ⊢ Z (i + j) - μ ^ i * α * (μ ^ j * α) = Z (i + j) - α ^ 2 * μ ^ (i + j) -/ ring
  have st (m) : ‖z (m + 1)‖ ≤ t * ‖z m‖ := by rw [ez, ez, Function.iterate_succ_apply']; /-> ⊢ ‖P (T ((⇑T)^[m] y))‖ ≤ t * ‖P ((⇑T)^[m] y)‖ -/ exact h _ (hV m)
  have y0 := abs_le.1 (hz 0 (by simp)); have y1 := abs_le.1 (hz 1 (by simp)); have y2 := abs_le.1 (hz 2 le_rfl)
  --> y0 : -η ≤ Z 0 - 1 ∧ Z 0 - 1 ≤ η;  y1 : -η ≤ Z 1 - 1 ∧ Z 1 - 1 ≤ η;  y2 : -η ≤ Z 2 - 1 ∧ Z 2 - 1 ≤ η
  have z0 : ‖z 0‖ ^ 2 ≤ 7.2 * η := by
    have k : 3 / 4 * ‖z 0‖ ≤ ‖z 0 - z 1‖ := by linear_combination norm_sub_norm_le (z 0) (z 1) + st 0 + ‖z 0‖ * t1
    replace k := pow_le_pow_left₀ (by positivity) k 2
    --> k : (3 / 4 * ‖z 0‖) ^ 2 ≤ ‖z 0 - z 1‖ ^ 2
    simp only [← real_inner_self_eq_norm_sq, inner_sub_left, inner_sub_right, zz, Nat.reduceAdd] at k
    --> k : (3 / 4 * ‖z 0‖) ^ 2 ≤ Z 0 - α ^ 2 * μ ^ 0 - (Z 1 - α ^ 2 * μ ^ 1) - (Z 1 - α ^ 2 * μ ^ 1 - (Z 2 - α ^ 2 * μ ^ 2))
    linear_combination 16 / 9 * (k + sq_nonneg (α * (μ - 1)) + y0.2 + 2 * y1.1 + y2.2) + 2 / 45 * (y0.1 + y0.2)
  have zm (m) : |Z m - α ^ 2 * μ ^ m| ≤ (1 / 4) ^ m * (7.2 * η) := by
    grw [← zero_add m, ← zz, abs_real_inner_le_norm, le_geom (u := (‖z ·‖)) t0 m fun k _ => st k, t1, ← z0, zero_add]
    --> ⊢ ‖z 0‖ * ((1 / 4) ^ m * ‖z 0‖) ≤ (1 / 4) ^ m * ‖z 0‖ ^ 2
    linarith only
  have x (m) := abs_le.1 (zm m)
  --> x : ∀ (m : ℕ), -((1 / 4) ^ m * (7.2 * η)) ≤ Z m - α ^ 2 * μ ^ m ∧ Z m - α ^ 2 * μ ^ m ≤ (1 / 4) ^ m * (7.2 * η)
  have a0 : 0.999 ≤ α ^ 2 := by linarith only [x 0, y0, hη]
  have m1 : |μ - 1| ≤ 12 * η := by
    have : |α ^ 2 * (μ - 1)| ≤ 11.9 * η := abs_le.2 (by constructor <;> linarith only [x 0, x 1, y0, y1])
    grw [abs_mul, abs_sq, ← a0] at this; /-> this : 0.999 * |μ - 1| ≤ 11.9 * η -/ linarith only [this, y0]
  have a2 : |α ^ 2 * μ ^ 2 - 1| ≤ 2 * η := abs_le.2 (by constructor <;> linarith only [x 2, y2])
  have a3 := abs_mul_le (show |α ^ 2 * μ ^ 2| ≤ 13 / 12 from abs_le.2 (by constructor <;> linarith only [abs_le.1 a2, hη])) m1
  --> a3 : |α ^ 2 * μ ^ 2 * (μ - 1)| ≤ 13 / 12 * (12 * η)
  have a4 := abs_mul_le a3 m1
  --> a4 : |α ^ 2 * μ ^ 2 * (μ - 1) * (μ - 1)| ≤ 13 / 12 * (12 * η) * (12 * η)
  have m2 : |μ - 1| ≤ 1 / 100 := by linarith only [m1, hη]
  have pos : |μ| = μ := abs_of_nonneg (by linarith only [abs_le.1 m2])
  have y0 : ‖P y‖ ≤ 0.0009 := le_of_sq_le_sq (by rw [ez] at z0; exact z0.trans (by linarith only [hη])) (by norm_num)
  rw [pos]
  --> ⊢ Moments T y V Z μ t η
  refine ⟨fun m hm => ?_, m1, fun v hv => ⟨μ * ⟪ψ, v⟫ / α, ?_⟩, ?_⟩
  --> m : ℕ;  hm : m ≤ 4  ⊢ |Z m - 1| ≤ 30 * η
  · have k := x m
    --> k : -((1 / 4) ^ m * (7.2 * η)) ≤ Z m - α ^ 2 * μ ^ m ∧ Z m - α ^ 2 * μ ^ m ≤ (1 / 4) ^ m * (7.2 * η)
    have b := abs_le.1 a3; have c := abs_le.1 (abs_mul_le a3 m2); have d := abs_le.1 a2
    --> b : -(13 / 12 * (12 * η)) ≤ α ^ 2 * μ ^ 2 * (μ - 1) ∧ α ^ 2 * μ ^ 2 * (μ - 1) ≤ 13 / 12 * (12 * η)
    --> c : -(13 / 12 * (12 * η) * (1 / 100)) ≤ α ^ 2 * μ ^ 2 * (μ - 1) * (μ - 1) ∧ α ^ 2 * μ ^ 2 * (μ - 1) * (μ - 1) ≤ 13 / 12 * (12 * η) * (1 / 100)
    --> d : -(2 * η) ≤ α ^ 2 * μ ^ 2 - 1 ∧ α ^ 2 * μ ^ 2 - 1 ≤ 2 * η
    obtain h | rfl | rfl : m ≤ 2 ∨ m = 3 ∨ m = 4 := by omega
    · linarith only [hz m h, d]
    --> ⊢ |Z 3 - 1| ≤ 30 * η
    all_goals rw [abs_le]; constructor <;> linarith only [k, b, c, d]
  --> v : H;  hv : V v  ⊢ ‖T v - (μ * ⟪ψ, v⟫ / α) • y‖ + |μ * ⟪ψ, v⟫ / α| / 1000 ≤ (t + 2e-3) * ‖v‖
  · have a1 : 99 / 100 ≤ |α| := le_of_sq_le_sq (by linarith only [sq_abs α, a0]) (abs_nonneg _)
    have : α ≠ 0 := abs_pos.1 (by linarith only [a1])
    have e : T v - (μ * ⟪ψ, v⟫ / α) • y = P (T v) - (μ * ⟪ψ, v⟫ / α) • P y := by
      simp [P, smul_sub, smul_smul, hα, ev, this]
    grw [e, norm_sub_le, h v hv, norm_smul, y0, Real.norm_eq_abs, abs_div, abs_mul, abs_real_inner_le_norm, h1, ← a1,
      show |μ| ≤ 1.01 by linarith only [abs_le.1 m2, pos], show ‖v - ⟪ψ, v⟫ • ψ‖ ≤ ‖v‖ from le_of_sq_le_sq ?_ (norm_nonneg _)]
    --> ⊢ t * ‖v‖ + 1.01 * (1 * ‖v‖) / (99 / 100) * 9e-4 + 1.01 * (1 * ‖v‖) / (99 / 100) / 1000 ≤ (t + 2e-3) * ‖v‖
    · linarith only [norm_nonneg v]
    --> ⊢ ‖v - ⟪ψ, v⟫ • ψ‖ ^ 2 ≤ ‖v‖ ^ 2
    · simp only [← real_inner_self_eq_norm_sq]; /-> ⊢ ⟪v - ⟪ψ, v⟫ • ψ, v - ⟪ψ, v⟫ • ψ⟫ ≤ ⟪v, v⟫ -/ linarith only [py v v, sq_nonneg ⟪ψ, v⟫]
  --> ⊢ ∃ e p, |μ - 1 - (Z 3 - Z 2) - e| ≤ 24 * η ^ 2 ∧ |Z 4 - 2 * Z 3 + Z 2 - p| ≤ 156 * η ^ 2 ∧ (1 - t) * e ≤ p ∧ p ≤ (1 + t) * e ∧ 0 ≤ e ∧ ∀ (s : ℝ), p ≤ (‖T (T y - y) - s • y‖ + |s| / 1000) ^ 2
  obtain ⟨c1, c2, c3⟩ := contract_var t0 (by linarith only [t1]) (st 1)
  --> c1 : (1 - t) * ⟪z 1, z 1 - z (1 + 1)⟫ ≤ ‖z 1 - z (1 + 1)‖ ^ 2
  --> c2 : ‖z 1 - z (1 + 1)‖ ^ 2 ≤ (1 + t) * ⟪z 1, z 1 - z (1 + 1)⟫;  c3 : 0 ≤ ⟪z 1, z 1 - z (1 + 1)⟫
  refine ⟨_, _, ?_, ?_, c1, c2, c3, fun s => ?_⟩
  --> ⊢ |μ - 1 - (Z 3 - Z 2) - ⟪z 1, z 1 - z (1 + 1)⟫| ≤ 24 * η ^ 2
  · convert abs_mul_le (abs_neg _ |>.trans_le a2) m1 using 1 <;> simp only [inner_sub_right, zz, sq] <;> ring_nf
  --> ⊢ |Z 4 - 2 * Z 3 + Z 2 - ‖z 1 - z (1 + 1)‖ ^ 2| ≤ 156 * η ^ 2
  · rw [← real_inner_self_eq_norm_sq]
    --> ⊢ |Z 4 - 2 * Z 3 + Z 2 - ⟪z 1 - z (1 + 1), z 1 - z (1 + 1)⟫| ≤ 156 * η ^ 2
    convert a4 using 1 <;> simp only [inner_sub_right, inner_sub_left, zz, sq] <;> ring_nf
  --> s : ℝ  ⊢ ‖z 1 - z (1 + 1)‖ ^ 2 ≤ (‖T (T y - y) - s • y‖ + |s| / 1000) ^ 2
  have e : z 2 - z 1 = P (T (T y - y) - s • y) + s • P y := by
    simp [ez, P, inner_sub_right, inner_smul_right]; /-> ⊢ T (T y) - ⟪ψ, T (T y)⟫ • ψ - (T y - ⟪ψ, T y⟫ • ψ) = T (T y) - T y - s • y - (⟪ψ, T (T y)⟫ - ⟪ψ, T y⟫ - s * ⟪ψ, y⟫) • ψ + s • (y - ⟪ψ, y⟫ • ψ) -/ module
  have k (v) : ‖P v‖ ≤ ‖v‖ := le_of_sq_le_sq (by simp only [← real_inner_self_eq_norm_sq, py, sub_le_self_iff, mul_self_nonneg]) (norm_nonneg _)
  gcongr
  --> ⊢ ‖z 1 - z (1 + 1)‖ ≤ ‖T (T y - y) - s • y‖ + |s| / 1000
  grw [norm_sub_rev, e, norm_add_le, k, norm_smul, y0, Real.norm_eq_abs]
  --> ⊢ ‖T (T y - y) - s • y‖ + |s| * 9e-4 ≤ ‖T (T y - y) - s • y‖ + |s| / 1000
  linarith only [abs_nonneg s]

end

variable {K P Q : Type} [Fintype K] [DecidableEq K] [Fintype P] [Fintype Q] [Vertex K]

class Edge (G : Mat K P P) : Prop extends D1 G where ct : Gᴴ = G

instance (G : Mat K P P) [h : Edge G] : Edge (φ G) := ⟨by rw [φ_ct, h.ct]⟩

variable (K) in
def RectSymm (n m : ℕ) : Prop := ∀ ⦃T L B R : Type⦄ [Fintype T] [Fintype L] [Fintype B] [Fintype R] [DecidableEq T] [DecidableEq L]
  [DecidableEq B] [DecidableEq R] (t : Mat K T T) (l : Mat K L L) (b : Mat K B B) (r : Mat K R R) (c1 : Mat K T L) (c2 : Mat K L B)
  (c3 : Mat K T R) (c4 : Mat K R B) [Edge t] [Edge l] [Edge b] [Edge r] [D0 c1] [D0 c2] [D0 c3] [D0 c4],
  ⟪c1 * l ^ n * c2, (transfer t b)^[m] (c3 * r ^ n * c4)⟫ = ⟪c1ᴴ * t ^ m * c3, (transfer l r)^[n] (c2 * b ^ m * c4ᴴ)⟫

theorem RectSymm.swap {n m} (h : RectSymm K n m) : RectSymm K m n := by
  intro _ _ _ _ _ _ _ _ _ _ _ _ t l b r c1 c2 c3 c4 _ _ _ _ _ _ _ _
  --> t : Mat K T✝ T✝;  l : Mat K L✝ L✝;  b : Mat K B✝ B✝;  r : Mat K R✝ R✝;  c1 : Mat K T✝ L✝
  --> c2 : Mat K L✝ B✝;  c3 : Mat K T✝ R✝;  c4 : Mat K R✝ B✝
  --> ⊢ ⟪c1 * l ^ m * c2, (⇑(transfer t b))^[n] (c3 * r ^ m * c4)⟫ = ⟪c1ᴴ * t ^ n * c3, (⇑(transfer l r))^[m] (c2 * b ^ n * c4ᴴ)⟫
  simpa using (h l t r b c1ᴴ c3 c2 c4ᴴ).symm

theorem RectSymm.succ {n m} (h : RectSymm K n m) : RectSymm K (n + 1) m := by
  intro T _ B _ _ _ _ _ _ _ _ _ t l b r c1 c2 c3 c4 _ _ _ _ _ _ _ _
  --> T B : Type;  t : Mat K T T;  l : Mat K L✝ L✝;  b : Mat K B B;  r : Mat K R✝ R✝;  c1 : Mat K T L✝
  --> c2 : Mat K L✝ B;  c3 : Mat K T R✝;  c4 : Mat K R✝ B
  --> ⊢ ⟪c1 * l ^ (n + 1) * c2, (⇑(transfer t b))^[m] (c3 * r ^ (n + 1) * c4)⟫ = ⟪c1ᴴ * t ^ m * c3, (⇑(transfer l r))^[n + 1] (c2 * b ^ m * c4ᴴ)⟫
  have e {L} [Fintype L] [DecidableEq L] (c : Mat K T L) (l : Mat K L L) (c' : Mat K L B) [D0 c] [D1 l] :
      c * l ^ (n + 1) * c' = 𝐱 K T * (φ c * hat l * l ^ n * c') := by
    simp only [← Matrix.mul_assoc, leg_φ, pow_succ']
    --> ⊢ c * l * l ^ n * c' = c * 𝐱 K L * hat l * l ^ n * c'
    rw [Matrix.mul_assoc c (𝐱 K L), leg_hat]
  rw [e, e, ← Function.Semiconj.iterate_right (fun v => (transfer_leg t b v).symm) m, inner_leg, h, Function.iterate_succ_apply',
    ← transfer_symm Edge.ct Edge.ct]
  --> ⊢ ⟪(φ c1 * hat l)ᴴ * φ t ^ m * (φ c3 * hat r), (⇑(transfer l r))^[n] (c2 * b ^ m * c4ᴴ)⟫ = ⟪(transfer l r) (c1ᴴ * t ^ m * c3), (⇑(transfer l r))^[n] (c2 * b ^ m * c4ᴴ)⟫
  simp only [transfer_eq, φ_mul, φ_pow, conjTranspose_mul, φ_ct, Matrix.mul_assoc]

theorem rect_symm (n m) : RectSymm K n m := by
  have up {m} (h : RectSymm K 0 m) (n) : RectSymm K n m := n.rec h fun _ => .succ
  refine up (up ?_ m).swap n
  --> ⊢ RectSymm K 0 0
  intro _ _ _ _ _ _ _ _ _ _ _ _ t l b r c1 c2 c3 c4 _ _ _ _ _ _ _ _
  --> t : Mat K T✝ T✝;  l : Mat K L✝ L✝;  b : Mat K B✝ B✝;  r : Mat K R✝ R✝;  c1 : Mat K T✝ L✝
  --> c2 : Mat K L✝ B✝;  c3 : Mat K T✝ R✝;  c4 : Mat K R✝ B✝
  --> ⊢ ⟪c1 * l ^ 0 * c2, (⇑(transfer t b))^[0] (c3 * r ^ 0 * c4)⟫ = ⟪c1ᴴ * t ^ 0 * c3, (⇑(transfer l r))^[0] (c2 * b ^ 0 * c4ᴴ)⟫
  simp only [pow_zero, Matrix.mul_one, Function.iterate_zero_apply]
  --> ⊢ ⟪c1 * c2, c3 * c4⟫ = ⟪c1ᴴ * c3, c2 * c4ᴴ⟫
  rw [inner_mul c1ᴴ, real_inner_comm, inner_mul', Matrix.mul_assoc, conjTranspose_conjTranspose]

variable (G : Mat K P P) (H : Mat K Q Q) (v w : Mat K P Q) [h : Edge G] [Edge H]

theorem inner_transfer0 [D0 v] : ⟪w, transfer G H v⟫ = ⟪G * w, v * H⟫ := by
  rw [transfer_eq, Matrix.mul_assoc, ← inner_mul, ← inner_leg]
  --> ⊢ ⟪𝐱 K P * (hat G * w), 𝐱 K P * (φ v * hat H)⟫ = ⟪G * w, v * H⟫
  simp only [← Matrix.mul_assoc, leg_hat, leg_φ]
  --> ⊢ ⟪G * w, v * 𝐱 K Q * hat H⟫ = ⟪G * w, v * H⟫
  rw [Matrix.mul_assoc, leg_hat]

theorem inner_transfer1 [D1 v] [D1 w] : ⟪w, transfer G H v⟫ = loop (wᴴ * G * v * H) := by
  rw [transfer_eq, Matrix.mul_assoc, ← inner_mul, real_inner_comm, inner_mul', real_inner_comm, inner_φ]
  --> ⊢ loop ((hat G * w * (hat H)ᴴ)ᴴ * ((𝐱 K P)ᴴ * v * 𝐱 K Q)) = loop (wᴴ * G * v * H)
  conv_rhs => rw [← h.ct, ← leg_hat G, ← leg_hat H]
  --> ⊢ loop ((hat G * w * (hat H)ᴴ)ᴴ * ((𝐱 K P)ᴴ * v * 𝐱 K Q)) = loop (wᴴ * (𝐱 K P * hat G)ᴴ * v * (𝐱 K Q * hat H))
  simp only [conjTranspose_mul, conjTranspose_conjTranspose, Matrix.mul_assoc, loop_comm (hat H)]

end Ice
end
end

section -- T.Ctm
/-! The cluster expansion of the rectangles in the residuals of an edge and a corner. -/

tidy
open Finset Matrix RealInnerProductSpace
noncomputable section
namespace Ice

variable {K X P Q P' Q' : Type} [Fintype K] [DecidableEq K] [Fintype X] [DecidableEq X] [Fintype P] [Fintype Q] [Fintype P'] [Fintype Q']

theorem assoc {G : Mat K P Q} {H : Mat K Q Q'} {S} (h : G * H = S) : G * H = S ∧ ∀ {I} (v : Mat K Q' I), G * (H * v) = S * v :=
  ⟨h, fun v => by rw [← h, Matrix.mul_assoc]⟩

/-- The instances in this unify faster than those of `Matrix.mul_assoc`. -/
theorem mat_assoc {P Q' : Type} (G : Mat K P Q) (H : Mat K Q P') (J : Mat K P' Q') : G * H * J = G * (H * J) := Matrix.mul_assoc ..

open Lean Meta in
partial def shape (e : Expr) : MetaM UInt64 := e.withApp fun f xs => do
  (xs.zip (← getFunInfoNArgs f xs.size).paramInfo).foldlM (init := if f.hasFVar then 0 else f.hash) fun h (x, p) =>
    if p.isExplicit then mixHash h <$> shape x else pure h

open Lean Meta in
/-- Rotates a product to its least rotation, which starts with a transpose if there is one. -/
def rotateBy (comm : Name) : Simp.Simproc := fun e => do
  let mut w := []
  let mut x := e.appArg!
  while x.isAppOfArity ``HMul.hMul 6 do w := w ++ [x.appFn!.appArg!]; x := x.appArg!
  let v ← (w ++ [x]).mapM fun x => return (← shape x) >>> if x.isAppOf ``conjTranspose then 32 else 0
  let k + 1 := (List.range v.length).foldl (fun k i => if v.rotateLeft i < v.rotateLeft k then i else k) 0 | return .continue
  let step (r : Simp.Result) p := do r.mkEqTrans { expr := (← inferType p).appArg!, proof? := some p }
  let r ← k.foldM (init := { expr := e }) fun _ _ r => do
    let .app f (.app a (.app b c)) := r.expr | failure
    step r (← mkCongrArg f (← mkEqSymm (← mkAppM ``mat_assoc #[a.appArg!, b.appArg!, c])))
  .visit <$> step r (← mkAppM comm #[r.expr.appArg!.appFn!.appArg!, r.expr.appArg!.appArg!])

simproc_decl rotate (@loop _ _ (_) (_) _) := rotateBy ``loop_comm

open Lean.Parser.Tactic in
/-- Expands products of matrices. -/
macro "mat" "[" l:simpLemma,* "]" loc:(location)? : tactic => `(tactic| indexed simp only [mat_assoc, Matrix.mul_add, Matrix.add_mul,
  Matrix.mul_sub, Matrix.sub_mul, Matrix.mul_smul, Matrix.smul_mul, Matrix.mul_one, Matrix.one_mul, conjTranspose_mul, conjTranspose_add,
  conjTranspose_sub, conjTranspose_smul, conjTranspose_one, conjTranspose_conjTranspose, star_trivial (R := ℝ), $[$l:simpLemma],*] $(loc)?)

variable (K) in
def dg (w : X → ℝ) : Mat K X X := sc (diagonal w)

instance (w : X → ℝ) : D0 (dg K w) := ⟨_, rfl⟩
theorem dg_ct (w : X → ℝ) : (dg K w)ᴴ = dg K w := by simp [dg, sc_ct]
theorem dg_mul (v w : X → ℝ) : dg K v * dg K w = dg K (v * w) := by rw [dg, dg, ← sc_mul, diagonal_mul_diagonal]; /-> ⊢ sc (diagonal fun i => v i * w i) = dg K (v * w) -/ rfl
theorem dg_one : dg K (1 : X → ℝ) = 1 := sc_one

theorem dg_dom {v w : X → ℝ} {n : ℝ} (hn : 0 ≤ n) (h : ∀ x, |v x| ≤ n * |w x|) : Dom (dg K v) (dg K w) n := dom_sc hn fun y => by
  --> ⊢ ∑ p, (diagonal v *ᵥ y) p ^ 2 ≤ n ^ 2 * ∑ p, (diagonal w *ᵥ y) p ^ 2
  simp only [mulVec_diagonal, mul_sum, ← mul_pow]
  --> ⊢ ∑ x, (v x * y x) ^ 2 ≤ ∑ x, (n * (w x * y x)) ^ 2
  exact sum_le_sum fun x _ => sq_le_sq.2 (by simp only [abs_mul]; /-> x : X;  x✝ : x ∈ univ  ⊢ |v x| * |y x| ≤ |n| * (|w x| * |y x|) -/ grw [h, abs_of_nonneg hn, mul_assoc])

theorem norm_mean (G H S : Mat K P P) [D0 G] [D0 H] : ‖G * S * H‖ ^ 2 ≤ ‖S * (H * Hᴴ)‖ * ‖Gᴴ * G * S‖ := by
  grw [← real_inner_le_norm, ← real_inner_self_eq_norm_sq, inner_mul', real_inner_comm]
  --> ⊢ ⟪G * S * H * Hᴴ, G * S⟫ ≤ ⟪S * (H * Hᴴ), Gᴴ * G * S⟫
  mat [inner_mul G, le_refl]

variable [Vertex K]

theorem φ_leg' (G : Mat K P Q) [D0 G] : φ G * (𝐱 K Q)ᴴ = (𝐱 K P)ᴴ * G := by simpa [φ_ct] using congr($(leg_φ Gᴴ)ᴴ)

theorem Dom.lift {G : Mat K P Q} {H : Mat K P' Q} [D0 G] [D0 H] {n} (h : Dom G H n) : Dom (φ G) (φ H) n :=
  ⟨h.1, fun v => by simpa only [norm_φ_mul] using h.2 _⟩

theorem Col.lift {G : Mat K P Q} [D0 G] {n} (h : Col G n) : Col (φ G) n := ⟨h.1, fun v => by grw [norm_φ_mul, h.2, norm_leg]⟩

variable (K) in
/-- `A` bounds the site as a map from two adjacent legs, and `A3` as a map from three legs. -/
structure SiteBd (A A3 : ℝ) : Prop where
  two : ∀ (P) [Fintype P], Col (turn K P) A
  pos3 : 0 ≤ A3
  three : ∀ t : K → K → K → ℝ, ∑ l, (∑ j, ∑ i, ∑ k, Vertex.a j k l i * t j i k) ^ 2 ≤ A3 ^ 2 * ∑ j, ∑ i, ∑ k, t j i k ^ 2

variable {A A3 : ℝ}

theorem SiteBd.pos (h : SiteBd K A A3) : 0 ≤ A := (h.two Unit).1

theorem SiteBd.le (h : SiteBd K A A3) (G : Mat K P Q) [D1 G] (v : Mat K (Q × K) Q') : ‖φ G * v‖ ≤ A * ‖G * (𝐱 K Q * v)‖ := by
  grw [← norm_hat_mul, hat_φ, Matrix.mul_assoc, (h.two P).2, norm_φ_mul, norm_hat_mul]

theorem SiteBd.col (h : SiteBd K A A3) {G : Mat K P Q} [D1 G] {n} (k : Col G n) : Col (φ G) (A * n) :=
  have := h.pos; ⟨mul_nonneg this k.1, fun v => by grw [h.le, k.2, norm_leg, mul_assoc]⟩

def knot (S S' : Mat K (X × K) (X × K)) := |loop (𝐱 K X * S * (𝐱 K X)ᴴ * (𝐱 K X * S' * (𝐱 K X)ᴴ))|

variable (K X) in
structure Ctm where
  E : Mat K X X
  w : X → ℝ
  edge : Edge E
  ne : ∀ x, w x ≠ 0

namespace Ctm
attribute [instance] edge
variable (C : Ctm K X)

def c := dg K C.w deriving D0
def γ := dg K C.w⁻¹ deriving D0
def τ := dg K fun x => √|C.w⁻¹ x| deriving D0
def τ' := dg K fun x => C.w⁻¹ x / √|C.w⁻¹ x| deriving D0
def F := φ C.c * hat C.E deriving D0
def W := C.F * C.γ deriving D0
def U := C.c * C.E * C.γ
instance : D1 C.U := inferInstanceAs (D1 (_ * _))
def M := (hat (φ C.E))ᴴ * φ C.F deriving D0
def D := C.M - C.F * C.γ * C.Fᴴ deriving D0
def R := C.M * C.F - C.F * C.c deriving D0
def R0 := C.Fᴴ * C.F - C.c * C.c deriving D0
def B := C.D * C.D - C.W * C.R0 * C.Wᴴ deriving D0
def Δ := 𝐱 K X * C.D * φ C.γ deriving D1
def T := transfer C.E C.E
def y (n : ℕ) := C.c * C.E ^ n * C.c
def r (n : ℕ) := C.T (C.y n) - C.y n
def Z (n m : ℕ) := ⟪C.y n, C.T^[m] (C.y n)⟫
def J (n : ℕ) := 𝐱 K X * (C.D * φ C.E ^ n * C.D) * (𝐱 K X)ᴴ
def b := 𝐱 K X * C.B * (𝐱 K X)ᴴ
def ρ := C.U * C.r 1 + C.b

theorem cγ : C.c * C.γ = 1 := by rw [c, γ, dg_mul, ← dg_one]; congr; ext; /-> x✝ : X  ⊢ (C.w * C.w⁻¹) x✝ = 1 x✝ -/ simp [C.ne]
theorem γc : C.γ * C.c = 1 := by rw [← C.cγ, c, γ, dg_mul, dg_mul, mul_comm]
theorem τ'τ : C.τ' * C.τ = C.γ := by rw [τ, τ', γ, dg_mul]; congr; ext; /-> x✝ : X  ⊢ ((fun x => C.w⁻¹ x / √|C.w⁻¹ x|) * fun x => √|C.w⁻¹ x|) x✝ = C.w⁻¹ x✝ -/ simp [C.ne]
theorem ττ : C.τ * C.τ = dg K |C.w⁻¹| := by rw [τ, dg_mul]; congr; ext; /-> x✝ : X  ⊢ ((fun x => √|C.w⁻¹ x|) * fun x => √|C.w⁻¹ x|) x✝ = |C.w⁻¹| x✝ -/ exact Real.mul_self_sqrt (abs_nonneg _)

theorem τ'τ' : C.τ' * C.τ' = dg K |C.w⁻¹| := by
  rw [τ', dg_mul]; congr; ext
  --> x✝ : X  ⊢ ((fun x => C.w⁻¹ x / √|C.w⁻¹ x|) * fun x => C.w⁻¹ x / √|C.w⁻¹ x|) x✝ = |C.w⁻¹| x✝
  rw [Pi.mul_apply, div_mul_div_comm, Real.mul_self_sqrt (abs_nonneg _), ← abs_mul_abs_self, mul_self_div_self]; /-> ⊢ |C.w⁻¹ x✝| = |C.w⁻¹| x✝ -/ rfl

theorem xF : 𝐱 K X * C.F = C.c * C.E := by mat [F, assoc (leg_φ C.c), leg_hat]

theorem xM : 𝐱 K X * C.M = C.Fᴴ * φ C.E := by
  rw [M, ← Matrix.mul_assoc, ← interchange, Matrix.mul_assoc, ← φ_mul, xF]; /-> ⊢ (hat C.E)ᴴ * φ (C.c * C.E) = C.Fᴴ * φ C.E -/ mat [F, φ_mul, φ_ct, c, dg_ct]

theorem M_ct : C.Mᴴ = C.M := leg_inj <| by rw [xM]; /-> ⊢ 𝐱 K X * C.Mᴴ = C.Fᴴ * φ C.E -/ mat [M, φ_ct, assoc (leg_φ C.Fᴴ), leg_hat]

theorem ct : C.cᴴ = C.c ∧ C.γᴴ = C.γ ∧ C.τᴴ = C.τ ∧ C.τ'ᴴ = C.τ' ∧ C.Eᴴ = C.E ∧ (φ C.E)ᴴ = φ C.E ∧ C.Mᴴ = C.M ∧ C.Dᴴ = C.D ∧
    C.R0ᴴ = C.R0 ∧ C.Bᴴ = C.B ∧ C.bᴴ = C.b ∧ ∀ n, (C.y n)ᴴ = C.y n ∧ (C.r n)ᴴ = C.r n ∧ (C.J n)ᴴ = C.J n := by
  have : C.Dᴴ = C.D := by mat [D, M_ct, γ, dg_ct]
  mat [c, γ, τ, τ', dg_ct, φ_ct, C.edge.ct, M_ct, this, R0, B, b, y, r, J, T, transfer_eq, conjTranspose_pow]; /-> ⊢ True ∧ True ∧ True ∧ True ∧ True ∧ True ∧ True ∧ True ∧ True ∧ True ∧ True ∧ ∀ (n : ℕ), True ∧ True ∧ True -/ simp

theorem Fx : C.Fᴴ * (𝐱 K X)ᴴ = C.E * C.c := by simpa [C.ct] using congr($C.xFᴴ)
theorem Mx : C.M * (𝐱 K X)ᴴ = φ C.E * C.F := by simpa [C.ct] using congr($C.xMᴴ)

theorem rules : type_of% (And.intro (And.intro (assoc C.cγ) (assoc C.γc)) <| And.intro (And.intro (assoc C.xF) (assoc C.Fx)) <|
    And.intro (assoc C.xM) (assoc C.Mx)) := ⟨⟨assoc C.cγ, assoc C.γc⟩, ⟨assoc C.xF, assoc C.Fx⟩, assoc C.xM, assoc C.Mx⟩

theorem Ty (n) : C.T (C.y n) = C.Fᴴ * φ C.E ^ n * C.F := by mat [T, y, transfer_eq, F, φ_mul, φ_pow, φ_ct, C.ct]
theorem T_symm : C.T.IsSymmetric := transfer_symm Edge.ct Edge.ct

theorem Z_symm (n m) : C.Z n m = C.Z m n := by
  simpa only [C.ct, Z, y, T] using rect_symm n m C.E C.E C.E C.E C.c C.c C.c C.c

theorem r_succ (n) : C.r (n + 2) = C.U * C.r (n + 1) + C.r (n + 1) * C.Uᴴ - C.U * C.r n * C.Uᴴ + C.J n := by
  simp only [r, Ty]
  --> ⊢ C.Fᴴ * φ C.E ^ (n + 2) * C.F - C.y (n + 2) = C.U * (C.Fᴴ * φ C.E ^ (n + 1) * C.F - C.y (n + 1)) + (C.Fᴴ * φ C.E ^ (n + 1) * C.F - C.y (n + 1)) * C.Uᴴ - C.U * (C.Fᴴ * φ C.E ^ n * C.F - C.y n) * C.Uᴴ + C.J n
  mat [y, U, J, D, C.ct, C.rules, pow_succ', assoc (pow_mul_comm' C.E n), assoc (pow_mul_comm' (φ C.E) n)]; abel

theorem r0 : C.r 0 = C.R0 := by rw [r, Ty]; /-> ⊢ C.Fᴴ * φ C.E ^ 0 * C.F - C.y 0 = C.R0 -/ simp [y, R0]
theorem r1 : C.r 1 = 𝐱 K X * C.R := by rw [r, Ty]; /-> ⊢ C.Fᴴ * φ C.E ^ 1 * C.F - C.y 1 = 𝐱 K X * C.R -/ mat [y, R, C.rules, pow_one]
instance : D1 (C.r 1) := by rw [r1]; /-> ⊢ D1 (𝐱 K X * C.R) -/ infer_instance

theorem r2 : C.r 2 = C.r 1 * C.Uᴴ + C.ρ := by
  rw [r_succ]; mat [ρ, b, B, W, J, U, r0, C.ct, C.rules, pow_zero]; /-> ⊢ C.c * (C.E * (C.γ * C.r (0 + 1))) + C.r (0 + 1) * (C.γ * (C.E * C.c)) - C.c * (C.E * (C.γ * (C.R0 * (C.γ * (C.E * C.c))))) + 𝐱 K X * (C.D * (C.D * (𝐱 K X)ᴴ)) = C.r 1 * (C.γ * (C.E * C.c)) + (C.c * (C.E * (C.γ * C.r 1)) + (𝐱 K X * (C.D * (C.D * (𝐱 K X)ᴴ)) - C.c * (C.E * (C.γ * (C.R0 * (C.γ * (C.E * C.c))))))) -/ abel

theorem r3 : C.r 3 = C.r 2 * C.Uᴴ + (C.U * C.ρ + C.J 1) := by rw [r_succ]; mat [Nat.reduceAdd, r2]; /-> ⊢ C.U * (C.r 1 * C.Uᴴ) + C.U * C.ρ + (C.r 1 * (C.Uᴴ * C.Uᴴ) + C.ρ * C.Uᴴ) - C.U * (C.r 1 * C.Uᴴ) + C.J 1 = C.r 1 * (C.Uᴴ * C.Uᴴ) + C.ρ * C.Uᴴ + (C.U * C.ρ + C.J 1) -/ abel
theorem r4 : C.r 4 = C.r 3 * C.Uᴴ + (C.U * (C.U * C.ρ + C.J 1) + C.J 2) := by rw [r_succ]; mat [Nat.reduceAdd, r3]; /-> ⊢ C.U * (C.r 2 * C.Uᴴ) + (C.U * (C.U * C.ρ) + C.U * C.J 1) + (C.r 2 * (C.Uᴴ * C.Uᴴ) + (C.U * (C.ρ * C.Uᴴ) + C.J 1 * C.Uᴴ)) - C.U * (C.r 2 * C.Uᴴ) + C.J 2 = C.r 2 * (C.Uᴴ * C.Uᴴ) + (C.U * (C.ρ * C.Uᴴ) + C.J 1 * C.Uᴴ) + (C.U * (C.U * C.ρ) + C.U * C.J 1 + C.J 2) -/ abel

theorem inner_r (n m) : ⟪C.r n, C.T^[m] (C.r n)⟫ = C.Z n (m + 2) - 2 * C.Z n (m + 1) + C.Z n m := by
  have : C.r n = C.T^[1] (C.y n) - C.T^[0] (C.y n) := rfl
  simp only [this, iterate_map_sub, ← Function.iterate_add_apply, inner_sub_left, inner_sub_right, inner_iter C.T_symm, Z]
  --> ⊢ ⟪C.y n, (⇑C.T)^[1 + (m + 1)] (C.y n)⟫ - ⟪C.y n, (⇑C.T)^[0 + (m + 1)] (C.y n)⟫ - (⟪C.y n, (⇑C.T)^[1 + (m + 0)] (C.y n)⟫ - ⟪C.y n, (⇑C.T)^[0 + (m + 0)] (C.y n)⟫) = ⟪C.y n, (⇑C.T)^[m + 2] (C.y n)⟫ - 2 * ⟪C.y n, (⇑C.T)^[m + 1] (C.y n)⟫ + ⟪C.y n, (⇑C.T)^[m] (C.y n)⟫
  ring_nf

theorem T_legs (v) : C.T (𝐱 K X * v * (𝐱 K X)ᴴ) = 𝐱 K X * transfer (φ C.E) (φ C.E) v * (𝐱 K X)ᴴ := by
  rw [T, transfer_leg', transfer_leg]

/-- The largest correction: two residuals side by side. -/
def s0 := ⟪φ C.E * C.R, C.R * (C.E + (2 : ℝ) • (C.γ * C.r 1 * C.γ))⟫

theorem bond {σs sv bv} (h1 : ‖φ C.E * C.R‖ ≤ σs) (h2 : ‖C.Wᴴ * (φ C.E * C.R)‖ ≤ sv) (h4 : ‖C.Wᴴ * (φ C.E * C.B)‖ ≤ bv) :
    |⟪C.r 2, C.T (C.r 2)⟫ - ⟪C.r 1, C.T (C.r 1)⟫ - C.s0 - ⟪φ C.E * C.B, C.B * φ C.E⟫| ≤ 2 * (sv * sv) + 4 * (σs * bv) := by
  have e2 : C.r 2 = 𝐱 K X * (C.R * C.Wᴴ + (C.R * C.Wᴴ)ᴴ + C.B) * (𝐱 K X)ᴴ := by
    have : C.Rᴴ * (𝐱 K X)ᴴ = 𝐱 K X * C.R := by simp only [← conjTranspose_mul, ← r1, C.ct]
    mat [r2, ρ, r1, b, W, U, C.ct, C.rules, this, add_assoc]
  have e1 : ⟪C.r 1, C.T (C.r 1)⟫ = ⟪φ C.E * C.R, C.R * C.E⟫ := by rw [r1, T, transfer_leg, inner_leg, inner_transfer0]
  have e0 : C.γ * C.r 1 * C.γ = C.Wᴴ * φ C.E * C.W - C.E := by rw [r, Ty]; /-> ⊢ C.γ * (C.Fᴴ * φ C.E ^ 1 * C.F - C.y 1) * C.γ = C.Wᴴ * φ C.E * C.W - C.E -/ mat [y, W, C.ct, C.rules, pow_one]
  have q1 (v w : Mat K (X × K) (X × K)) [D0 v] [D0 w] : ⟪φ C.E * v, w * φ C.E⟫ = ⟪φ C.E * w, v * φ C.E⟫ := by
    rw [← inner_transfer0, ← inner_transfer0, real_inner_comm, transfer_symm Edge.ct Edge.ct]
  have q2 (v w : Mat K (X × K) (X × K)) : ⟪φ C.E * vᴴ, w * φ C.E⟫ = ⟪φ C.E * wᴴ, v * φ C.E⟫ := by
    rw [← inner_ct, real_inner_comm]; /-> ⊢ ⟪(w * φ C.E)ᴴ, (φ C.E * vᴴ)ᴴ⟫ = ⟪φ C.E * wᴴ, v * φ C.E⟫ -/ mat [C.ct]
  have q3 (w) : ⟪φ C.E * (C.R * C.Wᴴ), w⟫ = ⟪φ C.E * C.R, w * C.W⟫ := by
    rw [← Matrix.mul_assoc, inner_mul', conjTranspose_conjTranspose]
  have cs {P Q} [Fintype P] [Fintype Q] {v : Mat K P Q} {w : Mat K Q P} {a b} (h : ‖v‖ ≤ a) (k : ‖w‖ ≤ b) : |⟪v, wᴴ⟫| ≤ a * b := by
    have := (norm_nonneg _).trans h; /-> this : 0 ≤ a -/ grw [abs_real_inner_le_norm, norm_ct, h, k]
  have k1 := cs h2 h2; have k2 := cs h1 h4
  --> k1 : |⟪C.Wᴴ * (φ C.E * C.R), (C.Wᴴ * (φ C.E * C.R))ᴴ⟫| ≤ sv * sv
  --> k2 : |⟪φ C.E * C.R, (C.Wᴴ * (φ C.E * C.B))ᴴ⟫| ≤ σs * bv
  rw [e1, e2, T_legs, inner_leg', inner_leg, inner_transfer0, s0, e0]
  --> ⊢ |⟪φ C.E * (C.R * C.Wᴴ + (C.R * C.Wᴴ)ᴴ + C.B), (C.R * C.Wᴴ + (C.R * C.Wᴴ)ᴴ + C.B) * φ C.E⟫ - ⟪φ C.E * C.R, C.R * C.E⟫ - ⟪φ C.E * C.R, C.R * (C.E + 2 • (C.Wᴴ * φ C.E * C.W - C.E))⟫ - ⟪φ C.E * C.B, C.B * φ C.E⟫| ≤ 2 * (sv * sv) + 4 * (σs * bv)
  rw [mul_add, mul_add, inner_add_left, inner_add_left, q2, q1 _ᴴ, q1 C.B, mul_add, mul_add, inner_add_left, inner_add_left, q2, q1 _ᴴ]
  --> ⊢ |⟪φ C.E * (C.R * C.Wᴴ), …⟫ + ⟪φ C.E * (C.R * C.Wᴴ), (C.R * C.Wᴴ + (C.R * C.Wᴴ)ᴴ + C.B)ᴴ * φ C.E⟫ + (⟪φ C.E * (C.R * C.Wᴴ), C.B * φ C.E⟫ + ⟪φ C.E * (C.R * C.Wᴴ), C.Bᴴ * φ C.E⟫ + ⟪φ C.E * C.B, C.B * φ C.E⟫) - ⟪φ C.E * C.R, C.R * C.E⟫ - … - ⟪φ C.E * C.B, C.B * φ C.E⟫| ≤ 2 * (sv * sv) + 4 * (σs * bv)
  simp only [q3]
  --> ⊢ |⟪φ C.E * C.R, … * C.W⟫ + ⟪φ C.E * C.R, … * C.W⟫ + (⟪φ C.E * C.R, C.B * φ C.E * C.W⟫ + ⟪φ C.E * C.R, C.Bᴴ * φ C.E * C.W⟫ + ⟪φ C.E * C.B, C.B * φ C.E⟫) - ⟪φ C.E * C.R, C.R * C.E⟫ - … - ⟪φ C.E * C.B, C.B * φ C.E⟫| ≤ 2 * (sv * sv) + 4 * (σs * bv)
  mat [C.ct, inner_add_right, inner_sub_right, inner_smul_right, inner_mul C.Wᴴ, abs_le] at k1 k2 ⊢
  --> k1 : -(sv * sv) ≤ ⟪φ C.E * C.R, C.W * (C.Rᴴ * (φ C.E * C.W))⟫ ∧ ⟪φ C.E * C.R, C.W * (C.Rᴴ * (φ C.E * C.W))⟫ ≤ sv * sv
  --> k2 : -(σs * bv) ≤ ⟪φ C.E * C.R, C.B * (φ C.E * C.W)⟫ ∧ ⟪φ C.E * C.R, C.B * (φ C.E * C.W)⟫ ≤ σs * bv
  --> ⊢ (long)
  constructor <;> linarith [k1.1, k1.2, k2.1, k2.2]

def Θ := φ C.τ * (C.R * C.γ * C.Rᴴ) * φ C.τ' deriving D0
def Ω := φ C.τ * (C.M * C.D * C.M) * φ C.τ' deriving D0
def knots := knot C.Θ C.Θ + 4 * knot C.Ω C.Θ + 2 * knot C.Ω C.Ω

theorem middle : |C.Z 3 3 - 4 * C.Z 2 3 + 2 * C.Z 1 3 + 4 * C.Z 2 2 - 4 * C.Z 1 2 + C.Z 1 1 -
      (4 * ⟪C.J 1, C.T (C.U * C.r 1 * C.Uᴴ)⟫ + 4 * ⟪C.J 1, C.T (C.U * C.ρ)⟫ + ⟪C.J 1, C.T (C.J 1)⟫)| ≤ C.knots := by
  have z (n) : C.Z n 1 = ⟪C.y n, C.T (C.y n)⟫ ∧ C.Z n 2 = ⟪C.y n, C.T (C.T (C.y n))⟫ ∧ C.Z n 3 = ⟪C.T (C.y n), C.T (C.T (C.y n))⟫ :=
    ⟨rfl, rfl, (C.T_symm ..).symm⟩
  have z1 (w v) [D1 v] [D1 w] : ⟪w, C.T v⟫ = _ := inner_transfer1 ..
  --> z1 : ∀ (w v : Mat K X X) [D1 v] [D1 w], ⟪w, C.T v⟫ = loop (wᴴ * C.E * v * C.E)
  have z2 (w v : Mat K (X × K) X) [D1 v] [D1 w] : ⟪𝐱 K X * w, C.T (𝐱 K X * v)⟫ = loop (wᴴ * φ C.E * v * C.E) := by
    rw [T, transfer_leg, inner_leg, inner_transfer1]
  have z3 (w v : Mat K (X × K) (X × K)) [D1 v] [D1 w] :
      ⟪𝐱 K X * w * (𝐱 K X)ᴴ, C.T (𝐱 K X * v * (𝐱 K X)ᴴ)⟫ = loop (wᴴ * φ C.E * v * φ C.E) := by
    rw [T_legs, inner_leg', inner_leg, inner_transfer1]
  have e : C.T (C.y 1) = C.Fᴴ * φ C.E * C.F ∧ C.T (C.y 2) = 𝐱 K X * (C.M * φ C.E * C.F) ∧
      C.T (C.y 3) = 𝐱 K X * (C.M * φ C.E * C.M) * (𝐱 K X)ᴴ := by
    mat [Ty, C.rules, pow_succ, pow_zero, and_self]
  have e' : C.y 1 = C.c * C.E * C.c ∧ C.y 2 = 𝐱 K X * (C.F * C.E * C.c) ∧ C.y 3 = 𝐱 K X * (C.F * C.E * C.Fᴴ) * (𝐱 K X)ᴴ ∧
      C.U * C.r 1 * C.Uᴴ = 𝐱 K X * (C.W * C.r 1 * C.Wᴴ) * (𝐱 K X)ᴴ := by
    mat [y, U, W, C.ct, C.rules, pow_succ, pow_zero, and_self]
  have eρ : C.U * C.ρ = 𝐱 K X * (C.W * C.Fᴴ * φ C.E * C.D) * (𝐱 K X)ᴴ := by
    mat [ρ, r1, R, b, B, R0, D, U, W, C.ct, C.rules]; abel
  have k (S S' : Mat K (X × K) _) := abs_le.1 (le_refl (knot S S'))
  --> k : ∀ (S S' : Mat K (X × K) (X × K)), -knot S S' ≤ loop (𝐱 K X * S * (𝐱 K X)ᴴ * (𝐱 K X * S' * (𝐱 K X)ᴴ)) ∧ loop (𝐱 K X * S * (𝐱 K X)ᴴ * (𝐱 K X * S' * (𝐱 K X)ᴴ)) ≤ knot S S'
  have k1 := k C.Θ C.Θ; have k2 := k C.Ω C.Θ; have k3 := k C.Ω C.Ω
  --> k1 : -knot C.Θ C.Θ ≤ loop (𝐱 K X * C.Θ * (𝐱 K X)ᴴ * (𝐱 K X * C.Θ * (𝐱 K X)ᴴ)) ∧ loop (𝐱 K X * C.Θ * (𝐱 K X)ᴴ * (𝐱 K X * C.Θ * (𝐱 K X)ᴴ)) ≤ knot C.Θ C.Θ
  --> k2 : -knot C.Ω C.Θ ≤ loop (𝐱 K X * C.Ω * (𝐱 K X)ᴴ * (𝐱 K X * C.Θ * (𝐱 K X)ᴴ)) ∧ loop (𝐱 K X * C.Ω * (𝐱 K X)ᴴ * (𝐱 K X * C.Θ * (𝐱 K X)ᴴ)) ≤ knot C.Ω C.Θ
  --> k3 : -knot C.Ω C.Ω ≤ loop (𝐱 K X * C.Ω * (𝐱 K X)ᴴ * (𝐱 K X * C.Ω * (𝐱 K X)ᴴ)) ∧ loop (𝐱 K X * C.Ω * (𝐱 K X)ᴴ * (𝐱 K X * C.Ω * (𝐱 K X)ᴴ)) ≤ knot C.Ω C.Ω
  have : 𝐱 K X * C.Θ * (𝐱 K X)ᴴ = C.τ * C.r 1 * C.γ * (C.r 1)ᴴ * C.τ' ∧ 𝐱 K X * C.Ω * (𝐱 K X)ᴴ = C.τ * C.Fᴴ * φ C.E * C.D * φ C.E * C.F * C.τ' := by
    mat [Θ, Ω, assoc (leg_φ C.τ), φ_leg', r1, C.rules, and_self]
  simp only [this, C.ct] at k1 k2 k3
  --> k1 : -knot C.Θ C.Θ ≤ loop (C.τ * C.r 1 * C.γ * C.r 1 * C.τ' * (C.τ * C.r 1 * C.γ * C.r 1 * C.τ')) ∧ loop (C.τ * C.r 1 * C.γ * C.r 1 * C.τ' * (C.τ * C.r 1 * C.γ * C.r 1 * C.τ')) ≤ knot C.Θ C.Θ
  --> k2 : -knot C.Ω C.Θ ≤ loop (C.τ * C.Fᴴ * φ C.E * C.D * φ C.E * C.F * C.τ' * (C.τ * C.r 1 * C.γ * C.r 1 * C.τ')) ∧ loop (C.τ * C.Fᴴ * φ C.E * C.D * φ C.E * C.F * C.τ' * (C.τ * C.r 1 * C.γ * C.r 1 * C.τ')) ≤ knot C.Ω C.Θ
  --> k3 : -knot C.Ω C.Ω ≤ loop (C.τ * C.Fᴴ * φ C.E * C.D * φ C.E * C.F * C.τ' * (C.τ * C.Fᴴ * φ C.E * C.D * φ C.E * C.F * C.τ')) ∧ loop (C.τ * C.Fᴴ * φ C.E * C.D * φ C.E * C.F * C.τ' * (C.τ * C.Fᴴ * φ C.E * C.D * φ C.E * C.F * C.τ')) ≤ knot C.Ω C.Ω
  rw [knots, (z 1).1, e'.1, z1]
  --> ⊢ |… + loop ((C.c * C.E * C.c)ᴴ * C.E * (C.c * C.E * C.c) * C.E) - …| ≤ knot C.Θ C.Θ + 4 * knot C.Ω C.Θ + 2 * knot C.Ω C.Ω
  simp only [z, e]
  --> ⊢ |⟪𝐱 K X * (C.M * φ C.E * C.M) * (𝐱 K X)ᴴ, C.T (𝐱 K X * (C.M * φ C.E * C.M) * (𝐱 K X)ᴴ)⟫ - 4 * ⟪𝐱 K X * (C.M * φ C.E * C.F), C.T (𝐱 K X * (C.M * φ C.E * C.F))⟫ + 2 * ⟪C.Fᴴ * φ C.E * C.F, C.T (C.Fᴴ * φ C.E * C.F)⟫ + 4 * ⟪C.y 2, C.T (𝐱 K X * (C.M * φ C.E * C.F))⟫ - 4 * ⟪C.y 1, C.T (C.Fᴴ * φ C.E * C.F)⟫ + … - …| ≤ …
  simp only [e', eρ, J, pow_one, z3, z2, z1, abs_le]
  mat [loop_comm C.τ, assoc C.τ'τ] at k1 k2 k3
  --> k1 : -knot C.Θ C.Θ ≤ loop (C.r 1 * (C.γ * (C.r 1 * (C.γ * (C.r 1 * (C.γ * (C.r 1 * C.γ))))))) ∧ loop (C.r 1 * (C.γ * (C.r 1 * (C.γ * (C.r 1 * (C.γ * (C.r 1 * C.γ))))))) ≤ knot C.Θ C.Θ
  --> k2 : -knot C.Ω C.Θ ≤ loop (C.Fᴴ * (φ C.E * (C.D * (φ C.E * (C.F * (C.γ * (C.r 1 * (C.γ * (C.r 1 * C.γ))))))))) ∧ loop (C.Fᴴ * (φ C.E * (C.D * (φ C.E * (C.F * (C.γ * (C.r 1 * (C.γ * (C.r 1 * C.γ))))))))) ≤ knot C.Ω C.Θ
  --> k3 : -knot C.Ω C.Ω ≤ loop (C.Fᴴ * (φ C.E * (C.D * (φ C.E * (C.F * (C.γ * (C.Fᴴ * (φ C.E * (C.D * (φ C.E * (C.F * C.γ))))))))))) ∧ loop (C.Fᴴ * (φ C.E * (C.D * (φ C.E * (C.F * (C.γ * (C.Fᴴ * (φ C.E * (C.D * (φ C.E * (C.F * C.γ))))))))))) ≤ knot C.Ω C.Ω
  --> ⊢ (long)
  mat [r1, R, D, W, C.ct, C.rules, loop_sub, loop_comm C.c] at k1 k2 k3 ⊢
  mat [C.rules, rotate] at k1 k2 k3 ⊢
  constructor <;> linarith only [k1.1, k1.2, k2.1, k2.2, k3.1, k3.2]

theorem EU : (hat C.E)ᴴ * φ C.U = C.U * (hat C.E)ᴴ + C.Δ := by
  mat [Δ, D, U, C.rules]
  --> ⊢ (hat C.E)ᴴ * φ (C.c * (C.E * C.γ)) = C.c * (C.E * (C.γ * (hat C.E)ᴴ)) + (C.Fᴴ * (φ C.E * φ C.γ) - C.c * (C.E * (C.γ * (C.Fᴴ * φ C.γ))))
  have : φ C.c * φ C.γ = 1 := by rw [← φ_mul, cγ, φ_one]
  mat [F, φ_ct, C.ct, φ_mul, this]; /-> ⊢ (hat C.E)ᴴ * (φ C.c * (φ C.E * φ C.γ)) = C.c * (C.E * (C.γ * (hat C.E)ᴴ)) + ((hat C.E)ᴴ * (φ C.c * (φ C.E * φ C.γ)) - C.c * (C.E * (C.γ * (hat C.E)ᴴ))) -/ abel

theorem UE : φ C.Uᴴ * hat C.E = hat C.E * C.Uᴴ + C.Δᴴ := by simpa [φ_ct] using congr($C.EUᴴ)

/-- What the rectangles of height `n` can reach. -/
inductive Gen : ℕ → Mat K X X → Prop
  | start : Gen 0 (C.c * C.c)
  | step {n v} : Gen n v → Gen n (C.T v)
  | left {n v} : Gen n v → Gen (n + 1) (C.U * v)
  | ct {n v} : Gen n v → Gen n vᴴ
  | sub {n v w} : Gen n v → Gen n w → Gen n (v - w)

theorem y_succ (n) : C.y (n + 1) = C.U * C.y n := by mat [y, U, pow_succ', C.rules]
theorem gen_y (n) : C.Gen n (C.y n) := n.rec (by simpa [y] using .start) fun n h => C.y_succ n ▸ h.left

theorem gen_J (n) : C.Gen (n + 2) (C.J n) := by
  have r (n) : C.Gen n (C.r n) := (C.gen_y n).step.sub (C.gen_y n)
  convert ((r _).sub (r _).left.ct).sub ((r _).sub (r n).left.ct).left
  --> ⊢ C.J n = C.r (n + 1 + 1) - (C.U * C.r (n + 1))ᴴ - C.U * (C.r (n + 1) - (C.U * C.r n)ᴴ)
  mat [r_succ, C.ct]; /-> ⊢ C.J n = C.U * C.r (n + 1) + C.r (n + 1) * C.Uᴴ - C.U * (C.r n * C.Uᴴ) + C.J n - C.r (n + 1) * C.Uᴴ - (C.U * C.r (n + 1) - C.U * (C.r n * C.Uᴴ)) -/ abel

/-- `v` is within `d` of a multiple of `y n`. -/
def Near (n : ℕ) (v : Mat K X X) (d : ℝ) : Prop := ∃ s : ℝ, ‖v - s • C.y n‖ + |s| / 1000 ≤ d

section
variable {C} {v w : Mat K X X} {n : ℕ} {d e u : ℝ}

theorem Near.of_norm (h : ‖v‖ ≤ d) : C.Near n v d := ⟨0, by simpa⟩
theorem Near.congr (h : C.Near n v d) (hv : v = w) (hd : d ≤ e) : C.Near n w e := hv ▸ h.imp fun _ h => h.trans hd

theorem Near.add (h : C.Near n v d) (k : C.Near n w e) : C.Near n (v + w) (d + e) := by
  obtain ⟨s, h⟩ := h; obtain ⟨t, k⟩ := k
  --> s : ℝ;  h : ‖v - s • C.y n‖ + |s| / 1000 ≤ d;  t : ℝ;  k : ‖w - t • C.y n‖ + |t| / 1000 ≤ e
  refine ⟨s + t, ?_⟩
  --> ⊢ ‖v + w - (s + t) • C.y n‖ + |s + t| / 1000 ≤ d + e
  grw [add_smul, add_sub_add_comm, norm_add_le, abs_add_le]; /-> ⊢ ‖v - s • C.y n‖ + ‖w - t • C.y n‖ + (|s| + |t|) / 1000 ≤ d + e -/ linarith

theorem Near.ct (h : C.Near n v d) : C.Near n vᴴ d := h.imp fun s h => by rw [← norm_ct]; /-> ⊢ ‖(vᴴ - s • C.y n)ᴴ‖ + |s| / 1000 ≤ d -/ mat [C.ct, h]

theorem Near.left (h : C.Near n v d) (hu : Col C.U u ∧ 1 ≤ u) : C.Near (n + 1) (C.U * v) (u * d) := h.imp fun s h => by
  --> ⊢ ‖C.U * v - s • C.y (n + 1)‖ + |s| / 1000 ≤ u * d
  have k := hu.1.2 (v - s • C.y n); have := hu.1.1
  --> k : ‖C.U * (v - s • C.y n)‖ ≤ u * ‖v - s • C.y n‖;  this : 0 ≤ u
  mat [y_succ] at k ⊢
  --> k : ‖C.U * v - s • (C.U * C.y n)‖ ≤ u * ‖v - s • C.y n‖
  --> ⊢ ‖C.U * v - s • (C.U * C.y n)‖ + |s| / 1000 ≤ u * d
  linear_combination k + u * h + |s| / 1000 * hu.2

theorem Near.right (h : C.Near n v d) (hu : Col C.U u ∧ 1 ≤ u) : C.Near (n + 1) (v * C.Uᴴ) (u * d) := by
  simpa using (h.ct.left hu).ct

theorem Near.inner (h : C.Near n v d) (h1 : ‖w‖ ≤ e) (h2 : |⟪w, C.y n⟫| ≤ e / 1000) : |⟪w, v⟫| ≤ e * d := by
  obtain ⟨s, h⟩ := h
  --> s : ℝ;  h : ‖v - s • C.y n‖ + |s| / 1000 ≤ d
  have := (norm_nonneg _).trans h1
  --> this : 0 ≤ e
  grw [← sub_add_cancel v (s • C.y n), inner_add_right, abs_add_le, abs_real_inner_le_norm, inner_smul_right, abs_mul, h1, h2, ← h]
  --> ⊢ e * ‖v - s • C.y n‖ + |s| * (e / 1000) ≤ e * (‖v - s • C.y n‖ + |s| / 1000)
  linarith

end

/-- Splits `T (r n)` into connected parts. -/
theorem expand {u g1 tb s1 s2 s3 d1 d2 c1 c2} (U : Col C.U u ∧ 1 ≤ u) (G1 : ‖C.T (C.r 1)‖ ≤ g1) (Tb : C.Near 2 (C.T C.b) tb)
    (S : ‖C.Δ * φ (C.r 1) * hat C.E‖ ≤ s1 ∧ ‖C.Δ * φ C.ρ * hat C.E‖ ≤ s2 ∧ ‖C.Δ * φ (C.U * C.ρ + C.J 1) * hat C.E‖ ≤ s3)
    (E : ‖C.Δ * φ (C.r 1) * C.Δᴴ‖ ≤ d1 ∧ ‖C.Δ * φ (C.r 2) * C.Δᴴ‖ ≤ d2) (J1 : C.Near 3 (C.T (C.J 1)) c1) (J2 : C.Near 4 (C.T (C.J 2)) c2) :
    C.Near 2 (C.T (C.r 2)) (2 * u * g1 + tb + 2 * s1) ∧
    C.Near 3 (C.T (C.U * C.r 1 * C.Uᴴ)) (u ^ 2 * g1 + 2 * u * s1 + d1) ∧
    C.Near 3 (C.T (C.U * C.ρ)) (u ^ 2 * g1 + u * (tb + s1) + s2) ∧
    C.Near 4 (C.T (C.r 4)) (4 * u ^ 3 * g1 + 3 * u ^ 2 * (tb + 2 * s1) + 2 * u * (2 * s2 + d1 + c1) + 2 * s3 + d2 + c2) := by
  replace G1 : C.Near 1 _ _ := .of_norm G1
  --> G1 : C.Near 1 (C.T (C.r 1)) g1
  have S1 : C.Near 2 _ _ := .of_norm S.1; have S2 : C.Near 3 _ _ := .of_norm S.2.1; have S3 : C.Near 4 _ _ := .of_norm S.2.2
  --> S1 : C.Near 2 (C.Δ * φ (C.r 1) * hat C.E) s1;  S2 : C.Near 3 (C.Δ * φ C.ρ * hat C.E) s2
  --> S3 : C.Near 4 (C.Δ * φ (C.U * C.ρ + C.J 1) * hat C.E) s3
  have G2 := (Tb.add S1).add S1.ct
  --> G2 : C.Near 2 (C.T C.b + C.Δ * φ (C.r 1) * hat C.E + (C.Δ * φ (C.r 1) * hat C.E)ᴴ) (tb + s1 + s1)
  have G3 := (S2.add S2.ct).add (.of_norm E.1)
  --> G3 : C.Near 3 (C.Δ * φ C.ρ * hat C.E + (C.Δ * φ C.ρ * hat C.E)ᴴ + C.Δ * φ (C.r 1) * C.Δᴴ) (s2 + s2 + d1)
  have P2 := (G1.left U).add G2
  --> P2 : C.Near (1 + 1) (C.U * C.T (C.r 1) + (C.T C.b + C.Δ * φ (C.r 1) * hat C.E + (C.Δ * φ (C.r 1) * hat C.E)ᴴ)) (u * g1 + (tb + s1 + s1))
  have P3 := (P2.left U).add G3
  --> P3 : C.Near (1 + 1 + 1) (C.U * (C.U * C.T (C.r 1) + (C.T C.b + C.Δ * φ (C.r 1) * hat C.E + (C.Δ * φ (C.r 1) * hat C.E)ᴴ)) + (C.Δ * φ C.ρ * hat C.E + (C.Δ * φ C.ρ * hat C.E)ᴴ + C.Δ * φ (C.r 1) * C.Δᴴ)) (u * (u * g1 + (tb + s1 + s1)) + (s2 + s2 + d1))
  have R2 := (G1.right U).add P2
  --> R2 : C.Near (1 + 1) (C.T (C.r 1) * C.Uᴴ + (C.U * C.T (C.r 1) + (C.T C.b + C.Δ * φ (C.r 1) * hat C.E + (C.Δ * φ (C.r 1) * hat C.E)ᴴ))) (u * g1 + (u * g1 + (tb + s1 + s1)))
  have R4 := (((R2.right U).add P3).right U).add ((P3.left U).add ((S3.add S3.ct).add (.of_norm E.2)))
  refine ⟨R2.congr ?_ (by linarith), ((((G1.left U).add S1).right U).add ((S1.ct.left U).add (.of_norm E.1))).congr ?_ (by linarith),
    ((((G1.left U).add (Tb.add S1)).left U).add S2).congr ?_ (by linarith), (R4.add (((J1.left U).add (J1.right U)).add J2)).congr ?_ (by linarith)⟩ <;>
  · mat [r4, r3, r2, ρ, T, transfer_eq, φ_add, φ_mul, φ_ct, C.ct, assoc C.EU, assoc C.UE]; abel

end Ctm
end Ice
end
end

section -- T.Sharp
/-! The top eigenvalues of the strips of height 2, 3 and 4, up to norms of residuals. -/

tidy
open Finset Matrix RealInnerProductSpace
noncomputable section
namespace Ice

variable {K X P Q P' Q' : Type} [Fintype K] [DecidableEq K] [Fintype X] [DecidableEq X] [Fintype P] [Fintype Q] [Fintype P'] [Fintype Q']

instance (G H : Mat K P Q) [D1 G] [D1 H] : D1 (G - H) := by rw [← leg_hat G, ← leg_hat H, ← Matrix.mul_sub]; /-> ⊢ D1 (𝐱 K P * (hat G - hat H)) -/ infer_instance
instance (G H : Mat K P Q) [D1 G] [D1 H] : D1 (G + H) := by rw [← leg_hat G, ← leg_hat H, ← Matrix.mul_add]; /-> ⊢ D1 (𝐱 K P * (hat G + hat H)) -/ infer_instance
instance (G : Mat K P Q) [D1 G] (r : ℝ) : D1 (r • G) := by rw [← leg_hat G, ← Matrix.mul_smul]; /-> ⊢ D1 (𝐱 K P * r • hat G) -/ infer_instance

theorem norm_sc (S : Matrix P Q ℝ) : ‖(sc S : Mat K P Q)‖ ^ 2 = ∑ p, ∑ q, S p q ^ 2 := by
  rw [← real_inner_self_eq_norm_sq, inner_sc]; /-> ⊢ ip S S = ∑ p, ∑ q, S p q ^ 2 -/ simp only [ip, sq]

variable (K) in
def proj (e : X) := dg K (Pi.single e 1)

instance (e : X) : D0 (proj K e) := ⟨_, rfl⟩

theorem corner_split (e : X) (G : Mat K X X) [h : D0 G] : ∃ s : ℝ, |s| ≤ ‖G * proj K e‖ ∧
    ‖G - s • proj K e‖ ^ 2 = ‖(1 - proj K e) * G‖ ^ 2 + ‖proj K e * G * (1 - proj K e)‖ ^ 2 := by
  obtain ⟨S, rfl⟩ := h
  --> S : Matrix X X ℝ
  --> ⊢ ∃ s, |s| ≤ ‖sc S * proj K e‖ ∧ ‖sc S - s • proj K e‖ ^ 2 = ‖(1 - proj K e) * sc S‖ ^ 2 + ‖proj K e * sc S * (1 - proj K e)‖ ^ 2
  refine ⟨S e e, abs_le_of_sq_le_sq ?_ (norm_nonneg _), ?_⟩ <;>
    simp only [proj, dg, ← sc_one, ← sc_mul, ← sc_smul, ← sc_sub, sc_ct, norm_sc, ← sum_add_distrib]
  --> ⊢ S e e ^ 2 ≤ ∑ p, ∑ q, (S * diagonal (Pi.single e 1)) p q ^ 2
  · simpa [Pi.single_apply] using single_le_sum (fun i _ => sq_nonneg (S i e)) (mem_univ e)
  --> ⊢ ∑ p, ∑ q, (S - S e e • diagonal (Pi.single e 1)) p q ^ 2 = ∑ x, ∑ x_1, (((1 - diagonal (Pi.single e 1)) * S) x x_1 ^ 2 + (diagonal (Pi.single e 1) * S * (1 - diagonal (Pi.single e 1))) x x_1 ^ 2)
  · sums 0 0; simp [sub_mul, mul_sub, diagonal_apply, Pi.single_apply]; /-> x✝² : x✝³ ∈ univ;  x✝ : x✝¹ ∈ univ  ⊢ (S x✝³ x✝¹ - if x✝³ = x✝¹ then if x✝³ = e then S e e else 0 else 0) ^ 2 = (S x✝³ x✝¹ - if x✝³ = e then S x✝³ x✝¹ else 0) ^ 2 + ((if x✝³ = e then S x✝³ x✝¹ else 0) - if x✝¹ = e then if x✝³ = e then S x✝³ x✝¹ else 0 else 0) ^ 2 -/ grind

/-- A bound on the Schatten norm of order 4. -/
def Sch (G : Mat K P Q) (x : ℝ) := 0 ≤ x ∧ ‖Gᴴ * G‖ ≤ x ^ 2

section
variable {G G' : Mat K P Q} [D0 G] [D0 G'] {n x : ℝ}

theorem Col.right (h : Col G n) (v : Mat K P' P) : ‖v * G‖ ≤ n * ‖v‖ := by simpa only [conjTranspose_conjTranspose] using h.ct.le' v
theorem Col.of_norm (h : ‖G‖ ≤ n) : Col G n := (col_norm G).mono h
theorem dg_col {w : X → ℝ} (hn : 0 ≤ n) (h : ∀ x, |w x| ≤ n) : Col (dg K w) n := Dom.col (dg_one (K := K) (X := X) ▸ dg_dom hn (by simpa))

theorem dg_comm (v w : X → ℝ) : dg K v * dg K w = dg K w * dg K v := by rw [dg_mul, dg_mul, mul_comm]

theorem Col.of_gram (hn : 0 ≤ n) (h : Col (Gᴴ * G) (n ^ 2)) : Col G n := ⟨hn, fun v => le_of_sq_le_sq (by
  --> ⊢ ‖G * v‖ ^ 2 ≤ (n * ‖v‖) ^ 2
  grw [← real_inner_self_eq_norm_sq, inner_mul, ← Matrix.mul_assoc, real_inner_le_norm, h.2]; linarith) (by positivity)⟩

theorem Col.similar {H a b : Mat K X X} [D0 H] [D0 a] [D0 b] {T} (k) (h : Col H n) (e : b * a = 1) (s : (a * H * b)ᴴ = a * H * b) (ha : Col a T)
    (hb : Col b 1) (hT : T ≤ n ^ 2 ^ k) : Col (a * H * b) (n ^ 2) := by
  induction k generalizing H n with
  --> hT : T ≤ n ^ 2 ^ 0
  | zero => exact ((ha.mul h).mul hb).mono (by have := h.1; grw [hT]; /-> this : 0 ≤ n  ⊢ n ^ 2 ^ 0 * n * 1 ≤ n ^ 2 -/ simp [sq])
  | succ k ih =>
    --> ih : ∀ {n : ℝ} {H : Mat K X X} [D0 H], Col H n → (a * H * b)ᴴ = a * H * b → T ≤ n ^ 2 ^ k → Col (a * H * b) (n ^ 2)
    --> hT : T ≤ n ^ 2 ^ (k + 1)
    have f : a * (H * H) * b = (a * H * b)ᴴ * (a * H * b) := by rw [s]; /-> ⊢ a * (H * H) * b = a * H * b * (a * H * b) -/ mat [assoc e]
    exact .of_gram (sq_nonneg _) (f ▸ ih (sq n ▸ h.mul h) (by rw [f]; mat []) (by rwa [← pow_mul, ← pow_succ']))

theorem Sch.col (h : Sch G x) : Col G x := .of_gram h.1 (.of_norm h.2)

theorem Sch.sub (h : Sch G n) {ζ} (k : ‖G'‖ ≤ ζ) (e : n + ζ ≤ x) : Sch (G - G') x := by
  have c := Col.of_norm k; have := c.1; have := h.1
  --> c : Col G' ζ;  this✝ : 0 ≤ ζ;  this : 0 ≤ n
  refine ⟨by linarith, ?_⟩
  --> ⊢ ‖(G - G')ᴴ * (G - G')‖ ≤ x ^ 2
  mat []; grw [norm_sub_le, norm_sub_le, norm_sub_le, h.2, h.col.right, h.col.ct.2, c.right, norm_ct, k, ← e]; /-> ⊢ n ^ 2 + n * ζ + (n * ζ + ζ * ζ) ≤ (n + ζ) ^ 2 -/ linarith

theorem Sch.fold {G : Mat K P (X × K)} [d : D0 G] (h : Sch (hat (G * (𝐱 K X)ᴴ)) x) (k : Fintype.card K ≤ 256) : Sch G (4 * x) := by
  have := h.1
  --> this : 0 ≤ x
  refine ⟨by positivity, ?_⟩
  --> ⊢ ‖Gᴴ * G‖ ≤ (4 * x) ^ 2
  grw [mul_pow, ← h.2]
  --> ⊢ ‖Gᴴ * G‖ ≤ 4 ^ 2 * ‖(hat (G * (𝐱 K X)ᴴ))ᴴ * hat (G * (𝐱 K X)ᴴ)‖
  obtain ⟨S, rfl⟩ := d
  --> S : Matrix P (X × K) ℝ;  h : Sch (hat (sc S * (𝐱 K X)ᴴ)) x
  --> ⊢ ‖(sc S)ᴴ * sc S‖ ≤ 4 ^ 2 * ‖(hat (sc S * (𝐱 K X)ᴴ))ᴴ * hat (sc S * (𝐱 K X)ᴴ)‖
  have e : sc (K := K) S * (𝐱 K X)ᴴ = lin fun l p x => S p (x, l) := by ext; /-> i✝ : P;  j✝ : X  ⊢ (sc S * (𝐱 K X)ᴴ) i✝ j✝ = lin (fun l p x => S p (x, l)) i✝ j✝ -/ simp [sc, lin, mul_apply, leg_apply, apply_ite star, Fintype.sum_prod_type]
  refine le_of_sq_le_sq ?_ (by positivity)
  --> ⊢ ‖(sc S)ᴴ * sc S‖ ^ 2 ≤ (4 ^ 2 * ‖(hat (sc S * (𝐱 K X)ᴴ))ᴴ * hat (sc S * (𝐱 K X)ᴴ)‖) ^ 2
  rw [norm_gram_comm, norm_gram_comm, e, hat_lin]
  --> ⊢ ‖sc S * (sc S)ᴴ‖ ^ 2 ≤ (4 ^ 2 * ‖sc (of fun p x => S p.1 (x, p.2)) * (sc (of fun p x => S p.1 (x, p.2)))ᴴ‖) ^ 2
  simp only [mul_pow, sc_ct, ← sc_mul, norm_sc, mul_apply, Fintype.sum_prod_type, of_apply, transpose_apply, sum_comm (γ := K) (α := P)]
  --> ⊢ ∑ x, ∑ x_1, (∑ x_2, ∑ y, S x (x_2, y) * S x_1 (x_2, y)) ^ 2 ≤ (4 ^ 2) ^ 2 * ∑ x, ∑ y, ∑ x_1, ∑ x_2, (∑ x_3, S x (x_3, x_1) * S y (x_3, x_2)) ^ 2
  rw [mul_sum]; gcongr 1; rw [mul_sum]; gcongr 1
  --> this : 0 ≤ x✝¹;  h : Sch (hat (sc S * (𝐱 K X)ᴴ)) x✝¹;  x✝ : P;  a✝¹ : x✝ ∈ univ;  x : P
  --> a✝ : x ∈ univ
  --> ⊢ (∑ x_1, ∑ y, S x✝ (x_1, y) * S x (x_1, y)) ^ 2 ≤ (4 ^ 2) ^ 2 * ∑ x_1, ∑ x_2, (∑ x_3, S x✝ (x_3, x_1) * S x (x_3, x_2)) ^ 2
  grw [sum_comm, sq_sum_le_card_mul_sum_sq, card_univ, k]
  --> ⊢ ↑256 * ∑ i, (∑ x_1, S x✝ (x_1, i) * S x (x_1, i)) ^ 2 ≤ …
  gcongr with l hl; norm_num; /-> l : K;  hl : l ∈ univ  ⊢ (∑ x_1, S x✝ (x_1, l) * S x (x_1, l)) ^ 2 ≤ ∑ x_1, (∑ x_2, S x✝ (x_2, l) * S x (x_2, x_1)) ^ 2 -/ exact le_trans (by rfl) (single_le_sum (fun _ _ => sq_nonneg _) hl)

end

variable [Vertex K] {A A3 : ℝ}

theorem SiteBd.sandwich (h : SiteBd K A A3) (G : Mat K P' (P × K)) (H : Mat K (Q × K) Q') (v : Mat K P Q) [hG : D0 G] [hH : D0 H] [hv : D1 v] :
    ‖G * φ v * H‖ ≤ A3 * ‖G * ((𝐱 K P)ᴴ * v * 𝐱 K Q) * H‖ := by
  classical
  obtain ⟨G, rfl⟩ := hG; obtain ⟨H, rfl⟩ := hH; obtain ⟨v, rfl⟩ := hv
  --> G : Matrix P' (P × K) ℝ;  H : Matrix (Q × K) Q' ℝ;  v : K → P → Q → ℝ
  --> ⊢ ‖sc G * φ (lin v) * sc H‖ ≤ A3 * ‖sc G * ((𝐱 K P)ᴴ * lin v * 𝐱 K Q) * sc H‖
  refine le_of_sq_le_sq ?_ (mul_nonneg h.pos3 (norm_nonneg _))
  --> ⊢ ‖sc G * φ (lin v) * sc H‖ ^ 2 ≤ (A3 * ‖sc G * ((𝐱 K P)ᴴ * lin v * 𝐱 K Q) * sc H‖) ^ 2
  simp only [mul_pow, norm_mat, mul_sum]
  --> ⊢ ∑ p, ∑ q, ‖(sc G * φ (lin v) * sc H) p q‖ ^ 2 ≤ ∑ x, ∑ i, A3 ^ 2 * ‖(sc G * ((𝐱 K P)ᴴ * lin v * 𝐱 K Q) * sc H) x i‖ ^ 2
  refine sum_le_sum fun p _ => sum_le_sum fun q _ => ?_
  --> p : P';  x✝¹ : p ∈ univ;  q : Q';  x✝ : q ∈ univ
  --> ⊢ ‖(sc G * φ (lin v) * sc H) p q‖ ^ 2 ≤ A3 ^ 2 * ‖(sc G * ((𝐱 K P)ᴴ * lin v * 𝐱 K Q) * sc H) p q‖ ^ 2
  obtain ⟨t, ht⟩ : ∃ t : K → K → K → ℝ, ∀ j i k, t j i k = ∑ x, ∑ y, H (y, k) q * G p (x, j) * v i x y := ⟨_, fun _ _ _ => rfl⟩
  have : ‖∑ j, ∑ i, ∑ k, t j i k • Phi (gen i) j k‖ ^ 2 ≤ A3 ^ 2 * ‖∑ j, gen j * ∑ i, gen i * ∑ k, t j i k • gen k‖ ^ 2 := by
    have e : ∑ j, ∑ i, ∑ k, t j i k • Phi (gen i) j k = ∑ l, (∑ j, ∑ i, ∑ k, Vertex.a j k l i * t j i k) • gen l := by
      simp only [Phi_gen, smul_sum, sum_smul, smul_smul, mul_comm]; sums 3 0 0 0; /-> x✝⁷ : K;  x✝⁶ : x✝⁷ ∈ univ;  x✝⁵ : K;  x✝⁴ : x✝⁵ ∈ univ;  x✝³ : K;  x✝² : x✝³ ∈ univ;  x✝¹ : K;  x✝ : x✝¹ ∈ univ  ⊢ (t x✝⁵ x✝³ x✝¹ * Vertex.a x✝⁵ x✝¹ x✝⁷ x✝³) • gen x✝⁷ = (t x✝⁵ x✝³ x✝¹ * Vertex.a x✝⁵ x✝¹ x✝⁷ x✝³) • gen x✝⁷ -/ rfl
    have n1 (f : K → Alg K) : ‖∑ j, gen j * f j‖ ^ 2 = ∑ j, ‖f j‖ ^ 2 := by
      simp [← real_inner_self_eq_norm_sq, -inner_self_eq_norm_sq_to_K, inner_sum, sum_inner]
    have n2 (f : K → ℝ) : ‖∑ j, f j • gen j‖ ^ 2 = ∑ j, f j ^ 2 := by
      rw [← real_inner_self_eq_norm_sq]; /-> ⊢ ⟪∑ j, f j • gen j, ∑ j, f j • gen j⟫ = ∑ j, f j ^ 2 -/ simp [-inner_self_eq_norm_sq_to_K, inner_sum, sum_inner, inner_smul_left, inner_smul_right, sq]
    simpa only [e, n1, n2] using h.three t
  refine Eq.mpr ?_ this
  --> ⊢ (‖(sc G * φ (lin v) * sc H) p q‖ ^ 2 ≤ …) = (‖∑ j, ∑ i, ∑ k, t j i k • Phi (gen i) j k‖ ^ 2 ≤ A3 ^ 2 * ‖∑ j, gen j * ∑ i, gen i * ∑ k, t j i k • gen k‖ ^ 2)
  congrm ‖?_‖ ^ 2 ≤ A3 ^ 2 * ‖?_‖ ^ 2
  --> ⊢ (sc G * φ (lin v) * sc H) p q = ∑ j, ∑ i, ∑ k, t j i k • Phi (gen i) j k
  · simp [ht, sc, lin, φ, mul_apply, Fintype.sum_prod_type, sum_smul, smul_sum, mul_smul, Matrix.sum_apply]; sums 3 3 1 1 0; /-> x✝⁹ : K;  x✝⁸ : x✝⁹ ∈ univ;  x✝⁷ : K;  x✝⁶ : x✝⁷ ∈ univ;  x✝⁵ : K;  x✝⁴ : x✝⁵ ∈ univ;  x✝³ : P;  x✝² : x✝³ ∈ univ;  x✝¹ : Q;  x✝ : x✝¹ ∈ univ  ⊢ H (x✝¹, x✝⁵) q • G p (x✝³, x✝⁹) • v x✝⁷ x✝³ x✝¹ • Phi (gen x✝⁷) x✝⁹ x✝⁵ = H (x✝¹, x✝⁵) q • G p (x✝³, x✝⁹) • v x✝⁷ x✝³ x✝¹ • Phi (gen x✝⁷) x✝⁹ x✝⁵ -/ rfl
  --> ⊢ (sc G * ((𝐱 K P)ᴴ * lin v * 𝐱 K Q) * sc H) p q = ∑ j, gen j * ∑ i, gen i * ∑ k, t j i k • gen k
  · simp [ht, sc, lin, leg_apply, apply_ite star, mul_apply, Fintype.sum_prod_type, sum_smul, smul_sum, mul_smul, mul_sum, sum_mul, mul_assoc]
    --> ⊢ ∑ x, ∑ x_1, ∑ x_2, ∑ x_3, ∑ x_4, H (x, x_1) q • v x_4 x_2 x • G p (x_2, x_3) • (gen x_3 * (gen x_4 * gen x_1)) = ∑ x, ∑ x_1, ∑ x_2, ∑ x_3, ∑ x_4, H (x_4, x_2) q • G p (x_3, x) • v x_1 x_3 x_4 • (gen x * (gen x_1 * gen x_2))
    sums 3 3 1 1 0; /-> x✝⁹ : K;  x✝⁸ : x✝⁹ ∈ univ;  x✝⁷ : K;  x✝⁶ : x✝⁷ ∈ univ;  x✝⁵ : K;  x✝⁴ : x✝⁵ ∈ univ;  x✝³ : P;  x✝² : x✝³ ∈ univ;  x✝¹ : Q;  x✝ : x✝¹ ∈ univ  ⊢ H (x✝¹, x✝⁵) q • v x✝⁷ x✝³ x✝¹ • G p (x✝³, x✝⁹) • (gen x✝⁹ * (gen x✝⁷ * gen x✝⁵)) = H (x✝¹, x✝⁵) q • G p (x✝³, x✝⁹) • v x✝⁷ x✝³ x✝¹ • (gen x✝⁹ * (gen x✝⁷ * gen x✝⁵)) -/ module

theorem SiteBd.sandwich2 {I} [Fintype I] (h : SiteBd K A A3) (G : Mat K P' (P × K)) (H : Mat K (Q × K) Q') (u : Mat K P I) (w : Mat K I Q)
    [D0 G] [D0 H] [D1 u] [D1 w] : ‖G * φ (u * w) * H‖ ≤ A3 * A * ‖G * ((𝐱 K P)ᴴ * (u * w) * 𝐱 K Q) * H‖ := by
  obtain ⟨v, _, hv⟩ : ∃ v, D1 v ∧ u * w = 𝐱 K P * v := ⟨hat u * w, inferInstance, by rw [← Matrix.mul_assoc, leg_hat]⟩
  rw [hv, mul_assoc]
  --> ⊢ ‖G * φ (𝐱 K P * v) * H‖ ≤ A3 * (A * ‖G * ((𝐱 K P)ᴴ * (𝐱 K P * v) * 𝐱 K Q) * H‖)
  have e : turn K P * (𝐱 K (P × K))ᴴ = φ (𝐱 K P)ᴴ := by mat [← φ_ct, φ_leg, turn_ct]
  have k1 := h.sandwich (φ G * turn K P) H v
  --> k1 : ‖φ G * turn K P * φ v * H‖ ≤ A3 * ‖φ G * turn K P * ((𝐱 K (P × K))ᴴ * v * 𝐱 K Q) * H‖
  have k2 := h.le (G * (𝐱 K P)ᴴ) (v * 𝐱 K Q * H)
  --> k2 : ‖φ (G * (𝐱 K P)ᴴ) * (v * 𝐱 K Q * H)‖ ≤ A * ‖G * (𝐱 K P)ᴴ * (𝐱 K P * (v * 𝐱 K Q * H))‖
  have := h.pos3
  --> this : 0 ≤ A3
  mat [φ_mul, φ_leg, assoc (leg_φ G).symm, norm_leg, assoc e] at k1 k2 ⊢
  --> k1 : ‖φ G * (turn K P * (φ v * H))‖ ≤ A3 * ‖φ G * (φ (𝐱 K P)ᴴ * (v * (𝐱 K Q * H)))‖
  --> k2 : ‖φ G * (φ (𝐱 K P)ᴴ * (v * (𝐱 K Q * H)))‖ ≤ A * ‖G * ((𝐱 K P)ᴴ * (𝐱 K P * (v * (𝐱 K Q * H))))‖
  --> ⊢ ‖φ G * (turn K P * (φ v * H))‖ ≤ A3 * (A * ‖G * ((𝐱 K P)ᴴ * (𝐱 K P * (v * (𝐱 K Q * H))))‖)
  grw [k1, k2]

/-- What the 2D bounds need to know about the top eigenvalues `l` of the strips. -/
structure Bulk (l : ℕ → ℝ) (t η lo hi d : ℝ) : Prop where
  near : ∀ n ≤ 4, |l n - 1| ≤ η
  lo : lo ≤ l 3 - l 2
  hi : ∀ s, t ≤ s → s ≤ 1 - t → l 4 - (1 + s) * l 3 + s * l 2 ≤ (1 - s) * hi + d

namespace Ctm
variable (C : Ctm K X) {l : ℕ → ℝ} {t η : ℝ}

def Lines (l : ℕ → ℝ) (t η : ℝ) : Prop := ∀ n ≤ 4, Moments C.T (C.y n) (C.Gen n) (C.Z n) (l n) t (30 * η)

theorem lines (h : ∀ n ≤ 4, 0 < C.Z n 0 ∧ 0.99 * C.Z n 0 ≤ C.Z n 1 → Lead C.T (C.Gen n) (l n) t) (t0 : 0 ≤ t) (t1 : t ≤ 1 / 4)
    (hη : η ≤ 3e-9) (hz : ∀ n ≤ 2, ∀ m ≤ 2, |C.Z n m - 1| ≤ η) : C.Lines l t η := by
  have key {n η} (hn : n ≤ 4) (hη : η ≤ 1e-7) (hz : ∀ m ≤ 2, |C.Z n m - 1| ≤ η) : Moments C.T (C.y n) (C.Gen n) (C.Z n) (l n) t η := by
    obtain ⟨_, _⟩ := abs_le.1 (hz 0 (by simp))
    --> left✝ : -η ≤ C.Z n 0 - 1;  right✝ : C.Z n 0 - 1 ≤ η
    obtain ⟨_, _⟩ := abs_le.1 (hz 1 (by simp))
    --> left✝ : -η ≤ C.Z n 1 - 1;  right✝ : C.Z n 1 - 1 ≤ η
    exact (h n hn ⟨by linarith, by linarith⟩).moments C.T_symm (Function.Iterate.rec _ (C.gen_y n) fun _ => .step) (fun _ => rfl) t0 t1 hη hz
  exact fun n hn => key hn (by linarith) fun m hm => C.Z_symm .. ▸ (key (by omega) (by linarith) (hz m hm)).z n hn

def main := C.Z 2 2 - 2 * C.Z 1 2 + C.Z 1 1

variable {C}

theorem Lines.bulk {d2 d4} (h : C.Lines l t η) (t0 : 0 ≤ t) (t1 : t < 1) (h2 : C.Near 2 (C.T (C.r 2)) d2) (h4 : C.Near 4 (C.T (C.r 4)) d4) :
    Bulk l t (360 * η) (C.Z 3 3 - 2 * C.Z 2 3 + C.Z 2 2 - d2 ^ 2 / (1 - t) - 4e5 * η ^ 2) (C.Z 3 3 - 2 * C.Z 2 3 + C.Z 2 2)
      (d4 ^ 2 / (1 - t) + 4e5 * η ^ 2) := by
  have key {n d e p} (h : C.Near n (C.T (C.r n)) d) (k : (1 - t) * e ≤ p) (H : ∀ s : ℝ, p ≤ (‖C.T (C.r n) - s • C.y n‖ + |s| / 1000) ^ 2) :
      e ≤ d ^ 2 / (1 - t) := by
    obtain ⟨s, h⟩ := h
    --> s : ℝ;  h : ‖C.T (C.r n) - s • C.y n‖ + |s| / 1000 ≤ d
    grw [le_div_iff₀' (sub_pos.2 t1), k, H s, h]
  obtain ⟨e2, p2, a2, b2, c2, -, f2, g2⟩ := (h 2 (by simp)).temple
  --> e2 p2 : ℝ;  a2 : |l 2 - 1 - (C.Z 2 3 - C.Z 2 2) - e2| ≤ 24 * (30 * η) ^ 2
  --> b2 : |C.Z 2 4 - 2 * C.Z 2 3 + C.Z 2 2 - p2| ≤ 156 * (30 * η) ^ 2;  c2 : (1 - t) * e2 ≤ p2
  --> f2 : 0 ≤ e2;  g2 : ∀ (s : ℝ), p2 ≤ (‖C.T (C.T (C.y 2) - C.y 2) - s • C.y 2‖ + |s| / 1000) ^ 2
  obtain ⟨e3, p3, a3, b3, -, c3, f3, -⟩ := (h 3 (by simp)).temple
  --> e3 p3 : ℝ;  a3 : |l 3 - 1 - (C.Z 3 3 - C.Z 3 2) - e3| ≤ 24 * (30 * η) ^ 2
  --> b3 : |C.Z 3 4 - 2 * C.Z 3 3 + C.Z 3 2 - p3| ≤ 156 * (30 * η) ^ 2;  c3 : p3 ≤ (1 + t) * e3
  --> f3 : 0 ≤ e3
  obtain ⟨e4, p4, a4, -, c4, -, -, g4⟩ := (h 4 (by simp)).temple
  --> e4 p4 : ℝ;  a4 : |l 4 - 1 - (C.Z 4 3 - C.Z 4 2) - e4| ≤ 24 * (30 * η) ^ 2;  c4 : (1 - t) * e4 ≤ p4
  --> g4 : ∀ (s : ℝ), p4 ≤ (‖C.T (C.T (C.y 4) - C.y 4) - s • C.y 4‖ + |s| / 1000) ^ 2
  simp only [abs_le, C.Z_symm 4, C.Z_symm 3 2] at a2 a3 a4 b2 b3
  --> a2 : -(24 * (30 * η) ^ 2) ≤ l 2 - 1 - (C.Z 2 3 - C.Z 2 2) - e2 ∧ l 2 - 1 - (C.Z 2 3 - C.Z 2 2) - e2 ≤ 24 * (30 * η) ^ 2
  --> a3 : -(24 * (30 * η) ^ 2) ≤ l 3 - 1 - (C.Z 3 3 - C.Z 2 3) - e3 ∧ l 3 - 1 - (C.Z 3 3 - C.Z 2 3) - e3 ≤ 24 * (30 * η) ^ 2
  --> a4 : -(24 * (30 * η) ^ 2) ≤ l 4 - 1 - (C.Z 3 4 - C.Z 2 4) - e4 ∧ l 4 - 1 - (C.Z 3 4 - C.Z 2 4) - e4 ≤ 24 * (30 * η) ^ 2
  --> b2 : -(156 * (30 * η) ^ 2) ≤ … ∧ C.Z 2 4 - 2 * C.Z 2 3 + C.Z 2 2 - p2 ≤ 156 * (30 * η) ^ 2
  --> b3 : -(156 * (30 * η) ^ 2) ≤ C.Z 3 4 - 2 * C.Z 3 3 + C.Z 2 3 - p3 ∧ C.Z 3 4 - 2 * C.Z 3 3 + C.Z 2 3 - p3 ≤ 156 * (30 * η) ^ 2
  have := sq_nonneg η
  --> this : 0 ≤ η ^ 2
  refine ⟨fun n hn => by linarith [(h n hn).top], by linarith [key h2 c2 g2, a2.2, a3.1], fun s s1 s2 => ?_⟩
  --> s : ℝ;  s1 : t ≤ s;  s2 : s ≤ 1 - t
  --> ⊢ l 4 - (1 + s) * l 3 + s * l 2 ≤ (1 - s) * (C.Z 3 3 - 2 * C.Z 2 3 + C.Z 2 2) + (d4 ^ 2 / (1 - t) + 4e5 * η ^ 2)
  have s0 := t0.trans s1
  --> s0 : 0 ≤ s
  linear_combination key h4 c4 g4 + a4.2 + (1 + s) * a3.1 + s * a2.2 + b3.2 + b2.1 + c3 + c2 + e3 * s1 + e2 * s2 +
    43200 * η ^ 2 * (s2 + t0) + 32800 * this

variable (C)

def d := C.D * (𝐱 K X)ᴴ deriving D1

theorem U_eq : C.U = 𝐱 K X * C.W := by mat [U, W, C.rules]
theorem ττ' : C.τ * C.τ' = C.γ := by simpa only [conjTranspose_mul, C.ct] using congr($C.τ'τᴴ)

theorem norm_τ' (v : Mat K P X) : ‖v * C.τ'‖ = ‖v * C.τ‖ := by
  rw [norm_eq_sqrt_real_inner, norm_eq_sqrt_real_inner, inner_mul', inner_mul']; /-> ⊢ √⟪v, v * C.τ' * C.τ'ᴴ⟫ = √⟪v, v * C.τ * C.τᴴ⟫ -/ mat [C.ct, ττ, τ'τ']

theorem side (G : Mat K (X × K) P) [D0 G] {v} (h : vᴴ = 𝐱 K X * G) : ‖φ v * hat C.E‖ = ‖φ C.E * G‖ := by
  rw [← conjTranspose_conjTranspose v, h, conjTranspose_mul, φ_mul, Matrix.mul_assoc, interchange', ← Matrix.mul_assoc, norm_leg', norm_φ_mul,
    leg_hat, ← norm_ct]
  --> ⊢ ‖(Gᴴ * φ C.E)ᴴ‖ = ‖φ C.E * G‖
  mat [C.ct]

def Cut (v : Mat K X Q) (a : ℝ) := ∀ (G : Mat K (X × K) (X × K)) (H : Mat K (Q × K) (X × K)) [D0 G] [D0 H],
  ‖G * φ v * H‖ ≤ a * ‖G * ((𝐱 K X)ᴴ * v * 𝐱 K Q) * H‖

theorem cut {v : Mat K X Q} {a} (h : Cut v a) (H : Mat K (Q × K) (X × K)) [D0 H] : ‖C.Δ * φ v * H‖ ≤ a * ‖C.d * C.γ * v * (𝐱 K Q * H)‖ := by
  replace h := h (C.D * φ C.γ) H
  --> h : ‖C.D * φ C.γ * φ v * H‖ ≤ a * ‖C.D * φ C.γ * ((𝐱 K X)ᴴ * v * 𝐱 K Q) * H‖
  have := congr($(leg_φ C.γ)ᴴ)
  --> this : (𝐱 K X * φ C.γ)ᴴ = (C.γ * 𝐱 K X)ᴴ
  mat [φ_ct, C.ct] at this; mat [Δ, d, norm_leg, assoc this] at h ⊢; /-> this : φ C.γ * (𝐱 K X)ᴴ = (𝐱 K X)ᴴ * C.γ;  h : ‖C.D * (φ C.γ * (φ v * H))‖ ≤ a * ‖C.D * ((𝐱 K X)ᴴ * (C.γ * (v * (𝐱 K Q * H))))‖  ⊢ ‖C.D * (φ C.γ * (φ v * H))‖ ≤ a * ‖C.D * ((𝐱 K X)ᴴ * (C.γ * (v * (𝐱 K Q * H))))‖ -/ exact h

theorem half {e n T} (he : Col (φ C.E) e) (hu : Col (φ C.U) n) (hT : Col C.τ T) (hc : Col (C.c * C.τ) 1) (k : T ≤ (n * e) ^ 256) :
    Col (φ (C.c * C.τ * C.E * C.τ')) (n * e) := by
  have s : Col (C.c * (C.τ * C.τ)) 1 := by rw [ττ, c, dg_mul]; /-> ⊢ Col (dg K (C.w * |C.w⁻¹|)) 1 -/ exact dg_col zero_le_one (by simp [C.ne])
  have t : Col C.τ' T := ⟨hT.1, fun v => by grw [← norm_ct, conjTranspose_mul, C.ct.2.2.2.1, norm_τ', hT.right, norm_ct]⟩
  have h := (col_hat.2 he).ct.mul (col_hat.2 ((s.lift.mul hu).mul s.lift))
  --> h : Col ((hat (φ C.E))ᴴ * hat (φ (C.c * (C.τ * C.τ)) * φ C.U * φ (C.c * (C.τ * C.τ)))) (e * (1 * n * 1))
  have i : C.c * C.τ * C.τ' = 1 := by mat [ττ', cγ]
  have j : C.τ * C.c = C.c * C.τ := by simp only [τ, c, dg_mul, mul_comm]
  have f (a b : Mat K X X) [D0 a] [D0 b] : hat (φ (a * C.E * b)) = φ (φ a) * hat (φ C.E) * φ b :=
    leg_inj (by mat [leg_hat, φ_mul, assoc (leg_φ (φ a)), assoc (leg_hat (φ C.E))])
  rw [one_mul, mul_one, mul_comm e, ← φ_mul, ← φ_mul, show _ * C.U * _ = C.τ * C.c * (C.c * C.τ) * C.E * (C.τ' * C.τ') by
    mat [U, assoc j, C.rules, ττ, τ'τ', assoc (_root_.id (dg_comm ..) : dg K |C.w⁻¹| * C.c = C.c * _)], f] at h
  --> h : Col ((hat (φ C.E))ᴴ * (φ (φ (C.τ * C.c * (C.c * C.τ))) * hat (φ C.E) * φ (C.τ' * C.τ'))) (n * e)
  have g := h.similar (a := φ C.τ') (b := φ (C.c * C.τ)) (T := T) 8 (by rw [← φ_mul, i, φ_one])
  --> g : (φ C.τ' * ((hat (φ C.E))ᴴ * (φ (φ (C.τ * C.c * (C.c * C.τ))) * hat (φ C.E) * φ (C.τ' * C.τ'))) * φ (C.c * C.τ))ᴴ = φ C.τ' * ((hat (φ C.E))ᴴ * (φ (φ (C.τ * C.c * (C.c * C.τ))) * hat (φ C.E) * φ (C.τ' * C.τ'))) * φ (C.c * C.τ) → Col (φ C.τ') T → Col (φ (C.c * C.τ)) 1 → T ≤ (n * e) ^ 2 ^ 8 → Col (φ C.τ' * ((hat (φ C.E))ᴴ * (φ (φ (C.τ * C.c * (C.c * C.τ))) * hat (φ C.E) * φ (C.τ' * C.τ'))) * φ (C.c * C.τ)) ((n * e) ^ 2)
  replace i := congr(φ $iᴴ)
  --> i : φ (C.c * C.τ * C.τ')ᴴ = φ 1ᴴ
  refine col_hat.1 (.of_gram h.1 ?_)
  --> ⊢ Col ((hat (φ (C.c * C.τ * C.E * C.τ')))ᴴ * hat (φ (C.c * C.τ * C.E * C.τ'))) ((n * e) ^ 2)
  rw [f]; replace hc := hc.lift
  --> hc : Col (φ (C.c * C.τ)) 1
  --> ⊢ Col ((φ (φ (C.c * C.τ)) * hat (φ C.E) * φ C.τ')ᴴ * (φ (φ (C.c * C.τ)) * hat (φ C.E) * φ C.τ')) ((n * e) ^ 2)
  mat [C.ct, j, φ_mul, φ_one] at i
  --> i : φ C.τ' * (φ C.c * φ C.τ) = 1
  mat [φ_mul, φ_ct, C.ct, i] at g hc ⊢; /-> g : True → Col (φ C.τ') T → Col (φ C.c * φ C.τ) 1 → T ≤ (n * e) ^ 2 ^ 8 → Col (φ C.τ' * ((hat (φ C.E))ᴴ * (φ (φ C.τ) * (φ (φ C.c) * (φ (φ C.c) * (φ (φ C.τ) * (hat (φ C.E) * φ C.τ'))))))) ((n * e) ^ 2);  hc : Col (φ C.c * φ C.τ) 1  ⊢ Col (φ C.τ' * ((hat (φ C.E))ᴴ * (φ (φ C.τ) * (φ (φ C.c) * (φ (φ C.c) * (φ (φ C.τ) * (hat (φ C.E) * φ C.τ'))))))) ((n * e) ^ 2) -/ exact g trivial t.lift hc k

theorem single (h : SiteBd K A A3) {n T m x y y' σt σr q} (hu : Col (φ (C.c * C.τ * C.E * C.τ')) n) (hT : Col C.τ T) (hK : Fintype.card K ≤ 256)
    (h1 : ‖C.d * C.E * C.τ‖ ≤ m) (h0 : Sch (hat C.d * C.τ) x) (hx : Col (C.d * C.τ) x) (hy : ‖C.d * C.γ * C.dᴴ‖ ≤ y) (hy' : ‖C.d * C.γ * C.dᴴ * φ C.E‖ ≤ y')
    (ht : ‖φ C.E * (C.R * C.τ)‖ ≤ σt) (hr : ‖φ C.E * (C.W * C.R0)‖ ≤ σr) (hq : Col (φ C.E * C.D) q) :
    ‖C.Δ * φ (C.r 1) * hat C.E‖ ≤ 4 * x * σt ∧ ‖C.Δ * φ C.ρ * hat C.E‖ ≤ A * m * (σt + T * σr) + A3 * (q * y) ∧
      ‖C.Δ * φ (C.U * C.ρ + C.J 1) * hat C.E‖ ≤ A * m * (n * (σt + T * σr)) + A3 * A * (q * (x * m)) + A3 * A * (q * y') := by
  have := h.pos; have := h.pos3; have := hu.1; have := hT.1; have := hx.1; have := hq.1
  --> this✝⁴ : 0 ≤ A;  this✝³ : 0 ≤ A3;  this✝² : 0 ≤ n;  this✝¹ : 0 ≤ T;  this✝ : 0 ≤ x;  this : 0 ≤ q
  rw [← norm_τ'] at h1
  --> h1 : ‖C.d * C.E * C.τ'‖ ≤ m
  have k0 : Col (𝐱 K X * (C.D * φ C.τ')) (4 * x) := col_leg.2 <| Sch.col <| .fold ⟨h0.1, by
    --> ⊢ ‖(hat (C.D * φ C.τ' * (𝐱 K X)ᴴ))ᴴ * hat (C.D * φ C.τ' * (𝐱 K X)ᴴ)‖ ≤ x ^ 2
    grw [← h0.2, norm_gram_comm, norm_gram_comm, norm_hat_mul, norm_mul_hat, conjTranspose_mul (hat _), ← Matrix.mul_assoc, norm_mul_hat]
    --> ⊢ ‖C.D * φ C.τ' * (𝐱 K X)ᴴ * (C.D * φ C.τ' * (𝐱 K X)ᴴ)ᴴ‖ ≤ ‖hat C.d * C.τ * C.τᴴ * C.dᴴ‖
    mat [norm_hat_mul, ↓φ_leg', d, C.ct, φ_ct, assoc (leg_φ C.τ'), assoc C.ττ, assoc C.τ'τ', le_refl]⟩ hK
  have k1 : Col (𝐱 K X * (φ (C.τ' * C.E) * C.D)ᴴ) (A * m) :=
    col_leg.2 <| (col_norm1 _).mono <| by grw [norm_ct, h.le, ← norm_ct, ← h1]; /-> ⊢ A * ‖(C.τ' * C.E * (𝐱 K X * C.D))ᴴ‖ ≤ A * ‖C.d * C.E * C.τ'‖ -/ mat [d, C.ct, le_refl]
  have := k1.1
  --> this : 0 ≤ A * m
  have k2 (v : Mat K X (X × K)) {a} (_ : 0 ≤ a) (k : Cut v a) : ‖C.Δ * φ (v * C.d) * hat C.E‖ ≤ a * (q * ‖C.d * C.γ * v‖) := by
    have := C.cut k (φ C.D * hat (φ C.E))
    --> this : ‖C.Δ * φ v * (φ C.D * hat (φ C.E))‖ ≤ a * ‖C.d * C.γ * v * (𝐱 K (X × K) * (φ C.D * hat (φ C.E)))‖
    rw [← norm_leg'] at this; grw [← hq.le']
    --> this : ‖C.Δ * φ v * (φ C.D * hat (φ C.E)) * (𝐱 K X)ᴴ‖ ≤ a * ‖C.d * C.γ * v * (𝐱 K (X × K) * (φ C.D * hat (φ C.E)))‖
    --> ⊢ ‖C.Δ * φ (v * C.d) * hat C.E‖ ≤ a * ‖C.d * C.γ * v * (φ C.E * C.D)ᴴ‖
    mat [d, φ_mul, interchange', assoc (leg_φ C.D), leg_hat, C.ct] at this ⊢; /-> this : ‖C.Δ * (φ v * (φ C.D * (hat (φ C.E) * (𝐱 K X)ᴴ)))‖ ≤ a * ‖C.D * ((𝐱 K X)ᴴ * (C.γ * (v * (C.D * φ C.E))))‖  ⊢ ‖C.Δ * (φ v * (φ C.D * (hat (φ C.E) * (𝐱 K X)ᴴ)))‖ ≤ a * ‖C.D * ((𝐱 K X)ᴴ * (C.γ * (v * (C.D * φ C.E))))‖ -/ exact this
  rw [← C.side (v := C.τ * C.r 1) _ (by mat [C.ct]; mat [r1])] at ht
  --> ht : ‖φ (C.τ * C.r 1) * hat C.E‖ ≤ σt
  rw [← C.side (v := C.R0 * C.Uᴴ) _ (by mat [C.ct, U_eq])] at hr
  --> hr : ‖φ (C.R0 * C.Uᴴ) * hat C.E‖ ≤ σr
  replace hr := norm_sub_le_of_le ht ((hT.lift.2 _).trans (mul_le_mul_of_nonneg_left hr hT.1))
  --> hr : ‖φ (C.τ * C.r 1) * hat C.E - φ C.τ * (φ (C.R0 * C.Uᴴ) * hat C.E)‖ ≤ σt + T * σr
  have k3 : ‖C.d * C.γ * (C.U * C.dᴴ)‖ ≤ x * m := by grw [← h1, ← hx.le']; /-> ⊢ ‖C.d * C.γ * (C.U * C.dᴴ)‖ ≤ ‖C.d * C.E * C.τ' * (C.d * C.τ)ᴴ‖ -/ mat [U, C.rules, C.ct, assoc C.τ'τ, le_refl]
  have e1 : C.ρ = C.U * (C.r 1 - C.R0 * C.Uᴴ) + C.dᴴ * C.d ∧ C.J 1 = C.dᴴ * φ C.E * C.d := by mat [ρ, b, B, J, d, U_eq, C.ct, pow_one, and_true]; /-> ⊢ 𝐱 K X * (C.W * C.r 1) + (𝐱 K X * (C.D * (C.D * (𝐱 K X)ᴴ)) - 𝐱 K X * (C.W * (C.R0 * (C.Wᴴ * (𝐱 K X)ᴴ)))) = 𝐱 K X * (C.W * C.r 1) - 𝐱 K X * (C.W * (C.R0 * (C.Wᴴ * (𝐱 K X)ᴴ))) + 𝐱 K X * (C.D * (C.D * (𝐱 K X)ᴴ)) -/ abel
  have e2 : φ C.τ' * φ C.τ = φ C.γ := by rw [← φ_mul, τ'τ]
  have e3 : φ C.γ * φ C.U = φ C.E * φ C.γ := by mat [← φ_mul, U, ↓assoc C.γc]
  have e4 : φ C.τ' * (φ C.c * φ C.τ) = 1 := by rw [← φ_mul, ← φ_mul, ← φ_one, ← C.cγ, ← τ'τ]; /-> ⊢ φ (C.τ' * (C.c * C.τ)) = φ (C.c * (C.τ' * C.τ)) -/ simp only [τ, τ', c, dg_mul, mul_left_comm]
  replace e4 := (@assoc _ _ _ _ _ _ _ _ _ _ _ _ e4).2 (I := X); mat [] at e4
  --> e4 : ∀ (v : Mat K (X × K) X), φ C.τ' * (φ C.c * (φ C.τ * v)) = v
  refine ⟨?_, ?_, ?_⟩ <;> [grw [← ht, ← k0.2]; grw [← hr, ← k1.2, ← hy, ← k2 _ ‹_› (fun _ _ _ _ => h.sandwich ..), ← norm_add_le];
    grw [← hr, ← hu.2, ← k1.2, ← hy', ← k3, Matrix.mul_assoc _ C.dᴴ, ← k2 _ (by positivity) (fun _ _ _ _ => h.sandwich2 ..),
      ← k2 _ (by positivity) (fun _ _ _ _ => h.sandwich2 ..), ← norm_add_le, ← norm_add_le]] <;>
    mat [e1, Δ, φ_mul, φ_add, φ_sub, φ_ct, C.ct, assoc e2, assoc e3, e4, le_refl]

theorem norm_J {χ} (h : ‖φ C.E * (C.D * C.D)‖ ≤ χ) : ‖C.J 1‖ ≤ χ := by
  have h0 := (norm_nonneg _).trans h
  --> h0 : 0 ≤ χ
  have k := h
  --> k : ‖φ C.E * (C.D * C.D)‖ ≤ χ
  rw [← norm_ct] at k
  --> k : ‖(φ C.E * (C.D * C.D))ᴴ‖ ≤ χ
  simp only [J, norm_leg', norm_leg]
  --> ⊢ ‖C.D * φ C.E ^ 1 * C.D‖ ≤ χ
  have := norm_mean C.D C.D (φ C.E)
  --> this : ‖C.D * φ C.E * C.D‖ ^ 2 ≤ ‖φ C.E * (C.D * C.Dᴴ)‖ * ‖C.Dᴴ * C.D * φ C.E‖
  mat [C.ct, pow_one] at this k ⊢
  --> this : ‖C.D * (φ C.E * C.D)‖ ^ 2 ≤ ‖φ C.E * (C.D * C.D)‖ * ‖C.D * (C.D * φ C.E)‖
  --> k : ‖C.D * (C.D * φ C.E)‖ ≤ χ  ⊢ ‖C.D * (φ C.E * C.D)‖ ≤ χ
  exact le_of_sq_le_sq (by grw [this, h, k, sq]) h0

theorem tuck {S a b : Mat K (X × K) (X × K)} [D0 S] [D0 a] [D0 b] {k} (h : Col (a * φ C.E * S) k) (e : b * a = 1) (G S' : Mat K (X × K) (X × K)) [D0 G] :
    ‖Sᴴ * transfer (φ C.E) (φ C.E) G * S'ᴴ‖ ≤ k * ‖S' * (φ C.E * Gᴴ) * b‖ := by
  rw [← leg_hat (φ C.E), ← Matrix.mul_assoc, ← leg_φ, Matrix.mul_assoc, Matrix.mul_assoc, col_leg] at h
  --> h : Col (φ a * (hat (φ C.E) * S)) k
  have := h.ct.2 (φ (bᴴ * G) * (hat (φ C.E) * S'ᴴ))
  --> this : ‖(φ a * (hat (φ C.E) * S))ᴴ * (φ (bᴴ * G) * (hat (φ C.E) * S'ᴴ))‖ ≤ k * ‖φ (bᴴ * G) * (hat (φ C.E) * S'ᴴ)‖
  rw [norm_φ_mul, ← norm_ct (_ * G * _)] at this
  --> this : … ≤ k * ‖(bᴴ * G * (𝐱 K (X × K) * (hat (φ C.E) * S'ᴴ)))ᴴ‖
  replace e := congr(φ $eᴴ); mat [φ_mul, φ_one] at e
  --> e : φ aᴴ * φ bᴴ = 1
  mat [↓assoc (leg_hat (φ C.E)), transfer_eq, C.ct, φ_ct, φ_mul, assoc e] at this ⊢; /-> this : ‖Sᴴ * ((hat (φ C.E))ᴴ * (φ G * (hat (φ C.E) * S'ᴴ)))‖ ≤ k * ‖S' * (φ C.E * (Gᴴ * b))‖  ⊢ ‖Sᴴ * ((hat (φ C.E))ᴴ * (φ G * (hat (φ C.E) * S'ᴴ)))‖ ≤ k * ‖S' * (φ C.E * (Gᴴ * b))‖ -/ exact this

/-- Apart from its vacuum `i`, the edge with a site is below the weights `w`. -/
structure Cold (i : X × K) (w : X × K → ℝ) (e κ ζ : ℝ) : Prop where
  E : Col (φ C.E) e
  col : Col (dg K w) κ
  inv : dg K w * dg K w⁻¹ = 1
  dom : Dom ((1 - proj K i) * φ C.E) (dg K w) 0.99
  out : Col (dg K w⁻¹ * φ C.E * (1 - proj K i)) 1
  ζ : ‖proj K i - C.F * C.Fᴴ‖ + 1 / 1000 ≤ ζ

variable {i : X × K} {w : X × K → ℝ} {e κ ζ : ℝ}

theorem norm_J2 {χ σ} (H : C.Cold i w e κ ζ) (h : ‖φ C.E * (C.D * C.D) * dg K w‖ ≤ χ) (k : ‖proj K i * (φ C.E * (C.D * C.D))‖ ≤ σ) :
    ‖C.J 2‖ ≤ χ + e * σ := by
  have e1 := norm_gram_comm (φ C.D * hat (φ C.E))
  --> e1 : ‖(φ C.D * hat (φ C.E))ᴴ * (φ C.D * hat (φ C.E))‖ = ‖φ C.D * hat (φ C.E) * (φ C.D * hat (φ C.E))ᴴ‖
  rw [← norm_leg' (_ * _ᴴ), ← norm_leg (_ * _ᴴ), Matrix.mul_assoc (_ * _), ← conjTranspose_mul] at e1
  --> e1 : … = ‖𝐱 K (X × K) * (φ C.D * hat (φ C.E) * (𝐱 K (X × K) * (φ C.D * hat (φ C.E)))ᴴ)‖
  have e2 := norm_add_le_of_le (C.tuck H.out H.inv (C.D * C.D) 1) <| (norm_ct _).trans_le <|
    C.tuck (S := 1) (k := e) (by simpa using H.E) (one_mul 1) (C.D * C.D) (proj K i)
  --> e2 : ‖(1 - proj K i)ᴴ * (transfer (φ C.E) (φ C.E)) (C.D * C.D) * 1ᴴ + (1ᴴ * (transfer (φ C.E) (φ C.E)) (C.D * C.D) * (proj K i)ᴴ)ᴴ‖ ≤ 1 * ‖1 * (φ C.E * (C.D * C.D)ᴴ) * dg K w‖ + e * ‖proj K i * (φ C.E * (C.D * C.D)ᴴ) * 1‖
  have := H.E.1
  --> this : 0 ≤ e
  grw [J, norm_leg', norm_leg, ← h, ← k]
  --> ⊢ ‖C.D * φ C.E ^ 2 * C.D‖ ≤ ‖φ C.E * (C.D * C.D) * dg K w‖ + e * ‖proj K i * (φ C.E * (C.D * C.D))‖
  mat [↓assoc (leg_φ C.D), assoc (leg_hat (φ C.E)), C.ct, φ_ct, φ_mul, sq, proj, dg_ct, sub_add_cancel, transfer_eq] at e1 e2 ⊢; /-> e1 : ‖(hat (φ C.E))ᴴ * (φ C.D * (φ C.D * hat (φ C.E)))‖ = ‖C.D * (φ C.E * (φ C.E * C.D))‖;  e2 : ‖(hat (φ C.E))ᴴ * (φ C.D * (φ C.D * hat (φ C.E)))‖ ≤ 1 * ‖φ C.E * (C.D * (C.D * dg K w))‖ + e * ‖dg K (Pi.single i 1) * (φ C.E * (C.D * C.D))‖  ⊢ ‖C.D * (φ C.E * (φ C.E * C.D))‖ ≤ ‖φ C.E * (C.D * (C.D * dg K w))‖ + e * ‖dg K (Pi.single i 1) * (φ C.E * (C.D * C.D))‖ -/ linarith only [e1, e2]

theorem twist {χ σ} (h : ‖φ C.E * (C.D * C.D)‖ ≤ χ) (k : ‖φ C.E * (C.W * C.R0 * C.Wᴴ)‖ ≤ σ) :
    ‖φ C.E * C.B‖ ≤ χ + σ ∧ -(σ * (2 * χ + σ)) ≤ ⟪φ C.E * C.B, C.B * φ C.E⟫ ∧ ⟪φ C.E * C.B, C.B * φ C.E⟫ ≤ (χ + σ) * (χ + σ) := by
  have b : ‖φ C.E * C.B‖ ≤ χ + σ := by grw [B, mul_sub, norm_sub_le, h, k]
  have cs {v w : Mat K (X × K) (X × K)} {a b} (h : ‖v‖ ≤ a) (k : ‖w‖ ≤ b) : -(a * b) ≤ ⟪v, wᴴ⟫ ∧ ⟪v, wᴴ⟫ ≤ a * b := by
    have := (norm_nonneg _).trans h; grw [← abs_le, abs_real_inner_le_norm, norm_ct, h, k]
  have k0 : 0 ≤ ⟪φ C.E * C.D * C.D, C.D * (C.D * φ C.E)⟫ := by
    rw [inner_mul', real_inner_comm, mul_assoc, inner_mul]; /-> ⊢ 0 ≤ ⟪C.D * φ C.E * C.Dᴴ, C.Dᴴ * (φ C.E * C.D)⟫ -/ mat [C.ct, real_inner_self_nonneg]
  have k1 := (cs h k).1; have k2 := (cs k h).2; have k3 := (cs k k).1; have k4 := (cs b b).2; have k1 := (cs h k).2
  --> k1✝ : -(χ * σ) ≤ ⟪φ C.E * (C.D * C.D), (φ C.E * (C.W * C.R0 * C.Wᴴ))ᴴ⟫
  --> k2 : ⟪φ C.E * (C.W * C.R0 * C.Wᴴ), (φ C.E * (C.D * C.D))ᴴ⟫ ≤ σ * χ
  --> k3 : -(σ * σ) ≤ ⟪φ C.E * (C.W * C.R0 * C.Wᴴ), (φ C.E * (C.W * C.R0 * C.Wᴴ))ᴴ⟫
  --> k4 : ⟪φ C.E * C.B, (φ C.E * C.B)ᴴ⟫ ≤ (χ + σ) * (χ + σ)
  --> k1 : ⟪φ C.E * (C.D * C.D), (φ C.E * (C.W * C.R0 * C.Wᴴ))ᴴ⟫ ≤ χ * σ
  mat [C.ct] at k0 k1 k2 k3 k4
  --> k0 : 0 ≤ ⟪φ C.E * (C.D * C.D), C.D * (C.D * φ C.E)⟫
  --> k1 : ⟪φ C.E * (C.D * C.D), C.W * (C.R0 * (C.Wᴴ * φ C.E))⟫ ≤ χ * σ
  --> k2 : ⟪φ C.E * (C.W * (C.R0 * C.Wᴴ)), C.D * (C.D * φ C.E)⟫ ≤ σ * χ
  --> k3 : -(σ * σ) ≤ ⟪φ C.E * (C.W * (C.R0 * C.Wᴴ)), C.W * (C.R0 * (C.Wᴴ * φ C.E))⟫
  --> k4 : ⟪φ C.E * C.B, C.B * φ C.E⟫ ≤ (χ + σ) * (χ + σ)
  exact ⟨b, by mat [B, inner_sub_left, inner_sub_right]; linarith, k4⟩

theorem J_y {e} (hE : Col C.E e) : |⟪C.J 1, C.y 3⟫| ≤ ‖φ C.E * (C.D * C.F)‖ * (e * ‖C.D * C.F‖) := by
  have : C.y 3 = 𝐱 K X * (C.F * C.E * C.Fᴴ) * (𝐱 K X)ᴴ := by mat [y, C.rules, pow_succ, pow_zero]
  grw [← hE.le', ← abs_real_inner_le_norm, this, J, inner_leg', inner_leg, real_inner_comm, inner_mul', real_inner_comm]
  --> ⊢ |⟪C.D * φ C.E ^ 1 * C.D * C.Fᴴᴴ, C.F * C.E⟫| ≤ |⟪φ C.E * (C.D * C.F), C.D * C.F * C.Eᴴ⟫|
  mat [C.ct, inner_mul C.D, pow_one, le_refl]

theorem double (h : SiteBd K A A3) {μ1 x y x2 x4} (h1 : ‖C.d * C.E * C.τ‖ ≤ μ1) (hx : Col (C.d * C.τ) x) (hy : ‖C.d * C.γ * C.dᴴ‖ ≤ y)
    (h2 : ‖C.d * C.γ * C.r 1 * C.τ‖ ≤ x2) (h4 : ‖C.τ * C.R0 * C.τ‖ ≤ x4) :
    ‖C.Δ * φ (C.r 1) * C.Δᴴ‖ ≤ A3 * (x * x2) ∧ ‖C.Δ * φ (C.r 2) * C.Δᴴ‖ ≤ A3 * A * (2 * μ1 * x2 + μ1 ^ 2 * x4 + y * y) := by
  rw [two_mul, add_mul, sq, mul_assoc μ1]
  --> ⊢ … ∧ ‖C.Δ * φ (C.r 2) * C.Δᴴ‖ ≤ A3 * A * (μ1 * x2 + μ1 * x2 + μ1 * (μ1 * x4) + y * y)
  have := h.pos; have := h.pos3
  --> this✝ : 0 ≤ A;  this : 0 ≤ A3
  have k (v : Mat K X X) {a} (k : Cut v a) : ‖C.Δ * φ v * C.Δᴴ‖ ≤ a * ‖C.d * C.γ * v * C.γ * C.dᴴ‖ := by
    have := C.cut k (φ C.γ * C.D)
    --> this : ‖C.Δ * φ v * (φ C.γ * C.D)‖ ≤ a * ‖C.d * C.γ * v * (𝐱 K X * (φ C.γ * C.D))‖
    rw [← norm_leg'] at this
    --> this : ‖C.Δ * φ v * (φ C.γ * C.D) * (𝐱 K X)ᴴ‖ ≤ a * ‖C.d * C.γ * v * (𝐱 K X * (φ C.γ * C.D))‖
    mat [d, Δ, assoc (leg_φ C.γ), C.ct, φ_ct] at this ⊢; /-> this : ‖𝐱 K X * (C.D * (φ C.γ * (φ v * (φ C.γ * (C.D * (𝐱 K X)ᴴ)))))‖ ≤ a * ‖C.D * ((𝐱 K X)ᴴ * (C.γ * (v * (C.γ * (𝐱 K X * C.D)))))‖  ⊢ ‖𝐱 K X * (C.D * (φ C.γ * (φ v * (φ C.γ * (C.D * (𝐱 K X)ᴴ)))))‖ ≤ a * ‖C.D * ((𝐱 K X)ᴴ * (C.γ * (v * (C.γ * (𝐱 K X * C.D)))))‖ -/ exact this
  have two {Q} [Fintype Q] {v : Mat K X Q} [D1 v] {n} (h : ‖C.d * v‖ ≤ n) : Col (C.d * v) n := by
    rw [← leg_hat C.d, Matrix.mul_assoc, col_leg]; /-> ⊢ Col (hat C.d * v) n -/ exact (col_norm1 _).mono (by rwa [norm_hat_mul])
  rw [← norm_τ'] at h1; rw [Matrix.mul_assoc] at h1 hy
  --> h1 : ‖C.d * (C.E * C.τ')‖ ≤ μ1;  hy : ‖C.d * (C.γ * C.dᴴ)‖ ≤ y
  have k1 := two h1; have k2 := two hy; have := k1.1; have := k2.1; have := hx.1
  --> k1 : Col (C.d * (C.E * C.τ')) μ1;  k2 : Col (C.d * (C.γ * C.dᴴ)) y;  this✝¹ : 0 ≤ μ1;  this✝ : 0 ≤ y
  --> this : 0 ≤ x
  constructor
  --> ⊢ ‖C.Δ * φ (C.r 1) * C.Δᴴ‖ ≤ A3 * (x * x2)
  · grw [k _ (fun _ _ _ _ => h.sandwich ..), ← h2, ← norm_τ', ← hx.le']; /-> ⊢ A3 * ‖C.d * C.γ * C.r 1 * C.γ * C.dᴴ‖ ≤ A3 * ‖C.d * C.γ * C.r 1 * C.τ' * (C.d * C.τ)ᴴ‖ -/ mat [C.ct, assoc C.τ'τ, le_refl]
  --> ⊢ ‖C.Δ * φ (C.r 2) * C.Δᴴ‖ ≤ A3 * A * (μ1 * x2 + μ1 * x2 + μ1 * (μ1 * x4) + y * y)
  have e : C.r 2 = 𝐱 K X * (C.M * φ C.E * C.F - C.F * C.E * C.c) := by rw [r, Ty]; /-> ⊢ C.Fᴴ * φ C.E ^ 2 * C.F - C.y 2 = 𝐱 K X * (C.M * φ C.E * C.F - C.F * C.E * C.c) -/ mat [Ctm.y, sq, C.rules]
  nth_grw 2 [← hy]
  --> ⊢ ‖C.Δ * φ (C.r 2) * C.Δᴴ‖ ≤ A3 * A * (μ1 * x2 + μ1 * x2 + μ1 * (μ1 * x4) + y * ‖C.d * (C.γ * C.dᴴ)‖)
  grw [e, k _ (fun _ _ _ _ => h.sandwich2 ..), ← e, ← h2, ← k1.le', ← h4, ← k1.le', ← k1.2, ← k2.2]
  --> ⊢ A3 * A * ‖C.d * C.γ * C.r 2 * C.γ * C.dᴴ‖ ≤ A3 * A * (‖C.d * C.γ * C.r 1 * C.τ * (C.d * (C.E * C.τ'))ᴴ‖ + ‖C.d * C.γ * C.r 1 * C.τ * (C.d * (C.E * C.τ'))ᴴ‖ + ‖C.d * (C.E * C.τ') * (C.τ * C.R0 * C.τ * (C.d * (C.E * C.τ'))ᴴ)‖ + ‖C.d * (C.γ * C.dᴴ) * (C.d * (C.γ * C.dᴴ))‖)
  nth_rw 2 [← norm_ct]
  --> ⊢ … ≤ A3 * A * (‖(C.d * C.γ * C.r 1 * C.τ * (C.d * (C.E * C.τ'))ᴴ)ᴴ‖ + … + … + …)
  grw [← norm_add_le, ← norm_sub_le, ← norm_add_le]
  --> ⊢ … ≤ A3 * A * ‖… + … - … + …‖
  mat [C.r_succ 0, r0, C.ct, U, J, d, pow_zero, assoc C.τ'τ, assoc C.ττ', assoc C.γc, assoc C.cγ, le_refl]

theorem near_b {σb σe σ} (H : C.Cold i w e κ ζ) (h1 : ‖φ C.E * C.B * dg K w‖ ≤ σb) (h2 : ‖proj K i * (φ C.E * C.B)‖ ≤ σe) (h0 : 0 ≤ σ)
    (h3 : σb ^ 2 + (κ * σe) ^ 2 ≤ σ ^ 2) : C.Near 2 (C.T C.b) (σ + e * σe * ζ) := by
  have k1 := C.tuck H.out H.inv C.B 1; have k2 := C.tuck H.out H.inv C.B (proj K i)
  --> k1 : ‖(1 - proj K i)ᴴ * (transfer (φ C.E) (φ C.E)) C.B * 1ᴴ‖ ≤ 1 * ‖1 * (φ C.E * C.Bᴴ) * dg K w‖
  --> k2 : ‖(1 - proj K i)ᴴ * (transfer (φ C.E) (φ C.E)) C.B * (proj K i)ᴴ‖ ≤ 1 * ‖proj K i * (φ C.E * C.Bᴴ) * dg K w‖
  have k3 := C.tuck (S := 1) (k := e) (by simpa using H.E) (one_mul 1) C.B (proj K i)
  --> k3 : ‖1ᴴ * (transfer (φ C.E) (φ C.E)) C.B * (proj K i)ᴴ‖ ≤ e * ‖proj K i * (φ C.E * C.Bᴴ) * 1‖
  rw [b, T_legs]; generalize hG : transfer (φ C.E) _ C.B = G at *
  --> G : Mat K (X × K) (X × K);  hG : (transfer (φ C.E) (φ C.E)) C.B = G
  --> k1 : ‖(1 - proj K i)ᴴ * G * 1ᴴ‖ ≤ 1 * ‖1 * (φ C.E * C.Bᴴ) * dg K w‖
  --> k2 : ‖(1 - proj K i)ᴴ * G * (proj K i)ᴴ‖ ≤ 1 * ‖proj K i * (φ C.E * C.Bᴴ) * dg K w‖
  --> k3 : ‖1ᴴ * G * (proj K i)ᴴ‖ ≤ e * ‖proj K i * (φ C.E * C.Bᴴ) * 1‖
  --> ⊢ C.Near 2 (𝐱 K X * G * (𝐱 K X)ᴴ) (σ + e * σe * ζ)
  have : D0 G := by rw [← hG, transfer_eq]; /-> ⊢ D0 ((hat (φ C.E))ᴴ * φ C.B * hat (φ C.E)) -/ infer_instance
  obtain ⟨s, s1, s2⟩ := corner_split i G
  --> s : ℝ;  s1 : |s| ≤ ‖G * proj K i‖
  --> s2 : ‖G - s • proj K i‖ ^ 2 = ‖(1 - proj K i) * G‖ ^ 2 + ‖proj K i * G * (1 - proj K i)‖ ^ 2
  have : Gᴴ = G ∧ (proj K i)ᴴ = proj K i := by mat [← hG, transfer_eq, φ_ct, C.ct, proj, dg_ct, and_self]
  rw [← norm_ct] at k2
  --> k2 : ‖((1 - proj K i)ᴴ * G * (proj K i)ᴴ)ᴴ‖ ≤ 1 * ‖proj K i * (φ C.E * C.Bᴴ) * dg K w‖
  simp only [conjTranspose_mul, conjTranspose_sub, conjTranspose_one, this, mul_one, one_mul, ← mul_assoc _ G, C.ct] at k1 k2 k3
  --> k1 : ‖(1 - proj K i) * G‖ ≤ ‖φ C.E * C.B * dg K w‖
  --> k2 : ‖proj K i * G * (1 - proj K i)‖ ≤ ‖proj K i * (φ C.E * C.B) * dg K w‖
  --> k3 : ‖G * proj K i‖ ≤ e * ‖proj K i * (φ C.E * C.B)‖
  have := H.col.1; have := H.E.1
  --> this✝ : 0 ≤ κ;  this : 0 ≤ e
  have k4 : ‖G - s • proj K i‖ ≤ σ := le_of_sq_le_sq (by grw [s2, k1, k2, h1, H.col.right, h2, h3]) h0
  have e1 : 𝐱 K X * G * (𝐱 K X)ᴴ - s • C.y 2 = 𝐱 K X * (G - s • proj K i + s • (proj K i - C.F * C.Fᴴ)) * (𝐱 K X)ᴴ := by
    rw [smul_sub, sub_add_sub_cancel]; /-> ⊢ 𝐱 K X * G * (𝐱 K X)ᴴ - s • C.y 2 = 𝐱 K X * (G - s • (C.F * C.Fᴴ)) * (𝐱 K X)ᴴ -/ mat [Ctm.y, sq, C.rules]
  have : 0 ≤ ζ := le_trans (by positivity) H.ζ
  refine ⟨s, ?_⟩
  --> ⊢ ‖𝐱 K X * G * (𝐱 K X)ᴴ - s • C.y 2‖ + |s| / 1000 ≤ σ + e * σe * ζ
  grw [e1, norm_leg', norm_leg, norm_add_le, k4, norm_smul, ← h2, ← k3, ← s1, ← H.ζ, Real.norm_eq_abs]; /-> ⊢ σ + |s| * ‖proj K i - C.F * C.Fᴴ‖ + |s| / 1000 ≤ σ + |s| * (‖proj K i - C.F * C.Fᴴ‖ + 1 / 1000) -/ linarith

theorem base {σs sv bv χ t1 t2 t3} (h1 : ‖φ C.E * C.R‖ ≤ σs) (h2 : ‖C.Wᴴ * (φ C.E * C.R)‖ ≤ sv) (h4 : ‖C.Wᴴ * (φ C.E * C.B)‖ ≤ bv)
    (j1 : ‖C.J 1‖ ≤ χ) (j2 : |⟪C.J 1, C.y 3⟫| ≤ χ / 1000)
    (n1 : C.Near 3 (C.T (C.U * C.r 1 * C.Uᴴ)) t1) (n2 : C.Near 3 (C.T (C.U * C.ρ)) t2) (n3 : C.Near 3 (C.T (C.J 1)) t3) :
    |C.Z 3 3 - 2 * C.Z 2 3 + C.Z 2 2 - C.main - 2 * C.s0 - 2 * ⟪φ C.E * C.B, C.B * φ C.E⟫| ≤ 4 * sv ^ 2 + 8 * σs * bv +
      C.knots + χ * (4 * t1 + 4 * t2 + t3) := by
  obtain ⟨_, _⟩ := abs_le.1 (C.bond h1 h2 h4)
  --> left✝ : -(2 * (sv * sv) + 4 * (σs * bv)) ≤ ⟪C.r 2, C.T (C.r 2)⟫ - ⟪C.r 1, C.T (C.r 1)⟫ - C.s0 - ⟪φ C.E * C.B, C.B * φ C.E⟫
  --> right✝ : ⟪C.r 2, C.T (C.r 2)⟫ - ⟪C.r 1, C.T (C.r 1)⟫ - C.s0 - ⟪φ C.E * C.B, C.B * φ C.E⟫ ≤ 2 * (sv * sv) + 4 * (σs * bv)
  obtain ⟨_, _⟩ := abs_le.1 C.middle
  --> left✝ : -C.knots ≤ C.Z 3 3 - 4 * C.Z 2 3 + 2 * C.Z 1 3 + 4 * C.Z 2 2 - 4 * C.Z 1 2 + C.Z 1 1 - (4 * ⟪C.J 1, C.T (C.U * C.r 1 * C.Uᴴ)⟫ + 4 * ⟪C.J 1, C.T (C.U * C.ρ)⟫ + ⟪C.J 1, C.T (C.J 1)⟫)
  --> right✝ : C.Z 3 3 - 4 * C.Z 2 3 + 2 * C.Z 1 3 + 4 * C.Z 2 2 - 4 * C.Z 1 2 + C.Z 1 1 - (4 * ⟪C.J 1, C.T (C.U * C.r 1 * C.Uᴴ)⟫ + 4 * ⟪C.J 1, C.T (C.U * C.ρ)⟫ + ⟪C.J 1, C.T (C.J 1)⟫) ≤ C.knots
  obtain ⟨_, _⟩ := abs_le.1 (n1.inner j1 j2)
  --> left✝ : -(χ * t1) ≤ ⟪C.J 1, C.T (C.U * C.r 1 * C.Uᴴ)⟫
  --> right✝ : ⟪C.J 1, C.T (C.U * C.r 1 * C.Uᴴ)⟫ ≤ χ * t1
  obtain ⟨_, _⟩ := abs_le.1 (n2.inner j1 j2)
  --> left✝ : -(χ * t2) ≤ ⟪C.J 1, C.T (C.U * C.ρ)⟫;  right✝ : ⟪C.J 1, C.T (C.U * C.ρ)⟫ ≤ χ * t2
  obtain ⟨_, _⟩ := abs_le.1 (n3.inner j1 j2)
  --> left✝ : -(χ * t3) ≤ ⟪C.J 1, C.T (C.J 1)⟫;  right✝ : ⟪C.J 1, C.T (C.J 1)⟫ ≤ χ * t3
  have e (n) : ⟪C.r n, C.T (C.r n)⟫ = _ := C.inner_r n 1
  --> e : ∀ (n : ℕ), ⟪C.r n, C.T (C.r n)⟫ = C.Z n (1 + 2) - 2 * C.Z n (1 + 1) + C.Z n 1
  rw [main, abs_le]
  --> ⊢ -(4 * sv ^ 2 + 8 * σs * bv + C.knots + χ * (4 * t1 + 4 * t2 + t3)) ≤ C.Z 3 3 - 2 * C.Z 2 3 + C.Z 2 2 - (C.Z 2 2 - 2 * C.Z 1 2 + C.Z 1 1) - 2 * C.s0 - 2 * ⟪φ C.E * C.B, C.B * φ C.E⟫ ∧ C.Z 3 3 - 2 * C.Z 2 3 + C.Z 2 2 - (C.Z 2 2 - 2 * C.Z 1 2 + C.Z 1 1) - 2 * C.s0 - 2 * ⟪φ C.E * C.B, C.B * φ C.E⟫ ≤ …
  constructor <;> linarith [e 1, e 2, C.Z_symm 1 2]

-- Left out here: 21 repetitive declarations (nrm, nrm_sq, nrm_nonneg, …, map).
end Ctm
end Ice
end
end
section
open Finset Matrix
noncomputable section
namespace Ice
variable {I I' M X X' Y Y' : Type} [Fintype I] [Fintype I'] [Fintype M] [Fintype X] [Fintype X'] [Fintype Y] [Fintype Y']
namespace Bd
variable {T T₂ : I → ℝ} {T' : I' → ℝ} {f : I → X} {g : I → Y} {f' : I' → X'} {g' : I' → Y'} {N N' : ℝ}

theorem comp (h : Bd T f g N) (e : I ≃ I') (hf : ∀ i j, f' (e i) = f' (e j) ↔ f i = f j)
    (hg : ∀ i j, g' (e i) = g' (e j) ↔ g i = g j) : Bd (T ∘ e.symm) f' g' N := h.map e (by simp) hf hg

theorem contract {T : I × M → ℝ} {T' : I' × M → ℝ} (h : Bd T (fun i => (f i.1, i.2)) (fun i => g i.1) N)
    (h' : Bd T' (fun i => f' i.1) (fun i => (g' i.1, i.2)) N') :
    Bd (fun i : I × I' => ∑ m, T (i.1, m) * T' (i.2, m)) (fun i => (f i.1, f' i.2)) (fun i => (g i.1, g' i.2)) (N * N') := …  -- left out, as it's much like another proof

theorem kron (h : Bd T f g N) (h' : Bd T' f' g' N') :
    Bd (fun i : I × I' => T i.1 * T' i.2) (fun i => (f i.1, f' i.2)) (fun i => (g i.1, g' i.2)) (N * N') := …  -- left out, as it's much like another proof

theorem coarse [DecidableEq I'] (γ : I → I') (φ : X → X') (ψ : Y → Y') (hf : ∀ i, φ (f i) = f' (γ i))
    (hg : ∀ i, ψ (g i) = g' (γ i)) (h' : Bd T' f' g' N) (h : ∀ j, Bd (mask γ j T) f g (T' j)) : Bd T f g N := …  -- left out, as it's much like another proof

end Bd
end Ice
end
end

section -- T.Weight
/-! Diagonal weights and masks. -/

tidy
open Finset Matrix RealInnerProductSpace
noncomputable section
namespace Ice

variable {K X Y P Q P' Q' : Type} [Fintype K] [DecidableEq K] [Fintype X] [DecidableEq X] [Fintype Y] [DecidableEq Y] [Fintype P] [Fintype Q]
  [Fintype P'] [Fintype Q'] {n m x y : ℝ}

theorem dg_apply (w : X → ℝ) (G : Mat K X Q) (x q) : (dg K w * G) x q = w x • G x q := by simp [dg, sc, mul_apply, diagonal_apply]
theorem dg_add (v w : X → ℝ) : dg K v + dg K w = dg K (v + w) := by rw [dg, dg, ← sc_add, diagonal_add]; /-> ⊢ sc (diagonal fun i => v i + w i) = dg K (v + w) -/ rfl
theorem dg_sub (v w : X → ℝ) : dg K v - dg K w = dg K (v - w) := by rw [sub_eq_iff_eq_add, dg_add, sub_add_cancel]
theorem dg_le {v w : X → ℝ} (h : ∀ x, v x ^ 2 ≤ w x ^ 2) : Dom (dg K v) (dg K w) 1 := dg_dom zero_le_one (by simpa [← sq_le_sq])

theorem inner_dg (w : X → ℝ) (G : Mat K X Q) : ⟪G, dg K w * G⟫ = ∑ x, w x * ∑ q, ‖G x q‖ ^ 2 := by
  simp [inner_mat, dg_apply, inner_smul_right, mul_sum]

theorem norm_dg (w : X → ℝ) (G : Mat K X Q) : ‖dg K w * G‖ ^ 2 = ∑ x, w x ^ 2 * ∑ q, ‖G x q‖ ^ 2 := by
  simp [norm_mat, dg_apply, norm_smul, mul_pow, mul_sum]

theorem norm_sq_mul (G : Mat K P Q) [D0 G] (v : Mat K Q Q') : ‖G * v‖ ^ 2 = ⟪v, Gᴴ * G * v⟫ := by
  rw [← real_inner_self_eq_norm_sq, inner_mul, Matrix.mul_assoc]

theorem dg_inv {a a' : X → ℝ} (h : ∀ x, 1 ≤ a x ^ 2 * a' x ^ 2) : dg K a * dg K a⁻¹ = 1 ∧ Dom (dg K a⁻¹) (dg K a') 1 := by
  have k (x) : a x ≠ 0 := fun k => by have := h x; /-> x : X;  k : a x = 0;  this : 1 ≤ a x ^ 2 * a' x ^ 2  ⊢ False -/ norm_num [k] at this
  refine ⟨by rw [dg_mul, ← dg_one]; congr; ext; simp [k], dg_le fun x => ?_⟩
  --> x : X  ⊢ a⁻¹ x ^ 2 ≤ a' x ^ 2
  have := k x
  --> this : a x ≠ 0
  rw [Pi.inv_apply, inv_pow, inv_le_iff_one_le_mul₀' (by positivity)]; /-> ⊢ 1 ≤ a x ^ 2 * a' x ^ 2 -/ exact h x

section
variable {G G' : Mat K P Q} {H : Mat K P' Q}

theorem Dom.mul (h : Dom G H n) (S : Mat K Q Q') : Dom (G * S) (H * S) n := ⟨h.1, fun v => by mat []; /-> ⊢ ‖G * (S * v)‖ ≤ n * ‖H * (S * v)‖ -/ exact h.2 _⟩
theorem Dom.one (h : Dom G H 1) (v : Mat K Q Q') : ‖G * v‖ ≤ ‖H * v‖ := (h.le v).trans_eq (one_mul _)
theorem Dom.right {a b : X → ℝ} (h : Dom (dg K a) (dg K b) n) (v : Mat K P X) : ‖v * dg K a‖ ≤ n * ‖v * dg K b‖ := by
  simpa only [dg_ct] using h.le' v

theorem form_le {G : Mat K X X} {z d : X → ℝ} (h : Col (dg K z * G * dg K z - dg K d) 1) (a b : X → ℝ)
    (k : ∀ x, z x ≠ 0 ∧ (1 + d x) * a x ^ 2 ≤ z x ^ 2 * b x) (v : Mat K X Q) : ⟪dg K a * v, G * (dg K a * v)⟫ ≤ ⟪v, dg K b * v⟫ := by
  have e : dg K z * dg K (a / z) = dg K a := by rw [dg_mul]; congr; ext x; /-> x : X  ⊢ (z * (a / z)) x = a x -/ exact mul_div_cancel₀ _ (k x).1
  have (v : Mat K X Q) : ⟪dg K z * v, G * (dg K z * v)⟫ - ⟪v, dg K d * v⟫ ≤ ⟪v, v⟫ := by
    rw [real_inner_self_eq_norm_mul_norm]; nth_grw 2 [← one_mul ‖v‖]
    --> ⊢ ⟪dg K z * v, G * (dg K z * v)⟫ - ⟪v, dg K d * v⟫ ≤ ‖v‖ * (1 * ‖v‖)
    grw [← h.2, ← real_inner_le_norm]; /-> ⊢ ⟪dg K z * v, G * (dg K z * v)⟫ - ⟪v, dg K d * v⟫ ≤ ⟪v, (dg K z * G * dg K z - dg K d) * v⟫ -/ mat [inner_sub_right, inner_mul, dg_ct, le_refl]
  replace := this (dg K (a / z) * v)
  --> this : ⟪dg K z * (dg K (a / z) * v), G * (dg K z * (dg K (a / z) * v))⟫ - ⟪dg K (a / z) * v, dg K d * (dg K (a / z) * v)⟫ ≤ ⟪dg K (a / z) * v, dg K (a / z) * v⟫
  rw [(assoc e).2, sub_le_iff_le_add] at this
  --> this : ⟪dg K a * v, G * (dg K a * v)⟫ ≤ … + ⟪dg K (a / z) * v, dg K d * (dg K (a / z) * v)⟫
  grw [this]; simp only [inner_mul, dg_ct, ← Matrix.mul_assoc, dg_mul, inner_dg, ← sum_add_distrib, ← add_mul]
  --> ⊢ ∑ x, ((a / z * (a / z)) x + (a / z * (d * (a / z))) x) * ∑ q, ‖v x q‖ ^ 2 ≤ ∑ x, b x * ∑ q, ‖v x q‖ ^ 2
  gcongr with x
  --> x : X;  a✝ : x ∈ univ  ⊢ (a / z * (a / z)) x + (a / z * (d * (a / z))) x ≤ b x
  obtain ⟨_, _⟩ := k x; dsimp; field_simp; rw [div_le_iff₀ (by positivity)]; /-> left✝ : z x ≠ 0;  right✝ : (1 + d x) * a x ^ 2 ≤ z x ^ 2 * b x  ⊢ a x ^ 2 * (1 + d x) ≤ b x * z x ^ 2 -/ linarith

theorem inner_const (r : ℝ) (v : Mat K X Q) : ⟪v, dg K (fun _ : X => r) * v⟫ = r * ‖v‖ ^ 2 := by rw [inner_dg, norm_mat, mul_sum]

end

theorem inner_le_dg {a a' : X → ℝ} {b b' : Y → ℝ} (G H : Mat K X Y) (ha : ∀ x, 1 ≤ a x ^ 2 * a' x ^ 2) (hb : ∀ x, 1 ≤ b x ^ 2 * b' x ^ 2) :
    |⟪G, H⟫| ≤ ‖dg K a * G * dg K b‖ * ‖dg K a' * H * dg K b'‖ := by
  have k1 := (dg_inv hb).2.right (dg K a' * H); have k2 := (dg_inv ha).2.one (H * dg K b⁻¹)
  --> k1 : ‖dg K a' * H * dg K b⁻¹‖ ≤ 1 * ‖dg K a' * H * dg K b'‖
  --> k2 : ‖dg K a⁻¹ * (H * dg K b⁻¹)‖ ≤ ‖dg K a' * (H * dg K b⁻¹)‖
  mat [one_mul] at k1 k2 ⊢
  --> k1 : ‖dg K a' * (H * dg K b⁻¹)‖ ≤ ‖dg K a' * (H * dg K b')‖
  --> ⊢ |⟪G, H⟫| ≤ ‖dg K a * (G * dg K b)‖ * ‖dg K a' * (H * dg K b')‖
  grw [← k1, ← k2, ← abs_real_inner_le_norm, inner_mul, inner_mul']
  --> ⊢ |⟪G, H⟫| ≤ |⟪G, (dg K a)ᴴ * (dg K a⁻¹ * (H * dg K b⁻¹)) * (dg K b)ᴴ⟫|
  mat [dg_ct, assoc (dg_inv (K := K) ha).1, dg_comm b⁻¹, (dg_inv hb).1, le_refl]

variable (K X) in
abbrev dk (w : K → ℝ) : Mat K (X × K) (X × K) := dg K fun y => w y.2

/-- Weights on the open leg. -/
def tilt (w : K → ℝ) (G : Mat K X Q) := 𝐱 K X * (dk K X w * hat G)

instance (w : K → ℝ) (G : Mat K X Q) : D1 (tilt w G) := inferInstanceAs (D1 (_ * _))

theorem tilt_ct (w : K → ℝ) (G : Mat K X Y) [h : D1 G] : (tilt w G)ᴴ = tilt w Gᴴ := by
  obtain ⟨S, rfl⟩ := h; ext; /-> S : K → X → Y → ℝ;  i✝ : Y;  j✝ : X  ⊢ (tilt w (lin S))ᴴ i✝ j✝ = tilt w (lin S)ᴴ i✝ j✝ -/ simp [tilt, leg_mul, dg_apply, hat, sc, lin]

theorem norm_legs (G : Mat K (P × K) Q) (H : Mat K (P' × K) Q) : ‖𝐱 K P * G * (𝐱 K P' * H)ᴴ‖ = ‖G * Hᴴ‖ := by
  rw [conjTranspose_mul, ← Matrix.mul_assoc, norm_leg', Matrix.mul_assoc, norm_leg]

variable (K) in
/-- Part 1 is cold, part 2 is hot, and part 0 is both. -/
def part (hot : X → Bool) (v : ℕ) := dg K fun x => if v = (if hot x then 1 else 2) then 0 else 1

instance (hot : X → _) (v) : D0 (part K hot v) := ⟨_, rfl⟩
theorem part_col (hot : X → _) (v) : Col (part K hot v) 1 := dg_col zero_le_one fun _ => by split_ifs <;> simp

theorem part_norm (hot : X → _) (G : Mat K P X) (a b : ℝ) :
    ‖G * dg K fun x => if hot x then b else a‖ ^ 2 = (a * ‖G * part K hot 1‖) ^ 2 + (b * ‖G * part K hot 2‖) ^ 2 := by
  have e (w) : ‖G * dg K (X := X) w‖ = ‖dg K w * Gᴴ‖ := by rw [← norm_ct]; /-> ⊢ ‖(G * dg K w)ᴴ‖ = ‖dg K w * Gᴴ‖ -/ mat [dg_ct]
  simp only [part, e, mul_pow, norm_dg]
  --> ⊢ ∑ x, (if hot x = true then b else a) ^ 2 * ∑ q, ‖Gᴴ x q‖ ^ 2 = a ^ 2 * ∑ x, (if 1 = if hot x = true then 1 else 2 then 0 else 1) ^ 2 * ∑ q, ‖Gᴴ x q‖ ^ 2 + b ^ 2 * ∑ x, (if 2 = if hot x = true then 1 else 2 then 0 else 1) ^ 2 * ∑ q, ‖Gᴴ x q‖ ^ 2
  rw [mul_sum, mul_sum, ← sum_add_distrib]; congr! 1; /-> x✝ : X;  a✝ : x✝ ∈ univ  ⊢ (if hot x✝ = true then b else a) ^ 2 * ∑ q, ‖Gᴴ x✝ q‖ ^ 2 = a ^ 2 * ((if 1 = if hot x✝ = true then 1 else 2 then 0 else 1) ^ 2 * ∑ q, ‖Gᴴ x✝ q‖ ^ 2) + b ^ 2 * ((if 2 = if hot x✝ = true then 1 else 2 then 0 else 1) ^ 2 * ∑ q, ‖Gᴴ x✝ q‖ ^ 2) -/ split <;> simp

variable (K) in
/-- The rows whose tier is one of the bits of `s`. -/
def tier (t : X → Fin 3) (s : ℕ) := dg K fun x => (s / 2 ^ (t x).1 % 2 : ℕ)

section
variable (t : X → Fin 3)
local notation "𝐏" => tier K t

instance (s) : D0 (𝐏 s) := ⟨_, rfl⟩
theorem tier_ct (s) : (𝐏 s)ᴴ = 𝐏 s := dg_ct _

theorem tier_sq (s) : 𝐏 s * 𝐏 s = 𝐏 s := by
  rw [tier, dg_mul]; congr; ext x; /-> x : X  ⊢ ((fun x => ↑(s / 2 ^ ↑(t x) % 2)) * fun x => ↑(s / 2 ^ ↑(t x) % 2)) x = ↑(s / 2 ^ ↑(t x) % 2) -/ rcases Nat.mod_two_eq_zero_or_one (s / 2 ^ (t x).1) with h | h <;> simp [h]

theorem tier_add (G : Mat K X Q) : 𝐏 1 * G + 𝐏 6 * G = G ∧ 𝐏 3 * G + 𝐏 4 * G = G := by
  constructor <;> ext x <;> simp only [tier, Matrix.add_apply, dg_apply] <;> generalize t x = i <;> fin_cases i <;> simp

theorem tier_norm (G : Mat K X Q) : ‖G‖ ^ 2 = ‖𝐏 1 * G‖ ^ 2 + ‖𝐏 6 * G‖ ^ 2 ∧ ‖𝐏 6 * G‖ ^ 2 = ‖𝐏 2 * G‖ ^ 2 + ‖𝐏 4 * G‖ ^ 2 := by
  simp only [tier, norm_dg, norm_mat G, ← sum_add_distrib (f := fun x : X => _ * _)]
  --> ⊢ ∑ p, ∑ q, ‖G p q‖ ^ 2 = ∑ x, (↑(1 / 2 ^ ↑(t x) % 2) ^ 2 * ∑ q, ‖G x q‖ ^ 2 + ↑(6 / 2 ^ ↑(t x) % 2) ^ 2 * ∑ q, ‖G x q‖ ^ 2) ∧ ∑ x, ↑(6 / 2 ^ ↑(t x) % 2) ^ 2 * ∑ q, ‖G x q‖ ^ 2 = ∑ x, (↑(2 / 2 ^ ↑(t x) % 2) ^ 2 * ∑ q, ‖G x q‖ ^ 2 + ↑(4 / 2 ^ ↑(t x) % 2) ^ 2 * ∑ q, ‖G x q‖ ^ 2)
  constructor <;> refine sum_congr rfl fun x _ => ?_ <;> generalize t x = i <;> fin_cases i <;> simp

theorem tier_right (G : Mat K Q X) : ‖G‖ ^ 2 = ‖G * 𝐏 1‖ ^ 2 + ‖G * 𝐏 6‖ ^ 2 := by
  rw [← norm_ct, (tier_norm t _).1, ← norm_ct (G * _), ← norm_ct (G * _)]; /-> ⊢ ‖𝐏 1 * Gᴴ‖ ^ 2 + ‖𝐏 6 * Gᴴ‖ ^ 2 = ‖(G * 𝐏 1)ᴴ‖ ^ 2 + ‖(G * 𝐏 6)ᴴ‖ ^ 2 -/ mat [tier_ct]

variable (D : Mat K X X)

def via (s : ℕ) := D * (𝐏 s * (D * 𝐏 1))

/-- Most of `tr D⁴`. -/
def quart := ‖𝐏 1 * (via t D 1 + via t D 6)‖ ^ 2 + 2 * ‖𝐏 2 * (via t D 1 + via t D 6)‖ ^ 2 + ‖𝐏 1 * via t D 6‖ ^ 2 +
  2 * ‖𝐏 2 * via t D 6‖ ^ 2 + 2 * ‖𝐏 4 * via t D 1‖ ^ 2

theorem via_add : via t D 1 + via t D 6 = D * (D * 𝐏 1) := by rw [via, via, ← mul_add, (tier_add t _).1]

variable {D} [D0 D] (hD : Dᴴ = D)
include hD

theorem via_sq (s) : ‖𝐏 s * via t D 6‖ ^ 2 = ⟪(𝐏 1 * (D * 𝐏 6))ᴴ * (𝐏 1 * (D * 𝐏 6)), (𝐏 s * (D * 𝐏 6))ᴴ * (𝐏 s * (D * 𝐏 6))⟫ := by
  rw [← norm_gram]; /-> ⊢ ‖𝐏 s * via t D 6‖ ^ 2 = ‖𝐏 s * (D * 𝐏 6) * (𝐏 1 * (D * 𝐏 6))ᴴ‖ ^ 2 -/ mat [via, hD, tier_ct, assoc (tier_sq t 6)]

theorem via_one : ‖(𝐏 1 * (D * 𝐏 6))ᴴ * (𝐏 1 * (D * 𝐏 6))‖ = ‖𝐏 1 * via t D 6‖ := by
  rw [norm_gram_comm]; /-> ⊢ ‖𝐏 1 * (D * 𝐏 6) * (𝐏 1 * (D * 𝐏 6))ᴴ‖ = ‖𝐏 1 * via t D 6‖ -/ mat [via, hD, tier_ct, assoc (tier_sq t 6)]

theorem tier_blocks : ‖D‖ ^ 2 = ‖𝐏 1 * (D * 𝐏 1)‖ ^ 2 + 2 * ‖𝐏 6 * (D * 𝐏 1)‖ ^ 2 + ‖𝐏 6 * (D * 𝐏 6)‖ ^ 2 := by
  rw [tier_right t, (tier_norm t _).1, (tier_norm t (D * _)).1, ← norm_ct (𝐏 1 * (D * 𝐏 6))]; mat [hD, tier_ct]; /-> ⊢ ‖𝐏 1 * (D * 𝐏 1)‖ ^ 2 + ‖𝐏 6 * (D * 𝐏 1)‖ ^ 2 + (‖𝐏 6 * (D * 𝐏 1)‖ ^ 2 + ‖𝐏 6 * (D * 𝐏 6)‖ ^ 2) = … -/ ring

theorem tiers {h ab bc c} (e1 : ‖𝐏 1 * via t D 6‖ = h) (e2 : ‖𝐏 4 * via t D 1‖ = ab) (e3 : ‖𝐏 4 * via t D 6‖ = bc)
    (hc : ‖𝐏 6 * (D * 𝐏 6)‖ ^ 2 ≤ c) : bc ^ 2 ≤ h * c ∧ ‖𝐏 6 * (D * D * 𝐏 6)‖ ≤ h + c ∧
    quart t D - 4 * ab * bc ≤ ‖D * D‖ ^ 2 ∧ ‖D * D‖ ^ 2 ≤ quart t D + 4 * ab * bc + 4 * bc ^ 2 + c ^ 2 := by
  subst_vars
  --> ⊢ ‖𝐏 4 * via t D 6‖ ^ 2 ≤ ‖𝐏 1 * via t D 6‖ * c ∧ ‖𝐏 6 * (D * D * 𝐏 6)‖ ≤ ‖𝐏 1 * via t D 6‖ + c ∧ quart t D - 4 * ‖𝐏 4 * via t D 1‖ * ‖𝐏 4 * via t D 6‖ ≤ ‖D * D‖ ^ 2 ∧ ‖D * D‖ ^ 2 ≤ quart t D + 4 * ‖𝐏 4 * via t D 1‖ * ‖𝐏 4 * via t D 6‖ + 4 * ‖𝐏 4 * via t D 6‖ ^ 2 + c ^ 2
  have k {G : Mat K X X} [D0 G] (h : ‖G‖ ^ 2 ≤ c) : ‖Gᴴ * G‖ ≤ c := by grw [(col_norm _).2, norm_ct, ← sq, h]
  have e : 𝐏 6 * (D * D * 𝐏 6) = (𝐏 1 * (D * 𝐏 6))ᴴ * (𝐏 1 * (D * 𝐏 6)) + (𝐏 6 * (D * 𝐏 6))ᴴ * (𝐏 6 * (D * 𝐏 6)) := by
    mat [hD, tier_ct, assoc (tier_sq t 6), assoc (tier_sq t 1)]; /-> ⊢ 𝐏 6 * (D * (D * 𝐏 6)) = 𝐏 6 * (D * (𝐏 1 * (D * 𝐏 6))) + 𝐏 6 * (D * (𝐏 6 * (D * 𝐏 6))) -/ simp only [← mul_add, tier_add]
  have e1 := tier_blocks t (D := D * D) (by mat [hD])
  --> e1 : ‖D * D‖ ^ 2 = ‖𝐏 1 * (D * D * 𝐏 1)‖ ^ 2 + 2 * ‖𝐏 6 * (D * D * 𝐏 1)‖ ^ 2 + ‖𝐏 6 * (D * D * 𝐏 6)‖ ^ 2
  rw [e, norm_add_sq_real, ← via_sq t hD, via_one t hD, mul_assoc D, ← via_add, (tier_norm t _).2, (tier_norm t _).2, mul_add (𝐏 4),
    norm_add_sq_real] at e1
  --> e1 : ‖D * D‖ ^ 2 = ‖𝐏 1 * (via t D 1 + via t D 6)‖ ^ 2 + 2 * (‖𝐏 2 * (via t D 1 + via t D 6)‖ ^ 2 + (‖𝐏 4 * via t D 1‖ ^ 2 + 2 * ⟪𝐏 4 * via t D 1, 𝐏 4 * via t D 6⟫ + ‖𝐏 4 * via t D 6‖ ^ 2)) + (‖𝐏 1 * via t D 6‖ ^ 2 + 2 * (‖𝐏 2 * via t D 6‖ ^ 2 + ‖𝐏 4 * via t D 6‖ ^ 2) + ‖(𝐏 6 * (D * 𝐏 6))ᴴ * (𝐏 6 * (D * 𝐏 6))‖ ^ 2)
  obtain ⟨_, _⟩ := abs_le.1 (abs_real_inner_le_norm (𝐏 4 * via t D 1) (𝐏 4 * via t D 6))
  --> left✝ : -(‖𝐏 4 * via t D 1‖ * ‖𝐏 4 * via t D 6‖) ≤ ⟪𝐏 4 * via t D 1, 𝐏 4 * via t D 6⟫
  --> right✝ : ⟪𝐏 4 * via t D 1, 𝐏 4 * via t D 6⟫ ≤ ‖𝐏 4 * via t D 1‖ * ‖𝐏 4 * via t D 6‖
  refine ⟨?_, by grw [e, norm_add_le, via_one t hD, k hc], ?_, ?_⟩
  --> ⊢ ‖𝐏 4 * via t D 6‖ ^ 2 ≤ ‖𝐏 1 * via t D 6‖ * c
  · grw [via_sq t hD, real_inner_le_norm, via_one t hD, k]
    --> ⊢ ‖𝐏 4 * (D * 𝐏 6)‖ ^ 2 ≤ c
    grw [← hc, (tier_norm t _).2]; /-> ⊢ ‖𝐏 4 * (D * 𝐏 6)‖ ^ 2 ≤ ‖𝐏 2 * (D * 𝐏 6)‖ ^ 2 + ‖𝐏 4 * (D * 𝐏 6)‖ ^ 2 -/ simp
  --> ⊢ quart t D - 4 * ‖𝐏 4 * via t D 1‖ * ‖𝐏 4 * via t D 6‖ ≤ ‖D * D‖ ^ 2
  · rw [e1, quart]; linarith [sq_nonneg ‖𝐏 4 * via t D 6‖, sq_nonneg ‖(𝐏 6 * (D * 𝐏 6))ᴴ * (𝐏 6 * (D * 𝐏 6))‖]
  --> ⊢ ‖D * D‖ ^ 2 ≤ quart t D + 4 * ‖𝐏 4 * via t D 1‖ * ‖𝐏 4 * via t D 6‖ + 4 * ‖𝐏 4 * via t D 6‖ ^ 2 + c ^ 2
  · grw [e1, quart, k hc]; linarith

theorem tiers_mul {E : Mat K X X} [D1 E] {κ a b} {hot : X → Bool} (ht : ∀ x, hot x → t x = 0) (hκ : Col (E * 𝐏 4) κ) (ha : ‖E * D * (E * D)ᴴ‖ ≤ a)
    (hb : ‖𝐏 6 * (D * D * 𝐏 6)‖ ≤ b) : let f s v := ‖E * (𝐏 s * (via t D 1 + via t D 6)) * part K hot v‖
    f 4 1 ^ 2 + f 4 2 ^ 2 ≤ (κ * (‖𝐏 4 * via t D 1‖ + ‖𝐏 4 * via t D 6‖)) ^ 2 ∧
      ‖E * (D * D) * part K hot 1‖ ^ 2 ≤ (f 3 1 + f 4 1) ^ 2 + b * a ∧ ‖E * (D * D) * part K hot 2‖ ≤ f 3 2 + f 4 2 := by
  intro f
  --> f : ℕ → ℕ → ℝ
  --> ⊢ f 4 1 ^ 2 + f 4 2 ^ 2 ≤ (κ * (‖𝐏 4 * via t D 1‖ + ‖𝐏 4 * via t D 6‖)) ^ 2 ∧ ‖E * (D * D) * part K hot 1‖ ^ 2 ≤ (f 3 1 + f 4 1) ^ 2 + b * a ∧ ‖E * (D * D) * part K hot 2‖ ≤ f 3 2 + f 4 2
  have := hκ.1; have := (norm_nonneg _).trans hb
  --> this✝ : 0 ≤ κ;  this : 0 ≤ b
  have h (v) : ‖E * (D * D) * part K hot v * 𝐏 1‖ ≤ f 3 v + f 4 v := by
    unfold f; grw [← norm_add_le, ← add_mul, ← mul_add, (tier_add t _).2, via_add]; /-> ⊢ ‖E * (D * D) * part K hot v * 𝐏 1‖ ≤ ‖E * (D * (D * 𝐏 1)) * part K hot v‖ -/ mat [show part K hot v * 𝐏 1 = 𝐏 1 * part K hot v from dg_comm .., le_refl]
  refine ⟨?_, ?_, .trans (le_of_eq ?_) (h 2)⟩
  --> ⊢ f 4 1 ^ 2 + f 4 2 ^ 2 ≤ (κ * (‖𝐏 4 * via t D 1‖ + ‖𝐏 4 * via t D 6‖)) ^ 2
  · have e := part_norm hot (E * (𝐏 4 * (via t D 1 + via t D 6))) 1 1
    --> e : ‖E * (𝐏 4 * (via t D 1 + via t D 6)) * dg K fun x => if hot x = true then 1 else 1‖ ^ 2 = (1 * ‖E * (𝐏 4 * (via t D 1 + via t D 6)) * part K hot 1‖) ^ 2 + (1 * ‖E * (𝐏 4 * (via t D 1 + via t D 6)) * part K hot 2‖) ^ 2
    simp only [ite_self, ← Pi.one_def, dg_one, one_mul, mul_one] at e
    --> e : ‖E * (𝐏 4 * (via t D 1 + via t D 6))‖ ^ 2 = … ^ 2 + … ^ 2
    grw [← e, ← norm_add_le, ← hκ.2]; /-> ⊢ ‖E * (𝐏 4 * (via t D 1 + via t D 6))‖ ^ 2 ≤ ‖E * 𝐏 4 * (𝐏 4 * via t D 1 + 𝐏 4 * via t D 6)‖ ^ 2 -/ mat [assoc (tier_sq t 4), le_refl]
  --> ⊢ ‖E * (D * D) * part K hot 1‖ ^ 2 ≤ (f 3 1 + f 4 1) ^ 2 + b * a
  · have k := (norm_gram (hat (E * D)) (𝐏 6 * D)).trans_le (real_inner_le_norm ..)
    --> k : ‖hat (E * D) * (𝐏 6 * D)ᴴ‖ ^ 2 ≤ ‖(𝐏 6 * D)ᴴ * (𝐏 6 * D)‖ * ‖(hat (E * D))ᴴ * hat (E * D)‖
    simp only [norm_gram_comm, norm_hat_mul, norm_mul_hat] at k
    --> k : ‖E * D * (𝐏 6 * D)ᴴ‖ ^ 2 ≤ ‖𝐏 6 * D * (𝐏 6 * D)ᴴ‖ * ‖E * D * (E * D)ᴴ‖
    grw [tier_right t, h, mul_assoc _ (part K hot _), show part K hot 1 * 𝐏 6 = 𝐏 6 * part K hot 1 from dg_comm .., ← mul_assoc _ (𝐏 6), (part_col hot 1).right, ← ha, ← hb]
    --> ⊢ (f 3 1 + f 4 1) ^ 2 + (1 * ‖E * (D * D) * 𝐏 6‖) ^ 2 ≤ (f 3 1 + f 4 1) ^ 2 + ‖𝐏 6 * (D * D * 𝐏 6)‖ * ‖E * D * (E * D)ᴴ‖
    mat [hD, tier_ct, one_mul] at k ⊢; /-> k : ‖E * (D * (D * 𝐏 6))‖ ^ 2 ≤ ‖𝐏 6 * (D * (D * 𝐏 6))‖ * ‖E * (D * (D * Eᴴ))‖  ⊢ (f 3 1 + f 4 1) ^ 2 + ‖E * (D * (D * 𝐏 6))‖ ^ 2 ≤ (f 3 1 + f 4 1) ^ 2 + ‖𝐏 6 * (D * (D * 𝐏 6))‖ * ‖E * (D * (D * Eᴴ))‖ -/ grw [k]
  --> ⊢ ‖E * (D * D) * part K hot 2‖ = ‖E * (D * D) * part K hot 2 * 𝐏 1‖
  · rw [mul_assoc _ (part K hot _), part, tier, dg_mul]; congr 3; ext x; /-> x : X  ⊢ (if 2 = if hot x = true then 1 else 2 then 0 else 1) = ((fun x => if 2 = if hot x = true then 1 else 2 then 0 else 1) * fun x => ↑(1 / 2 ^ ↑(t x) % 2)) x -/ by_cases k : hot x <;> simp [k, ht]

end

variable [Vertex K]

theorem φ_dg (w : X → ℝ) : φ (dg K w) = dg K fun y => w y.1 := by
  rw [dg, φ_sc, dg]; congr; ext; /-> x✝¹ x✝ : X × K  ⊢ (if x✝¹.2 = x✝.2 then diagonal w x✝¹.1 x✝.1 else 0) = if x✝¹ = x✝ then (fun y => w y.1) x✝¹ else 0 -/ simp [diagonal_apply, Prod.ext_iff, ← ite_and, and_comm]

theorem dk_φ (w : K → ℝ) (G : Mat K X Y) [h : D0 G] : dk K X w * φ G = φ G * dk K Y w := by
  obtain ⟨S, rfl⟩ := h; simp only [φ_sc, dk, dg, ← sc_mul]; congr 1; ext; /-> S : Matrix X Y ℝ;  i✝ : X × K;  j✝ : Y × K  ⊢ ((diagonal fun y => w y.2) * of fun p q => if p.2 = q.2 then S p.1 q.1 else 0) i✝ j✝ = ((of fun p q => if p.2 = q.2 then S p.1 q.1 else 0) * diagonal fun y => w y.2) i✝ j✝ -/ simp +contextual [mul_comm]

theorem hat_mul (S : Mat K P' P) (G : Mat K P Q) (S' : Mat K Q Q') [D0 S] [D1 G] [D0 S'] : hat (S * G * S') = φ S * hat G * S' :=
  leg_inj (by mat [leg_hat, assoc (leg_φ S), assoc (leg_hat G)])

theorem norm_flip (w : K → ℝ) (S : Mat K P X) (G : Mat K X X) (S' : Mat K Q X) [D0 S] [D1 G] [D0 S'] (h : Gᴴ = G) :
    ‖φ S * (dk K X w * hat G) * S'ᴴ‖ = ‖φ S' * (dk K X w * hat G) * Sᴴ‖ := by
  have e := norm_ct (S' * tilt w G * Sᴴ)
  --> e : ‖(S' * tilt w G * Sᴴ)ᴴ‖ = ‖S' * tilt w G * Sᴴ‖
  mat [tilt_ct, h] at e
  --> e : ‖S * (tilt w G * S'ᴴ)‖ = ‖S' * (tilt w G * Sᴴ)‖
  mat [tilt, assoc (leg_φ S).symm, assoc (leg_φ S').symm, norm_leg] at e ⊢; /-> e : ‖φ S * (dk K X w * (hat G * S'ᴴ))‖ = ‖φ S' * (dk K X w * (hat G * Sᴴ))‖  ⊢ ‖φ S * (dk K X w * (hat G * S'ᴴ))‖ = ‖φ S' * (dk K X w * (hat G * Sᴴ))‖ -/ exact e

theorem tilt_le {w w' : K → ℝ} (h : Dom (turn K X) (φ (dk K X w) * dk K (X × K) w') n) (G : Mat K X Y) [D1 G] (v : Mat K (Y × K) Q) :
    ‖φ G * v‖ ≤ n * ‖φ (dk K X w * hat G) * (dk K Y w' * v)‖ := by
  grw [← norm_hat_mul, hat_φ, Matrix.mul_assoc, h.2]; /-> ⊢ n * ‖φ (dk K X w) * dk K (X × K) w' * (φ (hat G) * v)‖ ≤ n * ‖φ (dk K X w * hat G) * (dk K Y w' * v)‖ -/ mat [φ_mul, assoc (dk_φ w' (hat G)), le_refl]

theorem Ctm.Cold.le {C : Ctm K X} {i w e κ ζ u} (H : C.Cold i w e κ ζ) (hF : Col C.F u) (k : ζ ≤ 0.1) (v : Mat K (X × K) Q) :
    ‖proj K i * (φ C.E * v)‖ ≤ ζ * ‖φ C.E * v‖ + u * ‖C.M * v‖ ∧ ‖φ C.E * v‖ ≤ ‖dg K w * v‖ + 1.12 * (u * ‖C.M * v‖) := by
  have := hF.1
  --> this : 0 ≤ u
  have k1 : ‖proj K i * (φ C.E * v)‖ ≤ ζ * ‖φ C.E * v‖ + u * ‖C.M * v‖ := by
    grw [← norm_leg (C.M * _), ← hF.2, ← (Col.of_norm (le_of_add_le_of_nonneg_left H.ζ (by simp))).2, ← norm_add_le]; /-> ⊢ ‖proj K i * (φ C.E * v)‖ ≤ ‖(proj K i - C.F * C.Fᴴ) * (φ C.E * v) + C.F * (𝐱 K X * (C.M * v))‖ -/ mat [C.rules, sub_add_cancel, le_refl]
  have k2 (v : Mat K (X × K) Q) : ‖v‖ ^ 2 = ‖(1 - proj K i) * v‖ ^ 2 + ‖proj K i * v‖ ^ 2 := by
    rw [← dg_one, proj, dg_sub, norm_dg, norm_dg, norm_mat, ← sum_add_distrib]; congr! 1 with j; /-> j : X × K;  a✝ : j ∈ univ  ⊢ ∑ q, ‖v j q‖ ^ 2 = (1 - Pi.single i 1) j ^ 2 * ∑ q, ‖v j q‖ ^ 2 + Pi.single i 1 j ^ 2 * ∑ q, ‖v j q‖ ^ 2 -/ by_cases j = i <;> simp [*]
  have k3 {a b c : ℝ} (_ : 0 ≤ b) (_ : 0 ≤ c) (_ : a ^ 2 ≤ (0.99 * b) ^ 2 + (0.1 * a + c) ^ 2) : a ≤ b + 1.12 * c := by nlinarith
  exact ⟨k1, k3 (norm_nonneg _) (by positivity) (by grw [k] at k1; /-> k1 : ‖proj K i * (φ C.E * v)‖ ≤ 0.1 * ‖φ C.E * v‖ + u * ‖C.M * v‖  ⊢ ‖φ C.E * v‖ ^ 2 ≤ (0.99 * ‖dg K w * v‖) ^ 2 + (0.1 * ‖φ C.E * v‖ + u * ‖C.M * v‖) ^ 2 -/ grw [← k1, ← H.dom.2, Matrix.mul_assoc, ← k2])⟩

def lift2 (o : K) (u : K × K) : ℝ := √(if u = (o, o) then 2 else 1)

/-- The site is small, apart from the vacuum `o` on two adjacent legs. -/
def Flat (o : K) (A : ℝ) := ∀ x y : K × K → ℝ, |∑ u, ∑ v, x u * Vertex.a u.1 v.2 u.2 v.1 * y v| ≤ A * (nrm (lift2 o * x) * nrm (lift2 o * y))

def Heavy (o : K) (S : Mat K (X × K) (X × K)) (a : ℝ) := 0 ≤ a ∧ ‖S‖ ^ 2 + ‖dk K X (Pi.single o 1) * S * dk K X (Pi.single o 1)‖ ^ 2 ≤ a ^ 2

theorem Flat.le {o : K} {A a b} (h : Flat o A) (h0 : 0 ≤ A) {S S' : Mat K (X × K) (X × K)} [d : D0 S] [d' : D0 S'] (ha : Heavy o S a) (hb : Heavy o S' b) :
    knot S S' ≤ A * (a * b) := by
  obtain ⟨S, rfl⟩ := d; obtain ⟨S', rfl⟩ := d'
  --> S : Matrix (X × K) (X × K) ℝ;  ha : Heavy o (sc S) a;  S' : Matrix (X × K) (X × K) ℝ
  --> hb : Heavy o (sc S') b  ⊢ knot (sc S) (sc S') ≤ A * (a * b)
  let f (S : Matrix (X × K) (X × K) ℝ) (x : X × X) (u : K × K) := S (x.1, u.1) (x.2, u.2)
  have k {S a} (h : Heavy o (sc S) a) : nrm (fun x => nrm (lift2 o * f S x)) ≤ a := le_of_sq_le_sq (by
    --> ha : Heavy o (sc S✝) a✝;  h : Heavy o (sc S) a  ⊢ (nrm fun x => nrm (lift2 o * f S x)) ^ 2 ≤ a ^ 2
    grw [← h.2]; simp only [nrm_sq, dk, dg, ← sc_mul, norm_sc, ← sum_add_distrib, Fintype.sum_prod_type]
    --> ⊢ ∑ x, ∑ y, ∑ x_1, ∑ y_1, (lift2 o * f S (x, y)) (x_1, y_1) ^ 2 ≤ ∑ x, ∑ x_1, ∑ x_2, ∑ x_3, (S (x, x_1) (x_2, x_3) ^ 2 + ((diagonal fun y => Pi.single o 1 y.2) * S * diagonal fun y => Pi.single o 1 y.2) (x, x_1) (x_2, x_3) ^ 2)
    apply le_of_eq; sums 0 1 0 0
    --> x✝⁷ : X;  x✝⁶ : x✝⁷ ∈ univ;  x✝⁴ : x✝⁵ ∈ univ;  x✝³ : X;  x✝² : x✝³ ∈ univ;  x✝ : x✝¹ ∈ univ
    --> ⊢ (lift2 o * f S (x✝⁷, x✝³)) (x✝⁵, x✝¹) ^ 2 = S (x✝⁷, x✝⁵) (x✝³, x✝¹) ^ 2 + … (x✝⁷, x✝⁵) (x✝³, x✝¹) ^ 2
    rw [Pi.mul_apply, mul_pow, lift2, Real.sq_sqrt (by positivity)]; simp [f, Pi.single_apply]; grind) h.1
  have e : knot (K := K) (sc S) (sc S') = |∑ x, ∑ u, ∑ v : K × K, f S x u * Vertex.a u.1 v.2 u.2 v.1 * f S' x.swap v.swap| := by
    have a (l j i k : K) : plug (gen l * gen j * (gen i * gen k)) = Vertex.a l i j k := by simp [gen_word, word_mul, plug, Vertex.sw l]
    have b (S p q) : (𝐱 K X * sc (K := K) S * (𝐱 K X)ᴴ) p q = ∑ u, f S (p, q) u • (gen u.1 * gen u.2) := by
      simp [leg_sc, lin, mul_apply, leg_apply, apply_ite star, Fintype.sum_prod_type, sum_mul, f]; /-> ⊢ ∑ x, ∑ x_1, S (p, x_1) (q, x) • (gen x_1 * gen x) = ∑ x, ∑ x_1, S (p, x) (q, x_1) • (gen x * gen x_1) -/ exact sum_comm
    simp only [knot, loop, trace, diag_apply, mul_apply (M := _ * _ᴴ), b, sum_mul_sum, smul_mul_smul_comm, map_sum, map_smul, a, Fintype.sum_prod_type]
    --> ⊢ |∑ x, ∑ x_1, ∑ x_2, ∑ x_3, ∑ x_4, ∑ x_5, (f S (x, x_1) (x_2, x_4) * f S' (x_1, x) (x_3, x_5)) • Vertex.a x_2 x_3 x_4 x_5| = |∑ x, ∑ y, ∑ x_1, ∑ x_2, ∑ x_3, ∑ x_4, f S (x, y) (x_1, x_2) * Vertex.a x_1 x_4 x_2 x_3 * f S' (x, y).swap (x_3, x_4).swap|
    apply congrArg; sums 0 0 0 1 1 0; simp; /-> x✝¹¹ : X;  x✝¹⁰ : x✝¹¹ ∈ univ;  x✝⁹ : X;  x✝⁸ : x✝⁹ ∈ univ;  x✝⁶ : x✝⁷ ∈ univ;  x✝⁴ : x✝⁵ ∈ univ;  x✝² : x✝³ ∈ univ;  x✝ : x✝¹ ∈ univ  ⊢ f S (x✝¹¹, x✝⁹) (x✝⁷, x✝⁵) * f S' (x✝⁹, x✝¹¹) (x✝¹, x✝³) * Vertex.a x✝⁷ x✝¹ x✝⁵ x✝³ = f S (x✝¹¹, x✝⁹) (x✝⁷, x✝⁵) * Vertex.a x✝⁷ x✝¹ x✝⁵ x✝³ * f S' (x✝⁹, x✝¹¹) (x✝¹, x✝³) -/ ring
  have := ha.1; have (x : X × X → ℝ) := nrm_nonneg x
  --> this✝ : 0 ≤ a;  this : ∀ (x : X × X → ℝ), 0 ≤ nrm x
  grw [e, abs_sum_le_sum_abs, sum_le_sum fun _ _ => h .., ← mul_sum, le_nrm, k ha, ← k hb]
  --> ⊢ A * (a * nrm fun i => nrm (lift2 o * fun v => f S' i.swap v.swap)) ≤ A * (a * nrm fun x => nrm (lift2 o * f S' x))
  · gcongr; apply le_of_eq; rw [nrm, nrm]; simp only [nrm_sq, Fintype.sum_prod_type]; congr 1; sums 1 0 1 0; /-> x✝⁷ : X;  x✝⁶ : x✝⁷ ∈ univ;  x✝⁵ : X;  x✝⁴ : x✝⁵ ∈ univ;  x✝² : x✝³ ∈ univ;  x✝ : x✝¹ ∈ univ  ⊢ (lift2 o * fun v => f S' (x✝⁵, x✝⁷).swap v.swap) (x✝¹, x✝³) ^ 2 = (lift2 o * f S' (x✝⁷, x✝⁵)) (x✝³, x✝¹) ^ 2 -/ simp [lift2, and_comm]
  --> ⊢ 0 ≤ nrm fun i => nrm (lift2 o * fun v => f S' i.swap v.swap)
  apply this

theorem Ctm.heavy_Ω (C : Ctm K X) (o : K) {u sv a b ρ} (hu : Col C.W u) (h1 : ‖C.Wᴴ * (φ C.E * C.R)‖ ≤ sv) (h2 : ‖φ C.E * C.B‖ ≤ a)
    (h3 : ‖φ C.E * C.B * dk K X (Pi.single o 1)‖ ≤ b) (h0 : 0 ≤ ρ) (h : (u * (sv + a)) ^ 2 + (u * (sv + b)) ^ 2 ≤ ρ ^ 2) : Heavy o C.Ω ρ := by
  have := hu.1; have := (norm_nonneg _).trans h1
  --> this✝ : 0 ≤ u;  this : 0 ≤ sv
  have key (w) (p : Col (dk K X w) 1) : ‖dk K X w * C.Ω * dk K X w‖ ≤ u * (sv + ‖φ C.E * C.B * dk K X w‖) := by
    have k := norm_mean (φ C.τ) (φ C.τ') (dk K X w * (C.M * C.D * C.M) * dk K X w)
    --> k : ‖φ C.τ * (dk K X w * (C.M * C.D * C.M) * dk K X w) * φ C.τ'‖ ^ 2 ≤ ‖dk K X w * (C.M * C.D * C.M) * dk K X w * (φ C.τ' * (φ C.τ')ᴴ)‖ * ‖(φ C.τ)ᴴ * φ C.τ * (dk K X w * (C.M * C.D * C.M) * dk K X w)‖
    simp only [φ_ct, ← φ_mul, C.ct, Ctm.ττ, Ctm.τ'τ'] at k
    --> k : … ≤ ‖… * φ (dg K |C.w⁻¹|)‖ * ‖φ (dg K |C.w⁻¹|) * …‖
    rw [← norm_ct (_ * φ (dg K _))] at k
    --> k : … ≤ ‖(… * φ (dg K |C.w⁻¹|))ᴴ‖ * …
    mat [C.ct, dg_ct, φ_ct, ← sq, Ctm.Ω, assoc (dk_φ w C.τ), dk_φ] at k ⊢
    --> k : ‖φ C.τ * (dk K X w * (C.M * (C.D * (C.M * (φ C.τ' * dk K X w)))))‖ ^ 2 ≤ ‖φ (dg K |C.w⁻¹|) * (dk K X w * (C.M * (C.D * (C.M * dg K fun y => w y.2))))‖ ^ 2
    --> ⊢ ‖φ C.τ * (dk K X w * (C.M * (C.D * (C.M * (φ C.τ' * dk K X w)))))‖ ≤ u * (sv + ‖φ C.E * (C.B * dk K X w)‖)
    grw [le_of_sq_le_sq k (norm_nonneg _), ← Matrix.mul_assoc, ← dk_φ, Matrix.mul_assoc, p.2, (dg_dom (w := C.w⁻¹) zero_le_one (by simp)).lift.one, one_mul, ← Ctm.γ, mul_add, ← h1, ← hu.le', ← hu.ct.2,
      ← (p.right (_ * C.Wᴴ)).trans_eq (one_mul _), ← norm_add_le, norm_φ_mul]
    --> ⊢ ‖C.γ * (𝐱 K X * (C.M * (C.D * (C.M * dg K fun y => w y.2))))‖ ≤ ‖C.Wᴴ * (φ C.E * C.R) * C.Wᴴ * dk K X w + C.Wᴴ * (φ C.E * (C.B * dk K X w))‖
    refine le_of_eq congr(‖$(?_)‖)
    --> ⊢ C.γ * (𝐱 K X * (C.M * (C.D * (C.M * dg K fun y => w y.2)))) = C.Wᴴ * (φ C.E * C.R) * C.Wᴴ * dk K X w + C.Wᴴ * (φ C.E * (C.B * dk K X w))
    mat [Ctm.R, Ctm.B, Ctm.R0, Ctm.D, Ctm.W, C.ct, C.rules]; abel
  have k := key 1 (dg_col zero_le_one (by simp))
  --> k : ‖dk K X 1 * C.Ω * dk K X 1‖ ≤ u * (sv + ‖φ C.E * C.B * dk K X 1‖)
  simp only [show dk K X 1 = 1 from dg_one, one_mul, mul_one] at k
  --> k : ‖C.Ω‖ ≤ u * (sv + ‖φ C.E * C.B‖)
  exact ⟨h0, by grw [key _ (dg_col zero_le_one fun _ => by rw [Pi.single_apply]; split <;> simp), k, h2, h3, h]⟩

theorem Heavy.of {o : K} {w : K → ℝ} {S : Mat K (X × K) _} {a} (h : ∀ k, (if k = o then 2 else 1) ≤ w k ^ 2) (k : ‖dk K X w * S * dk K X w‖ ≤ a) : Heavy o S a := by
  refine ⟨(norm_nonneg _).trans k, ?_⟩
  --> ⊢ ‖S‖ ^ 2 + ‖dk K X (Pi.single o 1) * S * dk K X (Pi.single o 1)‖ ^ 2 ≤ a ^ 2
  have l := (dg_le (v := 1) (w := (w ·.2)) fun y => le_trans (by split <;> simp) (h y.2)).right (dk K X w * S)
  --> l : ‖dk K X w * S * dg K 1‖ ≤ 1 * ‖dk K X w * S * dg K fun x => w x.2‖
  rw [dg_one, one_mul, mul_one] at l
  --> l : ‖dk K X w * S‖ ≤ ‖dk K X w * S * dg K fun x => w x.2‖
  grw [← k, ← l, (dg_col zero_le_one fun _ => by rw [Pi.single_apply]; split <;> simp).right, one_mul, norm_dg, norm_dg, norm_mat, ← sum_add_distrib]
  --> ⊢ ∑ x, (∑ q, ‖S x q‖ ^ 2 + Pi.single o 1 x.2 ^ 2 * ∑ q, ‖S x q‖ ^ 2) ≤ ∑ x, w x.2 ^ 2 * ∑ q, ‖S x q‖ ^ 2
  gcongr 1 with y; grw [← h]; /-> y : X × K;  a✝ : y ∈ univ  ⊢ ∑ q, ‖S y q‖ ^ 2 + Pi.single o 1 y.2 ^ 2 * ∑ q, ‖S y q‖ ^ 2 ≤ (if y.2 = o then 2 else 1) * ∑ q, ‖S y q‖ ^ 2 -/ split <;> simp [*, two_mul]

theorem Ctm.three (C : Ctm K X) (a : Mat K P X) (b o : Mat K Q X) (S : Mat K X X) [D0 a] [D0 b] [D0 o]
    (h : ∀ {I} [Fintype I] (v : Mat K X I), ‖a * v‖ ^ 2 + ‖b * v‖ ^ 2 + ‖o * v‖ ^ 2 ≤ ⟪v, S * v⟫) :
    ‖a * C.γ * aᴴ‖ ^ 2 + 2 * ‖a * C.γ * bᴴ‖ ^ 2 + ‖b * C.γ * bᴴ‖ ^ 2 + 2 * ‖o * C.γ * bᴴ‖ ^ 2 ≤ ‖C.τ * S * C.τ‖ ^ 2 := by
  obtain ⟨G, e⟩ : ∃ G, G = aᴴ * a + bᴴ * b + oᴴ * o := ⟨_, rfl⟩
  have k {I} [Fintype I] (v : Mat K X I) : ‖a * v‖ ^ 2 + ‖b * v‖ ^ 2 + ‖o * v‖ ^ 2 = ⟪v, G * v⟫ := by
    simp only [e, norm_sq_mul, Matrix.add_mul, inner_add_right]
  have m (s t S : Mat K X X) [D0 s] [D0 t] (hs : sᴴ = s) (ht : tᴴ = t) : ⟪s * G * s, t * S * t⟫ =
      ⟪t * s * aᴴ, S * (t * s * aᴴ)⟫ + ⟪t * s * bᴴ, S * (t * s * bᴴ)⟫ + ⟪t * s * oᴴ, S * (t * s * oᴴ)⟫ := by
    simp only [inner_mul' _ s, e, mul_add, inner_add_left, ← Matrix.mul_assoc, inner_mul' _ a, inner_mul' _ b, inner_mul' _ o]
    --> ⊢ ⟪s * aᴴ, t * S * t * sᴴ * aᴴ⟫ + ⟪s * bᴴ, t * S * t * sᴴ * bᴴ⟫ + ⟪s * oᴴ, t * S * t * sᴴ * oᴴ⟫ = ⟪t * s * aᴴ, S * t * s * aᴴ⟫ + ⟪t * s * bᴴ, S * t * s * bᴴ⟫ + ⟪t * s * oᴴ, S * t * s * oᴴ⟫
    mat [inner_mul t, hs, ht]
  have k1 := m C.τ C.τ' G (by simp [C.ct]) (by simp [C.ct])
  --> k1 : ⟪C.τ * G * C.τ, C.τ' * G * C.τ'⟫ = ⟪C.τ' * C.τ * aᴴ, G * (C.τ' * C.τ * aᴴ)⟫ + ⟪C.τ' * C.τ * bᴴ, G * (C.τ' * C.τ * bᴴ)⟫ + ⟪C.τ' * C.τ * oᴴ, G * (C.τ' * C.τ * oᴴ)⟫
  have k2 : ‖C.τ * G * C.τ‖ ≤ ‖C.τ * S * C.τ‖ := le_of_sq_le_mul (norm_nonneg _) <| by
    --> ⊢ ‖C.τ * G * C.τ‖ ^ 2 ≤ ‖C.τ * S * C.τ‖ * ‖C.τ * G * C.τ‖
    grw [← real_inner_self_eq_norm_sq, mul_comm ‖_‖, ← real_inner_le_norm]
    --> ⊢ ⟪C.τ * G * C.τ, C.τ * G * C.τ⟫ ≤ ⟪C.τ * G * C.τ, C.τ * S * C.τ⟫
    simp only [m, C.ct, ← k]; /-> ⊢ ‖a * (C.τ * C.τ * aᴴ)‖ ^ 2 + ‖b * (C.τ * C.τ * aᴴ)‖ ^ 2 + ‖o * (C.τ * C.τ * aᴴ)‖ ^ 2 + (‖a * (C.τ * C.τ * bᴴ)‖ ^ 2 + ‖b * (C.τ * C.τ * bᴴ)‖ ^ 2 + ‖o * (C.τ * C.τ * bᴴ)‖ ^ 2) + (‖a * (C.τ * C.τ * oᴴ)‖ ^ 2 + ‖b * (C.τ * C.τ * oᴴ)‖ ^ 2 + ‖o * (C.τ * C.τ * oᴴ)‖ ^ 2) ≤ ⟪C.τ * C.τ * aᴴ, S * (C.τ * C.τ * aᴴ)⟫ + ⟪C.τ * C.τ * bᴴ, S * (C.τ * C.τ * bᴴ)⟫ + ⟪C.τ * C.τ * oᴴ, S * (C.τ * C.τ * oᴴ)⟫ -/ grw [h, h, h]
  have k3 : ‖C.τ' * G * C.τ'‖ = ‖C.τ * G * C.τ‖ := by rw [C.norm_τ', ← norm_ct, mul_assoc, conjTranspose_mul, C.ct.2.2.2.1, C.norm_τ', ← norm_ct]; /-> ⊢ ‖((G * C.τ)ᴴ * C.τ)ᴴ‖ = ‖C.τ * G * C.τ‖ -/ mat [C.ct]
  grw [← k2, sq ‖C.τ * _ * _‖]; nth_rw 2 [← k3]
  --> ⊢ … ≤ ‖C.τ * G * C.τ‖ * ‖C.τ' * G * C.τ'‖
  grw [← real_inner_le_norm, k1, C.τ'τ]; mat [← k]
  --> ⊢ ‖a * (C.γ * aᴴ)‖ ^ 2 + 2 * ‖a * (C.γ * bᴴ)‖ ^ 2 + ‖b * (C.γ * bᴴ)‖ ^ 2 + 2 * ‖o * (C.γ * bᴴ)‖ ^ 2 ≤ ‖a * (C.γ * aᴴ)‖ ^ 2 + ‖b * (C.γ * aᴴ)‖ ^ 2 + ‖o * (C.γ * aᴴ)‖ ^ 2 + (‖a * (C.γ * bᴴ)‖ ^ 2 + ‖b * (C.γ * bᴴ)‖ ^ 2 + ‖o * (C.γ * bᴴ)‖ ^ 2) + (‖a * (C.γ * oᴴ)‖ ^ 2 + ‖b * (C.γ * oᴴ)‖ ^ 2 + ‖o * (C.γ * oᴴ)‖ ^ 2)
  rw [← sub_nonneg]
  --> ⊢ 0 ≤ … - (‖a * (C.γ * aᴴ)‖ ^ 2 + 2 * ‖a * (C.γ * bᴴ)‖ ^ 2 + ‖b * (C.γ * bᴴ)‖ ^ 2 + 2 * ‖o * (C.γ * bᴴ)‖ ^ 2)
  have (a : Mat K P X) (o : Mat K Q X) := And.intro (norm_ct (a * C.γ * bᴴ)) (norm_ct (o * C.γ * bᴴ))
  --> this : ∀ (a : Mat K P X) (o : Mat K Q X), ‖(a * C.γ * bᴴ)ᴴ‖ = ‖a * C.γ * bᴴ‖ ∧ ‖(o * C.γ * bᴴ)ᴴ‖ = ‖o * C.γ * bᴴ‖
  replace := this a o; mat [C.ct] at this
  --> this : ‖b * (C.γ * aᴴ)‖ = ‖a * (C.γ * bᴴ)‖ ∧ ‖b * (C.γ * oᴴ)‖ = ‖o * (C.γ * bᴴ)‖
  rw [this.1, this.2]; ring_nf; /-> ⊢ 0 ≤ ‖o * (C.γ * aᴴ)‖ ^ 2 + ‖a * (C.γ * oᴴ)‖ ^ 2 + ‖o * (C.γ * oᴴ)‖ ^ 2 -/ positivity

end Ice
end
end

section -- T.Norms
/-! The norms that the circuit computes, and what they bound. -/

tidy
open Finset Matrix RealInnerProductSpace
noncomputable section
namespace Ice

variable {K X P Q : Type} [Fintype K] [DecidableEq K] [Fintype X] [DecidableEq X] [Fintype P] [Fintype Q] [Vertex K]

/-- `μ`, `x0`, `x1` and `main` are inner products. The rest are norms. -/
structure Norms where (σz st sz S1 S2 S3 σ0 x4 χP h ab y d4 χH r0 r1 d μ c n0 n1 n2 x0 x1 main : ℝ)

variable (K X) in
/-- `g` is nearly `γ`, and `t` and `s` are nearly multiples of `τ`. The circuit has the squares of the weights from `t` to `kq`. -/
structure Cert extends Ctm K X where
  (g η t s z zi : X → ℝ)
  la : ℝ
  (kw ka kb kq kr : K → ℝ)
  (nz nd : ℕ → X → ℝ)
  ti : X × K → Fin 3
  hot : X × K → Bool

namespace Cert
variable (C : Cert K X)
local notation "𝐏" => tier K (ti C)

def δ := dg K (C.w⁻¹ - C.g) deriving D0
def W' := C.F * dg K C.g deriving D0
def D' := C.M - C.W' * C.Fᴴ deriving D0
def dx := hat (φ C.E) * C.F - φ C.W' * hat C.E * C.c deriving D0
def Rt := φ (dg K C.s) * (dk K X C.kw * C.R) deriving D0
def Ro := φ (dg K C.z) * (dk K X C.kb * C.R) deriving D0
def ER := φ (dg K C.zi) * (dk K X C.ka * (φ C.E * C.R))
def S := dg K C.g * C.c * dg K C.η - dg K C.g * C.R0 * dg K C.g deriving D0
def Y := C.la ^ 2 • (C.dxᴴ * C.dx + (hat C.E * C.c)ᴴ * φ C.S * (hat C.E * C.c)) + C.Rtᴴ * C.Rt + C.Roᴴ * C.Ro deriving D0
abbrev O (G : Mat K X X) (i : ℕ) := dg K (C.nz i) * G * dg K (C.nz i) - dg K (C.nd i)
abbrev N (G : Mat K (X × K) (X × K)) := (G * hat C.E)ᴴ * (G * hat C.E)
abbrev χ (v : ℕ) := ‖φ C.E * (𝐏 3 * (via C.ti C.D' 1 + via C.ti C.D' 6)) * part K C.hot v‖

def norms : Norms where
  σz := ‖φ C.E * C.R * dg K C.z‖
  st := ‖φ C.E * C.R * dg K C.s‖
  sz := ‖φ (dg K C.t * dg K C.t) * (C.M * C.R * dg K C.z)‖
  S1 := ‖C.ER * dg K C.z‖
  S2 := ‖φ (φ (dg K C.zi) * hat C.E) * (dk K X C.kb * C.R * dg K C.z)‖
  S3 := ‖C.ER * dg K C.s‖
  σ0 := √((C.la * ‖φ C.E * (C.W' * C.R0)‖) ^ 2 + ‖C.Rt * (dg K C.g * C.R0)‖ ^ 2 + ‖C.Ro * (dg K C.g * C.R0)‖ ^ 2)
  x4 := ‖dg K C.t * C.R0 * dg K C.t‖
  χP := C.χ 1
  χH := C.χ 2
  h := ‖𝐏 1 * via C.ti C.D' 6‖
  ab := ‖𝐏 4 * via C.ti C.D' 1‖
  y := ‖dg K C.t * C.Y * dg K C.s‖
  d4 := √(quart C.ti C.D')
  r0 := ‖C.R0‖
  r1 := ‖C.R‖
  d := √((C.la * ‖C.D'‖) ^ 2 + ‖C.Rt‖ ^ 2 + ‖C.Ro‖ ^ 2)
  μ := ⟪(φ (dg K C.t) * hat C.E)ᴴ, C.Y * (φ (dg K C.t) * hat C.E)ᴴ⟫
  c := C.la * ‖𝐏 6 * (C.D' * 𝐏 6)‖
  n0 := ‖C.O C.R0 0 ^ 2‖
  n1 := ‖C.O (C.N (φ (dg K C.zi))) 1 ^ 2‖
  n2 := ‖C.O (C.N (dk K X C.kq)) 2 ^ 2‖
  x0 := ⟪C.c * C.c, C.R0⟫
  x1 := ⟪C.F * C.c, C.R⟫
  main := C.main - ‖C.D' * C.D'‖ ^ 2

theorem ct' : C.δᴴ = C.δ ∧ C.D'ᴴ = C.D' := by mat [δ, D', W', dg_ct, C.ct, and_self]
theorem Y_ct : C.Yᴴ = C.Y := by
  have : C.Sᴴ = C.S := by rw [S, Ctm.c, dg_mul, dg_mul]; /-> ⊢ (dg K (C.g * C.w * C.η) - dg K C.g * C.R0 * dg K C.g)ᴴ = dg K (C.g * C.w * C.η) - dg K C.g * C.R0 * dg K C.g -/ mat [dg_ct, C.ct]
  mat [Y, φ_ct, this]
theorem g_eq : dg K C.g = C.γ - C.δ := by rw [Ctm.γ, δ, dg_sub, sub_sub_cancel]
theorem W_eq : C.W = C.W' + C.F * C.δ := by mat [W', Ctm.W, g_eq, sub_add_cancel]
theorem D_eq : C.D' = C.D + C.F * C.δ * C.Fᴴ := by mat [D', W', Ctm.D, g_eq]; /-> ⊢ C.M - (C.F * (C.γ * C.Fᴴ) - C.F * (C.δ * C.Fᴴ)) = C.M - C.F * (C.γ * C.Fᴴ) + C.F * (C.δ * C.Fᴴ) -/ abel
theorem F_eq : C.F = C.W * C.c := by mat [Ctm.W, C.rules]

theorem d_eq : 𝐱 K (X × K) * C.dx = C.D' * (𝐱 K X)ᴴ := by
  mat [dx, D', assoc (leg_hat (φ C.E)), assoc (leg_hat C.E), assoc (leg_φ C.W'), C.rules]

theorem d_sub : C.d = 𝐱 K (X × K) * C.dx - C.F * C.δ * C.E * C.c := by mat [Ctm.d, d_eq, D_eq, C.rules, add_sub_cancel_right]

variable {C} {A2 e κ κQ u row Z ζ T k1 k2 ν ε1 ε2 r d ζχ : ℝ}

theorem col_O {G i} [D0 G] (h : ‖C.O G i ^ 2‖ ≤ 1) (e : Gᴴ = G) : Col (C.O G i) 1 :=
  .of_gram zero_le_one (.of_norm (by grw [one_pow, ← h]; /-> ⊢ ‖(C.O G i)ᴴ * C.O G i‖ ≤ ‖C.O G i ^ 2‖ -/ mat [O, sq, dg_ct, e, le_refl]))

variable (C A2 κQ u row Z T k1 k2 ν ε1 ε2) in
/-- What is checked one entry at a time. -/
structure Point : Prop where
  c : ∀ x, |C.w x| ≤ 1 ∧ |(C.w x)⁻¹| ≤ C.t x ^ 2 ∧ |(C.w x)⁻¹| ≤ k1 ^ 2 * C.s x ^ 2 ∧ |(C.w x)⁻¹| ≤ T ^ 2
  z : ∀ x, 1 ≤ k2 ^ 2 * C.z x ^ 2 ∧ 1 ≤ C.z x ^ 2 * C.zi x ^ 2 ∧ 1 ≤ Z ^ 2 * C.zi x ^ 2
  n0 : ∀ x, C.nz 0 x ≠ 0 ∧ 1 + C.nd 0 x ≤ (u ^ 2 - 1) * (C.nz 0 x * C.w x) ^ 2 ∧ (1 + C.nd 0 x) * C.g x ^ 2 ≤ C.nz 0 x ^ 2 * (C.g x * C.w x * C.η x)
  n1 : ∀ x, C.nz 1 x ≠ 0 ∧ 1 + C.nd 1 x ≤ (C.nz 1 x * row) ^ 2
  n2 : ∀ x, C.nz 2 x ≠ 0 ∧ ∀ k, C.ti (x, k) = 2 → C.kr k = 1 ∧ A2 ^ 2 * (1 + C.nd 2 x) ≤ (C.nz 2 x * κQ) ^ 2
  k : ∀ k, 1 ≤ C.ka k ^ 2 * C.kb k ^ 2 ∧ 1 ≤ C.kw k ^ 2
  la : 1 ≤ ν ^ 2 * C.la ^ 2
  e0 : ∑ x, |C.w x| ≤ 4
  e1 : ∑ x, (C.w x * ((C.w x)⁻¹ - C.g x)) ^ 2 ≤ ε1 ^ 2
  e2 : ∑ x, (C.w x * ((C.w x)⁻¹ - C.g x) * C.w x) ^ 2 ≤ ε2 ^ 2

variable (C u row Z T k1 k2 ν ε1 ε2) in
structure Cols : Prop where
  W : Col C.W u
  c : Col C.c 1
  cτ : Col (C.c * C.τ) 1 ∧ ‖C.c * C.τ‖ ≤ 2
  zE : Col (φ (dg K C.zi) * hat C.E) row
  E : Col C.E (Z * row)
  τ : Col C.τ T
  t : Dom C.τ (dg K C.t) 1
  s : Dom C.τ (dg K C.s) k1
  s' : Dom C.τ' (dg K C.s) k1
  kw : Dom (dg K 1) (dk K X C.kw) 1
  z : Dom (dg K 1) (dg K C.z) k2
  γ : Dom C.γ (dg K C.t * dg K C.t) 1
  la : 0 < ν ∧ ν⁻¹ ^ 2 ≤ C.la ^ 2
  S {I : Type} [Fintype I] (v : Mat K X I) : 0 ≤ ⟪v, C.S * v⟫
  e1 : ‖C.F * C.δ‖ ≤ u * ε1
  e2 : ‖C.F * C.δ * C.Fᴴ‖ ≤ u * (u * ε2)

theorem norm_diag (w : X → ℝ) : ‖dg K w‖ ^ 2 = ∑ x, w x ^ 2 := by simp [dg, norm_sc, diagonal_apply]

theorem Point.cols (h : C.Point A2 κQ u row Z T k1 k2 ν ε1 ε2) (h0 : C.norms.n0 ≤ 1) (h1 : C.norms.n1 ≤ 1)
    (p : 0 ≤ u ∧ 0 ≤ row ∧ 0 ≤ Z ∧ 0 ≤ T ∧ 0 ≤ k1 ∧ 0 ≤ k2 ∧ 0 < ν ∧ 0 ≤ ε1 ∧ 0 ≤ ε2) : C.Cols u row Z T k1 k2 ν ε1 ε2 := by
  obtain ⟨hu, hr, hZ, hT, p1, p2, hν, e1, e2⟩ := p
  --> hu : 0 ≤ u;  hr : 0 ≤ row;  hZ : 0 ≤ Z;  hT : 0 ≤ T;  p1 : 0 ≤ k1;  p2 : 0 ≤ k2;  hν : 0 < ν
  --> e1 : 0 ≤ ε1;  e2 : 0 ≤ ε2
  have dom {v w : X → ℝ} {n} (p : 0 ≤ n) (h : ∀ x, v x ^ 2 ≤ n ^ 2 * w x ^ 2) : Dom (dg K v) (dg K w) n :=
    dg_dom p fun x => le_of_sq_le_sq (by simpa [mul_pow] using h x) (by positivity)
  replace h0 := col_O h0 (by simp [C.ct]); replace h1 := col_O h1 (by mat [N])
  --> h0 : Col (C.O C.R0 0) 1;  h1 : Col (C.O (C.N (φ (dg K C.zi))) 1) 1
  have W : Col C.W u := ⟨hu, fun v => le_of_sq_le_sq (by
    --> v : Mat K X I✝  ⊢ ‖C.W * v‖ ^ 2 ≤ (u * ‖v‖) ^ 2
    have := form_le h0 C.w⁻¹ (fun _ => u ^ 2 - 1) (fun x => ⟨(h.n0 x).1, by have := C.ne x; grw [(h.n0 x).2.1]; dsimp; field_simp; rfl⟩) v
    --> this : ⟪dg K C.w⁻¹ * v, C.R0 * (dg K C.w⁻¹ * v)⟫ ≤ ⟪v, (dg K fun x => u ^ 2 - 1) * v⟫
    rw [inner_const, ← Ctm.γ] at this
    --> this : ⟪C.γ * v, C.R0 * (C.γ * v)⟫ ≤ (u ^ 2 - 1) * ‖v‖ ^ 2
    rw [norm_sq_mul]; mat [Ctm.W, Ctm.R0, inner_mul, C.ct, C.rules, inner_sub_right, real_inner_self_eq_norm_sq] at this ⊢; linarith) (by positivity)⟩
  have zE : Col (φ (dg K C.zi) * hat C.E) row := ⟨hr, fun v => le_of_sq_le_sq (by
    --> v : Mat K X I✝  ⊢ ‖φ (dg K C.zi) * hat C.E * v‖ ^ 2 ≤ (row * ‖v‖) ^ 2
    grw [norm_sq_mul, mul_pow, ← inner_const, ← form_le h1 1 _ (by simpa [mul_pow] using h.n1), dg_one, Matrix.one_mul]) (by positivity)⟩
  have zi := (dom (v := 1) (w := C.zi) hZ (by simp [h.z])).lift.mul (hat C.E)
  --> zi : Dom (φ (dg K 1) * hat C.E) (φ (dg K C.zi) * hat C.E) Z
  rw [dg_one, φ_one, Matrix.one_mul] at zi
  --> zi : Dom (hat C.E) (φ (dg K C.zi) * hat C.E) Z
  have τ (x) : √|C.w⁻¹ x| ^ 2 = |(C.w x)⁻¹| := Real.sq_sqrt (abs_nonneg _)
  refine ⟨W, dg_col zero_le_one (h.c · |>.1), ?_, zE, col_hat.1 (zi.trans zE), dg_col hT fun x => abs_le_of_sq_le_sq ?q1 hT,
    dg_le ?q2, dom p1 ?q3, dom p1 ?q4, dg_le fun y => by simpa using (h.k y.2).2, dom p2 (by simp [h.z]), ?_, ⟨hν, by field_simp; exact h.la⟩, fun v => ?_, ?_, ?_⟩
  case q1 | q2 | q3 => simp only [τ, h.c, implies_true]
  case q4 => intro x; rw [div_pow, τ, ← sq_abs, sq]; /-> x : X  ⊢ |C.w⁻¹ x| * |C.w⁻¹ x| / |(C.w x)⁻¹| ≤ k1 ^ 2 * C.s x ^ 2 -/ exact (mul_self_div_self _).trans_le (h.c x).2.2.1
  --> ⊢ Col (C.c * C.τ) 1 ∧ ‖C.c * C.τ‖ ≤ 2
  · have this (x) : (C.w x * √|C.w⁻¹ x|) ^ 2 = |C.w x| := by rw [mul_pow, τ, ← sq_abs, sq, abs_inv, mul_self_mul_inv]
    rw [Ctm.c, Ctm.τ, dg_mul]
    --> ⊢ Col (dg K (C.w * fun x => √|C.w⁻¹ x|)) 1 ∧ ‖dg K (C.w * fun x => √|C.w⁻¹ x|)‖ ≤ 2
    exact ⟨dg_col zero_le_one fun x => (sq_le_one_iff_abs_le_one _).1 ((this x).trans_le (h.c x).1),
      le_of_sq_le_sq (by simp only [norm_diag, Pi.mul_apply, this]; linarith [h.e0]) two_pos.le⟩
  --> ⊢ Dom C.γ (dg K C.t * dg K C.t) 1
  · rw [dg_mul]; /-> ⊢ Dom C.γ (dg K (C.t * C.t)) 1 -/ exact dg_dom zero_le_one fun x => by simpa [sq] using (h.c x).2.1
  --> v : Mat K X I✝  ⊢ 0 ≤ ⟪v, C.S * v⟫
  · have := form_le h0 C.g (C.g * C.w * C.η) (fun x => ⟨(h.n0 x).1, (h.n0 x).2.2⟩) v
    --> this : ⟪dg K C.g * v, C.R0 * (dg K C.g * v)⟫ ≤ ⟪v, dg K (C.g * C.w * C.η) * v⟫
    mat [S, Ctm.c, ← dg_mul, inner_mul, dg_ct, inner_sub_right] at this ⊢; /-> this : ⟪v, dg K C.g * (C.R0 * (dg K C.g * v))⟫ ≤ ⟪v, dg K C.g * (dg K C.w * (dg K C.η * v))⟫  ⊢ 0 ≤ ⟪v, dg K C.g * (dg K C.w * (dg K C.η * v))⟫ - ⟪v, dg K C.g * (C.R0 * (dg K C.g * v))⟫ -/ linarith
  --> ⊢ ‖C.F * C.δ‖ ≤ u * ε1
  · grw [F_eq, Matrix.mul_assoc, W.2, Ctm.c, δ, dg_mul]; gcongr; /-> ⊢ ‖dg K (C.w * (C.w⁻¹ - C.g))‖ ≤ ε1 -/ exact le_of_sq_le_sq ((norm_diag _).trans_le h.e1) e1
  --> ⊢ ‖C.F * C.δ * C.Fᴴ‖ ≤ u * (u * ε2)
  · grw [F_eq, conjTranspose_mul, ← Matrix.mul_assoc, W.le', Matrix.mul_assoc C.W, Matrix.mul_assoc C.W, W.2, Ctm.c, δ, dg_ct, dg_mul, dg_mul]
    --> ⊢ u * (u * ‖dg K (C.w * (C.w⁻¹ - C.g) * C.w)‖) ≤ u * (u * ε2)
    gcongr; /-> ⊢ ‖dg K (C.w * (C.w⁻¹ - C.g) * C.w)‖ ≤ ε2 -/ exact le_of_sq_le_sq ((norm_diag _).trans_le h.e2) e2

theorem Point.light (h : C.Point A2 κQ u row Z T k1 k2 ν ε1 ε2) (h2 : C.norms.n2 ≤ 1) (h0 : 0 ≤ κQ)
    (hA : Dom (turn K X) (φ (dk K X C.kq) * dk K (X × K) C.kr) A2) : Col (φ C.E * tier K C.ti 4) κQ := by
  have k := (col_O h2 (by mat [N])).lift
  --> k : Col (φ (C.O (C.N (dk K X C.kq)) 2)) 1
  rw [φ_sub, φ_mul, φ_mul, φ_mul, ← φ_ct, φ_dg, φ_dg] at k
  --> k : Col (((dg K fun y => C.nz 2 y.1) * ((φ (dk K X C.kq * hat C.E))ᴴ * φ (dk K X C.kq * hat C.E)) * dg K fun y => C.nz 2 y.1) - dg K fun y => C.nd 2 y.1) 1
  refine ⟨h0, fun v => le_of_sq_le_sq ?_ (by positivity)⟩
  --> v : Mat K (X × K) I✝  ⊢ ‖φ C.E * tier K C.ti 4 * v‖ ^ 2 ≤ (κQ * ‖v‖) ^ 2
  have e (w : X × K → ℝ) : A2 • (dg K w * v) = dg K (A2 • w) * v := by ext; /-> i✝ : X × K;  j✝ : I✝  ⊢ (A2 • (dg K w * v)) i✝ j✝ = (dg K (A2 • w) * v) i✝ j✝ -/ simp [dg_apply, mul_smul]
  grw [Matrix.mul_assoc, tilt_le hA, ← norm_smul_of_nonneg hA.1, ← Matrix.mul_smul, tier, ← Matrix.mul_assoc, dg_mul, e, norm_sq_mul,
    form_le k _ (fun _ => κQ ^ 2), inner_const, mul_pow]
  --> ⊢ ∀ (x : X × K), C.nz 2 x.1 ≠ 0 ∧ (1 + C.nd 2 x.1) * (A2 • ((fun y => C.kr y.2) * fun x => ↑(4 / 2 ^ ↑(C.ti x) % 2))) x ^ 2 ≤ C.nz 2 x.1 ^ 2 * κQ ^ 2
  refine fun ⟨x, k⟩ => ⟨(h.n2 x).1, ?_⟩
  --> x✝ : X × K;  x : X;  k : K  ⊢ (1 + C.nd 2 (x, k).1) * … (x, k) ^ 2 ≤ C.nz 2 (x, k).1 ^ 2 * κQ ^ 2
  have c := (h.n2 x).2 k
  --> c : C.ti (x, k) = 2 → C.kr k = 1 ∧ A2 ^ 2 * (1 + C.nd 2 x) ≤ (C.nz 2 x * κQ) ^ 2
  dsimp; generalize C.ti (x, k) = i at c
  --> i : Fin 3;  c : i = 2 → C.kr k = 1 ∧ A2 ^ 2 * (1 + C.nd 2 x) ≤ (C.nz 2 x * κQ) ^ 2
  --> ⊢ (1 + C.nd 2 x) * (A2 * (C.kr k * ↑(4 / 2 ^ ↑i % 2))) ^ 2 ≤ C.nz 2 x ^ 2 * κQ ^ 2
  fin_cases i <;> simp <;> [positivity; positivity; (rw [(c rfl).1]; /-> c : (fun i => i) ⟨2, ⋯⟩ = 2 → C.kr k = 1 ∧ A2 ^ 2 * (1 + C.nd 2 x) ≤ (C.nz 2 x * κQ) ^ 2  ⊢ (1 + C.nd 2 x) * (A2 * 1) ^ 2 ≤ C.nz 2 x ^ 2 * κQ ^ 2 -/ linarith [(c rfl).2])]

namespace Cols
variable (h : C.Cols u row Z T k1 k2 ν ε1 ε2)
include h

theorem F : Col C.F u := by simpa [F_eq] using h.W.mul h.c
theorem U : Col C.U u := by rw [C.U_eq, col_leg]; /-> ⊢ Col C.W u -/ exact h.W

theorem FE : ‖C.F * C.δ * C.E‖ ≤ Z * row * (u * ε1) := by
  have := h.E.1; /-> this : 0 ≤ Z * row -/ grw [← h.e1, ← h.E.le', C.edge.ct]

theorem root {a b c : ℝ} : a ≤ ν * √((C.la * a) ^ 2 + b ^ 2 + c ^ 2) := by
  grw [← inv_mul_le_iff₀ h.la.1, mul_pow, ← h.la.2]; /-> ⊢ ν⁻¹ * a ≤ √(ν⁻¹ ^ 2 * a ^ 2 + b ^ 2 + c ^ 2) -/ exact Real.le_sqrt_of_sq_le (by linarith [sq_nonneg b, sq_nonneg c])

theorem r1 : Dom (C.τ * C.r 1) C.Rt k1 := ⟨h.s.1, fun v => by
  --> ⊢ ‖C.τ * C.r 1 * v‖ ≤ k1 * ‖C.Rt * v‖
  have := h.s.1; grw [Rt, ← Matrix.mul_assoc, ← dk_φ]; mat [C.r1]; /-> this : 0 ≤ k1  ⊢ ‖C.τ * (𝐱 K X * (C.R * v))‖ ≤ k1 * ‖dk K X C.kw * (φ (dg K C.s) * (C.R * v))‖ -/ grw [← h.kw.one, dg_one, Matrix.one_mul, norm_φ_mul, h.s.2]⟩

theorem θ : ‖dk K X C.kw * C.Θ * dk K X C.kw‖ ≤ k1 * (k1 * ‖C.Rt * C.γ * C.Rtᴴ‖) := by
  have := h.s.1
  --> this : 0 ≤ k1
  have k := h.s'.lift.le' (C.Rt * C.γ * C.Rᴴ * dk K X C.kw)
  --> k : ‖C.Rt * C.γ * C.Rᴴ * dk K X C.kw * (φ C.τ')ᴴ‖ ≤ k1 * ‖C.Rt * C.γ * C.Rᴴ * dk K X C.kw * (φ (dg K C.s))ᴴ‖
  mat [Ctm.Θ, Rt, assoc (dk_φ C.kw C.τ), dk_φ, φ_ct, dg_ct, C.ct] at k ⊢; /-> k : ‖φ (dg K C.s) * (dk K X C.kw * (C.R * (C.γ * (C.Rᴴ * (φ C.τ' * dk K X C.kw)))))‖ ≤ k1 * ‖φ (dg K C.s) * (dk K X C.kw * (C.R * (C.γ * (C.Rᴴ * (φ (dg K C.s) * dk K X C.kw)))))‖  ⊢ ‖φ C.τ * (dk K X C.kw * (C.R * (C.γ * (C.Rᴴ * (φ C.τ' * dk K X C.kw)))))‖ ≤ k1 * (k1 * ‖φ (dg K C.s) * (dk K X C.kw * (C.R * (C.γ * (C.Rᴴ * (φ (dg K C.s) * dk K X C.kw)))))‖) -/ grw [h.s.lift.2, k]

theorem s0 (k : C.Point A2 κQ u row Z T k1 k2 ν ε1 ε2) :
    |C.s0| ≤ C.norms.S1 * C.norms.S2 + 2 * (k1 * C.norms.S3 * (k1 * ‖C.Ro * C.γ * C.Rtᴴ‖)) := by
  have key (G H : Mat K X X) {b b' : X → ℝ} (hb : ∀ x : X, 1 ≤ b x ^ 2 * b' x ^ 2) : |⟪φ C.E * C.R * G, C.R * H⟫| ≤ ‖C.ER * G * dg K b‖ * ‖C.Ro * H * dg K b'‖ := by
    grw [inner_le_dg (a := (C.zi ·.1) * (C.ka ·.2)) (a' := (C.z ·.1) * (C.kb ·.2)) _ _ ?_ hb]
    --> ⊢ ‖dg K ((fun x => C.zi x.1) * fun x => C.ka x.2) * (φ C.E * C.R * G) * dg K b‖ * ‖dg K ((fun x => C.z x.1) * fun x => C.kb x.2) * (C.R * H) * dg K b'‖ ≤ …
    · mat [ER, Ro, φ_dg, ← dg_mul, le_refl]
    --> ⊢ ∀ (x : X × K), 1 ≤ ((fun x => C.zi x.1) * fun x => C.ka x.2) x ^ 2 * ((fun x => C.z x.1) * fun x => C.kb x.2) x ^ 2
    · exact fun y => by dsimp; /-> y : X × K  ⊢ 1 ≤ (C.zi y.1 * C.ka y.2) ^ 2 * (C.z y.1 * C.kb y.2) ^ 2 -/ linarith [one_le_mul_of_one_le_of_one_le (k.z y.1).2.1 (k.k y.2).1]
  have e1 := key 1 C.E (k.z · |>.2.1); have e2 := key C.τ' (C.γ * C.r 1 * C.τ) (b := 1) (b' := 1) (by simp)
  --> e1 : |⟪φ C.E * C.R * 1, C.R * C.E⟫| ≤ ‖C.ER * 1 * dg K C.z‖ * ‖C.Ro * C.E * dg K C.zi‖
  --> e2 : |⟪φ C.E * C.R * C.τ', C.R * (C.γ * C.r 1 * C.τ)⟫| ≤ ‖C.ER * C.τ' * dg K 1‖ * ‖C.Ro * (C.γ * C.r 1 * C.τ) * dg K 1‖
  have e3 := tilt_ct C.kb (C.r 1)
  --> e3 : (tilt C.kb (C.r 1))ᴴ = tilt C.kb (C.r 1)ᴴ
  simp only [C.ct] at e3; mat [tilt, C.r1, hat_leg, dg_ct] at e3
  --> e3 : C.Rᴴ * ((dg K fun y => C.kb y.2) * (𝐱 K X)ᴴ) = 𝐱 K X * (dk K X C.kb * C.R)
  rw [inner_mul'] at e2
  --> e2 : |⟪φ C.E * C.R, C.R * (C.γ * C.r 1 * C.τ) * C.τ'ᴴ⟫| ≤ …
  have := h.s.1
  --> this : 0 ≤ k1
  grw [Ctm.s0, Matrix.mul_add, inner_add_right, Matrix.mul_smul, inner_smul_right, abs_add_le, abs_mul, abs_two]
  --> ⊢ |⟪φ C.E * C.R, C.R * C.E⟫| + 2 * |⟪φ C.E * C.R, C.R * (C.γ * C.r 1 * C.γ)⟫| ≤ …
  dsimp only [norms]
  --> ⊢ … ≤ ‖C.ER * dg K C.z‖ * ‖φ (φ (dg K C.zi) * hat C.E) * (dk K X C.kb * C.R * dg K C.z)‖ + 2 * (k1 * ‖C.ER * dg K C.s‖ * (k1 * ‖C.Ro * C.γ * C.Rtᴴ‖))
  grw [← h.r1.le', ← h.s.right, ← Ctm.τ, ← C.norm_τ', norm_φ_mul, Matrix.mul_assoc (φ _) (hat _), norm_φ_mul, ← norm_ct (dg K C.zi * _)]
  --> ⊢ … ≤ ‖C.ER * dg K C.z‖ * ‖(dg K C.zi * (𝐱 K X * (hat C.E * (𝐱 K X * (dk K X C.kb * C.R * dg K C.z)))))ᴴ‖ + 2 * (‖C.ER * C.τ'‖ * ‖C.Ro * C.γ * (C.τ * C.r 1)ᴴ‖)
  mat [dg_one, C.ct, C.ττ', assoc (leg_hat C.E), assoc e3.symm, dg_ct] at e1 e2 ⊢
  --> e1 : |⟪φ C.E * C.R, C.R * C.E⟫| ≤ ‖C.ER * dg K C.z‖ * ‖C.Ro * (C.E * dg K C.zi)‖
  --> e2 : |⟪φ C.E * C.R, C.R * (C.γ * (C.r 1 * C.γ))⟫| ≤ ‖C.ER * C.τ'‖ * ‖C.Ro * (C.γ * (C.r 1 * C.τ))‖
  --> ⊢ |⟪φ C.E * C.R, C.R * C.E⟫| + 2 * |⟪φ C.E * C.R, C.R * (C.γ * (C.r 1 * C.γ))⟫| ≤ ‖C.ER * dg K C.z‖ * ‖dg K C.z * (C.Rᴴ * ((dg K fun y => C.kb y.2) * ((𝐱 K X)ᴴ * (C.E * dg K C.zi))))‖ + 2 * (‖C.ER * C.τ'‖ * ‖C.Ro * (C.γ * (C.r 1 * C.τ))‖)
  grw [e1, e2, Ro, Matrix.mul_assoc, norm_φ_mul]
  --> ⊢ ‖C.ER * dg K C.z‖ * ‖dg K C.z * (𝐱 K X * (dk K X C.kb * C.R * (C.E * dg K C.zi)))‖ + 2 * (‖C.ER * C.τ'‖ * ‖φ (dg K C.z) * (dk K X C.kb * C.R) * (C.γ * (C.r 1 * C.τ))‖) ≤ … + 2 * (‖C.ER * C.τ'‖ * ‖φ (dg K C.z) * (dk K X C.kb * C.R) * (C.γ * (C.r 1 * C.τ))‖)
  have := congr($e3 * (C.E * dg K C.zi)); mat [] at this; /-> this : C.Rᴴ * ((dg K fun y => C.kb y.2) * ((𝐱 K X)ᴴ * (C.E * dg K C.zi))) = 𝐱 K X * (dk K X C.kb * (C.R * (C.E * dg K C.zi))) -/ mat [this, le_refl]

theorem DF : ‖C.D * C.F‖ ≤ ‖C.R‖ + u * ‖C.R0‖ := by
  grw [← h.W.2, ← norm_sub_le]; /-> ⊢ ‖C.D * C.F‖ ≤ ‖C.R - C.W * C.R0‖ -/ mat [Ctm.D, Ctm.R, Ctm.R0, Ctm.W, C.rules, sub_sub_sub_cancel_right, le_refl]

theorem D : ‖C.D‖ ≤ ‖C.D'‖ + u * (u * ε2) := by grw [← h.e2, ← norm_sub_le, D_eq, add_sub_cancel_right]

theorem DD (hr : ‖C.D * C.F‖ ≤ r) : ‖C.D' * C.D' - C.D * C.D‖ ≤ 2 * (u * ε1 * r) + (u * (u * ε2)) ^ 2 := by
  have k := Col.of_norm h.e1; have := k.1
  --> k : Col (C.F * C.δ) (u * ε1);  this : 0 ≤ u * ε1
  have : C.D' * C.D' - C.D * C.D = C.D * C.F * (C.F * C.δ)ᴴ + C.F * C.δ * (C.D * C.F)ᴴ + C.F * C.δ * C.Fᴴ * (C.F * C.δ * C.Fᴴ) := by
    mat [D_eq, C.ct, ct']; /-> ⊢ C.D * C.D + C.F * (C.δ * (C.Fᴴ * C.D)) + (C.D * (C.F * (C.δ * C.Fᴴ)) + C.F * (C.δ * (C.Fᴴ * (C.F * (C.δ * C.Fᴴ))))) - C.D * C.D = C.D * (C.F * (C.δ * C.Fᴴ)) + C.F * (C.δ * (C.Fᴴ * C.D)) + C.F * (C.δ * (C.Fᴴ * (C.F * (C.δ * C.Fᴴ)))) -/ abel
  grw [this, norm_add_le, norm_add_le, k.le', k.2, norm_ct, hr, (col_norm _).2, ← sq, h.e2, two_mul]

theorem r2 : ‖C.r 2‖ ≤ u * (2 * ‖C.R‖ + u * ‖C.R0‖) + ‖C.D‖ ^ 2 := by
  have := h.W.1
  --> this : 0 ≤ u
  grw [C.r_succ 0, norm_add_le, norm_sub_le, norm_add_le, h.U.le', h.U.le', h.U.2, h.U.2, C.r0, C.r1, norm_leg, Ctm.J, norm_leg', norm_leg,
    pow_zero, mul_one, (col_norm _).2]
  --> ⊢ u * ‖C.R‖ + u * ‖C.R‖ + u * (u * ‖C.R0‖) + ‖C.D‖ * ‖C.D‖ ≤ u * (2 * ‖C.R‖ + u * ‖C.R0‖) + ‖C.D‖ ^ 2
  linarith

theorem σs : ‖φ C.E * C.R‖ ≤ k2 * C.norms.σz ∧ ‖φ C.E * (C.R * C.τ)‖ ≤ k1 * C.norms.st ∧ ‖C.Wᴴ * (φ C.E * C.R)‖ ≤ k2 * C.norms.sz := by
  have := h.z.1
  --> this : 0 ≤ k2
  dsimp only [norms]; grw [← h.γ.lift.one, ← Matrix.mul_assoc (φ C.γ), ← h.z.right, ← h.z.right, ← h.s.right]
  --> ⊢ ‖φ C.E * C.R‖ ≤ ‖φ C.E * C.R * dg K 1‖ ∧ ‖φ C.E * (C.R * C.τ)‖ ≤ ‖φ C.E * C.R * dg K fun x => √|C.w⁻¹ x|‖ ∧ ‖C.Wᴴ * (φ C.E * C.R)‖ ≤ ‖φ C.γ * (C.M * C.R) * dg K 1‖
  mat [dg_one, norm_φ_mul, Ctm.W, C.ct, C.rules, Ctm.τ, le_refl, and_self]

theorem g1 (k : ∀ x, 1 ≤ C.z x ^ 2 * C.zi x ^ 2) : ‖C.T (C.r 1)‖ ≤ row * C.norms.σz := by
  obtain ⟨k1, k2⟩ := dg_inv (K := K) (a := C.zi) (a' := C.z) (by simpa [mul_comm])
  --> h : C.Cols u row Z T k1✝ k2✝ ν ε1 ε2;  k1 : dg K C.zi * dg K C.zi⁻¹ = 1
  --> k2 : Dom (dg K C.zi⁻¹) (dg K C.z) 1
  have e : C.T (C.r 1) = 𝐱 K X * ((φ (dg K C.zi⁻¹ * C.Rᴴ) * hat (φ C.E))ᴴ * (φ (dg K C.zi) * hat C.E)) := by
    rw [C.r1, Ctm.T, transfer_leg]; /-> ⊢ 𝐱 K X * (transfer (φ C.E) C.E) C.R = … -/ mat [transfer_eq, φ_ct, assoc (φ_mul (C.R * dg K C.zi⁻¹) (dg K C.zi)).symm, dg_ct, dg_comm C.zi⁻¹, k1]
  have := h.zE.1
  --> this : 0 ≤ row
  grw [e, norm_leg, h.zE.right, norm_ct, norm_φ_mul, leg_hat, Matrix.mul_assoc, k2.one, ← norm_ct]; /-> ⊢ row * ‖(dg K C.z * (C.Rᴴ * φ C.E))ᴴ‖ ≤ row * C.norms.σz -/ mat [norms, C.ct, dg_ct, le_refl]

theorem σr (he : Col (φ C.E) e) : ‖φ C.E * (C.W * C.R0)‖ ≤ ν * C.norms.σ0 + e * (u * ε1 * ‖C.R0‖) := by
  have := he.1
  --> this : 0 ≤ e
  dsimp only [norms]
  --> ⊢ ‖φ C.E * (C.W * C.R0)‖ ≤ ν * √((C.la * ‖φ C.E * (C.W' * C.R0)‖) ^ 2 + ‖C.Rt * (dg K C.g * C.R0)‖ ^ 2 + ‖C.Ro * (dg K C.g * C.R0)‖ ^ 2) + e * (u * ε1 * ‖C.R0‖)
  grw [← (Col.of_norm h.e1).2, ← he.2, ← h.root, ← norm_add_le]; /-> ⊢ ‖φ C.E * (C.W * C.R0)‖ ≤ ‖φ C.E * (C.W' * C.R0) + φ C.E * (C.F * C.δ * C.R0)‖ -/ mat [W_eq, le_refl]

theorem M (hd : ‖C.D‖ ≤ d) (v : Mat K (X × K) P) : ‖C.M * v‖ ≤ d * ‖v‖ + u * ‖vᴴ * C.F‖ := by
  grw [← norm_ct (_ * C.F), ← h.W.2, ← (Col.of_norm hd).2, ← norm_add_le]; /-> ⊢ ‖C.M * v‖ ≤ ‖C.D * v + C.W * (vᴴ * C.F)ᴴ‖ -/ mat [Ctm.D, Ctm.W, sub_add_cancel, le_refl]

theorem form (v : Mat K X P) : ν⁻¹ ^ 2 * ‖C.dx * v‖ ^ 2 + ‖C.Rt * v‖ ^ 2 + ‖C.Ro * v‖ ^ 2 ≤ ⟪v, C.Y * v⟫ := by
  have := h.S (𝐱 K X * (hat C.E * C.c * v))
  --> this : 0 ≤ ⟪𝐱 K X * (hat C.E * C.c * v), C.S * (𝐱 K X * (hat C.E * C.c * v))⟫
  rw [← Matrix.mul_assoc C.S, ← leg_φ, Matrix.mul_assoc (𝐱 K X), inner_leg, inner_mul] at this
  --> this : 0 ≤ ⟪v, (hat C.E * C.c)ᴴ * (φ C.S * (hat C.E * C.c * v))⟫
  grw [h.la.2]; simp only [norm_sq_mul]
  --> ⊢ C.la ^ 2 * ⟪v, C.dxᴴ * C.dx * v⟫ + ⟪v, C.Rtᴴ * C.Rt * v⟫ + ⟪v, C.Roᴴ * C.Ro * v⟫ ≤ ⟪v, C.Y * v⟫
  mat [Y, inner_add_right, inner_smul_right] at this ⊢; /-> this : 0 ≤ ⟪v, C.cᴴ * ((hat C.E)ᴴ * (φ C.S * (hat C.E * (C.c * v))))⟫  ⊢ C.la ^ 2 * ⟪v, C.dxᴴ * (C.dx * v)⟫ + ⟪v, C.Rtᴴ * (C.Rt * v)⟫ + ⟪v, C.Roᴴ * (C.Ro * v)⟫ ≤ C.la ^ 2 * (⟪v, C.dxᴴ * (C.dx * v)⟫ + ⟪v, C.cᴴ * ((hat C.E)ᴴ * (φ C.S * (hat C.E * (C.c * v))))⟫) + ⟪v, C.Rtᴴ * (C.Rt * v)⟫ + ⟪v, C.Roᴴ * (C.Ro * v)⟫ -/ linear_combination C.la ^ 2 * this

theorem dx (v : Mat K X P) : ‖C.dx * v‖ ^ 2 ≤ ν ^ 2 * ⟪v, C.Y * v⟫ := by
  have := h.la.1; grw [← h.form, ← sq_nonneg ‖C.Rt * v‖, ← sq_nonneg ‖C.Ro * v‖]; /-> this : 0 < ν  ⊢ ‖C.dx * v‖ ^ 2 ≤ ν ^ 2 * (ν⁻¹ ^ 2 * ‖C.dx * v‖ ^ 2 + 0 + 0) -/ simp [field]

theorem μ {m} (h0 : 0 ≤ m) (hm : C.norms.μ ≤ m ^ 2) : ‖C.d * C.E * C.τ‖ ≤ ν * m + Z * row * (u * ε1) * (u * 2) := by
  have k := Col.of_norm h.e1; have := k.1; have := h.E.1; have := h.W.1; have := h.la.1
  --> k : Col (C.F * C.δ) (u * ε1);  this✝² : 0 ≤ u * ε1;  this✝¹ : 0 ≤ Z * row;  this✝ : 0 ≤ u
  --> this : 0 < ν
  replace hm := le_of_sq_le_sq (((h.dx _).trans (mul_le_mul_of_nonneg_left hm (sq_nonneg _))).trans (mul_pow ..).ge) (by positivity)
  --> hm : ‖C.dx * (φ (dg K C.t) * hat C.E)ᴴ‖ ≤ ν * m
  simp only [d_sub, Matrix.sub_mul]; grw [← hm, norm_sub_le]; gcongr
  --> ⊢ ‖𝐱 K (X × K) * C.dx * C.E * C.τ‖ ≤ ‖C.dx * (φ (dg K C.t) * hat C.E)ᴴ‖
  · grw [Ctm.τ, h.t.right, ← norm_ct (C.dx * _)]; mat [norm_leg, norm_φ_mul, assoc (leg_hat C.E)]; rw [← norm_ct]; /-> ⊢ 1 * ‖(C.dx * (C.E * dg K C.t))ᴴ‖ ≤ ‖dg K C.t * (C.E * C.dxᴴ)‖ -/ mat [C.ct, dg_ct, one_mul, le_refl]
  --> ⊢ ‖C.F * C.δ * C.E * C.c * C.E * C.τ‖ ≤ Z * row * (u * ε1) * (u * 2)
  · grw [mul_assoc, mul_left_comm, ← h.cτ.2, ← h.U.2, ← h.E.2, ← k.2]; /-> ⊢ ‖C.F * C.δ * C.E * C.c * C.E * C.τ‖ ≤ ‖C.F * C.δ * (C.E * (C.U * (C.c * C.τ)))‖ -/ mat [Ctm.U, C.rules, le_refl]

theorem y {ξ x} (h0 : 0 ≤ ξ) (hy : k1 * C.norms.y ≤ ξ ^ 2) (hζ : Z * row * (u * ε1) ≤ ζ) (hx : ν * ξ + ζ ≤ x) : (Sch (hat C.d * C.τ) x ∧ Col (C.d * C.τ) x) ∧
    (‖C.d * C.γ * C.dᴴ‖ / ν ^ 2) ^ 2 + 2 * (‖C.d * C.γ * C.Rtᴴ‖ / ν) ^ 2 + ‖C.Rt * C.γ * C.Rtᴴ‖ ^ 2 + 2 * ‖C.Ro * C.γ * C.Rtᴴ‖ ^ 2 ≤
      (k1 * C.norms.y + 2 * x * ζ / ν ^ 2) ^ 2 := by
  have := h.la.1; have := h.s.1; have : 0 ≤ C.norms.y := norm_nonneg _
  have k0 : ‖C.τ * C.Y * C.τ‖ ≤ k1 * C.norms.y := by grw [Ctm.τ, h.s.right, mul_assoc, ← Ctm.τ, h.t.one, ← mul_assoc]; /-> ⊢ k1 * ‖dg K C.t * C.Y * dg K C.s‖ ≤ k1 * C.norms.y -/ rfl
  obtain ⟨G, _, e⟩ : ∃ G, D0 G ∧ G = (C.dx - hat C.d) * C.τ := ⟨_, inferInstance, rfl⟩
  have k1 : ‖G‖ ≤ ζ := by
    grw [← norm_leg, ← hζ, ← h.FE, ← one_mul ‖C.F * C.δ * C.E‖, ← h.cτ.1.right]; mat [e, assoc (leg_hat C.d)]; /-> ⊢ ‖𝐱 K (X × K) * (C.dx * C.τ) - C.d * C.τ‖ ≤ ‖C.F * (C.δ * (C.E * (C.c * C.τ)))‖ -/ mat [d_sub, sub_sub_cancel, le_refl]
  --> ⊢ … ∧ … ≤ (k1✝ * C.norms.y + 2 * x * ζ / ν ^ 2) ^ 2
  have := (norm_nonneg _).trans k1
  --> this : 0 ≤ ζ
  have k2 : Sch (C.dx * C.τ) (ν * ξ) := ⟨by positivity, le_of_sq_le_mul (sq_nonneg _) <| by
    --> ⊢ ‖(C.dx * C.τ)ᴴ * (C.dx * C.τ)‖ ^ 2 ≤ (ν * ξ) ^ 2 * ‖(C.dx * C.τ)ᴴ * (C.dx * C.τ)‖
    nth_rw 1 [norm_gram_comm]
    --> ⊢ ‖C.dx * C.τ * (C.dx * C.τ)ᴴ‖ ^ 2 ≤ (ν * ξ) ^ 2 * ‖(C.dx * C.τ)ᴴ * (C.dx * C.τ)‖
    grw [Matrix.mul_assoc, h.dx, mul_pow, mul_assoc, ← hy, ← k0, mul_comm ‖_‖, ← real_inner_le_norm, inner_mul' _ᴴ, inner_mul C.τ]; /-> ⊢ ν ^ 2 * ⟪(C.dx * C.τ)ᴴ, C.τᴴ * (C.Y * (C.τ * (C.dx * C.τ)ᴴ))⟫ ≤ ν ^ 2 * ⟪(C.dx * C.τ)ᴴ, C.τ * C.Y * C.τ * (C.dx * C.τ)ᴴ⟫ -/ mat [C.ct, le_refl]⟩
  have k4 := k2.sub k1 hx
  --> k4 : Sch (C.dx * C.τ - G) x
  rw [e, Matrix.sub_mul, sub_sub_cancel] at k4
  --> k4 : Sch (hat C.d * C.τ) x
  have k3 := k4.col
  --> k3 : Col (hat C.d * C.τ) x
  replace k2 := k2.col.mono (m := x) (by linarith); have := k2.1
  --> k2 : Col (C.dx * C.τ) x;  this : 0 ≤ x
  have n {P Q} [Fintype P] [Fintype Q] (v : Mat K P Q) : ‖ν⁻¹ • v‖ = ν⁻¹ * ‖v‖ := norm_smul_of_nonneg (by positivity) _
  refine ⟨⟨k4, by rwa [← col_leg, ← Matrix.mul_assoc, leg_hat] at k3⟩, le_trans ?_ <|
    (C.three (ν⁻¹ • hat C.d) C.Rt C.Ro (C.Y - ν⁻¹ • ν⁻¹ • (C.dxᴴ * C.dx - (hat C.d)ᴴ * hat C.d)) fun v => ?_).trans ?_⟩
  --> ⊢ … ≤ ‖ν⁻¹ • hat C.d * C.γ * (ν⁻¹ • hat C.d)ᴴ‖ ^ 2 + 2 * ‖ν⁻¹ • hat C.d * C.γ * C.Rtᴴ‖ ^ 2 + ‖C.Rt * C.γ * C.Rtᴴ‖ ^ 2 + 2 * ‖C.Ro * C.γ * C.Rtᴴ‖ ^ 2
  · simp only [conjTranspose_smul, star_trivial (R := ℝ), Matrix.mul_smul, Matrix.smul_mul, n, norm_mul_hat]; mat [norm_hat_mul]; ring_nf; /-> ⊢ ‖C.d * (C.γ * C.dᴴ)‖ ^ 2 * ν⁻¹ ^ 4 + ν⁻¹ ^ 2 * ‖C.d * (C.γ * C.Rtᴴ)‖ ^ 2 * 2 + ‖C.Rt * (C.γ * C.Rtᴴ)‖ ^ 2 + ‖C.Ro * (C.γ * C.Rtᴴ)‖ ^ 2 * 2 ≤ ‖C.d * (C.γ * C.dᴴ)‖ ^ 2 * ν⁻¹ ^ 4 + ν⁻¹ ^ 2 * ‖C.d * (C.γ * C.Rtᴴ)‖ ^ 2 * 2 + ‖C.Rt * (C.γ * C.Rtᴴ)‖ ^ 2 + ‖C.Ro * (C.γ * C.Rtᴴ)‖ ^ 2 * 2 -/ rfl
  --> v : Mat K X I✝
  --> ⊢ ‖ν⁻¹ • hat C.d * v‖ ^ 2 + ‖C.Rt * v‖ ^ 2 + ‖C.Ro * v‖ ^ 2 ≤ ⟪v, (C.Y - ν⁻¹ • ν⁻¹ • (C.dxᴴ * C.dx - (hat C.d)ᴴ * hat C.d)) * v⟫
  · simp only [Matrix.sub_mul, Matrix.smul_mul, inner_sub_right, inner_smul_right, n, ← norm_sq_mul]; /-> ⊢ (ν⁻¹ * ‖hat C.d * v‖) ^ 2 + ‖C.Rt * v‖ ^ 2 + ‖C.Ro * v‖ ^ 2 ≤ ⟪v, C.Y * v⟫ - ν⁻¹ * (ν⁻¹ * (‖C.dx * v‖ ^ 2 - ‖hat C.d * v‖ ^ 2)) -/ linarith [h.form v]
  --> ⊢ ‖C.τ * (C.Y - ν⁻¹ • ν⁻¹ • (C.dxᴴ * C.dx - (hat C.d)ᴴ * hat C.d)) * C.τ‖ ^ 2 ≤ …
  have : C.τ * (C.dxᴴ * C.dx - (hat C.d)ᴴ * hat C.d) * C.τ = (C.dx * C.τ)ᴴ * G + Gᴴ * (hat C.d * C.τ) := by mat [e, C.ct]; /-> ⊢ C.τ * (C.dxᴴ * (C.dx * C.τ)) - C.τ * ((hat C.d)ᴴ * (hat C.d * C.τ)) = C.τ * (C.dxᴴ * (C.dx * C.τ)) - C.τ * (C.dxᴴ * (hat C.d * C.τ)) + (C.τ * (C.dxᴴ * (hat C.d * C.τ)) - C.τ * ((hat C.d)ᴴ * (hat C.d * C.τ))) -/ abel
  rw [mul_sub, sub_mul]; simp only [Matrix.mul_smul, Matrix.smul_mul]
  --> ⊢ ‖C.τ * C.Y * C.τ - ν⁻¹ • ν⁻¹ • (C.τ * … * C.τ)‖ ^ 2 ≤ …
  grw [this, norm_sub_le, n, n, norm_add_le, k0, k2.ct.2, k3.right, norm_ct, k1]; ring_nf; /-> ⊢ k1✝ * C.norms.y * ν⁻¹ ^ 2 * x * ζ * 4 + k1✝ ^ 2 * C.norms.y ^ 2 + ν⁻¹ ^ 4 * x ^ 2 * ζ ^ 2 * 4 ≤ k1✝ * C.norms.y * ν⁻¹ ^ 2 * x * ζ * 4 + k1✝ ^ 2 * C.norms.y ^ 2 + ν⁻¹ ^ 4 * x ^ 2 * ζ ^ 2 * 4 -/ rfl

theorem vac {i w x o χ χw md} (H : C.Cold i w e κ ζ) (hζ : ζ ≤ 0.1) (hr : ‖C.D * C.F‖ ≤ r) (hd : ‖C.D‖ ≤ d) (ho : Col C.D o) (hx : Col (C.d * C.τ) x)
    (h1 : ‖φ C.E * (C.D * C.D)‖ ≤ χ) (h2 : ‖φ C.E * (C.D * C.D) * dg K w‖ ≤ χw) (h3 : u * (d * ‖C.D * C.D‖ + u * (o * r)) ≤ md) :
    ‖proj K i * (φ C.E * (C.D * C.D))‖ ≤ ζ * χ + md ∧ ‖φ C.E * C.D * (φ C.E * C.D)ᴴ‖ ≤ χw + 1.12 * e * md ∧
      ‖C.d * C.γ * C.dᴴ * φ C.E‖ ≤ (κ + 1.12 * u * d) * ‖C.d * C.γ * C.dᴴ‖ + 1.12 * u ^ 2 * (x * (T * r)) := by
  have := ho.1; have := H.E.1; have := h.W.1; have := hx.1; have := h.τ.1; have : 0 ≤ ζ := le_trans (by positivity) H.ζ
  have k := H.le (Q := X × K) h.F hζ
  --> k : ∀ (v : Mat K (X × K) (X × K)), ‖proj K i * (φ C.E * v)‖ ≤ ζ * ‖φ C.E * v‖ + u * ‖C.M * v‖ ∧ ‖φ C.E * v‖ ≤ ‖dg K w * v‖ + 1.12 * (u * ‖C.M * v‖)
  replace h3 : u * ‖C.M * (C.D * C.D)‖ ≤ md := by grw [h.M hd, ← h3, ← hr, ← ho.2]; /-> ⊢ u * (d * ‖C.D * C.D‖ + u * ‖(C.D * C.D)ᴴ * C.F‖) ≤ u * (d * ‖C.D * C.D‖ + u * ‖C.D * (C.D * C.F)‖) -/ mat [C.ct, le_refl]
  refine ⟨by grw [(k _).1, h1, h3], ?_, ?_⟩
  --> ⊢ ‖φ C.E * C.D * (φ C.E * C.D)ᴴ‖ ≤ χw + 1.12 * e * md
  · grw [← h2, ← h3, mul_assoc _ e, mul_left_comm e, ← H.E.le', ← norm_ct (_ * dg K w)]; /-> ⊢ ‖φ C.E * C.D * (φ C.E * C.D)ᴴ‖ ≤ ‖(φ C.E * (C.D * C.D) * dg K w)ᴴ‖ + 1.12 * (u * ‖C.M * (C.D * C.D) * (φ C.E)ᴴ‖) -/ mat [C.ct, dg_ct, k]
  --> ⊢ ‖C.d * C.γ * C.dᴴ * φ C.E‖ ≤ (κ + 1.12 * u * d) * ‖C.d * C.γ * C.dᴴ‖ + 1.12 * u ^ 2 * (x * (T * r))
  have f : ‖C.d * C.γ * C.dᴴ * C.F‖ ≤ x * (T * r) := by
    grw [← hr, ← norm_leg (C.D * _), ← norm_ct (𝐱 K X * _), ← h.τ.right, ← C.norm_τ', ← hx.le', ← norm_ct]; /-> ⊢ ‖(C.d * C.γ * C.dᴴ * C.F)ᴴ‖ ≤ ‖(𝐱 K X * (C.D * C.F))ᴴ * C.τ' * (C.d * C.τ)ᴴ‖ -/ mat [C.ct, Ctm.d, assoc C.τ'τ, le_refl]
  have s : (C.d * C.γ * C.dᴴ)ᴴ = C.d * C.γ * C.dᴴ := by mat [C.ct]
  grw [← norm_ct, conjTranspose_mul, s, C.ct.2.2.2.2.2.1, (k _).2, h.M hd, H.col.2, s, f]; /-> ⊢ κ * ‖C.d * C.γ * C.dᴴ‖ + 1.12 * (u * (d * ‖C.d * C.γ * C.dᴴ‖ + u * (x * (T * r)))) ≤ … -/ linarith only

end Cols
end Cert
end Ice
end
end

section -- T.Errs
/-! The error of `main`, as a polynomial in the norms. tools/errs.py reads `Prior.Ok` and `Errs`. -/

tidy
open Finset Matrix RealInnerProductSpace
noncomputable section
namespace Ice

structure Prior where (A A2 A3 e κ κQ u row Z ζ κh T ε1 ε2 t r0 r1 d0 m0 ξ c2 xb k1 k2 ν A1 r d ζd ζχ ζξ x m η1 η : ℝ)

def Prior.Ok : Prior → Prop
  | ⟨A, _, _, e, κ, κQ, u, row, Z, ζ, κh, T, ε1, ε2, t, r0, r1, d0, m0, ξ, _, xb, k1, k2, ν, A1, r, d, ζd, ζχ, ζξ, x, m, η1, η⟩ =>
    ((0 < κ ∧ κ ≤ κh ∧ κh ≤ 1) ∧ (T ≤ (A * u * e) ^ 256 ∧ ζ ≤ 0.1 ∧ 0 ≤ e) ∧ 0 ≤ κQ ∧ 1 ≤ u ∧ 0 ≤ row ∧ 0 ≤ Z ∧ 0 ≤ A1 ∧ 0 ≤ T ∧ 0 ≤ ε1 ∧ 0 ≤ ε2 ∧ 0 ≤ t ∧ t ≤ 1 / 4 ∧ 0 ≤ m0 ∧
      0 ≤ ξ ∧ 0 < k1 ∧ 0 ≤ k2 ∧ 0 < ν ∧ η ≤ 3e-9) ∧
    r1 + u * r0 ≤ r ∧
    ν * d0 + u * (u * ε2) ≤ d ∧
    2 * (u * ε1 * r) + (u * (u * ε2)) ^ 2 ≤ ζd ∧
    e * ζd + u * (e * (u * ε1 * r0)) + 1000 * (e * r * (Z * row * r)) ≤ ζχ ∧
    Z * row * (u * ε1) ≤ ζξ ∧
    ν * ξ + 2 * ζξ ≤ x ∧
    ν * m0 + ζξ * (u * 2) ≤ m ∧
    4 * xb + 2 * r1 ^ 2 + r0 ^ 2 ≤ η1 ∧
    η1 + (u * (2 * r1 + u * r0) + d ^ 2) ^ 2 ≤ η

def Errs (l : ℕ → ℝ) : Prior → Norms → Prop
  | ⟨A, _, A3, e, κ, κQ, u, row, _, ζ, κh, T, _, _, t, _, _, _, _, _, c2, _, k1, k2, ν, A1, r, d, ζd, ζχ, ζξ, x, m, _, η⟩,
    ⟨σz, st, sz, S1, S2, S3, σ0, x4, χP, h, ab, y, d4, χH, _, _, _, _, _, _, _, _, _, _, main⟩ => ∃ bc dd op ac ah χc χw χ0 σ ρv y1 y2 y3 y4 q q1 lo hi p : ℝ,
    let c := ν ^ 2 * c2
    let sv := k2 * sz
    let σt := k1 * st
    let χ := χ0 + ζχ
    let χh := χH + ah
    let σr := u * ν * σ0 + ζχ
    let σb := χ + σr
    let md := u * (d * dd + u * (op * r))
    let j := χw + ζχ + 1.12 * e * md + e * ζχ
    let σe := ζ * χ + md + σr
    let θ := k1 ^ 2 * y3
    let x2 := k1 * ν * y2
    let g1 := row * σz
    let tb := σ + e * σe * ζ
    let s1 := 4 * x * σt
    let sa := A * m * (σt + T * σr)
    let sb := A3 * x * ν * q
    let t1 := u ^ 2 * g1 + 2 * u * s1 + A3 * x * x2
    let t2 := u ^ 2 * g1 + u * (tb + s1) + sa + sb
    let t3 := (t + 0.002) * χ
    let s3 := A * u * e * sa + A * (κh + 1.12 * u * d) * sb + A3 * A * q1 * x * (m + 1.12 * u ^ 2 * T * r)
    let d2 := A3 * A * (2 * m * x2 + m ^ 2 * x4 + (x * ν) ^ 2 * y1)
    let w := 2 * S1 * S2 + 4 * k1 ^ 2 * S3 * y4 + 4 * sv ^ 2 + 8 * k2 * σz * u * σb + A1 * ((θ + 4 * ρv) * θ + 2 * ρv ^ 2) + χ * (4 * t1 + 4 * t2 + t3) + 4 * ab * bc
    Bulk l t (360 * η) (main - lo) (main + hi) p ∧
    bc ^ 2 ≤ h * c ∧
    dd ^ 2 ≤ 1.25 * (d4 ^ 2 + 4 * ab * bc + 4 * bc ^ 2 + c ^ 2) + 5 * ζd ^ 2 ∧
    op ^ 2 ≤ dd ∧
    ac ^ 2 + ah ^ 2 ≤ (κQ * (ab + bc)) ^ 2 ∧
    χc ^ 2 ≤ (χP + ac) ^ 2 + (h + c) * j ∧
    χw ^ 2 ≤ (κ * χc) ^ 2 + (κh * χh) ^ 2 ∧
    χ0 ^ 2 ≤ χc ^ 2 + χh ^ 2 ∧
    σ ^ 2 ≤ (χw + ζχ + κh * σr) ^ 2 + (κh * σe) ^ 2 ∧
    ρv ^ 2 ≤ (u * (sv + σb)) ^ 2 + (u * (sv + (χh + ζχ + σr))) ^ 2 ∧
    y1 ^ 2 + 2 * y2 ^ 2 + y3 ^ 2 + 2 * y4 ^ 2 ≤ (k1 * y + 2 * x * ζξ / ν ^ 2) ^ 2 ∧
    q ^ 2 ≤ y1 * j ∧
    q1 ^ 2 ≤ j ∧
    lo ≤ w + 2 * σr * (χ + σb) + (2 * u * g1 + tb + 2 * s1) ^ 2 / (1 - t) + 4e5 * η ^ 2 - d4 ^ 2 ∧
    hi ≤ w + 2 * σb ^ 2 + 4 * bc ^ 2 + c ^ 2 + d4 ^ 2 ∧
    p ≤ (4 * u ^ 3 * g1 + 3 * u ^ 2 * (tb + 2 * s1) + 2 * u * (2 * (sa + sb) + A3 * x * x2 + t3) + 2 * s3 + d2 + (t + 0.002) * (j + e * σe)) ^ 2 / (1 - t) + 4e5 * η ^ 2

structure Norms.Below (q : Norms) (B : Prior) : Prop where
  r0 : q.r0 ≤ B.r0
  r1 : q.r1 ≤ B.r1
  d : q.d ≤ B.d0
  μ : q.μ ≤ B.m0 ^ 2
  y : B.k1 * q.y ≤ B.ξ ^ 2
  c : q.c ^ 2 ≤ B.c2
  n0 : q.n0 ≤ 1
  n1 : q.n1 ≤ 1
  n2 : q.n2 ≤ 1
  x0 : |q.x0| ≤ B.xb
  x1 : |q.x1| ≤ B.xb

theorem Bulk.mono {l t η lo hi d lo' hi'} (h : Bulk l t η lo hi d) (t0 : 0 ≤ t) (h1 : lo' ≤ lo) (h2 : hi ≤ hi') : Bulk l t η lo' hi' d :=
  ⟨h.1, h1.trans h.2, fun s a b => by have : 0 ≤ 1 - s := (by linarith); /-> ⊢ l 4 - (1 + s) * l 3 + s * l 2 ≤ (1 - s) * hi' + d -/ grw [h.3 s a b, h2]⟩

theorem prior_le {y ν ξ ζ x a b c j p q : ℝ} (h : (y / ν ^ 2) ^ 2 + 2 * a ^ 2 + b ^ 2 + 2 * c ^ 2 ≤ (ξ ^ 2 + 2 * x * ζ / ν ^ 2) ^ 2)
    (k : ν * ξ + 2 * ζ ≤ x) (_ : 0 < ν) (h0 : 0 ≤ ξ) (_ : 0 ≤ ζ) (_ : 0 ≤ y) (hp : p ^ 2 = j) (hq : q ^ 2 = y / ν ^ 2 * j) (_ : 0 ≤ q) :
    p * y ≤ x * ν * q ∧ y * y ≤ (x * ν) ^ 2 * (y / ν ^ 2) := by
  have : 0 ≤ x := le_trans (by positivity) k
  replace h := le_of_sq_le_sq (a := y / ν ^ 2) (le_trans (by linarith [sq_nonneg a, sq_nonneg b, sq_nonneg c]) h) (by positivity)
  --> h : y / ν ^ 2 ≤ ξ ^ 2 + 2 * x * ζ / ν ^ 2
  grw [← sub_le_iff_le_add, ← sub_div, div_le_iff₀' (by positivity), ← mul_pow, le_sub_iff_add_le.2 k] at h
  --> h : y - 2 * x * ζ ≤ (x - 2 * ζ) ^ 2
  replace h : y ≤ x ^ 2 := by linear_combination h + 2 * ζ * (k + ν * h0)
  refine ⟨?_, by field_simp; /-> ⊢ y ^ 2 ≤ y * x ^ 2 -/ linear_combination y * h⟩
  --> ⊢ p * y ≤ x * ν * q
  exact le_of_sq_le_sq (by rw [mul_pow _ q, hq, ← hp]; field_simp; linear_combination p ^ 2 * y * h) (by positivity)

variable {K X : Type} [Fintype K] [DecidableEq K] [Fintype X] [DecidableEq X] [Vertex K]

namespace Cert
variable (C : Cert K X) (B : Prior) (i : X × K)

structure Bounds : Prop where
  site : SiteBd K B.A B.A3
  tilt : Dom (turn K X) (φ (dk K X C.kq) * dk K (X × K) C.kr) B.A2
  cold : ∃ w, C.Cold i w B.e B.κh B.ζ ∧ ∀ j, w j ^ 2 ≤ (if C.hot j then B.κh else B.κ) ^ 2
  flat : Flat i.2 B.A1
  hot : (∀ j, C.hot j → C.ti j = 0) ∧ (∀ x, C.hot (x, i.2)) ∧ 2 ≤ C.kw i.2 ^ 2 ∧ Fintype.card K ≤ 256
  point : C.Point B.A2 B.κQ B.u B.row B.Z B.T B.k1 B.k2 B.ν B.ε1 B.ε2
  one : ∑ x, C.w x ^ 4 = 1
  ok : B.Ok
  below : C.norms.Below B

variable {C B i}

theorem Z_eq (h : ∑ x, C.w x ^ 4 = 1) : C.Z 0 0 = 1 ∧ C.Z 0 1 = C.Z 0 0 + C.norms.x0 ∧ C.Z 1 1 = C.Z 1 0 + C.norms.x1 ∧
    ∀ n, C.Z n 2 = 2 * C.Z n 1 - C.Z n 0 + ‖C.r n‖ ^ 2 := by
  have e (n) : C.Z n 1 = C.Z n 0 + ⟪C.y n, C.r n⟫ := by rw [Ctm.r, inner_sub_right]; /-> ⊢ C.Z n 1 = C.Z n 0 + (⟪C.y n, C.T (C.y n)⟫ - ⟪C.y n, C.y n⟫) -/ exact (add_sub_cancel ..).symm
  refine ⟨by simp [Ctm.Z, Ctm.y, Ctm.c, dg_mul, norm_diag, ← sq (C.w _), ← pow_mul, h], by simp [e, C.r0, Ctm.y, norms], ?_, fun n => ?_⟩
  --> ⊢ C.Z 1 1 = C.Z 1 0 + C.norms.x1
  · dsimp only [norms]; rw [e, ← inner_leg (C.F * _)]; /-> ⊢ C.Z 1 0 + ⟪C.y 1, C.r 1⟫ = C.Z 1 0 + ⟪𝐱 K X * (C.F * C.c), 𝐱 K X * C.R⟫ -/ mat [Ctm.y, C.r1, C.rules, pow_one]
  --> n : ℕ
  · have := C.inner_r n 0; simp at this; /-> this : ‖C.r n‖ ^ 2 = C.Z n 2 - 2 * C.Z n 1 + C.Z n 0 -/ linarith

theorem Point.ok (h : C.Point B.A2 B.κQ B.u B.row B.Z B.T B.k1 B.k2 B.ν B.ε1 B.ε2) (k : B.Ok) (h0 : C.norms.n0 ≤ 1) (h1 : C.norms.n1 ≤ 1) :
    C.Cols B.u B.row B.Z B.T B.k1 B.k2 B.ν B.ε1 B.ε2 :=
  h.cols h0 h1 (by have := k.1; /-> this : (0 < B.κ ∧ B.κ ≤ B.κh ∧ B.κh ≤ 1) ∧ (B.T ≤ (B.A * B.u * B.e) ^ 256 ∧ B.ζ ≤ 0.1 ∧ 0 ≤ B.e) ∧ 0 ≤ B.κQ ∧ 1 ≤ B.u ∧ 0 ≤ B.row ∧ 0 ≤ B.Z ∧ 0 ≤ B.A1 ∧ 0 ≤ B.T ∧ 0 ≤ B.ε1 ∧ 0 ≤ B.ε2 ∧ 0 ≤ B.t ∧ B.t ≤ 1 / 4 ∧ 0 ≤ B.m0 ∧ 0 ≤ B.ξ ∧ 0 < B.k1 ∧ 0 ≤ B.k2 ∧ 0 < B.ν ∧ B.η ≤ 3e-9  ⊢ 0 ≤ B.u ∧ 0 ≤ B.row ∧ 0 ≤ B.Z ∧ 0 ≤ B.T ∧ 0 ≤ B.k1 ∧ 0 ≤ B.k2 ∧ 0 < B.ν ∧ 0 ≤ B.ε1 ∧ 0 ≤ B.ε2 -/ simp only [this, le_of_lt, zero_le_one.trans, and_self])

theorem Bounds.cols (H : C.Bounds B i) : C.Cols B.u B.row B.Z B.T B.k1 B.k2 B.ν B.ε1 B.ε2 ∧ ‖C.D * C.F‖ ≤ B.r ∧ ‖C.D‖ ≤ B.d ∧ ‖C.D'‖ ≤ B.d := by
  obtain ⟨⟨_, _, _, _, _, _, _, _, _, _, _⟩, hr, hd, -⟩ := H.ok
  --> left✝⁹ : 0 < B.κ ∧ B.κ ≤ B.κh ∧ B.κh ≤ 1
  --> left✝⁸ : B.T ≤ (B.A * B.u * B.e) ^ 256 ∧ B.ζ ≤ 0.1 ∧ 0 ≤ B.e;  left✝⁷ : 0 ≤ B.κQ;  left✝⁶ : 1 ≤ B.u
  --> left✝⁵ : 0 ≤ B.row;  left✝⁴ : 0 ≤ B.Z;  left✝³ : 0 ≤ B.A1;  left✝² : 0 ≤ B.T;  left✝¹ : 0 ≤ B.ε1
  --> left✝ : 0 ≤ B.ε2
  --> right✝ : 0 ≤ B.t ∧ B.t ≤ 1 / 4 ∧ 0 ≤ B.m0 ∧ 0 ≤ B.ξ ∧ 0 < B.k1 ∧ 0 ≤ B.k2 ∧ 0 < B.ν ∧ B.η ≤ 3e-9
  --> hr : B.r1 + B.u * B.r0 ≤ B.r;  hd : B.ν * B.d0 + B.u * (B.u * B.ε2) ≤ B.d
  have h := H.point.ok H.ok H.below.n0 H.below.n1
  --> h : C.Cols B.u B.row B.Z B.T B.k1 B.k2 B.ν B.ε1 B.ε2
  have := h.W.1; have := h.la.1
  --> this✝ : 0 ≤ B.u;  this : 0 < B.ν
  have k : ‖C.D'‖ + B.u * (B.u * B.ε2) ≤ B.d := by grw [← hd, ← H.below.d]; /-> ⊢ ‖C.D'‖ + B.u * (B.u * B.ε2) ≤ B.ν * C.norms.d + B.u * (B.u * B.ε2) -/ exact add_le_add h.root le_rfl
  exact ⟨h, by grw [h.DF, ← hr, ← H.below.r0, ← H.below.r1]; rfl, h.D.trans k, le_of_add_le_of_nonneg_left k (by positivity)⟩

theorem Bounds.Z (H : C.Bounds B i) : |C.norms.main| ≤ 10 * B.η ∧ ∀ n ≤ 2, (∀ m ≤ 2, |C.Z n m - 1| ≤ B.η) ∧ C.Z n 0 - C.Z n 1 ≤ 3 * (B.xb + B.r0 ^ 2) ∧
    C.Z n 2 - C.Z n 1 + (C.Z n 0 - C.Z n 1) / 4 ≤ if n = 0 then B.xb + B.r0 ^ 2 else B.η := by
  obtain ⟨h, -, hd, hd'⟩ := H.cols
  --> h : C.Cols B.u B.row B.Z B.T B.k1 B.k2 B.ν B.ε1 B.ε2;  hd : ‖C.D‖ ≤ B.d;  hd' : ‖C.D'‖ ≤ B.d
  obtain ⟨-, -, -, -, -, -, -, -, h1, h2⟩ := H.ok
  --> h1 : 4 * B.xb + 2 * B.r1 ^ 2 + B.r0 ^ 2 ≤ B.η1
  --> h2 : B.η1 + (B.u * (2 * B.r1 + B.u * B.r0) + B.d ^ 2) ^ 2 ≤ B.η
  obtain ⟨e0, e1, e2, e⟩ := Z_eq H.one
  --> e0 : C.Z 0 0 = 1;  e1 : C.Z 0 1 = C.Z 0 0 + C.norms.x0;  e2 : C.Z 1 1 = C.Z 1 0 + C.norms.x1
  --> e : ∀ (n : ℕ), C.Z n 2 = 2 * C.Z n 1 - C.Z n 0 + ‖C.r n‖ ^ 2
  have := h.W.1
  --> this : 0 ≤ B.u
  have r0 : ‖C.R0‖ ≤ _ := H.below.r0; have r1 : ‖C.R‖ ≤ _ := H.below.r1
  --> r0 : ‖C.R0‖ ≤ B.r0;  r1 : ‖C.R‖ ≤ B.r1
  have := (norm_nonneg _).trans r0; have := (norm_nonneg _).trans r1
  --> this✝ : 0 ≤ B.r0;  this : 0 ≤ B.r1
  have k0 : ‖C.r 0‖ ^ 2 ≤ B.r0 ^ 2 := by grw [C.r0, r0]
  have k1 : ‖C.r 1‖ ^ 2 ≤ B.r1 ^ 2 := by grw [C.r1, norm_leg, r1]
  have k2 : B.η1 + ‖C.r 2‖ ^ 2 ≤ B.η := by grw [h.r2, r0, r1, hd, h2]
  have k3 : B.η1 + (0 + B.d ^ 2) ^ 2 ≤ B.η := by grw [← h2]; gcongr; /-> ⊢ 0 ≤ B.u * (2 * B.r1 + B.u * B.r0) -/ positivity
  obtain ⟨_, _⟩ := abs_le.1 H.below.x0; obtain ⟨_, _⟩ := abs_le.1 H.below.x1
  --> left✝¹ : -B.xb ≤ C.norms.x0;  right✝¹ : C.norms.x0 ≤ B.xb;  left✝ : -B.xb ≤ C.norms.x1
  --> right✝ : C.norms.x1 ≤ B.xb
  have := e 0; have := e 1; have := e 2; have := C.Z_symm 0 1; have := C.Z_symm 0 2; have := C.Z_symm 1 2
  --> this✝⁴ : C.Z 0 2 = 2 * C.Z 0 1 - C.Z 0 0 + ‖C.r 0‖ ^ 2
  --> this✝³ : C.Z 1 2 = 2 * C.Z 1 1 - C.Z 1 0 + ‖C.r 1‖ ^ 2
  --> this✝² : C.Z 2 2 = 2 * C.Z 2 1 - C.Z 2 0 + ‖C.r 2‖ ^ 2;  this✝¹ : C.Z 0 1 = C.Z 1 0
  --> this✝ : C.Z 0 2 = C.Z 2 0;  this : C.Z 1 2 = C.Z 2 1
  have := sq_nonneg ‖C.r 0‖; have := sq_nonneg ‖C.r 1‖; have := sq_nonneg ‖C.r 2‖
  --> this✝¹ : 0 ≤ ‖C.r 0‖ ^ 2;  this✝ : 0 ≤ ‖C.r 1‖ ^ 2;  this : 0 ≤ ‖C.r 2‖ ^ 2
  clear h2
  refine ⟨?_, by simp only [← Nat.lt_succ_iff, Nat.forall_lt_succ_right, Nat.not_lt_zero, false_imp_iff, implies_true, true_and, abs_le, Nat.reduceEqDiff, ↓reduceIte]; and_intros <;> linarith⟩
  --> ⊢ |C.norms.main| ≤ 10 * B.η
  have : ‖C.D' * C.D'‖ ^ 2 ≤ (B.d * B.d) ^ 2 := by grw [(col_norm _).2, ← sq, hd', sq B.d]
  simp only [norms, Ctm.main, abs_le]; /-> ⊢ -(10 * B.η) ≤ C.Z 2 2 - 2 * C.Z 1 2 + C.Z 1 1 - ‖C.D' * C.D'‖ ^ 2 ∧ C.Z 2 2 - 2 * C.Z 1 2 + C.Z 1 1 - ‖C.D' * C.D'‖ ^ 2 ≤ 10 * B.η -/ constructor <;> linarith [sq_nonneg ‖C.D' * C.D'‖]

theorem Bounds.errs (H : C.Bounds B i) {l} (L : C.Lines l B.t B.η) : Errs l B C.norms := by
  obtain ⟨h, hr, hd, -⟩ := H.cols
  --> h : C.Cols B.u B.row B.Z B.T B.k1 B.k2 B.ν B.ε1 B.ε2;  hr : ‖C.D * C.F‖ ≤ B.r;  hd : ‖C.D‖ ≤ B.d
  obtain ⟨A, A2, A3, e, κ, κQ, u, row, Z, ζ, κh, T, ε1, ε2, t, r0, r1, d0, m0, ξ, c2, xb, k1, k2, ν, A1, r, d, ζd, ζχ, ζξ, x, m, η1, η⟩ := B
  --> A A2 A3 e κ κQ u row Z ζ κh T ε1 ε2 t r0 r1 d0 m0 ξ c2 xb k1 k2 ν A1 r d ζd ζχ ζξ x m η1 η : ℝ
  --> H : C.Bounds { A := A, A2 := A2, A3 := A3, e := e, κ := κ, κQ := κQ, u := u, row := row, Z := Z, ζ := ζ, κh := κh, T := T, ε1 := ε1, ε2 := ε2, t := t, r0 := r0, r1 := r1, d0 := d0, m0 := m0, ξ := ξ, c2 := c2, xb := xb, k1 := k1, k2 := k2, ν := ν, A1 := A1, r := r, d := d, ζd := ζd, ζχ := ζχ, ζξ := ζξ, x := x, m := m, η1 := η1, η := η } i
  --> hr : ‖C.D * C.F‖ ≤ { A := A, A2 := A2, A3 := A3, e := e, κ := κ, κQ := κQ, u := u, row := row, Z := Z, ζ := ζ, κh := κh, T := T, ε1 := ε1, ε2 := ε2, t := t, r0 := r0, r1 := r1, d0 := d0, m0 := m0, ξ := ξ, c2 := c2, xb := xb, k1 := k1, k2 := k2, ν := ν, A1 := A1, r := r, d := d, ζd := ζd, ζχ := ζχ, ζξ := ζξ, x := x, m := m, η1 := η1, η := η }.r
  --> hd : ‖C.D‖ ≤ { A := A, A2 := A2, A3 := A3, e := e, κ := κ, κQ := κQ, u := u, row := row, Z := Z, ζ := ζ, κh := κh, T := T, ε1 := ε1, ε2 := ε2, t := t, r0 := r0, r1 := r1, d0 := d0, m0 := m0, ξ := ξ, c2 := c2, xb := xb, k1 := k1, k2 := k2, ν := ν, A1 := A1, r := r, d := d, ζd := ζd, ζχ := ζχ, ζξ := ζξ, x := x, m := m, η1 := η1, η := η }.d
  --> ⊢ Errs l { A := A, A2 := A2, A3 := A3, e := e, κ := κ, κQ := κQ, u := u, row := row, Z := Z, ζ := ζ, κh := κh, T := T, ε1 := ε1, ε2 := ε2, t := t, r0 := r0, r1 := r1, d0 := d0, m0 := m0, ξ := ξ, c2 := c2, xb := xb, k1 := k1, k2 := k2, ν := ν, A1 := A1, r := r, d := d, ζd := ζd, ζχ := ζχ, ζξ := ζξ, x := x, m := m, η1 := η1, η := η } C.norms
  obtain ⟨hA, hT, ⟨w, hv, hw⟩, hf, ⟨o1, o2, o3, o4⟩, hp, -, ⟨⟨⟨_, _, κ1⟩, ⟨hτ, hζ, -⟩, _, u1, _, _, A0, _, _, _, t0, t1, _, _, _, _, _, -⟩, -, -, zd, zχ, zξ, zx, zm, -⟩,
    ⟨b0, -, -, bμ, bξ, bc, -, -, b2, -, -⟩⟩ := H
  --> hT : Dom (turn K X) (φ (dk K X C.kq) * dk K (X × K) C.kr) { A := A, A2 := A2, A3 := A3, e := e, κ := κ, κQ := κQ, u := u, row := row, Z := Z, ζ := ζ, κh := κh, T := T, ε1 := ε1, ε2 := ε2, t := t, r0 := r0, r1 := r1, d0 := d0, m0 := m0, ξ := ξ, c2 := c2, xb := xb, k1 := k1, k2 := k2, ν := ν, A1 := A1, r := r, d := d, ζd := ζd, ζχ := ζχ, ζξ := ζξ, x := x, m := m, η1 := η1, η := η }.A2
  --> hf : Flat i.2 { A := A, A2 := A2, A3 := A3, e := e, κ := κ, κQ := κQ, u := u, row := row, Z := Z, ζ := ζ, κh := κh, T := T, ε1 := ε1, ε2 := ε2, t := t, r0 := r0, r1 := r1, d0 := d0, m0 := m0, ξ := ξ, c2 := c2, xb := xb, k1 := k1, k2 := k2, ν := ν, A1 := A1, r := r, d := d, ζd := ζd, ζχ := ζχ, ζξ := ζξ, x := x, m := m, η1 := η1, η := η }.A1
  --> w : X × K → ℝ;  o1 : ∀ (j : X × K), C.hot j = true → C.ti j = 0
  --> o2 : ∀ (x : X), C.hot (x, i.2) = true;  o3 : 2 ≤ C.kw i.2 ^ 2;  o4 : Fintype.card K ≤ 256
  --> left✝¹² : 0 < κ;  left✝¹¹ : κ ≤ κh;  κ1 : κh ≤ 1;  hτ : T ≤ (A * u * e) ^ 256;  hζ : ζ ≤ 0.1
  --> left✝¹⁰ : 0 ≤ κQ;  u1 : 1 ≤ u;  left✝⁹ : 0 ≤ row;  left✝⁸ : 0 ≤ Z;  A0 : 0 ≤ A1;  left✝⁷ : 0 ≤ T
  --> left✝⁶ : 0 ≤ ε1;  left✝⁵ : 0 ≤ ε2;  t0 : 0 ≤ t;  t1 : t ≤ 1 / 4;  left✝⁴ : 0 ≤ m0;  left✝³ : 0 ≤ ξ
  --> left✝² : 0 < k1;  left✝¹ : 0 ≤ k2;  left✝ : 0 < ν;  zd : 2 * (u * ε1 * r) + (u * (u * ε2)) ^ 2 ≤ ζd
  --> zχ : e * ζd + u * (e * (u * ε1 * r0)) + 1000 * (e * r * (Z * row * r)) ≤ ζχ
  --> zξ : Z * row * (u * ε1) ≤ ζξ;  zx : ν * ξ + 2 * ζξ ≤ x;  zm : ν * m0 + ζξ * (u * 2) ≤ m
  --> b0 : C.norms.r0 ≤ { A := A, A2 := A2, A3 := A3, e := e, κ := κ, κQ := κQ, u := u, row := row, Z := Z, ζ := ζ, κh := κh, T := T, ε1 := ε1, ε2 := ε2, t := t, r0 := r0, r1 := r1, d0 := d0, m0 := m0, ξ := ξ, c2 := c2, xb := xb, k1 := k1, k2 := k2, ν := ν, A1 := A1, r := r, d := d, ζd := ζd, ζχ := ζχ, ζξ := ζξ, x := x, m := m, η1 := η1, η := η }.r0
  --> bμ : C.norms.μ ≤ { A := A, A2 := A2, A3 := A3, e := e, κ := κ, κQ := κQ, u := u, row := row, Z := Z, ζ := ζ, κh := κh, T := T, ε1 := ε1, ε2 := ε2, t := t, r0 := r0, r1 := r1, d0 := d0, m0 := m0, ξ := ξ, c2 := c2, xb := xb, k1 := k1, k2 := k2, ν := ν, A1 := A1, r := r, d := d, ζd := ζd, ζχ := ζχ, ζξ := ζξ, x := x, m := m, η1 := η1, η := η }.m0 ^ 2
  --> bc : C.norms.c ^ 2 ≤ { A := A, A2 := A2, A3 := A3, e := e, κ := κ, κQ := κQ, u := u, row := row, Z := Z, ζ := ζ, κh := κh, T := T, ε1 := ε1, ε2 := ε2, t := t, r0 := r0, r1 := r1, d0 := d0, m0 := m0, ξ := ξ, c2 := c2, xb := xb, k1 := k1, k2 := k2, ν := ν, A1 := A1, r := r, d := d, ζd := ζd, ζχ := ζχ, ζξ := ζξ, x := x, m := m, η1 := η1, η := η }.c2
  --> b2 : C.norms.n2 ≤ 1
  change ‖C.R0‖ ≤ r0 at b0
  dsimp only at h hr hd hA hT hv hw hf hp bμ bξ bc L
  --> L : C.Lines l t η;  h : C.Cols u row Z T k1 k2 ν ε1 ε2;  hr : ‖C.D * C.F‖ ≤ r;  hd : ‖C.D‖ ≤ d
  --> hA : SiteBd K A A3;  hT : Dom (turn K X) (φ (dk K X C.kq) * dk K (X × K) C.kr) A2;  hf : Flat i.2 A1
  --> hp : C.Point A2 κQ u row Z T k1 k2 ν ε1 ε2;  hv : C.Cold i w e κh ζ
  --> hw : ∀ (j : X × K), w j ^ 2 ≤ (if C.hot j = true then κh else κ) ^ 2;  bμ : C.norms.μ ≤ m0 ^ 2
  --> bξ : k1 * C.norms.y ≤ ξ ^ 2;  bc : C.norms.c ^ 2 ≤ c2
  have he := hv.E
  --> he : Col (φ C.E) e
  have := h.W.1; have e0 := he.1; have := hA.pos; have := hA.pos3; have := hv.col.1
  --> this✝² : 0 ≤ u;  e0 : 0 ≤ e;  this✝¹ : 0 ≤ A;  this✝ : 0 ≤ A3;  this : 0 ≤ κh
  replace zd := (h.DD hr).trans zd
  --> zd : ‖C.D' * C.D' - C.D * C.D‖ ≤ ζd
  have := (norm_nonneg _).trans b0; have := (norm_nonneg _).trans hr; have := (norm_nonneg _).trans zd
  --> this✝¹ : 0 ≤ r0;  this✝ : 0 ≤ r;  this : 0 ≤ ζd
  have : 0 ≤ ζχ := le_trans (by positivity) zχ
  have : 0 ≤ ζξ := le_trans (by positivity) zξ
  have : 0 ≤ m := le_trans (by positivity) zm
  have := (sq_nonneg _).trans bc; have := (norm_nonneg _).trans hd
  --> this✝ : 0 ≤ c2;  this : 0 ≤ d
  have : 0 ≤ C.norms.σ0 := Real.sqrt_nonneg _
  have z1 := le_of_add_le_of_nonneg_left zχ (by positivity)
  --> z1 : e * ζd + u * (e * (u * ε1 * r0)) ≤ ζχ
  have z2 := le_of_add_le_of_nonneg_left z1 (by positivity)
  --> z2 : e * ζd ≤ ζχ
  have z {G} [D0 G] (k : Col (P := X × K) (Q := X × K) G 1) : ‖φ C.E * (C.D * C.D) * G‖ ≤ ‖φ C.E * (C.D' * C.D') * G‖ + ζχ := by
    grw [← z2, ← zd, ← he.2, ← (k.right (_ * (_ - _))).trans_eq (one_mul _), ← norm_sub_le, mul_sub, sub_mul, sub_sub_cancel]
  have hχ := z (G := 1) ⟨zero_le_one, by simp⟩; have χw := z (hv.col.mono κ1)
  --> hχ : ‖φ C.E * (C.D * C.D) * 1‖ ≤ ‖φ C.E * (C.D' * C.D') * 1‖ + ζχ
  --> χw : ‖φ C.E * (C.D * C.D) * dg K w‖ ≤ ‖φ C.E * (C.D' * C.D') * dg K w‖ + ζχ
  rw [mul_one, mul_one] at hχ
  --> hχ : ‖φ C.E * (C.D * C.D)‖ ≤ ‖φ C.E * (C.D' * C.D')‖ + ζχ
  have σr : u * ‖φ C.E * (C.W * C.R0)‖ ≤ u * ν * C.norms.σ0 + ζχ := by grw [h.σr he, b0]; /-> ⊢ u * (ν * C.norms.σ0 + e * (u * ε1 * r0)) ≤ u * ν * C.norms.σ0 + ζχ -/ linear_combination z1 + e * ‹0 ≤ ζd›
  have σw : ‖φ C.E * (C.W * C.R0 * C.Wᴴ)‖ ≤ _ := .trans (by grw [← Matrix.mul_assoc, h.W.le']) σr
  --> σw : ‖φ C.E * (C.W * C.R0 * C.Wᴴ)‖ ≤ u * ν * C.norms.σ0 + ζχ
  obtain ⟨hb, v1, v2⟩ := C.twist hχ σw
  -- Comparing `√` with a norm is very slow.
  --> hb : ‖φ C.E * C.B‖ ≤ ‖φ C.E * (C.D' * C.D')‖ + ζχ + (u * ν * C.norms.σ0 + ζχ)
  --> v1 : -((u * ν * C.norms.σ0 + ζχ) * (2 * (‖φ C.E * (C.D' * C.D')‖ + ζχ) + (u * ν * C.norms.σ0 + ζχ))) ≤ ⟪φ C.E * C.B, C.B * φ C.E⟫
  --> v2 : ⟪φ C.E * C.B, C.B * φ C.E⟫ ≤ (‖φ C.E * (C.D' * C.D')‖ + ζχ + (u * ν * C.norms.σ0 + ζχ)) * (‖φ C.E * (C.D' * C.D')‖ + ζχ + (u * ν * C.norms.σ0 + ζχ))
  obtain ⟨root, pos, sq⟩ : ∃ f : ℝ → ℝ, (∀ x, 0 ≤ f x) ∧ ∀ {x}, 0 ≤ x → f x ^ 2 = x := ⟨_, Real.sqrt_nonneg, Real.sq_sqrt⟩
  have ho : Col C.D (root ‖C.D * C.D‖) := .of_gram (pos _) (.of_norm (by simp [C.ct, sq]))
  obtain ⟨⟨sx, hx⟩, hy⟩ := h.y ‹_› bξ zξ (x := x) (by linarith only [zx, ‹0 ≤ ζξ›])
  --> hy : (‖C.d * C.γ * C.dᴴ‖ / ν ^ 2) ^ 2 + 2 * (‖C.d * C.γ * C.Rtᴴ‖ / ν) ^ 2 + ‖C.Rt * C.γ * C.Rtᴴ‖ ^ 2 + 2 * ‖C.Ro * C.γ * C.Rtᴴ‖ ^ 2 ≤ (k1 * C.norms.y + 2 * x * ζξ / ν ^ 2) ^ 2
  --> sx : Sch (hat C.d * C.τ) x;  hx : Col (C.d * C.τ) x
  obtain ⟨σe, hj, y'⟩ := h.vac hv hζ hr hd ho hx hχ χw le_rfl
  --> σe : ‖proj K i * (φ C.E * (C.D * C.D))‖ ≤ ζ * (‖φ C.E * (C.D' * C.D')‖ + ζχ) + u * (d * ‖C.D * C.D‖ + u * (root ‖C.D * C.D‖ * r))
  --> hj : ‖φ C.E * C.D * (φ C.E * C.D)ᴴ‖ ≤ ‖φ C.E * (C.D' * C.D') * dg K w‖ + ζχ + 1.12 * e * (u * (d * ‖C.D * C.D‖ + u * (root ‖C.D * C.D‖ * r)))
  --> y' : ‖C.d * C.γ * C.dᴴ * φ C.E‖ ≤ (κh + 1.12 * u * d) * ‖C.d * C.γ * C.dᴴ‖ + 1.12 * u ^ 2 * (x * (T * r))
  have b {G : Mat K (X × K) (X × K)} [D0 G] {n a} (k : Col G n) (l : ‖φ C.E * (C.D * C.D) * G‖ ≤ a) : ‖φ C.E * C.B * G‖ ≤ a + n * (u * ν * C.norms.σ0 + ζχ) := by
    have := k.1; /-> this : 0 ≤ n -/ grw [Ctm.B, mul_sub, sub_mul, norm_sub_le, l, k.right, σw]
  have p : Col (proj K i) 1 := dg_col zero_le_one fun _ => by rw [Pi.single_apply]; /-> ⊢ |if x✝ = i then 1 else 0| ≤ 1 -/ split <;> simp
  have σb := norm_sub_le_of_le σe ((p.2 _).trans ((one_mul _).trans_le σw))
  --> σb : ‖proj K i * (φ C.E * (C.D * C.D)) - proj K i * (φ C.E * (C.W * C.R0 * C.Wᴴ))‖ ≤ ζ * (‖φ C.E * (C.D' * C.D')‖ + ζχ) + u * (d * ‖C.D * C.D‖ + u * (root ‖C.D * C.D‖ * r)) + (u * ν * C.norms.σ0 + ζχ)
  replace bc : ‖tier K C.ti 6 * (C.D' * tier K C.ti 6)‖ ^ 2 ≤ ν ^ 2 * c2 := by
    grw [← bc]; dsimp only [norms]; /-> ⊢ ‖tier K C.ti 6 * (C.D' * tier K C.ti 6)‖ ^ 2 ≤ ν ^ 2 * (C.la * ‖tier K C.ti 6 * (C.D' * tier K C.ti 6)‖) ^ 2 -/ grw [mul_pow, ← mul_assoc (ν ^ 2), ← hp.la, one_mul]
  obtain ⟨c1, c2, q1, q2⟩ := tiers (h := C.norms.h) (ab := C.norms.ab) C.ti C.ct'.2 rfl rfl rfl bc
  --> this✝¹ : 0 ≤ c2✝;  bc : ‖tier K C.ti 6 * (C.D' * tier K C.ti 6)‖ ^ 2 ≤ ν ^ 2 * c2✝
  --> c1 : ‖tier K C.ti 4 * via C.ti C.D' 6‖ ^ 2 ≤ C.norms.h * (ν ^ 2 * c2✝)
  --> c2 : ‖tier K C.ti 6 * (C.D' * C.D' * tier K C.ti 6)‖ ≤ C.norms.h + ν ^ 2 * c2✝
  --> q1 : quart C.ti C.D' - 4 * C.norms.ab * ‖tier K C.ti 4 * via C.ti C.D' 6‖ ≤ ‖C.D' * C.D'‖ ^ 2
  --> q2 : ‖C.D' * C.D'‖ ^ 2 ≤ quart C.ti C.D' + 4 * C.norms.ab * ‖tier K C.ti 4 * via C.ti C.D' 6‖ + 4 * ‖tier K C.ti 4 * via C.ti C.D' 6‖ ^ 2 + (ν ^ 2 * c2✝) ^ 2
  --> ⊢ Errs l { A := A, A2 := A2, A3 := A3, e := e, κ := κ, κQ := κQ, u := u, row := row, Z := Z, ζ := ζ, κh := κh, T := T, ε1 := ε1, ε2 := ε2, t := t, r0 := r0, r1 := r1, d0 := d0, m0 := m0, ξ := ξ, c2 := c2✝, xb := xb, k1 := k1, k2 := k2, ν := ν, A1 := A1, r := r, d := d, ζd := ζd, ζχ := ζχ, ζξ := ζξ, x := x, m := m, η1 := η1, η := η } C.norms
  rw [show quart _ _ = C.norms.d4 ^ 2 from (Real.sq_sqrt (by clear * -; unfold quart; positivity)).symm] at q1 q2
  --> q1 : C.norms.d4 ^ 2 - 4 * C.norms.ab * ‖tier K C.ti 4 * via C.ti C.D' 6‖ ≤ ‖C.D' * C.D'‖ ^ 2
  --> q2 : ‖C.D' * C.D'‖ ^ 2 ≤ C.norms.d4 ^ 2 + … + … + (ν ^ 2 * c2✝) ^ 2
  obtain ⟨c2, c3, c4⟩ := tiers_mul C.ti C.ct'.2 o1 (hp.light b2 ‹_› hT) (.trans (by
    --> ⊢ ‖φ C.E * C.D' * (φ C.E * C.D')ᴴ‖ ≤ ‖φ C.E * C.D * (φ C.E * C.D)ᴴ‖ + e * ζχ
    grw [← z2, ← zd, ← he.2, ← he.le', ← norm_add_le]; mat [C.ct, ct', add_sub_cancel, le_refl]) (add_le_add hj (le_refl (e * ζχ)))) c2
  --> this✝¹ : 0 ≤ c2✝¹;  bc : ‖tier K C.ti 6 * (C.D' * tier K C.ti 6)‖ ^ 2 ≤ ν ^ 2 * c2✝¹
  --> c1 : ‖tier K C.ti 4 * via C.ti C.D' 6‖ ^ 2 ≤ C.norms.h * (ν ^ 2 * c2✝¹)
  --> c2✝ : ‖tier K C.ti 6 * (C.D' * C.D' * tier K C.ti 6)‖ ≤ C.norms.h + ν ^ 2 * c2✝¹
  --> q2 : ‖C.D' * C.D'‖ ^ 2 ≤ … + (ν ^ 2 * c2✝¹) ^ 2
  --> c2 : (fun s v => ‖φ C.E * (tier K C.ti s * (via C.ti C.D' 1 + via C.ti C.D' 6)) * part K C.hot v‖) 4 1 ^ 2 + (fun s v => ‖φ C.E * (tier K C.ti s * (via C.ti C.D' 1 + via C.ti C.D' 6)) * part K C.hot v‖) 4 2 ^ 2 ≤ (κQ * (‖tier K C.ti 4 * via C.ti C.D' 1‖ + ‖tier K C.ti 4 * via C.ti C.D' 6‖)) ^ 2
  --> c3 : ‖φ C.E * (C.D' * C.D') * part K C.hot 1‖ ^ 2 ≤ ((fun s v => ‖φ C.E * (tier K C.ti s * (via C.ti C.D' 1 + via C.ti C.D' 6)) * part K C.hot v‖) 3 1 + (fun s v => ‖φ C.E * (tier K C.ti s * (via C.ti C.D' 1 + via C.ti C.D' 6)) * part K C.hot v‖) 4 1) ^ 2 + (C.norms.h + ν ^ 2 * c2✝¹) * (‖φ C.E * (C.D' * C.D') * dg K w‖ + ζχ + 1.12 * e * (u * (d * ‖C.D * C.D‖ + u * (root ‖C.D * C.D‖ * r))) + e * ζχ)
  --> c4 : ‖φ C.E * (C.D' * C.D') * part K C.hot 2‖ ≤ (fun s v => ‖φ C.E * (tier K C.ti s * (via C.ti C.D' 1 + via C.ti C.D' 6)) * part K C.hot v‖) 3 2 + (fun s v => ‖φ C.E * (tier K C.ti s * (via C.ti C.D' 1 + via C.ti C.D' 6)) * part K C.hot v‖) 4 2
  --> ⊢ Errs l { A := A, A2 := A2, A3 := A3, e := e, κ := κ, κQ := κQ, u := u, row := row, Z := Z, ζ := ζ, κh := κh, T := T, ε1 := ε1, ε2 := ε2, t := t, r0 := r0, r1 := r1, d0 := d0, m0 := m0, ξ := ξ, c2 := c2✝¹, xb := xb, k1 := k1, k2 := k2, ν := ν, A1 := A1, r := r, d := d, ζd := ζd, ζχ := ζχ, ζξ := ζξ, x := x, m := m, η1 := η1, η := η } C.norms
  replace hj := le_add_of_le_of_nonneg hj (show 0 ≤ e * ζχ by positivity)
  --> hj : ‖φ C.E * C.D * (φ C.E * C.D)ᴴ‖ ≤ … + e * ζχ
  have j := (norm_nonneg _).trans hj
  --> j : 0 ≤ ‖φ C.E * (C.D' * C.D') * dg K w‖ + ζχ + 1.12 * e * (u * (d * ‖C.D * C.D‖ + u * (root ‖C.D * C.D‖ * r))) + e * ζχ
  have hq := col_schatten _ (pos _) (hj.trans (sq j).ge)
  --> hq : Col (φ C.E * C.D) (root (‖φ C.E * (C.D' * C.D') * dg K w‖ + ζχ + 1.12 * e * (u * (d * ‖C.D * C.D‖ + u * (root ‖C.D * C.D‖ * r))) + e * ζχ))
  have hyp (a b : ℝ) := sq (add_nonneg (sq_nonneg a) (sq_nonneg b))
  --> hyp : ∀ (a b : ℝ), root (a ^ 2 + b ^ 2) ^ 2 = a ^ 2 + b ^ 2
  have p := part_norm C.hot (φ C.E * (C.D' * C.D'))
  --> p : ∀ (a b : ℝ), ‖φ C.E * (C.D' * C.D') * dg K fun x => if C.hot x = true then b else a‖ ^ 2 = (a * ‖φ C.E * (C.D' * C.D') * part K C.hot 1‖) ^ 2 + (b * ‖φ C.E * (C.D' * C.D') * part K C.hot 2‖) ^ 2
  have c5 := p 1 1; simp only [ite_self, ← Pi.one_def, dg_one, one_mul, mul_one] at c5
  --> c5 : ‖φ C.E * (C.D' * C.D')‖ ^ 2 = ‖φ C.E * (C.D' * C.D') * part K C.hot 1‖ ^ 2 + ‖φ C.E * (C.D' * C.D') * part K C.hot 2‖ ^ 2
  have c6 := (pow_le_pow_left₀ (norm_nonneg _) (((dg_le hw).right _).trans_eq (one_mul _)) 2).trans_eq (p ..)
  --> c6 : ‖φ C.E * (C.D' * C.D') * dg K w‖ ^ 2 ≤ (κ * ‖φ C.E * (C.D' * C.D') * part K C.hot 1‖) ^ 2 + (κh * ‖φ C.E * (C.D' * C.D') * part K C.hot 2‖) ^ 2
  replace c5 := c5.le; change _ ≤ C.norms.χH + _ at c4; grw [c4] at c5 c6
  --> c6 : … ≤ … + (κh * (C.norms.χH + (fun s v => ‖φ C.E * (tier K C.ti s * (via C.ti C.D' 1 + via C.ti C.D' 6)) * part K C.hot v‖) 4 2)) ^ 2
  --> c5 : ‖φ C.E * (C.D' * C.D')‖ ^ 2 ≤ … + (C.norms.χH + (fun s v => ‖φ C.E * (tier K C.ti s * (via C.ti C.D' 1 + via C.ti C.D' 6)) * part K C.hot v‖) 4 2) ^ 2
  --> c4 : … ≤ C.norms.χH + …
  generalize eq : C.norms = q; dsimp only [Errs]; subst eq
  refine ⟨_, ‖C.D * C.D‖, _, _, _, _, _, _, _, _, _, _, _, _, _, _, _, _, _, ?_, c1, ?_, (sq (norm_nonneg _)).le, c2, c3, c6, c5, (hyp ..).le, (hyp ..).le, hy,
    (sq (mul_nonneg (div_nonneg (norm_nonneg _) (sq_nonneg _)) j)).le, (sq j).le, le_rfl, le_rfl, le_rfl⟩
  swap
  --> ⊢ ‖C.D * C.D‖ ^ 2 ≤ 1.25 * (C.norms.d4 ^ 2 + 4 * C.norms.ab * ‖tier K C.ti 4 * via C.ti C.D' 6‖ + 4 * ‖tier K C.ti 4 * via C.ti C.D' 6‖ ^ 2 + (ν ^ 2 * c2✝¹) ^ 2) + 5 * ζd ^ 2
  · grw [← q2, norm_le_insert (C.D' * C.D') (C.D * C.D), zd]; /-> ⊢ (‖C.D' * C.D'‖ + ζd) ^ 2 ≤ 1.25 * ‖C.D' * C.D'‖ ^ 2 + 5 * ζd ^ 2 -/ linarith only [sq_nonneg (‖C.D' * C.D'‖ - 4 * ζd)]
  obtain ⟨hs, ht, sv⟩ := h.σs
  --> hs : ‖φ C.E * C.R‖ ≤ k2 * C.norms.σz;  ht : ‖φ C.E * (C.R * C.τ)‖ ≤ k1 * C.norms.st
  --> sv : ‖C.Wᴴ * (φ C.E * C.R)‖ ≤ k2 * C.norms.sz  ⊢ (long)
  have μ := h.μ ‹_› bμ; grw [zξ, zm] at μ
  --> μ : ‖C.d * C.E * C.τ‖ ≤ m  ⊢ (long)
  have x4 : ‖C.τ * C.R0 * C.τ‖ ≤ C.norms.x4 := by grw [Ctm.τ, h.t.right, mul_assoc, ← Ctm.τ, h.t.one, ← mul_assoc, one_mul]; /-> ⊢ ‖dg K C.t * C.R0 * dg K C.t‖ ≤ C.norms.x4 -/ rfl
  have x2 : ‖C.d * C.γ * C.r 1 * C.τ‖ ≤ k1 * ν * (‖C.d * C.γ * C.Rtᴴ‖ / ν) := by field_simp; grw [← h.r1.le']; /-> ⊢ ‖C.d * C.γ * C.r 1 * C.τ‖ ≤ ‖C.d * C.γ * (C.τ * C.r 1)ᴴ‖ -/ mat [C.ct, le_refl]
  have θ := Heavy.of (o := i.2) (fun k => by split <;> [rwa [‹k = _›]; exact (hp.k k).2]) h.θ
  --> θ : Heavy i.2 C.Θ (k1 * (k1 * ‖C.Rt * C.γ * C.Rtᴴ‖))  ⊢ (long)
  have ρ := b (part_col C.hot 2) (z (part_col ..))
  --> ρ : ‖φ C.E * C.B * part K C.hot 2‖ ≤ ‖φ C.E * (C.D' * C.D') * part K C.hot 2‖ + ζχ + 1 * (u * ν * C.norms.σ0 + ζχ)
  --> ⊢ (long)
  grw [c4, one_mul, ← one_mul ‖_ * C.B * _‖, part, ← (dg_le (v := fun y => (Pi.single i.2 1 : K → ℝ) y.2) fun ⟨x, k⟩ => by
    --> zx : ν * ξ + 2 * ζξ ≤ x✝¹;  hy : … ≤ (k1 * C.norms.y + 2 * x✝¹ * ζξ / ν ^ 2) ^ 2
    --> sx : Sch (hat C.d * C.τ) x✝¹;  hx : Col (C.d * C.τ) x✝¹
    --> y' : ‖C.d * C.γ * C.dᴴ * φ C.E‖ ≤ (κh + 1.12 * u * d) * ‖C.d * C.γ * C.dᴴ‖ + 1.12 * u ^ 2 * (x✝¹ * (T * r))
    --> ρ : 1 * ‖φ C.E * C.B * dg K fun x => if 2 = if C.hot x = true then 1 else 2 then 0 else 1‖ ≤ C.norms.χH + (fun s v => ‖φ C.E * (tier K C.ti s * (via C.ti C.D' 1 + via C.ti C.D' 6)) * part K C.hot v‖) 4 2 + ζχ + (u * ν * C.norms.σ0 + ζχ)
    --> x : X;  k : K
    --> ⊢ Pi.single i.2 1 (x, k).2 ^ 2 ≤ (if 2 = if C.hot (x, k) = true then 1 else 2 then 0 else 1) ^ 2
    by_cases e : k = i.2 <;> simp [e, o2, apply_ite]).right] at ρ
  --> ρ : ‖φ C.E * C.B * dg K fun y => Pi.single i.2 1 y.2‖ ≤ C.norms.χH + (fun s v => ‖φ C.E * (tier K C.ti s * (via C.ti C.D' 1 + via C.ti C.D' 6)) * part K C.hot v‖) 4 2 + ζχ + (u * ν * C.norms.σ0 + ζχ)
  --> ⊢ (long)
  replace ρ := C.heavy_Ω _ h.W sv hb ρ (pos _) (hyp ..).ge
  --> ρ : Heavy i.2 C.Ω (root ((u * (k2 * C.norms.sz + (‖φ C.E * (C.D' * C.D')‖ + ζχ + (u * ν * C.norms.σ0 + ζχ)))) ^ 2 + (u * (k2 * C.norms.sz + (… + (u * ν * C.norms.σ0 + ζχ)))) ^ 2))
  --> ⊢ (long)
  have := hx.1
  --> this : 0 ≤ x  ⊢ (long)
  have : 0 ≤ C.norms.y := norm_nonneg _
  grw [bξ] at hy
  --> hy : … ≤ (ξ ^ 2 + 2 * x * ζξ / ν ^ 2) ^ 2  ⊢ (long)
  have y := prior_le hy zx ‹_› ‹_› ‹_› (norm_nonneg _) (sq j) (sq (mul_nonneg (div_nonneg (norm_nonneg _) (sq_nonneg _)) j)) (pos _)
  --> y : root (‖φ C.E * (C.D' * C.D') * dg K w‖ + ζχ + 1.12 * e * (u * (d * ‖C.D * C.D‖ + u * (root ‖C.D * C.D‖ * r))) + e * ζχ) * ‖C.d * C.γ * C.dᴴ‖ ≤ x * ν * root (‖C.d * C.γ * C.dᴴ‖ / ν ^ 2 * (‖φ C.E * (C.D' * C.D') * dg K w‖ + ζχ + 1.12 * e * (u * (d * ‖C.D * C.D‖ + u * (root ‖C.D * C.D‖ * r))) + e * ζχ)) ∧ ‖C.d * C.γ * C.dᴴ‖ * ‖C.d * C.γ * C.dᴴ‖ ≤ (x * ν) ^ 2 * (‖C.d * C.γ * C.dᴴ‖ / ν ^ 2)
  --> ⊢ (long)
  have J (n) (hn : n + 2 ≤ 4) {a} (h : ‖C.J n‖ ≤ a) : C.Near (n + 2) (C.T (C.J n)) ((t + 0.002) * a) :=
    ((L _ hn).near _ (C.gen_J n)).imp fun s k => by grw [k, h]
  obtain ⟨N2, T1, T2, N4⟩ := C.expand ⟨h.U, u1⟩ (h.g1 (hp.z · |>.2.1))
    (C.near_b hv (b hv.col χw) (.trans (by rw [Ctm.B, mul_sub, mul_sub]) σb) (pos _) (hyp ..).ge)
    (C.single hA (C.half he (hA.col h.U) h.τ h.cτ.1 hτ) h.τ o4 μ sx hx le_rfl y' ht ((le_mul_of_one_le_left (norm_nonneg _) u1).trans σr) hq)
    (C.double hA μ hx le_rfl x2 x4) (J 1 (by simp) (C.norm_J hχ)) (J 2 le_rfl (C.norm_J2 hv χw (le_add_of_le_of_nonneg σe ((norm_nonneg _).trans σw))))
  --> T1 : C.Near 3 (C.T (C.U * C.r 1 * C.Uᴴ)) (u ^ 2 * (row * C.norms.σz) + 2 * u * (4 * x * (k1 * C.norms.st)) + A3 * (x * (k1 * ν * (‖C.d * C.γ * C.Rtᴴ‖ / ν))))
  --> ⊢ (long)
  obtain ⟨w1, w2⟩ := abs_le.1 <| C.base hs sv ((h.W.ct.2 _).trans (mul_le_mul_of_nonneg_left hb h.W.1)) (C.norm_J hχ)
    (by grw [C.J_y h.E, he.2, hr, hr, ← norm_nonneg]; linarith only [le_of_add_le_of_nonneg_right zχ (by positivity)]) T1
    (T2.congr rfl (add_le_add le_rfl (add_le_add le_rfl (mul_le_mul_of_nonneg_left y.1 hA.pos3)))) (J 1 (by simp) (C.norm_J hχ))
  have s0 := abs_le.1 (h.s0 hp)
  --> s0 : -(C.norms.S1 * C.norms.S2 + 2 * (k1 * C.norms.S3 * (k1 * ‖C.Ro * C.γ * C.Rtᴴ‖))) ≤ C.s0 ∧ C.s0 ≤ C.norms.S1 * C.norms.S2 + 2 * (k1 * C.norms.S3 * (k1 * ‖C.Ro * C.γ * C.Rtᴴ‖))
  --> ⊢ (long)
  have main : C.norms.main = _ - _ := rfl
  --> main : C.norms.main = C.main - ‖C.D' * C.D'‖ ^ 2  ⊢ (long)
  have kn : C.knots ≤ _ := add_le_add_three (hf.le A0 θ θ) (mul_le_mul_of_nonneg_left (hf.le A0 ρ θ) four_pos.le) (mul_le_mul_of_nonneg_left (hf.le A0 ρ ρ) two_pos.le)
  refine (L.bulk t0 (by linarith only [t1]) N2 (N4.congr rfl ?_)).mono t0 ?_ ?_
  · have := pos ‖C.D * C.D‖
    --> this : 0 ≤ root ‖C.D * C.D‖  ⊢ (long)
    linear_combination A3 * (4 * u + 2 * A * (κh + 1.12 * u * d)) * y.1 + A3 * A * y.2 +
      (t + 0.002) * (1.12 * u * (d * ‖C.D * C.D‖ + u * (root ‖C.D * C.D‖ * r)) + ζχ) * e0
  · linear_combination w1 + 2 * s0.1 + 2 * v1 + q1 + main + kn
  · linear_combination w2 + 2 * s0.2 + 2 * v2 + q2 - main + kn

-- Left out here: 7 repetitive declarations (tp_sq, id, tn, …, even).
end Cert
end Ice
end
end
section
open Finset Matrix
noncomputable section
namespace Ice
variable {X H H' K : Type} [Fintype X] [Fintype H] [Fintype H'] [Fintype K] [DecidableEq X] [DecidableEq H]
  [DecidableEq K] {p : K → ℝ} {r : X → ℝ} {q : H → ℝ} {a : Ten K K} {E : K → X → X → ℝ}

theorem line_chan {b : Ten H K} (hE : SymEdge r p E) (h : Strip q p b) : Graded (tn 1 1 E b) (tn r q E b) 0 :=
  (graded_of_sign (y := 0) (h.symm hE) (tp_sq hE.rr (tp_sq h.qq hE.rr)) (h.even hE) (by simp)).congr
    (fun c hc => by simp [tn, mps_op hc.2]) (fun c hc => mps_op hc.2 ..) (by simp)

-- Left out here: 13 repetitive declarations (Sym4, cyl, spec_cyl, …, plane).
end Ice
end
end
section
open Finset Matrix RealInnerProductSpace
noncomputable section
namespace Ice
variable {K X I : Type} [Fintype K] [DecidableEq K] [Fintype X] [DecidableEq X] [Fintype I] [DecidableEq I]

theorem lead_of_matrix {H : Type} [NormedAddCommGroup H] [InnerProductSpace ℝ H] {T P : Matrix I I ℝ} {T' : H →ₗ[ℝ] H} {V : H → Prop}
    {z t y} (hP : Sector T P) (hT : Tᵀ = T) (f : (I → ℝ) →ₗ[ℝ] H) (hf : ∀ u v, ⟪f u, f v⟫ = u ⬝ᵥ v) (h : ∀ u, T' (f u) = f (T *ᵥ u))
    (hV : ∀ v, V v → ∃ u, P *ᵥ u = u ∧ v = f u) (hz : ∀ c, Ev c → z c = (P * T ^ c).trace) (g : 0.99 ≤ rad z → OpGap z t) (hy : V y)
    (H : 0 < ⟪y, y⟫ ∧ 0.99 * ⟪y, y⟫ ≤ ⟪y, T' y⟫) : Lead T' V (rad z) t := by
  obtain ⟨y, py, rfl⟩ := hV y hy
  --> y : I → ℝ;  py : P *ᵥ y = y;  hy : V (f y);  H : 0 < ⟪f y, f y⟫ ∧ 0.99 * ⟪f y, f y⟫ ≤ ⟪f y, T' (f y)⟫
  rw [h, hf, hf] at H
  --> H : 0 < y ⬝ᵥ y ∧ 0.99 * y ⬝ᵥ y ≤ y ⬝ᵥ T *ᵥ y
  have : Nonempty I := not_isEmpty_iff.1 fun _ => by simp at H
  have r0 : 0.99 ≤ rad z := by
    have := ((hP.spec hT y).congr hz fun _ => rfl).mom_le 1
    --> this : y ⬝ᵥ (P * T ^ 1) *ᵥ y ≤ rad z ^ 1 * y ⬝ᵥ (P * T ^ 0) *ᵥ y
    simp only [pow_one, pow_zero, mul_one, hP.comm.eq, ← mulVec_mulVec, py] at this
    --> this : y ⬝ᵥ T *ᵥ y ≤ rad z * y ⬝ᵥ y
    exact le_of_mul_le_mul_right (H.2.trans this) H.1
  obtain ⟨U, μ, hU, e⟩ := diagonalize (T := P * T) (by rw [transpose_mul, hT, hP.symm, hP.comm.eq])
  --> U : Matrix I I ℝ;  μ : I → ℝ;  hU : Uᵀ * U = 1
  --> e : ∀ (k : ℕ), (P * T) ^ k = U * diagonal (μ ^ k) * Uᵀ
  obtain ⟨i, -, hr, tr, -⟩ := top_eigen hU e
  --> i : I;  hr : (rad fun c => ((P * T) ^ c).trace) = |μ i|
  --> tr : ∀ (c : ℕ), ((P * T) ^ c).trace = ∑ j, μ j ^ c
  replace hz (c) (hc : Ev c) : z c = ((P * T) ^ c).trace := by rw [hz c hc, hP.pow hc.2]
  rw [← rad_congr hz] at hr
  --> hr : rad z = |μ i|
  have hμ (j) (hj : j ≠ i) : |μ j| ≤ t := (g r0).abs_le (s := univ.erase i) hr
    (fun c hc => by rw [hz c hc, tr, add_sum_erase _ (μ · ^ c) (mem_univ i)]) (by simpa)
  have e1 (v) : P *ᵥ T *ᵥ U *ᵥ v = U *ᵥ diagonal μ *ᵥ v := by
    have := congr(($(e 1) * U) *ᵥ v); /-> this : ((P * T) ^ 1 * U) *ᵥ v = (U * diagonal (μ ^ 1) * Uᵀ * U) *ᵥ v -/ simpa [mul_assoc, hU] using this
  have e2 {v} (k : P *ᵥ U *ᵥ v = U *ᵥ v) : T' (f (U *ᵥ v)) = f (U *ᵥ diagonal μ *ᵥ v) := by
    rw [← e1, mulVec_mulVec _ P, hP.comm.eq, ← mulVec_mulVec, k, h]
  have e3 (u v) : ⟪f (U *ᵥ u), f (U *ᵥ v)⟫ = u ⬝ᵥ v := by rw [hf, ← vecMul_transpose, ← dotProduct_mulVec]; /-> ⊢ u ⬝ᵥ Uᵀ *ᵥ U *ᵥ v = u ⬝ᵥ v -/ simp [hU]
  have e4 : diagonal μ *ᵥ Pi.single i 1 = μ i • Pi.single i 1 := by ext; /-> ⊢ (diagonal μ *ᵥ Pi.single i 1) x✝ = (μ i • Pi.single i 1) x✝ -/ simp +contextual [diagonal_apply, Pi.single_apply]
  refine ⟨f (U *ᵥ Pi.single i 1), μ i, by rw [norm_eq_sqrt_real_inner, e3]; simp, ?_, hr, fun v hv => ?_⟩
  --> ⊢ T' (f (U *ᵥ Pi.single i 1)) = μ i • f (U *ᵥ Pi.single i 1)
  · rw [e2, e4, mulVec_smul, map_smul]
    --> ⊢ P *ᵥ U *ᵥ Pi.single i 1 = U *ᵥ Pi.single i 1
    refine smul_right_injective _ (r := μ i) (abs_pos.1 (by linarith)) ?_
    --> ⊢ (fun x => μ i • x) (P *ᵥ U *ᵥ Pi.single i 1) = (fun x => μ i • x) (U *ᵥ Pi.single i 1)
    simp only [← mulVec_smul, ← e4, ← e1]; /-> ⊢ P *ᵥ P *ᵥ T *ᵥ U *ᵥ Pi.single i 1 = P *ᵥ T *ᵥ U *ᵥ Pi.single i 1 -/ rw [mulVec_mulVec _ P, hP.idem]
  --> v : H✝;  hv : V v
  --> ⊢ ‖T' v - ⟪f (U *ᵥ Pi.single i 1), T' v⟫ • f (U *ᵥ Pi.single i 1)‖ ≤ t * ‖v - ⟪f (U *ᵥ Pi.single i 1), v⟫ • f (U *ᵥ Pi.single i 1)‖
  obtain ⟨u, pu, rfl⟩ := hV v hv
  --> u : I → ℝ;  pu : P *ᵥ u = u;  hv : V (f u)
  --> ⊢ ‖T' (f u) - ⟪f (U *ᵥ Pi.single i 1), T' (f u)⟫ • f (U *ᵥ Pi.single i 1)‖ ≤ t * ‖f u - ⟪f (U *ᵥ Pi.single i 1), f u⟫ • f (U *ᵥ Pi.single i 1)‖
  obtain ⟨v, rfl⟩ : ∃ v, U *ᵥ v = u := ⟨Uᵀ *ᵥ u, by simp [mul_eq_one_comm.1 hU]⟩
  --> ⊢ ‖T' (f (U *ᵥ v)) - ⟪f (U *ᵥ Pi.single i 1), T' (f (U *ᵥ v))⟫ • f (U *ᵥ Pi.single i 1)‖ ≤ t * ‖f (U *ᵥ v) - ⟪f (U *ᵥ Pi.single i 1), f (U *ᵥ v)⟫ • f (U *ᵥ Pi.single i 1)‖
  refine le_of_sq_le_sq ?_ (mul_nonneg (g r0).1 (norm_nonneg _))
  --> ⊢ … ^ 2 ≤ (t * …) ^ 2
  simp only [e2 pu, mul_pow, ← real_inner_self_eq_norm_sq, ← map_smul, ← map_sub, ← mulVec_smul, ← mulVec_sub, e3, single_one_dotProduct]
  --> ⊢ (diagonal μ *ᵥ v - (diagonal μ *ᵥ v) i • Pi.single i 1) ⬝ᵥ (diagonal μ *ᵥ v - (diagonal μ *ᵥ v) i • Pi.single i 1) ≤ t ^ 2 * (v - v i • Pi.single i 1) ⬝ᵥ (v - v i • Pi.single i 1)
  simp only [dotProduct, mul_sum]
  --> ⊢ ∑ i_1, … i_1 * … i_1 ≤ ∑ i_1, t ^ 2 * ((v - v i • Pi.single i 1) i_1 * (v - v i • Pi.single i 1) i_1)
  refine sum_le_sum fun j _ => ?_
  --> j : I;  x✝ : j ∈ univ
  --> ⊢ … j * … j ≤ t ^ 2 * ((v - v i • Pi.single i 1) j * (v - v i • Pi.single i 1) j)
  by_cases hj : j = i <;> simp [hj, mulVec_diagonal]
  --> hj : ¬j = i  ⊢ μ j * v j * (μ j * v j) ≤ t ^ 2 * (v j * v j)
  linear_combination v j ^ 2 * Ev.pow_le (c := 2) (by decide) (hμ j hj)

variable {p : K → ℝ} {r : X → ℝ} {E : K → X → X → ℝ}

theorem Strip.stack {q q'} {b : Ten X K} {b' : Ten I K} (h : Strip q p b) (h' : Strip q' p b') (pp : ∀ l, p l * p l = 1) :
    Strip (tp q q') p (stack b b') := by
  refine ⟨tp_sq h.qq h'.qq, fun k j _ _ => by simp only [Ice.stack, h.lr j.1, h'.lr j.2], fun k j l i => ?_⟩
  --> k j : X × I;  l i : K
  --> ⊢ p l * p i * Ice.stack b b' k j l i = tp q q' k * tp q q' j * Ice.stack b b' k j l i
  simp only [Ice.stack, mul_sum, tp]
  --> ⊢ ∑ i_1, p l * p i * (b k.1 j.1 l i_1 * b' k.2 j.2 i_1 i) = ∑ i_1, q k.1 * q' k.2 * (q j.1 * q' j.2) * (b k.1 j.1 l i_1 * b' k.2 j.2 i_1 i)
  refine sum_congr rfl fun m _ => ?_
  --> m : K;  x✝ : m ∈ univ
  --> ⊢ p l * p i * (b k.1 j.1 l m * b' k.2 j.2 m i) = q k.1 * q' k.2 * (q j.1 * q' j.2) * (b k.1 j.1 l m * b' k.2 j.2 m i)
  linear_combination congr($(h.par k.1 j.1 l m) * $(h'.par k.2 j.2 m i)) - p l * p i * b k.1 j.1 l m * b' k.2 j.2 m i * pp m

/-- `b` is a stack of `n` sites. -/
structure Rows (p : K → ℝ) (a : Ten K K) (n : ℕ) (q : I → ℝ) (b : Ten I K) : Prop extends Strip q p b where
  eq : ∀ L, op L 1 a ^ n = op L 1 b ∧ op L p a ^ n = op L q b

section
variable {a : Ten K K} {n m : ℕ} {q : I → ℝ} {b : Ten I K}

theorem Rows.zero (ha : Sym4 p a) : Rows p a 0 1 idOp := ⟨(SymOp.id ha.pp).strip, by simp [op_id]⟩
theorem Rows.one (ha : Sym4 p a) : Rows p a 1 p a := ⟨ha.strip, by simp⟩

theorem Rows.add {b'} (h : Rows p a n q b) (h' : Rows p a m r b') (ha : Sym4 p a) : Rows p a (m + n) (tp q r) (stack b b') :=
  ⟨h.1.stack h'.1 ha.pp, by simp [add_comm m, pow_add, h.2, h'.2, op_mul]⟩

theorem Rows.mom (h : Rows p a n q b) : mom 1 1 a E n = tn 1 1 E b ∧ mom r p a E n = tn r q E b := by
  unfold Ice.mom tn; /-> ⊢ ((fun L => mps L 1 E ⬝ᵥ op L 1 a ^ n *ᵥ mps L 1 E) = fun L => mps L 1 E ⬝ᵥ op L 1 b *ᵥ mps L 1 E) ∧ (fun L => mps L r E ⬝ᵥ op L p a ^ n *ᵥ mps L r E) = fun L => mps L r E ⬝ᵥ op L q b *ᵥ mps L r E -/ simp [h.2]

end

attribute [local simp] inner_add_left inner_add_right real_inner_smul_left real_inner_smul_right sum_inner inner_sum inner_word
attribute [-simp] inner_self_eq_norm_sq_to_K

variable [V : Vertex K]

theorem exists_rows (ha : Sym4 p V.a) (n) : ∃ (I : Type) (_ : Fintype I) (_ : DecidableEq I) (q : I → ℝ) (b : _) (w : I → List K),
    Rows p V.a n q b ∧ w.Injective ∧ (∀ s, s.length = n ↔ ∃ i, w i = s) ∧ (∀ i, ((w i).map p).prod = q i) ∧
    ∀ i j k, Phi (word (w i)) j k = ∑ l, b l i j k • word (w l) := by
  induction n with
  --> ⊢ ∃ I x x_1 q b w, Rows p Vertex.a 0 q b ∧ Function.Injective w ∧ (∀ (s : List K), s.length = 0 ↔ ∃ i, w i = s) ∧ …
  | zero => exact ⟨Unit, _, inferInstance, _, _, fun _ => [], .zero ha, fun _ _ _ => rfl, by simp [word_nil, idOp, one_apply]⟩
  | succ n ih =>
    --> ih : ∃ I x x_1 q b w, Rows p Vertex.a n q b ∧ Function.Injective w ∧ (∀ (s : List K), s.length = n ↔ ∃ i, w i = s) ∧ (∀ (i : I), (List.map p (w i)).prod = q i) ∧ ∀ (i : I) (j k : K), Phi (word (w i)) j k = ∑ l, b l i j k • word (w l)
    --> ⊢ ∃ I x x_1 q b w, Rows p Vertex.a (n + 1) q b ∧ Function.Injective w ∧ (∀ (s : List K), s.length = n + 1 ↔ ∃ i, w i = s) ∧ …
    obtain ⟨I, _, _, q, b, w, h1, h2, h3, h4, h5⟩ := ih
    --> I : Type;  w✝¹ : Fintype I;  w✝ : DecidableEq I;  q : I → ℝ;  b : Ten I K;  w : I → List K
    --> h1 : Rows p Vertex.a n q b;  h2 : Function.Injective w
    --> h3 : ∀ (s : List K), s.length = n ↔ ∃ i, w i = s;  h4 : ∀ (i : I), (List.map p (w i)).prod = q i
    --> h5 : ∀ (i : I) (j k : K), Phi (word (w i)) j k = ∑ l, b l i j k • word (w l)
    refine ⟨K × I, _, inferInstance, _, _, fun i => i.1 :: w i.2, (Rows.one ha).add h1 ha, fun _ _ => by simp [h2.eq_iff, Prod.ext_iff],
      fun s => by cases s <;> simp [h3], by simp [h4, tp], fun i j k => ?_⟩
    --> i : K × I;  j k : K
    --> ⊢ Phi (word ((fun i => i.1 :: w i.2) i)) j k = ∑ l, stack Vertex.a b l i j k • word ((fun i => i.1 :: w i.2) l)
    simp only [word_cons, Phi_gen_mul]
    --> ⊢ ∑ m, ∑ l, Vertex.a j m l i.1 • (gen l * Phi (word (w i.2)) m k) = ∑ x, stack Vertex.a b x i j k • (gen x.1 * word (w x.2))
    simp [h5, stack, Fintype.sum_prod_type, mul_sum, smul_sum, sum_smul, mul_smul]
    --> ⊢ ∑ x, ∑ x_1, ∑ x_2, Vertex.a j x x_1 i.1 • b x_2 i.2 x k • (gen x_1 * word (w x_2)) = ∑ x, ∑ x_1, ∑ x_2, Vertex.a x i.1 j x_2 • b x_1 i.2 x_2 k • (gen x * word (w x_1))
    sums 1 1 0; /-> x✝⁴ : x✝⁵ ∈ univ;  x✝³ : I;  x✝² : x✝³ ∈ univ;  x✝ : x✝¹ ∈ univ  ⊢ Vertex.a j x✝¹ x✝⁵ i.1 • b x✝³ i.2 x✝¹ k • (gen x✝⁵ * word (w x✝³)) = Vertex.a x✝⁵ i.1 j x✝¹ • b x✝³ i.2 x✝¹ k • (gen x✝⁵ * word (w x✝³)) -/ rw [V.sw]

theorem graded_rows (ha : Sym4 p V.a) (hE : SymEdge r p E) (n) : Graded (mom 1 1 V.a E n) (mom r p V.a E n) 0 := by
  obtain ⟨I, _, _, q, b, w, h, -⟩ := exists_rows ha n
  --> I : Type;  w✝¹ : Fintype I;  w✝ : DecidableEq I;  q : I → ℝ;  b : Ten I K;  w : I → List K
  --> h : Rows p Vertex.a n q b
  rw [(h.mom (r := r)).1, h.mom.2]; /-> ⊢ Graded (tn 1 1 E b) (tn r q E b) 0 -/ exact line_chan hE h.1

theorem Ctm.lead (C : Ctm K X) (hC : C.E = lin E) (ha : Sym4 p V.a) (hE : SymEdge r p E) {n z}
    (hz : z = ev (mom 1 1 V.a E n) (mom r p V.a E n)) : Spec z (C.Z n) ∧ ∀ {t}, (0.99 ≤ rad z → OpGap z t) →
    0 < C.Z n 0 ∧ 0.99 * C.Z n 0 ≤ C.Z n 1 → Lead C.T (C.Gen n) (rad z) t := by
  let Hom (n) (v : Mat K X X) : Prop := ∀ x y s, ⟪word s, v x y⟫ ≠ 0 → s.length = n ∧ r x * ((s.map p).prod * r y) = 1
  have key (n) : ∃ (I : Type) (_ : Fintype I) (_ : DecidableEq I) (T P : Matrix I I ℝ) (f : (I → ℝ) →ₗ[ℝ] Mat K X X), Sector T P ∧ Tᵀ = T ∧
      (∀ u v, ⟪f u, f v⟫ = u ⬝ᵥ v) ∧ (∀ u, C.T (f u) = f (T *ᵥ u)) ∧ (∀ v, Hom n v ↔ ∃ u, P *ᵥ u = u ∧ v = f u) ∧
      ∀ c, Ev c → ev (mom 1 1 V.a E n) (mom r p V.a E n) c = (P * T ^ c).trace := by
    obtain ⟨I, _, _, q, b, w, h1, h2, h3, h4, h5⟩ := exists_rows ha n
    --> I : Type;  w✝¹ : Fintype I;  w✝ : DecidableEq I;  q : I → ℝ;  b : Ten I K;  w : I → List K
    --> h1 : Rows p Vertex.a n q b;  h2 : Function.Injective w
    --> h3 : ∀ (s : List K), s.length = n ↔ ∃ i, w i = s;  h4 : ∀ (i : I), (List.map p (w i)).prod = q i
    --> h5 : ∀ (i : I) (j k : K), Phi (word (w i)) j k = ∑ l, b l i j k • word (w l)
    have sq := tp_sq hE.rr (tp_sq h1.qq hE.rr)
    --> sq : ∀ (u : X × I × X), tp r (tp q r) u * tp r (tp q r) u = 1
    have co (u : I → ℝ) (i) : ⟪word (w i), ∑ j, u j • word (w j)⟫ = u i := by simp [h2.eq_iff]
    have c0 (u : I → ℝ) {s} (h : ¬∃ i, w i = s) : ⟪word s, ∑ j, u j • word (w j)⟫ = 0 := by simp [eq_comm (a := s), not_exists.1 h]
    refine ⟨X × I × X, _, inferInstance, chan E b, _, ⟨⟨fun u => of fun x y => ∑ i, u (x, i, y) • word (w i), ?_⟩, ?_⟩,
      sector_invol (G := diagonal (tp r (tp q r))) (by simp) (by simp [sq]) ?_ (mul_one 1), by ext; /-> i✝ j✝ : X × I × X  ⊢ (chan E b)ᵀ i✝ j✝ = chan E b i✝ j✝ -/ apply h1.symm hE,
      fun u v => ?_, fun u => ?_, fun v => ?_, fun c hc => ?_⟩
    --> ⊢ ∀ (x y : X × I × X → ℝ), (of fun x_1 y_1 => ∑ i, (x + y) (x_1, i, y_1) • word (w i)) = (of fun x_1 y => ∑ i, x (x_1, i, y) • word (w i)) + of fun x y_1 => ∑ i, y (x, i, y_1) • word (w i)
    · intros; ext; /-> x✝ y✝ : X × I × X → ℝ;  i✝ j✝ : X  ⊢ of (fun x y => ∑ i, (x✝ + y✝) (x, i, y) • word (w i)) i✝ j✝ = ((of fun x y => ∑ i, x✝ (x, i, y) • word (w i)) + of fun x y => ∑ i, y✝ (x, i, y) • word (w i)) i✝ j✝ -/ simp [add_smul, sum_add_distrib]
    --> ⊢ ∀ (m : ℝ) (x : X × I × X → ℝ), { toFun := fun u => of fun x y => ∑ i, u (x, i, y) • word (w i), map_add' := ⋯ }.toFun (m • x) = (RingHom.id ℝ) m • { toFun := fun u => of fun x y => ∑ i, u (x, i, y) • word (w i), map_add' := ⋯ }.toFun x
    · intros; ext; /-> m✝ : ℝ;  x✝ : X × I × X → ℝ;  i✝ j✝ : X  ⊢ … (m✝ • x✝) i✝ j✝ = ((RingHom.id ℝ) m✝ • … x✝) i✝ j✝ -/ simp [mul_smul, smul_sum]
    --> ⊢ Commute (diagonal (tp r (tp q r))) (chan E b)
    · ext i j
      --> i j : X × I × X
      --> ⊢ (diagonal (tp r (tp q r)) * chan E b) i j = (chan E b * diagonal (tp r (tp q r))) i j
      simp only [diagonal_mul, mul_diagonal]
      --> ⊢ tp r (tp q r) i * chan E b i j = chan E b i j * tp r (tp q r) j
      linear_combination tp r (tp q r) j * h1.even hE i j - tp r (tp q r) i * chan E b i j * sq j
    --> u v : X × I × X → ℝ
    --> ⊢ ⟪{ toFun := fun u => of fun x y => ∑ i, u (x, i, y) • word (w i), map_add' := ⋯, map_smul' := ⋯ } u, { toFun := fun u => of fun x y => ∑ i, u (x, i, y) • word (w i), map_add' := ⋯, map_smul' := ⋯ } v⟫ = u ⬝ᵥ v
    · simp [inner_mat, h2.eq_iff, dotProduct, Fintype.sum_prod_type]; sums 0 1 0; /-> x✝⁵ : X;  x✝⁴ : x✝⁵ ∈ univ;  x✝³ : I;  x✝² : x✝³ ∈ univ;  x✝¹ : X;  x✝ : x✝¹ ∈ univ  ⊢ v (x✝⁵, x✝³, x✝¹) * u (x✝⁵, x✝³, x✝¹) = u (x✝⁵, x✝³, x✝¹) * v (x✝⁵, x✝³, x✝¹) -/ ring
    --> u : X × I × X → ℝ
    --> ⊢ C.T ({ toFun := fun u => of fun x y => ∑ i, u (x, i, y) • word (w i), map_add' := ⋯, map_smul' := ⋯ } u) = { toFun := fun u => of fun x y => ∑ i, u (x, i, y) • word (w i), map_add' := ⋯, map_smul' := ⋯ } (chan E b *ᵥ u)
    · ext x y
      --> x y : X  ⊢ C.T … x y = … (chan E b *ᵥ u) x y
      simp [Ctm.T, transfer_apply, hC, lin, Matrix.sum_apply, h5, mulVec, dotProduct, chan, Fintype.sum_prod_type, sum_smul, mul_smul, smul_sum,
        hE.lr _ x, hE.lr _ y]
      --> ⊢ ∑ x_1, ∑ x_2, ∑ x_3, ∑ x_4, ∑ x_5, ∑ x_6, E x_2 x_1 y • E x_4 x_3 x • u (x_3, x_5, x_1) • b x_6 x_5 x_4 x_2 • word (w x_6) = ∑ x_1, ∑ x_2, ∑ x_3, ∑ x_4, ∑ x_5, ∑ x_6, E x_5 x_2 x • b x_1 x_3 x_5 x_6 • E x_6 x_4 y • u (x_2, x_3, x_4) • word (w x_1)
      sums 5 2 3 0 1 0; /-> x✝¹¹ : I;  x✝¹⁰ : x✝¹¹ ∈ univ;  x✝⁸ : x✝⁹ ∈ univ;  x✝⁷ : I;  x✝⁶ : x✝⁷ ∈ univ;  x✝⁴ : x✝⁵ ∈ univ;  x✝³ : K;  x✝² : x✝³ ∈ univ;  x✝¹ : K;  x✝ : x✝¹ ∈ univ  ⊢ E x✝¹ x✝⁵ y • E x✝³ x✝⁹ x • u (x✝⁹, x✝⁷, x✝⁵) • b x✝¹¹ x✝⁷ x✝³ x✝¹ • word (w x✝¹¹) = E x✝³ x✝⁹ x • b x✝¹¹ x✝⁷ x✝³ x✝¹ • E x✝¹ x✝⁵ y • u (x✝⁹, x✝⁷, x✝⁵) • word (w x✝¹¹) -/ module
    --> v : Mat K X X
    --> ⊢ Hom n v ↔ ∃ u, (2⁻¹ • (1 + 1 • diagonal (tp r (tp q r)))) *ᵥ u = u ∧ v = { toFun := fun u => of fun x y => ∑ i, u (x, i, y) • word (w i), map_add' := ⋯, map_smul' := ⋯ } u
    · have e (u : X × I × X → ℝ) : ((2⁻¹ : ℝ) • (1 + (1 : ℝ) • diagonal (tp r (tp q r)))) *ᵥ u = u ↔ ∀ i, u i ≠ 0 → tp r (tp q r) i = 1 := by
        simp only [funext_iff, smul_mulVec, add_mulVec, one_mulVec, Pi.smul_apply, Pi.add_apply, mulVec_diagonal, smul_eq_mul]
        --> ⊢ (∀ (x : X × I × X), 2⁻¹ * (u x + 1 * (tp r (tp q r) x * u x)) = u x) ↔ …
        exact forall_congr' fun i => by clear * -; /-> i : X × I × X  ⊢ 2⁻¹ * (u i + 1 * (tp r (tp q r) i * u i)) = u i ↔ u i ≠ 0 → tp r (tp q r) i = 1 -/ grind
      simp only [e, LinearMap.coe_mk, AddHom.coe_mk]
      --> ⊢ Hom n v ↔ ∃ u, (∀ (i : X × I × X), u i ≠ 0 → tp r (tp q r) i = 1) ∧ v = …
      constructor
      --> ⊢ Hom n v → …
      · refine fun h => ⟨fun i => ⟪word (w i.2.1), v i.1 i.2.2⟫, fun i k => by simpa only [h4, tp] using (h _ _ _ k).2, ?_⟩
        --> h : Hom n v  ⊢ v = of fun x y => ∑ i, (fun i => ⟪word (w i.2.1), v i.1 i.2.2⟫) (x, i, y) • word (w i)
        ext x y
        --> x y : X
        --> ⊢ v x y = of (fun x y => ∑ i, (fun i => ⟪word (w i.2.1), v i.1 i.2.2⟫) (x, i, y) • word (w i)) x y
        refine InnerProductSpace.ext_inner_left_basis word fun s => ?_
        --> s : List K  ⊢ ⟪word s, v x y⟫ = ⟪word s, …⟫
        by_cases k : ∃ i, w i = s
        --> k : ∃ i, w i = s
        · obtain ⟨i, rfl⟩ := k; /-> i : I  ⊢ ⟪word (w i), v x y⟫ = ⟪word (w i), …⟫ -/ rw [of_apply, co]
        --> k : ¬∃ i, w i = s
        · rw [of_apply, c0 _ k]; /-> ⊢ ⟪word s, v x y⟫ = 0 -/ exact by_contra fun e => k ((h3 s).1 (h x y s e).1)
      --> ⊢ (∃ u, …) → Hom n v
      · rintro ⟨u, h, rfl⟩ x y s k
        --> u : X × I × X → ℝ;  h : ∀ (i : X × I × X), u i ≠ 0 → tp r (tp q r) i = 1;  x y : X;  s : List K
        --> k : ⟪word s, of (fun x y => ∑ i, u (x, i, y) • word (w i)) x y⟫ ≠ 0
        --> ⊢ s.length = n ∧ r x * ((List.map p s).prod * r y) = 1
        obtain ⟨i, rfl⟩ := not_not.1 (mt (c0 _) k)
        --> i : I;  k : ⟪word (w i), of (fun x y => ∑ i, u (x, i, y) • word (w i)) x y⟫ ≠ 0
        --> ⊢ (w i).length = n ∧ r x * ((List.map p (w i)).prod * r y) = 1
        exact ⟨(h3 _).2 ⟨i, rfl⟩, h4 i ▸ h (x, i, y) ((co _ i).symm.trans_ne k)⟩
    --> c : ℕ;  hc : Ev c  ⊢ … = (2⁻¹ • (1 + 1 • diagonal (tp r (tp q r))) * chan E b ^ c).trace
    · simp [(h1.mom (r := r)).1, h1.mom.2, ev, tn, mps_op hc.2, add_mul]; /-> ⊢ ((chan E b ^ c).trace + (diagonal (tp r (tp q r)) * chan E b ^ c).trace) / 2 = 2⁻¹ * (chan E b ^ c).trace + 2⁻¹ * (diagonal (tp r (tp q r)) * chan E b ^ c).trace -/ ring
  --> key : ∀ (n : ℕ), ∃ I x x_1 T P f, Sector T P ∧ Tᵀ = T ∧ (∀ (u v : I → ℝ), ⟪f u, f v⟫ = u ⬝ᵥ v) ∧ (∀ (u : I → ℝ), C.T (f u) = f (T *ᵥ u)) ∧ (∀ (v : Mat K X X), Hom n v ↔ ∃ u, P *ᵥ u = u ∧ v = f u) ∧ ∀ (c : ℕ), Ev c → ev (mom 1 1 Vertex.a E n) (mom r p Vertex.a E n) c = (P * T ^ c).trace
  have hom {n v} (h : C.Gen n v) : Hom n v := by
    induction h with
    --> ⊢ Hom 0 (C.c * C.c)
    | start => intro x y s; simp [Ctm.c, dg_mul]; /-> x y : X;  s : List K  ⊢ ¬⟪word s, dg K (C.w * C.w) x y⟫ = 0 → s = [] ∧ r x * ((List.map p s).prod * r y) = 1 -/ simp +contextual [dg, sc, ← word_nil, diagonal_apply, -ite_smul, hE.rr]
    | @step n v _ h =>
      --> hz : z = ev (mom 1 1 Vertex.a E n✝¹) (mom r p Vertex.a E n✝¹);  h : Hom n v  ⊢ Hom n (C.T v)
      obtain ⟨I, _, _, T, P, f, h1, -, -, h2, h3, -⟩ := key n
      --> I : Type;  w✝¹ : Fintype I;  w✝ : DecidableEq I;  T P : Matrix I I ℝ;  f : (I → ℝ) →ₗ[ℝ] Mat K X X
      --> h1 : Sector T P;  h2 : ∀ (u : I → ℝ), C.T (f u) = f (T *ᵥ u)
      --> h3 : ∀ (v : Mat K X X), Hom n v ↔ ∃ u, P *ᵥ u = u ∧ v = f u
      obtain ⟨u, k, rfl⟩ := (h3 v).1 h
      --> u : I → ℝ;  k : P *ᵥ u = u;  a✝ : C.Gen n (f u);  h : Hom n (f u)  ⊢ Hom n (C.T (f u))
      exact (h3 _).2 ⟨_, by rw [mulVec_mulVec, h1.comm.eq, ← mulVec_mulVec, k], h2 u⟩
    | @left n v _ h =>
      --> hz : z = ev (mom 1 1 Vertex.a E n✝¹) (mom r p Vertex.a E n✝¹);  h : Hom n v  ⊢ Hom (n + 1) (C.U * v)
      intro x y s k
      --> x y : X;  s : List K;  k : ⟪word s, (C.U * v) x y⟫ ≠ 0
      --> ⊢ s.length = n + 1 ∧ r x * ((List.map p s).prod * r y) = 1
      have : (C.U * v) x y = ∑ z, ∑ l, ((C.w z)⁻¹ * C.w x * E l x z) • (gen l * v z y) := by
        simp [Ctm.U, Ctm.c, Ctm.γ, dg, sc, hC, lin, mul_apply, diagonal_apply, mul_smul, sum_mul, smul_sum]
      simp only [this, inner_sum, real_inner_smul_right] at k
      --> k : ∑ x_1, ∑ x_2, (C.w x_1)⁻¹ * C.w x * E x_2 x x_1 * ⟪word s, gen x_2 * v x_1 y⟫ ≠ 0
      obtain ⟨z, -, k⟩ := exists_ne_zero_of_sum_ne_zero k
      --> hz : z✝ = ev (mom 1 1 Vertex.a E n✝¹) (mom r p Vertex.a E n✝¹);  z : X
      --> k : ∑ x_1, (C.w z)⁻¹ * C.w x * E x_1 x z * ⟪word s, gen x_1 * v z y⟫ ≠ 0
      obtain ⟨l, -, k⟩ := exists_ne_zero_of_sum_ne_zero k
      --> l : K;  k : (C.w z)⁻¹ * C.w x * E l x z * ⟪word s, gen l * v z y⟫ ≠ 0
      rcases s with _ | ⟨m, s⟩ <;> simp [word_nil, word_cons] at k
      --> m : K;  k✝¹ : ∑ x_1, ∑ x_2, (C.w x_1)⁻¹ * C.w x * E x_2 x x_1 * ⟪word (m :: s), gen x_2 * v x_1 y⟫ ≠ 0
      --> k✝ : ∑ x_1, (C.w z)⁻¹ * C.w x * E x_1 x z * ⟪word (m :: s), gen x_1 * v z y⟫ ≠ 0
      --> k : m = l ∧ ((¬C.w z = 0 ∧ ¬C.w x = 0) ∧ ¬E l x z = 0) ∧ ¬⟪word s, v z y⟫ = 0
      --> ⊢ (m :: s).length = n + 1 ∧ r x * ((List.map p (m :: s)).prod * r y) = 1
      have := h z y s k.2.2; have := hE.par l x z; have := hE.rr z; have := hE.rr x
      --> this✝² : s.length = n ∧ r z * ((List.map p s).prod * r y) = 1
      --> this✝¹ : p l * E l x z = r x * r z * E l x z;  this✝ : r z * r z = 1;  this : r x * r x = 1
      clear key; simp only [List.map_cons, List.prod_cons]; /-> ⊢ (m :: s).length = n + 1 ∧ r x * (p m * (List.map p s).prod * r y) = 1 -/ grind
    | ct _ h =>
      --> hz : z = ev (mom 1 1 Vertex.a E n✝¹) (mom r p Vertex.a E n✝¹);  a✝ : C.Gen n✝ v✝;  h : Hom n✝ v✝
      --> ⊢ Hom n✝ v✝ᴴ
      intro x y s k
      --> x y : X;  s : List K;  k : ⟪word s, v✝ᴴ x y⟫ ≠ 0
      --> ⊢ s.length = n✝ ∧ r x * ((List.map p s).prod * r y) = 1
      rw [← Alg.inner_star, star_word, conjTranspose_apply, star_star] at k
      --> k : ⟪word s.reverse, v✝ y x⟫ ≠ 0
      simpa [mul_comm, mul_left_comm] using h _ _ _ k
    | @sub n v w _ _ h h' =>
      --> hz : z = ev (mom 1 1 Vertex.a E n✝¹) (mom r p Vertex.a E n✝¹);  w : Mat K X X;  a✝ : C.Gen n w
      --> h : Hom n v;  h' : Hom n w  ⊢ Hom n (v - w)
      intro x y s k
      --> x y : X;  s : List K;  k : ⟪word s, (v - w) x y⟫ ≠ 0
      --> ⊢ s.length = n ∧ r x * ((List.map p s).prod * r y) = 1
      by_cases e : ⟪word s, v x y⟫ = 0
      --> e : ⟪word s, v x y⟫ = 0
      exacts [h' x y s (by simpa [inner_sub_right, e] using k), h x y s e]
  obtain ⟨I, _, _, T, P, f, h1, h2, h3, h4, h5, h6⟩ := key n
  --> I : Type;  w✝¹ : Fintype I;  w✝ : DecidableEq I;  T P : Matrix I I ℝ;  f : (I → ℝ) →ₗ[ℝ] Mat K X X
  --> h1 : Sector T P;  h2 : Tᵀ = T;  h3 : ∀ (u v : I → ℝ), ⟪f u, f v⟫ = u ⬝ᵥ v
  --> h4 : ∀ (u : I → ℝ), C.T (f u) = f (T *ᵥ u)
  --> h5 : ∀ (v : Mat K X X), Hom n v ↔ ∃ u, P *ᵥ u = u ∧ v = f u
  --> h6 : ∀ (c : ℕ), Ev c → ev (mom 1 1 Vertex.a E n) (mom r p Vertex.a E n) c = (P * T ^ c).trace
  refine ⟨?_, fun g => lead_of_matrix h1 h2 f h3 h4 (fun v h => (h5 v).1 (hom h)) (hz ▸ h6) g (C.gen_y n)⟩
  --> ⊢ Spec z (C.Z n)
  obtain ⟨u, k, e⟩ := (h5 _).1 (hom (C.gen_y n))
  --> u : I → ℝ;  k : P *ᵥ u = u;  e : C.y n = f u
  have it (m) : C.T^[m] (f u) = f ((T ^ m) *ᵥ u) := by
    induction m with | zero => simp | succ m ih => rw [Function.iterate_succ_apply', ih, h4, mulVec_mulVec, pow_succ']
  exact (h1.spec h2 u).congr (hz ▸ h6) fun m => by rw [Ctm.Z, e, it, h3, (h1.comm.pow_right m).eq, ← mulVec_mulVec, k]

end Ice
end
end

section -- T.Gaps
/-! The gaps of a channel, from the norms of its blocks. Class 0 is the vacuum, and a class has the parity of its states. -/

tidy
open Finset Matrix
noncomputable section
namespace Ice

variable {X Y X' Y' K G H G' H' L : Type} [Fintype X] [Fintype Y] [Fintype X'] [Fintype Y'] [Fintype K] [Fintype G] [Fintype H] [Fintype G']
  [Fintype H'] [Fintype L] [DecidableEq X] [DecidableEq Y] [DecidableEq K] [DecidableEq G] [DecidableEq H] [DecidableEq G'] [DecidableEq H']
  [DecidableEq L]

structure Grading {n} [NeZero n] (p : X → ℝ) (e : X) (g : X → Fin n) : Prop where
  zero : ∀ x, g x = 0 ↔ x = e
  sign : ∀ x, p x = (-1) ^ (g x).1

def cap (n s : ℕ) : Fin (2 * n + 3) := ⟨min s (2 * n + 2 - s % 2), by omega⟩

theorem Grading.tp {n m} [NeZero n] [NeZero m] {p q e e'} {g : X → Fin n} {g' : Y → Fin m} (h : Grading p e g) (h' : Grading q e' g') (k) :
    Grading (tp p q) (e, e') fun u => cap k (g u.1 + g' u.2) := by
  constructor <;> intro u
  --> u : X × Y  ⊢ cap k (↑(g u.1) + ↑(g' u.2)) = 0 ↔ u = (e, e')
  · simp only [Prod.ext_iff, ← h.zero, ← h'.zero, Fin.ext_iff, cap, Fin.val_zero]; /-> ⊢ min (↑(g u.1) + ↑(g' u.2)) (2 * k + 2 - (↑(g u.1) + ↑(g' u.2)) % 2) = 0 ↔ ↑(g u.1) = 0 ∧ ↑(g' u.2) = 0 -/ omega
  --> u : X × Y  ⊢ Ice.tp p q u = (-1) ^ ↑(cap k (↑(g u.1) + ↑(g' u.2)))
  · rw [Ice.tp, h.sign, h'.sign, ← pow_add]; /-> ⊢ (-1) ^ (↑(g u.1) + ↑(g' u.2)) = (-1) ^ ↑(cap k (↑(g u.1) + ↑(g' u.2))) -/ exact neg_one_pow_congr (by simp only [cap, Nat.even_iff]; /-> ⊢ (↑(g u.1) + ↑(g' u.2)) % 2 = 0 ↔ min (↑(g u.1) + ↑(g' u.2)) (2 * k + 2 - (↑(g u.1) + ↑(g' u.2)) % 2) % 2 = 0 -/ omega)

/-- `N` bounds the norms of the blocks of `M`. -/
def Blk (f : X → G) (g : Y → H) (M : X → Y → ℝ) (N : G → H → ℝ) : Prop :=
  ∀ a b, Bd (fun t : X × Y => if f t.1 = a ∧ g t.2 = b then M t.1 t.2 else 0) Prod.fst Prod.snd (N a b)

variable {f : X → G} {g : Y → H} {M : X → Y → ℝ} {N N' : G → H → ℝ}

theorem bd_iff {a b N} : Bd (fun t : X × Y => if f t.1 = a ∧ g t.2 = b then M t.1 t.2 else 0) Prod.fst Prod.snd N ↔
    0 ≤ N ∧ ∀ y, nrm (mask f a (of M *ᵥ mask g b y)) ≤ N * nrm y := by
  have (y : Y → ℝ) : mask f a (of M *ᵥ mask g b y) = push Prod.fst fun t : X × Y => (if f t.1 = a ∧ g t.2 = b then M t.1 t.2 else 0) * y t.2 := by
    ext; /-> x✝ : X  ⊢ mask f a (of M *ᵥ mask g b y) x✝ = push Prod.fst (fun t => …) x✝ -/ simp [push, mask, Fintype.sum_prod_type, mulVec, dotProduct, ite_and]
  simp only [this]; /-> ⊢ … ↔ 0 ≤ N ∧ ∀ (y : Y → ℝ), nrm (push Prod.fst fun t => (if f t.1 = a ∧ g t.2 = b then M t.1 t.2 else 0) * y t.2) ≤ N * nrm y -/ exact ⟨fun h => ⟨h.1, h.le⟩, fun h => .of_le h.1 h.2⟩

def quad (w : X → ℝ) (M : X → Y → ℝ) (y : Y → ℝ) := ∑ i, w i * (∑ j, M i j * y j) ^ 2

theorem bd_of_quad {a b} {N : ℝ} (h0 : 0 ≤ N) (h : ∀ y, quad (mask f a 1) M (mask g b y) ≤ N ^ 2 * ∑ j, mask g b y j ^ 2) :
    Bd (fun t : X × Y => if f t.1 = a ∧ g t.2 = b then M t.1 t.2 else 0) Prod.fst Prod.snd N :=
  bd_iff.2 ⟨h0, fun y => by grw [← nrm_mask_le g b y, nrm_le_iff h0, ← h]; /-> ⊢ ∑ a_1, mask f a (of M *ᵥ mask g b y) a_1 ^ 2 ≤ quad (mask f a 1) M (mask g b y) -/ simp [quad, mask, mulVec, dotProduct]⟩

theorem schur_le {w : X → ℝ} {M' : X → Y → ℝ} {x : Y → ℝ} (hw : ∀ i, 0 ≤ w i) (hM : ∀ i j, |M i j| ≤ M' i j) (hx : ∀ j, 0 < x j) (y) :
    quad w M y ≤ ∑ j, (∑ i, w i * (M' i j * ∑ k, M' i k * x k)) / x j * y j ^ 2 := by
  simp only [sum_div, sum_mul, quad]; rw [sum_comm]
  --> ⊢ ∑ i, w i * (∑ j, M i j * y j) ^ 2 ≤ ∑ y_1, ∑ x_1, w y_1 * (M' y_1 x_1 * ∑ k, M' y_1 k * x k) / x x_1 * y x_1 ^ 2
  gcongr 1 with i
  --> i : X;  a✝ : i ∈ univ
  --> ⊢ w i * (∑ j, M i j * y j) ^ 2 ≤ ∑ x_1, w i * (M' i x_1 * ∑ k, M' i k * x k) / x x_1 * y x_1 ^ 2
  have k (j) := (abs_nonneg _).trans (hM i j); have := hw i
  --> k : ∀ (j : Y), 0 ≤ M' i j;  this : 0 ≤ w i
  grw [sum_sq_le_sum_mul_sum_of_sq_le_mul univ (f := fun j => M' i j * x j) (g := fun j => M' i j / x j * y j ^ 2), mul_sum, mul_sum]
  --> ⊢ ∑ i_1, w i * ((∑ i_2, M' i i_2 * x i_2) * (M' i i_1 / x i_1 * y i_1 ^ 2)) ≤ …
  · apply le_of_eq; sums 0; /-> x✝¹ : Y;  x✝ : x✝¹ ∈ univ  ⊢ w i * ((∑ i_1, M' i i_1 * x i_1) * (M' i x✝¹ / x x✝¹ * y x✝¹ ^ 2)) = w i * (M' i x✝¹ * ∑ k, M' i k * x k) / x x✝¹ * y x✝¹ ^ 2 -/ ring
  --> ⊢ ∀ i_1 ∈ univ, 0 ≤ M' i i_1 * x i_1
  all_goals intro j _; have := k j; have := hx j
  --> j : Y;  a✝ : j ∈ univ;  this✝ : 0 ≤ M' i j;  this : 0 < x j  ⊢ 0 ≤ M' i j * x j
  iterate 2 positivity
  --> j : Y;  a✝ : j ∈ univ;  this✝ : 0 ≤ M' i j;  this : 0 < x j
  --> ⊢ (M i j * y j) ^ 2 ≤ M' i j * x j * (M' i j / x j * y j ^ 2)
  grw [mul_pow, ← sq_abs, hM]; field_simp; /-> ⊢ M' i j ^ 2 * y j ^ 2 ≤ M' i j ^ 2 * y j ^ 2 -/ rfl

theorem Blk.quad_le (h : Blk f g M N) {d : H → ℝ} (k : ∀ y, quad 1 N y ≤ ∑ b, d b * y b ^ 2) (y) : quad 1 M y ≤ ∑ j, d (g j) * y j ^ 2 := by
  let z i := ∑ j, M i j * y j
  have e : ∑ j, d (g j) * y j ^ 2 = ∑ b, d b * nrm (mask g b y) ^ 2 := by simp only [nrm_sq, mul_sum]; rw [sum_comm]; /-> ⊢ ∑ j, d (g j) * y j ^ 2 = ∑ y_1, ∑ x, d x * mask g x y y_1 ^ 2 -/ simp [mask]
  have k1 := sum_le_sum fun a (_ : a ∈ univ) => sum_le_sum fun b (_ : b ∈ univ) => (h a b).2 (mask f a z) (mask g b y)
  --> k1 : ∑ i, ∑ i_1, ∑ i_2, mask f i z i_2.1 * ((fun t => if f t.1 = i ∧ g t.2 = i_1 then M t.1 t.2 else 0) i_2 * mask g i_1 y i_2.2) ≤ ∑ i, ∑ i_1, N i i_1 * (nrm (mask f i z) * nrm (mask g i_1 y))
  have k2 : nrm z ^ 2 ≤ nrm z * nrm fun a => ∑ b, N a b * nrm (mask g b y) := by
    nth_rw 2 [← nrm_masks f z]
    --> ⊢ nrm z ^ 2 ≤ (nrm fun b => nrm (mask f b z)) * nrm fun a => ∑ b, N a b * nrm (mask g b y)
    grw [← le_nrm]; simp only [mul_sum, mul_left_comm _ (N _ _)]; grw [← k1, sum_comm_cycle]
    --> ⊢ nrm z ^ 2 ≤ ∑ z_1, ∑ x, ∑ y_1, mask f x z z_1.1 * ((fun t => if f t.1 = x ∧ g t.2 = y_1 then M t.1 t.2 else 0) z_1 * mask g y_1 y z_1.2)
    simp +contextual [mask, ite_and, nrm_sq, Fintype.sum_prod_type]; /-> ⊢ ∑ a, z a ^ 2 ≤ ∑ x, ∑ x_1, z x * (M x x_1 * y x_1) -/ simp [← mul_sum, sq, z]
  grw [e, ← k]; simp only [quad, Pi.one_apply, one_mul, ← nrm_sq]
  --> ⊢ (nrm fun a => ∑ j, M a j * y j) ^ 2 ≤ (nrm fun a => ∑ x, N a x * nrm (mask g x y)) ^ 2
  linarith [sq_nonneg (nrm z - nrm fun a => ∑ b, N a b * nrm (mask g b y))]

theorem Blk.mono (h : Blk f g M N) (k : ∀ a b, N a b ≤ N' a b) : Blk f g M N' := fun a b => (h a b).mono (k a b)

theorem Blk.trans {f' : G → G'} {g' : H → H'} {N'} (h : Blk f g M N) (h' : Blk f' g' N N') : Blk (f' ∘ f) (g' ∘ g) M N' := fun a b => by
  --> ⊢ Bd (fun t => if (f' ∘ f) t.1 = a ∧ (g' ∘ g) t.2 = b then M t.1 t.2 else 0) Prod.fst Prod.snd (N' a b)
  refine Bd.coarse (Prod.map f g) f g (fun _ => rfl) (fun _ => rfl) (h' a b) fun j => ?_
  --> j : G × H
  --> ⊢ Bd (mask (Prod.map f g) j fun t => …) Prod.fst Prod.snd (if f' j.1 = a ∧ g' j.2 = b then N j.1 j.2 else 0)
  split
  --> h✝ : f' j.1 = a ∧ g' j.2 = b  ⊢ Bd … Prod.fst Prod.snd (N j.1 j.2)
  · exact (h j.1 j.2).congr fun i => by simp only [mask, Prod.map]; /-> i : X × Y  ⊢ (if (f i.1, g i.2) = j then if (f' ∘ f) i.1 = a ∧ (g' ∘ g) i.2 = b then M i.1 i.2 else 0 else 0) = if f i.1 = j.1 ∧ g i.2 = j.2 then M i.1 i.2 else 0 -/ grind
  --> h✝ : ¬(f' j.1 = a ∧ g' j.2 = b)  ⊢ Bd … Prod.fst Prod.snd 0
  · exact .zero fun i => by simp only [mask, Prod.map]; /-> i : X × Y  ⊢ (if (f i.1, g i.2) = j then if (f' ∘ f) i.1 = a ∧ (g' ∘ g) i.2 = b then M i.1 i.2 else 0 else 0) = 0 -/ grind

theorem Blk.kron {f' : X' → G'} {g' : Y' → H'} {M : K → _} {N : K → _} {M' : K → _} {N' : K → _} (h : ∀ s, Blk f g (M s) (N s))
    (h' : ∀ s, Blk f' g' (M' s) (N' s)) (a b a' b') : Bd (fun t : (X × Y) × X' × Y' =>
      if (f t.1.1 = a ∧ g t.1.2 = b) ∧ f' t.2.1 = a' ∧ g' t.2.2 = b' then ∑ s, M s t.1.1 t.1.2 * M' s t.2.1 t.2.2 else 0)
      (fun t => (t.1.1, t.2.1)) (fun t => (t.1.2, t.2.2)) (∑ s, N s a b * N' s a' b') :=
  .sum (by simp only [ite_zero_mul_ite_zero, ite_sum_zero, implies_true]) fun s => (h s a b).kron (h' s a' b')

abbrev m2 (a : Ten K K) (u v : K × K) := a u.1 v.2 u.2 v.1
abbrev m3 (a : Ten K K) (u : (K × K) × K) (k : K) := a u.1.1 k u.1.2 u.2
abbrev m1 (E : K → X → X → ℝ) (u : X × K) := E u.2 u.1

structure Tab (g : K → L) (a : Ten K K) (N2 N3 : Ten L L) : Prop where
  two : Blk (Prod.map g g) (Prod.map g g) (m2 a) (m2 N2)
  three : Blk (Prod.map (Prod.map g g) g) g (m3 a) (m3 N3)

def pair {S H K : Type} [Fintype S] (b : S → Ten H H) (b' : S → Ten K K) : Ten (H × K) (H × K) := fun k j l i =>
  ∑ s, b s k.1 j.1 l.1 i.1 * b' s k.2 j.2 l.2 i.2

theorem Tab.pair {A : K → _} {B : K → _} {A2 A3 : K → _} {B2 B3 : K → _} (h : ∀ s, Tab f (A s) (A2 s) (A3 s)) (k : ∀ s, Tab g (B s) (B2 s) (B3 s)) :
    Tab (Prod.map f g) (pair A B) (pair A2 B2) (pair A3 B3) := by
  constructor <;> intro a b
  --> a b : (G × H) × G × H
  --> ⊢ Bd (fun t => if Prod.map (Prod.map f g) (Prod.map f g) t.1 = a ∧ Prod.map (Prod.map f g) (Prod.map f g) t.2 = b then m2 (Ice.pair A B) t.1 t.2 else 0) Prod.fst Prod.snd (m2 (Ice.pair A2 B2) a b)
  · refine (Blk.kron (h · |>.1) (k · |>.1) (a.1.1, a.2.1) (b.1.1, b.2.1) (a.1.2, a.2.2) (b.1.2, b.2.2)).map
      (.trans (.prodProdProdComm ..) (.prodCongr (.prodProdProdComm ..) (.prodProdProdComm ..))) (fun _ => if_congr ?_ rfl rfl) ?_ ?_ <;>
      simp [Prod.ext_iff, -Prod.forall] <;> grind only
  --> a : ((G × H) × G × H) × G × H;  b : G × H
  --> ⊢ Bd (fun t => if Prod.map (Prod.map (Prod.map f g) (Prod.map f g)) (Prod.map f g) t.1 = a ∧ Prod.map f g t.2 = b then m3 (Ice.pair A B) t.1 t.2 else 0) Prod.fst Prod.snd (m3 (Ice.pair A3 B3) a b)
  · refine (Blk.kron (h · |>.2) (k · |>.2) ((a.1.1.1, a.1.2.1), a.2.1) b.1 ((a.1.1.2, a.1.2.2), a.2.2) b.2).map
      (.trans (.prodProdProdComm ..) (.prodCongr (.trans (.prodProdProdComm ..) (.prodCongr (.prodProdProdComm ..) (.refl _))) (.refl _)))
      (fun _ => if_congr ?_ rfl rfl) ?_ ?_ <;> simp [Prod.ext_iff, -Prod.forall] <;> grind only

def grow (a : Ten K K) (E : K → X → X → ℝ) (l : K) (u v : X × K) := ∑ i, E i u.1 v.1 * a u.2 v.2 l i

def growN (N2 N3 : Ten K K) (N : K → X → X → ℝ) (l : K) (u v : X × K) :=
  ∑ i, min (N i u.1 v.1 * N2 u.2 v.2 l i) (N3 u.2 v.2 l i * N i v.1 u.1)

def dbl (E : K → X → X → ℝ) (E' : K → Y → Y → ℝ) : Matrix (X × Y) (X × Y) ℝ := of fun u v => ∑ l, E l u.1 v.1 * E' l u.2 v.2

def dblN (N : K → X → X → ℝ) (N' : K → Y → Y → ℝ) (u v : X × Y) := ∑ l, min (N l u.1 v.1 * N' l v.2 u.2) (N l v.1 u.1 * N' l u.2 v.2)

abbrev EdgeBd (f : X → G) (g : K → L) (E : K → X → X → ℝ) (N : L → G → G → ℝ) := Blk (Prod.map f g) f (m1 E) (m1 N)

variable {gk : K → L} {E : K → X → X → ℝ} {E' : K → Y → Y → ℝ} {a : Ten K K} {p : K → ℝ} {r : X → ℝ} {r' : Y → ℝ}

theorem EdgeBd.out {N} (h : EdgeBd f gk E N) (l a b) : Bd (fun t : (X × X) × K => if gk t.2 = l ∧ f t.1.1 = a ∧ f t.1.2 = b then
    E t.2 t.1.1 t.1.2 else 0) (fun t => (t.1.1, t.2)) (·.1.2) (N l a b) := by
  refine (h (a, l) b).map ⟨fun t => ((t.1.1, t.2), t.1.2), fun t => ((t.1.1, t.2), t.1.2), fun _ => rfl, fun _ => rfl⟩ ?_ ?_ ?_ <;>
    simp [and_assoc, and_left_comm]

theorem sum_class (g : K → L) (P : Prop) [Decidable P] (F : K → ℝ) :
    (if P then ∑ i, F i else 0) = ∑ l, ∑ i, if g i = l ∧ P then F i else 0 := by rw [sum_comm]; /-> ⊢ (if P then ∑ i, F i else 0) = ∑ y, ∑ x, if g y = x ∧ P then F y else 0 -/ simp [ite_and]

theorem EdgeBd.grow {N N2 N3} (h : EdgeBd f gk E N) (k : Tab gk a N2 N3) (hE : SymEdge r p E) :
    EdgeBd (Prod.map f gk) gk (grow a E) (growN N2 N3 N) := by
  intro ⟨⟨A, J⟩, l⟩ ⟨B, k'⟩
  --> A : G;  J l : L;  B : G;  k' : L
  --> ⊢ Bd (fun t => if Prod.map (Prod.map f gk) gk t.1 = ((A, J), l) ∧ Prod.map f gk t.2 = (B, k') then m1 (Ice.grow a E) t.1 t.2 else 0) Prod.fst Prod.snd (m1 (growN N2 N3 N) ((A, J), l) (B, k'))
  refine .sum (fun _ => sum_class gk ..) fun i => .min ?_ ?_
  --> i : L
  --> ⊢ Bd (fun x => ∑ i_1, if gk i_1 = i ∧ Prod.map (Prod.map f gk) gk x.1 = ((A, J), l) ∧ Prod.map f gk x.2 = (B, k') then E i_1 x.1.1.1 x.2.1 * a x.1.1.2 x.2.2 x.1.2 i_1 else 0) Prod.fst Prod.snd (N i ((A, J), l).1.1 (B, k').1 * N2 ((A, J), l).1.2 (B, k').2 ((A, J), l).2 i)
  · let e : (K × K) × K × K ≃ ((K × K) × K) × K := ⟨fun t => ((t.1, t.2.2), t.2.1), fun t => (t.1.1, t.2, t.1.2), fun _ => rfl, fun _ => rfl⟩
    refine ((h.out i A B).contract (f' := Prod.fst) (g' := Prod.snd) ((k.1 (J, l) (i, k')).comp e ?_ ?_)).map
      ⟨fun ((x, y), (j, l), k) => (((x, j), l), y, k), fun (((x, j), l), y, k) => ((x, y), (j, l), k), fun _ => rfl, fun _ => rfl⟩
      (fun t => sum_congr rfl fun _ _ => by dsimp [e]; grind) ?_ ?_ <;> simp [e, and_assoc, and_comm]
  --> i : L
  --> ⊢ Bd (fun x => ∑ i_1, if gk i_1 = i ∧ Prod.map (Prod.map f gk) gk x.1 = ((A, J), l) ∧ Prod.map f gk x.2 = (B, k') then E i_1 x.1.1.1 x.2.1 * a x.1.1.2 x.2.2 x.1.2 i_1 else 0) Prod.fst Prod.snd (N3 ((A, J), l).1.2 (B, k').2 ((A, J), l).2 i * N i (B, k').1 ((A, J), l).1.1)
  · let e : ((K × K) × K) × K ≃ ((K × K) × K) × K := ⟨fun t => ((t.1.1, t.2), t.1.2), fun t => ((t.1.1, t.2), t.1.2), fun _ => rfl, fun _ => rfl⟩
    refine (Bd.contract (f := Prod.fst) (g := Prod.snd) ((k.2 ((J, l), i) k').comp e ?_ ?_) (h.out i B A).symm).map
      ⟨fun (((j, l), k), y, x) => (((x, j), l), y, k), fun (((x, j), l), y, k) => (((j, l), k), y, x), fun _ => rfl, fun _ => rfl⟩
      (fun t => sum_congr rfl fun _ _ => by dsimp [e]; rw [hE.lr]; grind) ?_ ?_ <;> simp [e, and_assoc, and_comm, and_left_comm]

theorem EdgeBd.dbl {N N'} (h : EdgeBd f gk E N) (k : EdgeBd g gk E' N') (hE : SymEdge r p E) (hE' : SymEdge r' p E') :
    Blk (Prod.map f g) (Prod.map f g) (dbl E E') (dblN N N') := by
  intro ⟨A, C⟩ ⟨B, D⟩
  --> A : G;  C : H;  B : G;  D : H
  --> ⊢ Bd (fun t => if Prod.map f g t.1 = (A, C) ∧ Prod.map f g t.2 = (B, D) then Ice.dbl E E' t.1 t.2 else 0) Prod.fst Prod.snd (dblN N N' (A, C) (B, D))
  refine .sum (fun _ => sum_class gk ..) fun l => .min ?_ ?_
  --> l : L
  --> ⊢ Bd (fun x => ∑ i, if gk i = l ∧ Prod.map f g x.1 = (A, C) ∧ Prod.map f g x.2 = (B, D) then E i x.1.1 x.2.1 * E' i x.1.2 x.2.2 else 0) Prod.fst Prod.snd (N l (A, C).1 (B, D).1 * N' l (B, D).2 (A, C).2)
  · refine ((h.out l A B).contract (k.out l D C).symm).map (.trans (.prodCongr (.refl _) (.prodComm ..)) (.prodProdProdComm ..))
      (fun t => sum_congr rfl fun _ _ => by simp [ite_zero_mul_ite_zero, -mul_ite, -ite_mul, hE'.lr _ t.2.2, and_assoc, and_left_comm, and_comm]) ?_ ?_ <;> simp
  --> l : L
  --> ⊢ Bd (fun x => ∑ i, if gk i = l ∧ Prod.map f g x.1 = (A, C) ∧ Prod.map f g x.2 = (B, D) then E i x.1.1 x.2.1 * E' i x.1.2 x.2.2 else 0) Prod.fst Prod.snd (N l (B, D).1 (A, C).1 * N' l (A, C).2 (B, D).2)
  · refine ((h.out l B A).contract (k.out l C D).symm).symm.map (.trans (.prodCongr (.prodComm ..) (.refl _)) (.prodProdProdComm ..))
      (fun t => sum_congr rfl fun _ _ => by simp [ite_zero_mul_ite_zero, -mul_ite, -ite_mul, hE.lr _ t.1.2, and_assoc, and_left_comm, and_comm]) ?_ ?_ <;> simp

structure Gaps (z zm : ℕ → ℝ) (te tf : ℝ) : Prop where
  odd : rad (od z zm) ≤ tf
  even : 0.99 ≤ rad (ev z zm) → OpGap (ev z zm) te

theorem Gaps.congr {z zm z' zm' te tf} (h : Gaps z zm te tf) (h1 : ∀ c, Ev c → z' c = z c) (h2 : ∀ c, Ev c → zm' c = zm c) :
    Gaps z' zm' te tf := …  -- left out, as it's much like another proof

theorem dot_self (x : X → ℝ) : x ⬝ᵥ x = nrm x ^ 2 := by rw [nrm_sq]; simp [dotProduct, sq]

theorem abs_dot_le (x y : X → ℝ) : |x ⬝ᵥ y| ≤ nrm x * nrm y :=
  abs_le'.2 ⟨le_nrm x y, by simpa [nrm, dotProduct] using le_nrm (-x) y⟩

structure Chan (z zm : ℕ → ℝ) (p : X → ℝ) (T : Matrix X X ℝ) : Prop where
  pp : ∀ i, p i * p i = 1
  symm : ∀ i j, T i j = T j i
  even : ∀ i j, p i * p j * T i j = T i j
  tr : ∀ c, Ev c → z c = (T ^ c).trace ∧ zm c = (diagonal p * T ^ c).trace

def half (p : X → ℝ) (s : ℝ) := diagonal fun i => (1 + s * p i) / 2

theorem Chan.sector {z zm T} {p : X → ℝ} (h : Chan z zm p T) (s : ℝ) (hs : s * s = 1 := by simp) : (half p s * T)ᵀ = half p s * T ∧ Sector T (half p s) ∧
    (∀ y, (half p s * T) *ᵥ y = half p s *ᵥ T *ᵥ half p s *ᵥ y) ∧ ∀ c, Ev c → (z c + s * zm c) / 2 = ((half p s * T) ^ c).trace := by
  have S : Sector T (half p s) := ⟨by simp [half], by have := h.pp; simp [half]; grind, by
    --> ⊢ Commute (half p s) T
    ext i j; have := h.even i j; have := h.pp i; simp only [half, diagonal_mul, mul_diagonal]; /-> i j : X;  this✝ : p i * p j * T i j = T i j;  this : p i * p i = 1  ⊢ (1 + s * p i) / 2 * T i j = T i j * ((1 + s * p j) / 2) -/ grind⟩
  refine ⟨by rw [transpose_mul, S.symm, S.comm.eq]; congr 1; ext; apply h.symm, S, fun y => ?_, fun c hc => ?_⟩
  --> y : X → ℝ  ⊢ (half p s * T) *ᵥ y = half p s *ᵥ T *ᵥ half p s *ᵥ y
  · rw [mulVec_mulVec y, mulVec_mulVec, ← S.comm.eq, ← mul_assoc, S.idem]
  --> c : ℕ;  hc : Ev c
  rw [S.pow hc.2]
  --> ⊢ (z c + s * zm c) / 2 = (half p s * T ^ c).trace
  simp only [h.tr c hc, trace, diag_apply, diagonal_mul, mul_sum, ← sum_add_distrib, sum_div, half]
  --> ⊢ ∑ i, ((T ^ c) i i + s * (p i * (T ^ c) i i)) / 2 = ∑ i, (1 + s * p i) / 2 * (T ^ c) i i
  sums 0; /-> x✝¹ : X;  x✝ : x✝¹ ∈ univ  ⊢ ((T ^ c) x✝¹ x✝¹ + s * (p x✝¹ * (T ^ c) x✝¹ x✝¹)) / 2 = (1 + s * p x✝¹) / 2 * (T ^ c) x✝¹ x✝¹ -/ ring

theorem Blk.gaps {g : X → Fin 3} {N p e z zm} {T : Matrix X X ℝ} (h : Blk g g T N) (hg : Grading p e g) (hT : Chan z zm p T)
    {te tf : ℝ} (h1 : N 1 1 ≤ tf) (h2 : N 2 2 + N 0 2 ^ 2 / 0.99 ≤ te) : Gaps z zm te tf := by
  have : Nonempty X := ⟨e⟩
  have sg (x) : p x = if g x = 1 then -1 else 1 := by rw [hg.sign]; generalize g x = i; /-> i : Fin 3  ⊢ (-1) ^ ↑i = if i = 1 then -1 else 1 -/ fin_cases i <;> simp
  replace h (a b) : 0 ≤ N a b ∧ ∀ y, nrm (mask g a (T *ᵥ mask g b y)) ≤ N a b * nrm y := bd_iff.1 (h a b)
  obtain ⟨e2, -, e3, t2⟩ := hT.sector 1
  --> e2 : (half p 1 * T)ᵀ = half p 1 * T
  --> e3 : ∀ (y : X → ℝ), (half p 1 * T) *ᵥ y = half p 1 *ᵥ T *ᵥ half p 1 *ᵥ y
  --> t2 : ∀ (c : ℕ), Ev c → (z c + 1 * zm c) / 2 = ((half p 1 * T) ^ c).trace
  obtain ⟨o2, -, o3, t1⟩ := hT.sector (-1)
  --> o2 : (half p (-1) * T)ᵀ = half p (-1) * T
  --> o3 : ∀ (y : X → ℝ), (half p (-1) * T) *ᵥ y = half p (-1) *ᵥ T *ᵥ half p (-1) *ᵥ y
  --> t1 : ∀ (c : ℕ), Ev c → (z c + -1 * zm c) / 2 = ((half p (-1) * T) ^ c).trace
  have form (a y) : |y ⬝ᵥ mask g a (T *ᵥ mask g a y)| ≤ N a a * (y ⬝ᵥ y) := by
    have := nrm_nonneg y
    --> this : 0 ≤ nrm y
    grw [abs_dot_le, (h a a).2, dot_self]; /-> ⊢ nrm y * (N a a * nrm y) ≤ N a a * nrm y ^ 2 -/ linarith
  have m1 (y) : half p (-1) *ᵥ y = mask g 1 y := by ext; simp only [half, mulVec_diagonal, mask, sg]; /-> ⊢ (1 + -1 * if g x✝ = 1 then -1 else 1) / 2 * y x✝ = if g x✝ = 1 then y x✝ else 0 -/ grind
  have m2 (y) : half p 1 *ᵥ y = mask g 2 y + mask g 0 y := by ext; simp only [half, mulVec_diagonal, mask, sg, Pi.add_apply]; /-> ⊢ (1 + 1 * if g x✝ = 1 then -1 else 1) / 2 * y x✝ = (if g x✝ = 2 then y x✝ else 0) + if g x✝ = 0 then y x✝ else 0 -/ grind
  simp only [one_mul, neg_mul, ← sub_eq_add_neg] at t1 t2
  --> t1 : ∀ (c : ℕ), Ev c → (z c - zm c) / 2 = ((half p (-1) * T) ^ c).trace
  --> t2 : ∀ (c : ℕ), Ev c → (z c + zm c) / 2 = ((half p 1 * T) ^ c).trace
  refine ⟨(rad_congr t1).trans_le ((rad_le_of_form o2 fun y => ?_).trans h1), fun l => ?_⟩
  --> y : X → ℝ  ⊢ |y ⬝ᵥ (half p (-1) * T) *ᵥ y| ≤ N 1 1 * y ⬝ᵥ y
  · rw [o3, m1, m1]; /-> ⊢ |y ⬝ᵥ mask g 1 (T *ᵥ mask g 1 y)| ≤ N 1 1 * y ⬝ᵥ y -/ apply form
  --> l : 0.99 ≤ rad (ev z zm)  ⊢ OpGap (ev z zm) te
  replace l := l.trans_eq (rad_congr t2)
  --> l : 0.99 ≤ rad fun c => ((half p 1 * T) ^ c).trace
  have := sq_nonneg (N 0 2)
  --> this : 0 ≤ N 0 2 ^ 2
  norm_num at h2 l
  --> h2 : N 2 2 + N 0 2 ^ 2 / (99 / 100) ≤ te;  l : 99 / 100 ≤ rad fun c => ((half p 1 * T) ^ c).trace
  refine (opGap_of_perp e2 e (r := N 0 2 ^ 2) (h 2 2).1 (fun y hy => ?_) (by linarith) (by nlinarith)).congr t2
  --> y : X → ℝ;  hy : y e = 0
  --> ⊢ |y ⬝ᵥ (half p 1 * T) *ᵥ y| ≤ N 2 2 * y ⬝ᵥ y ∧ (half p 1 * T) *ᵥ y ⬝ᵥ (half p 1 * T) *ᵥ y ≤ (N 2 2 ^ 2 + N 0 2 ^ 2) * y ⬝ᵥ y
  have m0 : mask g 0 y = 0 := by ext; /-> ⊢ mask g 0 y x✝ = 0 x✝ -/ simp +contextual [mask, hg.zero, hy]
  rw [e3, m2, m2, m0, add_zero]
  --> ⊢ |y ⬝ᵥ (mask g 2 (T *ᵥ mask g 2 y) + mask g 0 (T *ᵥ mask g 2 y))| ≤ N 2 2 * y ⬝ᵥ y ∧ (mask g 2 (T *ᵥ mask g 2 y) + mask g 0 (T *ᵥ mask g 2 y)) ⬝ᵥ (mask g 2 (T *ᵥ mask g 2 y) + mask g 0 (T *ᵥ mask g 2 y)) ≤ (N 2 2 ^ 2 + N 0 2 ^ 2) * y ⬝ᵥ y
  refine ⟨le_trans (le_of_eq ?_) (form 2 y), ?_⟩
  --> ⊢ |y ⬝ᵥ (mask g 2 (T *ᵥ mask g 2 y) + mask g 0 (T *ᵥ mask g 2 y))| = |y ⬝ᵥ mask g 2 (T *ᵥ mask g 2 y)|
  · rw [dotProduct_add]; /-> ⊢ |y ⬝ᵥ mask g 2 (T *ᵥ mask g 2 y) + y ⬝ᵥ mask g 0 (T *ᵥ mask g 2 y)| = |y ⬝ᵥ mask g 2 (T *ᵥ mask g 2 y)| -/ simp [dotProduct, mask, hg.zero, hy]
  --> ⊢ (mask g 2 (T *ᵥ mask g 2 y) + mask g 0 (T *ᵥ mask g 2 y)) ⬝ᵥ (mask g 2 (T *ᵥ mask g 2 y) + mask g 0 (T *ᵥ mask g 2 y)) ≤ (N 2 2 ^ 2 + N 0 2 ^ 2) * y ⬝ᵥ y
  · have k (a) := (nrm_le_iff (h a 2).1).1 ((h a 2).2 y)
    --> k : ∀ (a : Fin 3), ∑ a_1, mask g a (T *ᵥ mask g 2 y) a_1 ^ 2 ≤ N a 2 ^ 2 * ∑ b, y b ^ 2
    simp only [dot_self, nrm_sq, add_mul]
    --> ⊢ ∑ a, … a ^ 2 ≤ N 2 2 ^ 2 * ∑ a, y a ^ 2 + N 0 2 ^ 2 * ∑ a, y a ^ 2
    grw [← k, ← k, ← sum_add_distrib]
    --> ⊢ … ≤ ∑ x, (mask g 2 (T *ᵥ mask g 2 y) x ^ 2 + mask g 0 (T *ᵥ mask g 2 y) x ^ 2)
    exact sum_le_sum fun i _ => by simp only [mask, Pi.add_apply]; /-> i : X;  x✝ : i ∈ univ  ⊢ ((if g i = 2 then (T *ᵥ mask g 2 y) i else 0) + if g i = 0 then (T *ᵥ mask g 2 y) i else 0) ^ 2 ≤ (if g i = 2 then (T *ᵥ mask g 2 y) i else 0) ^ 2 + (if g i = 0 then (T *ᵥ mask g 2 y) i else 0) ^ 2 -/ split <;> simp [*]

theorem SymEdge.grow (h : SymEdge r p E) (k : Sym4 p a) : SymEdge (tp r p) p (grow a E) := by
  refine ⟨tp_sq h.rr h.pp, h.pp, fun l u v => by simp only [Ice.grow, h.lr _ u.1, k.lr u.2], fun l u v => ?_⟩
  --> l : K;  u v : X × K  ⊢ p l * Ice.grow a E l u v = tp r p u * tp r p v * Ice.grow a E l u v
  simp only [Ice.grow, mul_sum, tp]
  --> ⊢ ∑ i, p l * (E i u.1 v.1 * a u.2 v.2 l i) = ∑ i, r u.1 * p u.2 * (r v.1 * p v.2) * (E i u.1 v.1 * a u.2 v.2 l i)
  refine sum_congr rfl fun i _ => ?_
  --> i : K;  x✝ : i ∈ univ
  --> ⊢ p l * (E i u.1 v.1 * a u.2 v.2 l i) = r u.1 * p u.2 * (r v.1 * p v.2) * (E i u.1 v.1 * a u.2 v.2 l i)
  linear_combination congr($(h.par i u.1 v.1) * $(k.par u.2 v.2 l i)) - p l * E i u.1 v.1 * a u.2 v.2 l i * h.pp i

theorem op_mps (n) : op n p a *ᵥ mps n r E = mps n (tp r p) (grow a E) := by
  ext s
  --> s : Fin n → K  ⊢ (op n p a *ᵥ mps n r E) s = mps n (tp r p) (grow a E) s
  simp only [mulVec, dotProduct, mul_comm (op _ _ _ _ _)]
  --> ⊢ ∑ x, mps n r E x * op n p a s x = mps n (tp r p) (grow a E) s
  simp only [op, mps, of_apply, cyc_mul, grow, mul_sum, cyc_sum, tw_tp]
  --> ⊢ (∑ x, cyc fun t a_1 b => tw r t a_1.1 * E (x t) a_1.1 b.1 * (tw p t a_1.2 * a a_1.2 b.2 (s t) (x t))) = ∑ s_1, cyc fun t a_1 b => tw r t a_1.1 * tw p t a_1.2 * (E (s_1 t) a_1.1 b.1 * a a_1.2 b.2 (s t) (s_1 t))
  sums 0; congr! 4; /-> x✝³ : x✝⁴ ∈ univ;  x✝² : Fin n;  x✝¹ x✝ : X × K  ⊢ tw r x✝² x✝¹.1 * E (x✝⁴ x✝²) x✝¹.1 x✝.1 * (tw p x✝² x✝¹.2 * a x✝¹.2 x✝.2 (s x✝²) (x✝⁴ x✝²)) = tw r x✝² x✝¹.1 * tw p x✝² x✝¹.2 * (E (x✝⁴ x✝²) x✝¹.1 x✝.1 * a x✝¹.2 x✝.2 (s x✝²) (x✝⁴ x✝²)) -/ ring

theorem mps_dot {n} (h : n ≠ 0) : mps n r E ⬝ᵥ mps n r' E' = (diagonal (tp r r') * dbl E E' ^ n).trace := by
  simp only [← cyc_tw h, dotProduct, mps, cyc_mul, dbl, of_apply, mul_sum, cyc_sum, tw_tp]
  --> ⊢ (∑ i, cyc fun t a b => tw r t a.1 * E (i t) a.1 b.1 * (tw r' t a.2 * E' (i t) a.2 b.2)) = ∑ s, cyc fun t a b => tw r t a.1 * tw r' t a.2 * (E (s t) a.1 b.1 * E' (s t) a.2 b.2)
  sums 0; congr! 4; /-> x✝⁴ : Fin n → K;  x✝³ : x✝⁴ ∈ univ;  x✝² : Fin n;  x✝¹ x✝ : X × Y  ⊢ tw r x✝² x✝¹.1 * E (x✝⁴ x✝²) x✝¹.1 x✝.1 * (tw r' x✝² x✝¹.2 * E' (x✝⁴ x✝²) x✝¹.2 x✝.2) = tw r x✝² x✝¹.1 * tw r' x✝² x✝¹.2 * (E (x✝⁴ x✝²) x✝¹.1 x✝.1 * E' (x✝⁴ x✝²) x✝¹.2 x✝.2) -/ ring

/-- `E'` is `E` with `i` rows of sites. -/
structure Grown (r : X → ℝ) (p : K → ℝ) (a : Ten K K) (E : K → X → X → ℝ) (i : ℕ) (r' : Y → ℝ) (E' : K → Y → Y → ℝ) : Prop where
  sym : SymEdge r' p E'
  eq : ∀ n, (op n 1 a ^ i) *ᵥ mps n 1 E = mps n 1 E' ∧ (op n p a ^ i) *ᵥ mps n r E = mps n r' E'

theorem Grown.zero (h : SymEdge r p E) : Grown r p a E 0 r E := ⟨h, by simp⟩

theorem Grown.succ {i} (h : Grown r p a E i r' E') (ha : Sym4 p a) : Grown r p a E (i + 1) (tp r' p) (grow a E') :=
  ⟨h.1.grow ha, by simp [pow_succ', ← mulVec_mulVec, h.2, op_mps]⟩

theorem Grown.chan [DecidableEq X'] {i j} {q : X' → ℝ} {F} (h : Grown r p a E i r' E') (k : Grown r p a E j q F) (ha : Sym4 p a) :
    Chan (mom 1 1 a E (i + j)) (mom r p a E (i + j)) (tp r' q) (dbl E' F) := by
  have e (r p n) : mom r p a E (i + j) n = (op n p a ^ i) *ᵥ mps n r E ⬝ᵥ (op n p a ^ j) *ᵥ mps n r E := by
    have : (op n p a)ᵀ = op n p a := by ext s t; /-> s t : Fin n → K  ⊢ (op n p a)ᵀ s t = op n p a s t -/ simp [op, ha.ud _ _ (s _)]
    rw [mom, pow_add, ← mulVec_mulVec, dotProduct_mulVec, ← mulVec_transpose, transpose_pow, this]
  refine ⟨tp_sq h.1.rr k.1.rr, fun u v => by simp [dbl, h.1.lr _ u.1, k.1.lr _ u.2], fun u v => ?_, fun c hc => by simp [e, h.2, k.2, mps_dot hc.2]⟩
  --> u v : Y × X'  ⊢ tp r' q u * tp r' q v * dbl E' F u v = dbl E' F u v
  simp only [dbl, of_apply, mul_sum, tp]
  --> ⊢ ∑ i, r' u.1 * q u.2 * (r' v.1 * q v.2) * (E' i u.1 v.1 * F i u.2 v.2) = ∑ l, E' l u.1 v.1 * F l u.2 v.2
  refine sum_congr rfl fun l _ => ?_
  --> l : K;  x✝ : l ∈ univ
  --> ⊢ r' u.1 * q u.2 * (r' v.1 * q v.2) * (E' l u.1 v.1 * F l u.2 v.2) = E' l u.1 v.1 * F l u.2 v.2
  linear_combination E' l u.1 v.1 * F l u.2 v.2 * ha.pp l - congr($(h.1.par l u.1 v.1) * $(k.1.par l u.2 v.2))

/-- The Frobenius norm of a channel, from those of the blocks of the edge. -/
theorem fro_dbl {F : L → G → G → ℝ} {w : G → G → ℝ} (hw : ∀ a b, 0 ≤ w a b)
    (h : ∀ l a b, √(∑ y, if f y = b then ∑ u, mask (Prod.map f gk) (a, l) 1 u * m1 E u y ^ 2 else 0) ≤ F l a b) :
    ∑ u, ∑ v, w (f u.1) (f u.2) * dbl E E u v ^ 2 ≤ ∑ u, ∑ v, w u.1 u.2 * dbl F F u v ^ 2 := by
  let e (l a b) (t : X × X) := if f t.1 = a ∧ f t.2 = b then nrm (mask gk l (E · t.1 t.2)) else 0
  have k1 (l a b) : nrm (e l a b) ≤ F l a b := by
    grw [← h, nrm, Fintype.sum_prod_type_right]; gcongr with y; /-> y : X;  a✝ : y ∈ univ  ⊢ ∑ x, e l a b (x, y) ^ 2 ≤ if f y = b then ∑ u, mask (Prod.map f gk) (a, l) 1 u * m1 E u y ^ 2 else 0 -/ split <;> simp [e, nrm_sq, mask, Fintype.sum_prod_type, ite_and, m1, *]
  have k2 (u v) : |dbl E E u v| ≤ ∑ l, e l (f u.1) (f v.1) (u.1, v.1) * e l (f u.2) (f v.2) (u.2, v.2) := by
    simp only [e, and_self, if_true]; grw [← abs_dot_le, ← abs_sum_le_sum_abs]
    --> ⊢ |dbl E E u v| ≤ |∑ i, (mask gk i fun x => E x u.1 v.1) ⬝ᵥ mask gk i fun x => E x u.2 v.2|
    simp only [dotProduct]; rw [sum_comm]; /-> ⊢ |dbl E E u v| ≤ |∑ y, ∑ x, mask gk x (fun x => E x u.1 v.1) y * mask gk x (fun x => E x u.2 v.2) y| -/ simp [mask, dbl]
  trans ∑ u : G × G, ∑ v : G × G, ∑ s, ∑ t, w u.1 u.2 * (∑ l, e l u.1 v.1 s * e l u.2 v.2 t) ^ 2
  --> ⊢ … ≤ ∑ u, ∑ v, ∑ s, ∑ t, w u.1 u.2 * (∑ l, e l u.1 v.1 s * e l u.2 v.2 t) ^ 2
  · grw [sum_le_sum fun u _ => sum_le_sum fun v _ => mul_le_mul_of_nonneg_left (Ev.pow_le (by decide) (k2 u v)) (hw _ _)]
    --> ⊢ ∑ i, ∑ i_1, w (f i.1) (f i.2) * (∑ l, e l (f i.1) (f i_1.1) (i.1, i_1.1) * e l (f i.2) (f i_1.2) (i.2, i_1.2)) ^ 2 ≤ …
    apply ge_of_eq; simp only [Fintype.sum_prod_type]; sums 4 5 4 4
    --> x✝⁷ : X;  x✝⁶ : x✝⁷ ∈ univ;  x✝⁵ : X;  x✝⁴ : x✝⁵ ∈ univ;  x✝³ : X;  x✝² : x✝³ ∈ univ;  x✝¹ : X
    --> x✝ : x✝¹ ∈ univ
    --> ⊢ ∑ x, ∑ x_1, ∑ x_2, ∑ x_3, w x x_1 * (∑ x_4, e x_4 x x_2 (x✝⁷, x✝³) * e x_4 x_1 x_3 (x✝⁵, x✝¹)) ^ 2 = w (f x✝⁷) (f x✝⁵) * (∑ x, e x (f x✝⁷) (f x✝³) (x✝⁷, x✝³) * e x (f x✝⁵) (f x✝¹) (x✝⁵, x✝¹)) ^ 2
    simp [e, ite_and, -mul_ite, -ite_mul, ite_zero_mul_ite_zero]; /-> ⊢ (∑ x, ∑ x_1, ∑ x_2, ∑ x_3, w x x_1 * if f x✝⁷ = x then if f x✝⁵ = x_1 then if f x✝³ = x_2 then if f x✝¹ = x_3 then (∑ x, nrm (mask gk x fun x => E x x✝⁷ x✝³) * nrm (mask gk x fun x => E x x✝⁵ x✝¹)) ^ 2 else 0 else 0 else 0 else 0) = w (f x✝⁷) (f x✝⁵) * (∑ x, nrm (mask gk x fun x => E x x✝⁷ x✝³) * nrm (mask gk x fun x => E x x✝⁵ x✝¹)) ^ 2 -/ simp
  --> ⊢ ∑ u, ∑ v, ∑ s, ∑ t, w u.1 u.2 * (∑ l, e l u.1 v.1 s * e l u.2 v.2 t) ^ 2 ≤ …
  simp only [← mul_sum]
  --> ⊢ ∑ x, w x.1 x.2 * ∑ i, ∑ i_1, ∑ i_2, (∑ l, e l x.1 i.1 i_1 * e l x.2 i.2 i_2) ^ 2 ≤ ∑ x, w x.1 x.2 * ∑ i, dbl F F x i ^ 2
  gcongr with u _ v; /-> u : G × G;  a✝ : u ∈ univ  ⊢ 0 ≤ w u.1 u.2 -/ exact hw ..
  --> u : G × G;  a✝¹ : u ∈ univ;  v : G × G;  a✝ : v ∈ univ
  --> ⊢ ∑ i, ∑ i_1, (∑ l, e l u.1 v.1 i * e l u.2 v.2 i_1) ^ 2 ≤ dbl F F u v ^ 2
  trans ∑ l, ∑ m, (∑ s, e l u.1 v.1 s * e m u.1 v.1 s) * ∑ s, e l u.2 v.2 s * e m u.2 v.2 s
  --> ⊢ … ≤ ∑ l, ∑ m, (∑ s, e l u.1 v.1 s * e m u.1 v.1 s) * ∑ s, e l u.2 v.2 s * e m u.2 v.2 s
  · apply le_of_eq; simp only [sq, sum_mul_sum]; sums 2 2 0 0; /-> x✝⁷ : L;  x✝⁶ : x✝⁷ ∈ univ;  x✝⁵ : L;  x✝⁴ : x✝⁵ ∈ univ;  x✝³ : X × X;  x✝² : x✝³ ∈ univ;  x✝¹ : X × X;  x✝ : x✝¹ ∈ univ  ⊢ e x✝⁷ u.1 v.1 x✝³ * e x✝⁷ u.2 v.2 x✝¹ * (e x✝⁵ u.1 v.1 x✝³ * e x✝⁵ u.2 v.2 x✝¹) = e x✝⁷ u.1 v.1 x✝³ * e x✝⁵ u.1 v.1 x✝³ * (e x✝⁷ u.2 v.2 x✝¹ * e x✝⁵ u.2 v.2 x✝¹) -/ ring
  --> ⊢ ∑ l, ∑ m, (∑ s, e l u.1 v.1 s * e m u.1 v.1 s) * ∑ s, e l u.2 v.2 s * e m u.2 v.2 s ≤ dbl F F u v ^ 2
  rw [dbl, of_apply, sq, sum_mul_sum]
  --> ⊢ … ≤ ∑ i, ∑ j, F i u.1 v.1 * F i u.2 v.2 * (F j u.1 v.1 * F j u.2 v.2)
  gcongr 2 with l _ m
  --> l : L;  a✝¹ : l ∈ univ;  m : L;  a✝ : m ∈ univ
  --> ⊢ … ≤ F l u.1 v.1 * F l u.2 v.2 * (F m u.1 v.1 * F m u.2 v.2)
  have k3 (a b) : |e l a b ⬝ᵥ e m a b| ≤ F l a b * F m a b :=
    (abs_dot_le ..).trans (mul_le_mul (k1 ..) (k1 ..) (nrm_nonneg _) ((nrm_nonneg _).trans (k1 ..)))
  grw [mul_mul_mul_comm, le_abs_self (_ * ∑ _, _), abs_mul]
  --> ⊢ |∑ s, e l u.1 v.1 s * e m u.1 v.1 s| * |∑ x, e l u.2 v.2 x * e m u.2 v.2 x| ≤ F l u.1 v.1 * F m u.1 v.1 * (F l u.2 v.2 * F m u.2 v.2)
  exact mul_le_mul (k3 ..) (k3 ..) (abs_nonneg _) ((abs_nonneg _).trans (k3 ..))

theorem Chan.two {z zm T} {p : X → ℝ} (h : Chan z zm p T) : z 2 = ∑ u, ∑ v, T u v ^ 2 ∧ zm 2 = ∑ u, ∑ v, p u * T u v ^ 2 := by
  simp only [h.tr 2 (by decide), trace, diag_apply, diagonal_mul, sq, mul_apply (M := T), mul_sum]
  --> ⊢ ∑ x, ∑ j, T x j * T j x = ∑ x, ∑ x_1, T x x_1 * T x x_1 ∧ ∑ x, ∑ i, p x * (T x i * T i x) = ∑ x, ∑ x_1, p x * (T x x_1 * T x x_1)
  constructor <;> congr! 2 with u _ v <;> rw [h.symm v]

end Ice
end
end

section -- T.Frame
/-! Approximate matrices, and an edge in another basis. -/

tidy
set_option backward.isDefEq.respectTransparency false
open Finset Matrix Kronecker Matrix.Norms.Frobenius
noncomputable section
namespace Ice

variable {X Y Z K : Type} [Fintype X] [Fintype Y] [Fintype Z] [Fintype K] {A B W : Matrix X Y ℝ} {c e θ : ℝ}

theorem norm_sq (A : Matrix X Y ℝ) : ‖A‖ ^ 2 = ∑ i, ∑ j, A i j ^ 2 := by
  rw [frobenius_norm_def, ← Real.sqrt_eq_rpow, Real.sq_sqrt (by positivity)]; simp

theorem norm_le_iff (h : 0 ≤ e := by positivity) : ‖A‖ ≤ e ↔ ∑ i, ∑ j, A i j ^ 2 ≤ e ^ 2 := by rw [← norm_sq, sq_le_sq₀ (norm_nonneg _) h]

theorem norm_entries (N : ℕ) (h : ∀ i j, |A i j - B i j| ≤ e) (k : Fintype.card X * Fintype.card Y ≤ N ^ 2) (_ : 0 ≤ e := by positivity) : ‖A - B‖ ≤ N * e := by
  rify at k
  --> k : ↑(Fintype.card X) * ↑(Fintype.card Y) ≤ ↑N ^ 2
  grw [norm_le_iff, mul_pow, ← k]
  --> ⊢ ∑ i, ∑ j, (A - B) i j ^ 2 ≤ ↑(Fintype.card X) * ↑(Fintype.card Y) * e ^ 2
  exact (sum_le_sum fun i _ => sum_le_sum fun j _ => Ev.pow_le (by decide) (h i j)).trans (by simp [mul_assoc])

theorem nrm_eq (y : X → ℝ) : nrm y = ‖replicateCol Unit y‖ := by simp [← sq_eq_sq₀ (nrm_nonneg _) (norm_nonneg _), ↓norm_sq, nrm_sq, -frobenius_norm_replicateCol]
theorem nrm_mulVec (A : Matrix X Y ℝ) (y) : nrm (A *ᵥ y) ≤ ‖A‖ * nrm y := by simp only [nrm_eq, replicateCol_mulVec, frobenius_norm_mul]

theorem nrm_near (h : ‖A - B‖ ≤ e) (y) : |nrm (A *ᵥ y) - nrm (B *ᵥ y)| ≤ e * nrm y := by
  simp only [nrm_eq, replicateCol_mulVec]; /-> ⊢ |‖A * replicateCol Unit y‖ - ‖B * replicateCol Unit y‖| ≤ e * ‖replicateCol Unit y‖ -/ grw [← h, ← frobenius_norm_mul, Matrix.sub_mul, abs_norm_sub_norm_le]

theorem quad_one (A : Matrix X Y ℝ) (y) : quad 1 A y = nrm (A *ᵥ y) ^ 2 := by simp [quad, nrm_sq, mulVec, dotProduct]

theorem quad_eq (w : X → ℝ) (M : X → Y → ℝ) (y) : quad w M y = ∑ i, ∑ j, y i * y j * ∑ r, w r * (M r i * M r j) := by
  simp only [quad, sq, sum_mul, mul_sum]; sums 1 1 0; /-> x✝⁵ : Y;  x✝⁴ : x✝⁵ ∈ univ;  x✝³ : Y;  x✝² : x✝³ ∈ univ;  x✝¹ : X;  x✝ : x✝¹ ∈ univ  ⊢ w x✝¹ * (M x✝¹ x✝³ * y x✝³ * (M x✝¹ x✝⁵ * y x✝⁵)) = y x✝⁵ * y x✝³ * (w x✝¹ * (M x✝¹ x✝⁵ * M x✝¹ x✝³)) -/ ring

theorem sq_near {a b g : ℝ} (h : |b - a| ≤ e) (k : |g - b ^ 2| ≤ 1120 * e ^ 2) (t : 0 < θ ∧ θ ≤ 1 / 16) : |a ^ 2 - g| ≤ θ * g + (1 / θ + 1200) * e ^ 2 := by
  replace h := Ev.pow_le (c := 2) (by decide) h
  --> h : (b - a) ^ 2 ≤ e ^ 2
  have t0 := t.1
  --> t0 : 0 < θ
  have l (x) : 2 * x * (b - a) ≤ θ * x ^ 2 + 1 / θ * e ^ 2 := by grw [← h]; field_simp; /-> ⊢ 2 * x * (b - a) * θ ≤ x ^ 2 * θ ^ 2 + (b - a) ^ 2 -/ linarith [sq_nonneg (θ * x - (b - a))]
  rw [abs_le] at *
  --> k : -(1120 * e ^ 2) ≤ g - b ^ 2 ∧ g - b ^ 2 ≤ 1120 * e ^ 2
  --> ⊢ -(θ * g + (1 / θ + 1200) * e ^ 2) ≤ a ^ 2 - g ∧ a ^ 2 - g ≤ θ * g + (1 / θ + 1200) * e ^ 2
  constructor <;> linarith [l b, l (-b), sq_nonneg (b - a), mul_le_mul_of_nonneg_left k.1 t0.le, mul_le_mul_of_nonneg_left t.2 (sq_nonneg e)]

theorem form_abs (G : X → X → ℝ) (y : X → ℝ) : 2 * |∑ i, ∑ j, y i * y j * G i j| ≤ ∑ i, y i ^ 2 * ∑ j, (|G i j| + |G j i|) := by
  simp only [mul_sum, mul_add, sum_add_distrib]; nth_rw 3 [sum_comm]
  --> ⊢ 2 * |∑ i, ∑ j, y i * y j * G i j| ≤ ∑ x, ∑ i, y x ^ 2 * |G x i| + ∑ y_1, ∑ x, y x ^ 2 * |G y_1 x|
  grw [abs_sum_le_sum_abs, abs_sum_le_sum_abs]; simp only [mul_sum, ← sum_add_distrib, ← add_mul, abs_mul, ← mul_assoc, ← sq_abs (y _)]
  --> ⊢ ∑ x, ∑ x_1, 2 * |y x| * |y x_1| * |G x x_1| ≤ ∑ x, ∑ x_1, (|y x| ^ 2 + |y x_1| ^ 2) * |G x x_1|
  gcongr; /-> x✝ : X;  a✝¹ : x✝ ∈ univ;  x : X;  a✝ : x ∈ univ  ⊢ 2 * |y x✝| * |y x| ≤ |y x✝| ^ 2 + |y x| ^ 2 -/ apply two_mul_le_add_sq

theorem form_near {G H : X → X → ℝ} (k : ∀ i j, |G i j - H i j| ≤ e) (n : Fintype.card X ≤ 112) (y : X → ℝ) (_ : 0 ≤ e := by positivity) :
    |∑ i, ∑ j, y i * y j * G i j - ∑ i, ∑ j, y i * y j * H i j| ≤ 112 * e * ∑ i, y i ^ 2 := by
  have := form_abs (fun i j => G i j - H i j) y
  --> this : 2 * |∑ i, ∑ j, y i * y j * (G i j - H i j)| ≤ ∑ i, y i ^ 2 * ∑ j, (|G i j - H i j| + |G j i - H j i|)
  grw [k, k] at this; simp only [mul_sub, sum_sub_distrib, sum_const, card_univ, ← sum_mul] at this; grw [n] at this
  --> this : 2 * |∑ x, ∑ x_1, y x * y x_1 * G x x_1 - ∑ x, ∑ x_1, y x * y x_1 * H x x_1| ≤ (∑ i, y i ^ 2) * 112 • (e + e)
  simp at this; /-> this : … ≤ (∑ i, y i ^ 2) * (112 * e + 112 * e) -/ linarith

theorem dominant {G : X → X → ℝ} (h : ∀ i, ∑ j, (|G i j| + |G j i|) ≤ 4 * G i i) (y : X → ℝ) : 0 ≤ ∑ i, ∑ j, y i * y j * G i j := by
  classical
  have := form_abs (fun i j => if i = j then 0 else G i j) y
  --> this : 2 * |∑ i, ∑ j, y i * y j * if i = j then 0 else G i j| ≤ ∑ i, y i ^ 2 * ∑ j, (|if i = j then 0 else G i j| + |if j = i then 0 else G j i|)
  have e (i) (f : X → ℝ) : ∑ j, (if i = j then 0 else f j) = ∑ j, f j - f i := by simp [sum_ite, filter_ne]
  have k (i j) : |if i = j then 0 else G i j| + |if j = i then 0 else G j i| = if i = j then 0 else |G i j| + |G j i| := by grind
  simp only [k, mul_ite, mul_zero, e] at this
  --> this : 2 * |∑ x, (∑ j, y x * y j * G x j - y x * y x * G x x)| ≤ ∑ x, y x ^ 2 * (∑ j, (|G x j| + |G j x|) - (|G x x| + |G x x|))
  grw [h, ← le_abs_self (G _ _), ← neg_le_abs, sum_sub_distrib] at this
  --> this : 2 * -(∑ x, ∑ j, y x * y j * G x j - ∑ x, y x * y x * G x x) ≤ ∑ x, y x ^ 2 * (4 * G x x - (G x x + G x x))
  ring_nf at this; rw [← sum_mul] at this; /-> this : -((∑ x, ∑ x_1, y x * y x_1 * G x x_1) * 2) + (∑ x, y x ^ 2 * G x x) * 2 ≤ (∑ i, y i ^ 2 * G i i) * 2 -/ linarith

theorem gram_near {G : Y → Y → ℝ} (h : ‖B - A‖ ≤ e) (k : ∀ i j, |G i j - ∑ r, B r i * B r j| ≤ 10 * e ^ 2) (n : Fintype.card Y ≤ 112) (t : 0 < θ ∧ θ ≤ 1 / 16) (y) :
    |nrm (A *ᵥ y) ^ 2 - ∑ i, ∑ j, y i * y j * G i j| ≤ θ * ∑ i, ∑ j, y i * y j * G i j + (1 / θ + 1200) * (e * nrm y) ^ 2 := by
  refine sq_near (nrm_near h y) ?_ t
  --> ⊢ |∑ i, ∑ j, y i * y j * G i j - nrm (B *ᵥ y) ^ 2| ≤ 1120 * (e * nrm y) ^ 2
  rw [← quad_one, quad_eq, mul_pow, nrm_sq]; simp only [Pi.one_apply, one_mul]; grw [form_near k n y]; /-> ⊢ 112 * (10 * e ^ 2) * ∑ i, y i ^ 2 ≤ 1120 * (e ^ 2 * ∑ a, y a ^ 2) -/ linarith

theorem quad_sum {w : Z → ℝ} {M : Z → X ⊕ Y → ℝ} {y : X ⊕ Y → ℝ} (hw : ∀ i, 0 ≤ w i) (h : quad w (M · <| .inl ·) (y <| .inl ·) ≤ c * ∑ i, y (.inl i) ^ 2)
    (k : ∑ i, w i * ∑ j, M i (.inr j) ^ 2 ≤ e) (h0 : 0 ≤ c) : quad w M y ≤ (c + e) * ∑ i, y i ^ 2 := by
  lift w to Z → NNReal using hw
  --> w : Z → NNReal
  --> h : (quad (fun i => ↑(w i)) (fun x1 x2 => M x1 (Sum.inl x2)) fun x => y (Sum.inl x)) ≤ c * ∑ i, y (Sum.inl i) ^ 2
  --> k : ∑ i, (fun i => ↑(w i)) i * ∑ j, M i (Sum.inr j) ^ 2 ≤ e
  --> ⊢ quad (fun i => ↑(w i)) M y ≤ (c + e) * ∑ i, y i ^ 2
  have e0 : 0 ≤ e := le_trans (by positivity) k
  replace k : quad (w ·) (M · <| .inr ·) (y <| .inr ·) ≤ e * ∑ i, y (.inr i) ^ 2 := by
    grw [← k, sum_mul, quad, sum_mul_sq_le_sq_mul_sq]; /-> ⊢ ∑ i, ↑(w i) * ((∑ i_1, M i (Sum.inr i_1) ^ 2) * ∑ i, y (Sum.inr i) ^ 2) ≤ ∑ i, ((fun i => ↑(w i)) i * ∑ j, M i (Sum.inr j) ^ 2) * ∑ i, y (Sum.inr i) ^ 2 -/ simp only [mul_assoc, le_refl]
  have l : 2 * ∑ i, w i * ((∑ j, M i (.inl j) * y (.inl j)) * ∑ j, M i (.inr j) * y (.inr j)) ≤ c * ∑ i, y (.inr i) ^ 2 + e * ∑ i, y (.inl i) ^ 2 := by
    refine two_mul_le_add_of_sq_le_mul (by positivity) (by positivity) (le_trans ?_ ((mul_le_mul h k (by unfold quad; positivity) (by positivity)).trans_eq (by ring)))
    --> ⊢ (∑ i, …) ^ 2 ≤ (quad (fun i => ↑(w i)) (fun x1 x2 => M x1 (Sum.inl x2)) fun x => y (Sum.inl x)) * quad (fun x => ↑(w x)) (fun x1 x2 => M x1 (Sum.inr x2)) fun x => y (Sum.inr x)
    apply sum_sq_le_sum_mul_sum_of_sq_le_mul <;> intros <;> first | positivity | exact le_of_eq (by ring)
  simp only [quad, Fintype.sum_sum_type, add_sq, mul_add, sum_add_distrib, mul_assoc, mul_left_comm _ (2 : ℝ), ← mul_sum] at *; linarith

def Under (M : X → Y → ℝ) (w : Y → ℝ) := ∀ y, quad 1 M y ≤ ∑ j, w j ^ 2 * y j ^ 2

theorem Under.le (h : Under W fun _ => c) (h0 : 0 ≤ c) (y) : nrm (W *ᵥ y) ≤ c * nrm y := by
  rw [nrm_le_iff h0, ← nrm_sq, ← quad_one, mul_sum]; /-> ⊢ quad 1 W y ≤ ∑ i, c ^ 2 * y i ^ 2 -/ exact h y

theorem Under.norm (h : Under W 1) (A : Matrix Y Z ℝ) : ‖W * A‖ ≤ ‖A‖ := by
  rw [norm_le_iff, norm_sq, sum_comm, sum_comm (γ := Y)]; gcongr 1 with j; /-> j : Z;  a✝ : j ∈ univ  ⊢ ∑ x, (W * A) x j ^ 2 ≤ ∑ x, A x j ^ 2 -/ simpa [quad, mul_apply] using h (A · j)

theorem Under.tr (h : Under W 1) : Under Wᵀ 1 := fun y => by
  --> ⊢ quad 1 Wᵀ y ≤ ∑ j, 1 j ^ 2 * y j ^ 2
  have k : y ⬝ᵥ W *ᵥ Wᵀ *ᵥ y ≤ _ := le_nrm ..
  --> k : y ⬝ᵥ W *ᵥ Wᵀ *ᵥ y ≤ nrm y * nrm (W *ᵥ Wᵀ *ᵥ y)
  have := nrm_nonneg y
  --> this : 0 ≤ nrm y
  classical grw [h.le (c := 1) zero_le_one, dotProduct_mulVec, ← mulVec_transpose, dot_self] at k
  --> k : nrm (Wᵀ *ᵥ y) ^ 2 ≤ nrm y * (1 * nrm (Wᵀ *ᵥ y))
  simp [quad_one, ← nrm_sq]; /-> ⊢ nrm (Wᵀ *ᵥ y) ^ 2 ≤ nrm y ^ 2 -/ linarith [sq_nonneg (nrm y - nrm (Wᵀ *ᵥ y))]

variable [DecidableEq X] [DecidableEq Y] [DecidableEq Z] [DecidableEq K]

theorem Blk.under {f : X → Z} {g : Y → K} {M N w} (h : Blk f g M N) (s : Z → K → ℝ) (hs : ∀ a b, 0 ≤ s a b) (k : Under (fun a b => N a b * s a b) w) :
    Under (fun x y => M x y * s (f x) (g y)) (w ∘ g) := by
  refine Blk.quad_le (f := f) (g := g) (fun a b => ⟨mul_nonneg (h a b).1 (hs a b), fun x y => ?_⟩) k
  --> a : Z;  b : K;  x : X → ℝ;  y : Y → ℝ
  --> ⊢ ∑ i, x i.1 * ((fun t => if f t.1 = a ∧ g t.2 = b then M t.1 t.2 * s (f t.1) (g t.2) else 0) i * y i.2) ≤ N a b * s a b * (nrm x * nrm y)
  have := hs a b
  --> this : 0 ≤ s a b
  grw [mul_right_comm, ← (h a b).2, sum_mul]; gcongr 1; dsimp; /-> i : X × Y;  a✝ : i ∈ univ  ⊢ x i.1 * ((if f i.1 = a ∧ g i.2 = b then M i.1 i.2 * s (f i.1) (g i.2) else 0) * y i.2) ≤ x i.1 * ((if f i.1 = a ∧ g i.2 = b then M i.1 i.2 else 0) * y i.2) * s a b -/ split <;> simp [*, mul_assoc, mul_comm (s _ _)]

theorem Under.frame (h : Under A 1) : ∃ W : Matrix (X ⊕ Y) Y ℝ, Wᵀ * W = 1 ∧ ∀ i, W (.inl i) = A i := by
  have : (1 - Aᵀ * A).PosSemidef := .of_dotProduct_mulVec_nonneg (by simp [IsHermitian]) fun y => by
    --> y : Y → ℝ  ⊢ 0 ≤ star y ⬝ᵥ (1 - Aᵀ * A) *ᵥ y
    rw [sub_mulVec, ← mulVec_mulVec, dotProduct_sub, dotProduct_mulVec _ Aᵀ, vecMul_transpose]; /-> ⊢ 0 ≤ star y ⬝ᵥ 1 *ᵥ y - A *ᵥ star y ⬝ᵥ A *ᵥ y -/ simpa [dot_self, quad_one, ← nrm_sq] using h y
  obtain ⟨U, μ, u, e⟩ := diagonalize (T := 1 - Aᵀ * A) (by simp)
  --> U : Matrix Y Y ℝ;  μ : Y → ℝ;  u : Uᵀ * U = 1
  --> e : ∀ (k : ℕ), (1 - Aᵀ * A) ^ k = U * diagonal (μ ^ k) * Uᵀ
  replace e := e 1; simp only [pow_one] at e
  --> e : 1 - Aᵀ * A = U * diagonal μ * Uᵀ
  have p (i) : 0 ≤ μ i := by simpa [e, ← Matrix.mul_assoc Uᵀ, u, Matrix.mul_assoc _ Uᵀ] using (this.conjTranspose_mul_mul_same U).diag_nonneg (i := i)
  refine ⟨fromRows A (diagonal (fun i => √(μ i)) * Uᵀ), ?_, fun _ => rfl⟩
  --> ⊢ (A.fromRows ((diagonal fun i => √(μ i)) * Uᵀ))ᵀ * A.fromRows ((diagonal fun i => √(μ i)) * Uᵀ) = 1
  rw [transpose_fromRows, fromCols_mul_fromRows, ← eq_sub_iff_add_eq', e]
  --> ⊢ ((diagonal fun i => √(μ i)) * Uᵀ)ᵀ * ((diagonal fun i => √(μ i)) * Uᵀ) = U * diagonal μ * Uᵀ
  simp [← Matrix.mul_assoc _ _ Uᵀ, Matrix.mul_assoc _ _ (diagonal _), p]

theorem iso_single (h : Wᵀ * W = 1) {x y z} (e : W x y = 1) (k : z ≠ x) : W z y = 0 := by
  have := add_le_sum (fun x _ => mul_self_nonneg (W x y)) (mem_univ z) (mem_univ x) k |>.trans_eq congr($h y y)
  --> this : W z y * W z y + W x y * W x y ≤ 1 y y
  simpa [e, ← sq] using this

/-- `W` turns the weights `w` into `v`. -/
def Carries (W : Matrix X Y ℝ) (v : X → ℝ) (w : Y → ℝ) := ∀ x y, W x y ≠ 0 → v x = w y

theorem Carries.eq {v w} (h : Carries W v w) (x y) : v x * W x y = W x y * w y := by have := h x y; /-> this : W x y ≠ 0 → v x = w y -/ grind

theorem Carries.quad {v w} (k : Carries W v w) (h : Wᵀ * W = 1) (y) : quad v W y = ∑ j, w j * y j ^ 2 := by
  have e (i j) : ∑ r, v r * (W r i * W r j) = w i * (Wᵀ * W) i j := by simp only [mul_apply, mul_sum, ← mul_assoc, k.eq, mul_comm _ (w i)]; /-> ⊢ ∑ x, w i * W x i * W x j = ∑ x, w i * Wᵀ i x * W x j -/ rfl
  simp [quad_eq, e, h, one_apply]; sums 0; /-> x✝¹ : Y;  x✝ : x✝¹ ∈ univ  ⊢ y x✝¹ * y x✝¹ * w x✝¹ = w x✝¹ * y x✝¹ ^ 2 -/ ring

structure Gauge (W : Matrix X Y ℝ) (E : K → Y → Y → ℝ) (F : K → X → X → ℝ) : Prop where
  iso : Wᵀ * W = 1
  eq : ∀ l x y, F l x y = ∑ b, ∑ a, W x a * E l a b * W y b

variable {E : K → Y → Y → ℝ} {F : K → X → X → ℝ} {a : Ten K K}

theorem Gauge.grown {p r q} (h : Gauge W E F) (s : SymEdge r p E) (qq : ∀ x, q x * q x = 1) (k : Carries W q r) : Grown r p a E 0 q F := by
  have e {q r} (k : Carries W q r) (n) : mps n r E = mps n q F := by
    ext; rw [mps, mps, ← cyc_gauge W Wᵀ fun a b => congr($(h.1) a b)]
    --> x✝ : Fin n → K
    --> ⊢ (cyc fun t x y => ∑ b, ∑ a, W x a * (tw r t a * E (x✝ t) a b) * Wᵀ b y) = cyc fun t a b => tw q t a * F (x✝ t) a b
    simp only [h.2, mul_sum, tw, ← mul_assoc]; congr! 8; /-> x✝⁴ : Fin n;  x✝³ x✝² : X;  x✝¹ : Y;  a✝¹ : x✝¹ ∈ univ;  x✝ : Y;  a✝ : x✝ ∈ univ  ⊢ (W x✝³ x✝ * if ↑x✝⁴ = 0 then r x✝ else 1) = (if ↑x✝⁴ = 0 then q x✝³ else 1) * W x✝³ x✝ -/ split <;> simp [k.eq]
  refine ⟨⟨qq, s.pp, fun l x y => ?_, fun l x y => ?_⟩, by simp [e k, @e 1 1 fun _ _ _ => rfl]⟩ <;> simp only [h.2, mul_sum]
  --> l : K;  x y : X  ⊢ ∑ b, ∑ a, W x a * E l a b * W y b = ∑ b, ∑ a, W y a * E l a b * W x b
  · sums 1 0; rw [s.lr]; /-> x✝³ : Y;  x✝² : x✝³ ∈ univ;  x✝¹ : Y;  x✝ : x✝¹ ∈ univ  ⊢ W x x✝³ * E l x✝¹ x✝³ * W y x✝¹ = W y x✝¹ * E l x✝¹ x✝³ * W x x✝³ -/ ring
  --> l : K;  x y : X
  --> ⊢ ∑ x_1, ∑ i, p l * (W x i * E l i x_1 * W y x_1) = ∑ x_1, ∑ i, q x * q y * (W x i * E l i x_1 * W y x_1)
  · congr! 2 with b _ a; /-> b : Y;  a✝¹ : b ∈ univ;  a : Y;  a✝ : a ∈ univ  ⊢ p l * (W x a * E l a b * W y b) = q x * q y * (W x a * E l a b * W y b) -/ linear_combination W x a * W y b * s.par l a b - E l a b * congr($(k.eq x a) * $(k.eq y b))

theorem Gauge.grow (h : Gauge W E F) : Gauge (W ⊗ₖ 1) (grow a E) (grow a F) := by
  refine ⟨by simp [← kroneckerMap_transpose, ← mul_kronecker_mul, h.1], fun l x y => ?_⟩
  --> l : K;  x y : X × K
  --> ⊢ Ice.grow a F l x y = ∑ b, ∑ a_1, kroneckerMap (fun x1 x2 => x1 * x2) W 1 x a_1 * Ice.grow a E l a_1 b * kroneckerMap (fun x1 x2 => x1 * x2) W 1 y b
  simp [Fintype.sum_prod_type, one_apply]; simp only [Ice.grow, h.2, sum_mul, mul_sum]; sums 1 1 0; /-> x✝⁵ : Y;  x✝⁴ : x✝⁵ ∈ univ;  x✝³ : Y;  x✝² : x✝³ ∈ univ;  x✝ : x✝¹ ∈ univ  ⊢ W x.1 x✝³ * E x✝¹ x✝³ x✝⁵ * W y.1 x✝⁵ * a x.2 y.2 l x✝¹ = W x.1 x✝³ * (E x✝¹ x✝³ x✝⁵ * a x.2 y.2 l x✝¹) * W y.1 x✝⁵ -/ ring

theorem Gauge.under {a a' b b' w w'} (h : Gauge W E F) (ha : Carries W a' a) (hb : Carries W b' b) (hw : Carries W w' w)
    (k : Under (fun r j => m1 F r j * (b' j * a' r.1)) w') : Under (fun r j => m1 E r j * (b j * a r.1)) w := fun y => by
  --> ⊢ quad 1 (fun r j => m1 E r j * (b j * a r.1)) y ≤ ∑ j, w j ^ 2 * y j ^ 2
  have q {v w} (k : Carries W v w) := Carries.quad (v := (v · ^ 2)) (w := (w · ^ 2)) (fun x y e => by simp only [k x y e]) h.1
  --> q : ∀ {v : X → ℝ} {w : Y → ℝ}, Carries W v w → ∀ (y : Y → ℝ), quad (fun x => v x ^ 2) W y = ∑ j, w j ^ 2 * y j ^ 2
  have e (j) : b j * y j = ∑ x, ∑ i, W x j * (b' x * W x i * y i) := by
    simp only [hb.eq, ← mul_sum, mul_assoc]; /-> ⊢ b j * y j = ∑ x, W x j * ∑ i, W x i * (b i * y i) -/ exact congrFun (by simp [h.1] : b * y = Wᵀ *ᵥ W *ᵥ (b * y)) j
  refine le_trans (le_of_eq ?_) ((k _).trans_eq (q hw y))
  --> ⊢ … = quad 1 (fun r j => m1 F r j * (b' j * a' r.1)) fun j => ∑ j_1, W j j_1 * y j_1
  simp only [quad, Fintype.sum_prod_type_right, Pi.one_apply, one_mul, m1]; congr! 1 with l
  --> l : K;  a✝ : l ∈ univ
  --> ⊢ ∑ x, (∑ x_1, E l x x_1 * (b x_1 * a x) * y x_1) ^ 2 = ∑ x, (∑ x_1, F l x x_1 * (b' x_1 * a' x) * ∑ j, W x_1 j * y j) ^ 2
  convert (q ha fun x => ∑ j, E l x j * (b j * y j)).symm <;> [skip; (rw [quad]; congr! 1)] <;> rw [← mul_pow] <;> congr 1
  --> x✝ : Y;  a✝ : x✝ ∈ univ  ⊢ ∑ x, E l x✝ x * (b x * a x✝) * y x = a x✝ * ∑ j, E l x✝ j * (b j * y j)
  · rw [mul_sum]; sums 0; /-> a✝ : x✝² ∈ univ;  x✝ : x✝¹ ∈ univ  ⊢ E l x✝² x✝¹ * (b x✝¹ * a x✝²) * y x✝¹ = a x✝² * (E l x✝² x✝¹ * (b x✝¹ * y x✝¹)) -/ ring
  --> x✝ : X;  a✝ : x✝ ∈ univ
  --> ⊢ ∑ x, F l x✝ x * (b' x * a' x✝) * ∑ j, W x j * y j = a' x✝ * ∑ j, W x✝ j * ∑ j_1, E l j j_1 * (b j_1 * y j_1)
  · simp only [e, h.2, mul_sum, sum_mul]; sums 3 2 0 0; /-> a✝ : x✝⁸ ∈ univ;  x✝⁷ : Y;  x✝⁶ : x✝⁷ ∈ univ;  x✝⁵ : Y;  x✝⁴ : x✝⁵ ∈ univ;  x✝² : x✝³ ∈ univ;  x✝¹ : Y;  x✝ : x✝¹ ∈ univ  ⊢ W x✝⁸ x✝⁷ * E l x✝⁷ x✝⁵ * W x✝³ x✝⁵ * (b' x✝³ * a' x✝⁸) * (W x✝³ x✝¹ * y x✝¹) = a' x✝⁸ * (W x✝⁸ x✝⁷ * (E l x✝⁷ x✝⁵ * (W x✝³ x✝⁵ * (b' x✝³ * W x✝³ x✝¹ * y x✝¹)))) -/ ring

-- Left out here: 84 repetitive declarations (Bit, Leg, site, …, rot_comm).
end Ice
end
end
section
open Finset Matrix
noncomputable section
namespace Ice
variable {D M : Type} [Fintype D] [Fintype M] [DecidableEq D] [DecidableEq M] {a b : ℕ}
variable {p : D → ℝ} {A : Peps D} {q : M → ℝ} {B : Peps M} {S : Type} [Fintype S]

theorem sym_S3 (w : ℝ) (a b) : SymS3 (Tw w a b) (pow2 a b (diagonal sg)) (pow2 a b rot) := by
  refine ⟨Tw_symm w, by simp [pow2_transpose], ?_, pow2_comm w (by simp [sg_sq]) (Equiv.swap 1 2) (by simp [Fin.forall_fin_succ, vv, sg, Equiv.swap_apply_def]), ?_, ?_, rot_comm w, ?_⟩ <;>
    simp only [pow2_transpose, ← map_mul, rot_orth, diagonal_mul_diagonal, sg_sq, diagonal_one, map_one]
  --> ⊢ (pow2 a b) (rot * rot) = (pow2 a b) rotᵀ
  all_goals congr 1; ext i j; fin_cases i <;> fin_cases j <;> simp [rot, sg, mul_apply, -cons_mul] <;> linarith [rt_sq]

theorem space (w : ℝ) (hA : SymPeps p A) :
    Space (Zw w) (Zg w rot) (Zg w (diagonal sg)) (mom3 w 1 1 A) (momU w A) (mom3 w p sg A) := …  -- left out, as it's much like another proof

section
variable (w : ℝ) (p : D → ℝ) (q : Bit → ℝ) (A : Peps D)

theorem dot_sq (x y) : x ⬝ᵥ (op2 a b q (Wt w) ^ 2) *ᵥ y = op2 a b q (Wt w) *ᵥ x ⬝ᵥ op2 a b q (Wt w) *ᵥ y := by
  rw [sq, ← mulVec_mulVec, dotProduct_mulVec, ← mulVec_transpose]
  --> ⊢ (op2 a b q (Wt w))ᵀ *ᵥ x ⬝ᵥ op2 a b q (Wt w) *ᵥ y = op2 a b q (Wt w) *ᵥ x ⬝ᵥ op2 a b q (Wt w) *ᵥ y
  (with_reducible congr 2); ext s t; /-> s t : Fin b → Fin a → Bit  ⊢ (op2 a b q (Wt w))ᵀ s t = op2 a b q (Wt w) s t -/ simp only [op2, transpose_apply, of_apply, Wt_eq, add_comm (s _ _).1]

-- Left out here: 8 repetitive declarations (mom3_0, mom3_1, mom3_2, …, Zw_two).
end
end Ice
end
end
section
open Finset Matrix Function
open Equiv (Perm)
noncomputable section
namespace Ice
variable {H K : Type} [Fintype H] [Fintype K] [DecidableEq H] [DecidableEq K] {k n c L : ℕ} {a : Ten K K} {b : Ten H K} {p : K → ℝ} {q : H → ℝ} {e : H → H} {f : K → K}

/-- `n` sites side by side, turned by a right angle. -/
def beam (n) (b : Ten H K) : Ten (Fin n → K) H := fun s t => (List.ofFn fun x => of (b · · (s x) (t x))).prod

theorem beam_zero (s t k j) : beam 0 b s t k j = if k = j then 1 else 0 := rfl

theorem beam_succ (s t k j) : beam (n + 1) b s t k j = ∑ m, b k m (s 0) (t 0) * beam n b (s ·.succ) (t ·.succ) m j := by rw [beam, List.ofFn_succ]; /-> ⊢ ((of fun x1 x2 => b x1 x2 (s 0) (t 0)) :: List.ofFn fun i => of fun x1 x2 => b x1 x2 (s i.succ) (t i.succ)).prod k j = … -/ rfl

theorem beam_par (hq : ∀ k, q k * q k = 1) (h : ∀ k j l i, p l * p i * b k j l i = q k * q j * b k j l i) (s t k j) :
    q k * q j * beam n b s t k j = (∏ x, p (s x)) * (∏ x, p (t x)) * beam n b s t k j := by
  induction' n with n ih generalizing k; /-> s t : Fin 0 → K  ⊢ q k * q j * beam 0 b s t k j = ((∏ x, p (s x)) * ∏ x, p (t x)) * beam 0 b s t k j -/ simp +contextual [beam_zero, hq]
  --> ih : ∀ (s t : Fin n → K) (k : H), q k * q j * beam n b s t k j = ((∏ x, p (s x)) * ∏ x, p (t x)) * beam n b s t k j
  --> s t : Fin (n + 1) → K
  --> ⊢ q k * q j * beam (n + 1) b s t k j = ((∏ x, p (s x)) * ∏ x, p (t x)) * beam (n + 1) b s t k j
  simp only [beam_succ, Fin.prod_univ_succ, mul_sum]; congr! 1 with m
  --> m : H;  a✝ : m ∈ univ
  --> ⊢ q k * q j * (b k m (s 0) (t 0) * beam n b (fun x => s x.succ) (fun x => t x.succ) m j) = (p (s 0) * ∏ i, p (s i.succ)) * (p (t 0) * ∏ i, p (t i.succ)) * (b k m (s 0) (t 0) * beam n b (fun x => s x.succ) (fun x => t x.succ) m j)
  linear_combination congr($((h k m (s 0) (t 0)).symm) * $(ih (s ·.succ) (t ·.succ) m)) - q k * q j * b k m (s 0) (t 0) * beam n b (s ·.succ) (t ·.succ) m j * hq m

theorem beam_inv (he : e.Bijective) (h : ∀ k j l i, b (e k) (e j) (f l) (f i) = b k j l i) (s t k j) : beam n b (f ∘ s) (f ∘ t) (e k) (e j) = beam n b s t k j := by
  induction' n with n ih generalizing k; /-> s t : Fin 0 → K  ⊢ beam 0 b (f ∘ s) (f ∘ t) (e k) (e j) = beam 0 b s t k j -/ simp [beam_zero, he.1.eq_iff]
  --> ih : ∀ (s t : Fin n → K) (k : H), beam n b (f ∘ s) (f ∘ t) (e k) (e j) = beam n b s t k j
  --> s t : Fin (n + 1) → K  ⊢ beam (n + 1) b (f ∘ s) (f ∘ t) (e k) (e j) = beam (n + 1) b s t k j
  rw [beam_succ, beam_succ, ← he.sum_comp]; sums 0; /-> x✝ : x✝¹ ∈ univ  ⊢ b (e k) (e x✝¹) ((f ∘ s) 0) ((f ∘ t) 0) * beam n b (fun x => (f ∘ s) x.succ) (fun x => (f ∘ t) x.succ) (e x✝¹) (e j) = b k x✝¹ (s 0) (t 0) * beam n b (fun x => s x.succ) (fun x => t x.succ) x✝¹ j -/ exact congr($(h ..) * $(ih ..))

theorem beam_beam (h : ∀ k j l i, a k j l i = a l i k j) (hn : n ≠ 0) (hc : c ≠ 0) (k j s t) : beam c (beam n a) k j s t = beam n (beam c a) s t k j := by
  obtain ⟨n, rfl⟩ := Nat.exists_eq_add_one_of_ne_zero hn; obtain ⟨c, rfl⟩ := Nat.exists_eq_add_one_of_ne_zero hc
  --> hn : n + 1 ≠ 0;  s t : Fin (n + 1) → K;  hc : c + 1 ≠ 0;  k j : Fin (c + 1) → K
  --> ⊢ beam (c + 1) (beam (n + 1) a) k j s t = beam (n + 1) (beam (c + 1) a) s t k j
  have e {n c} (s : Fin n → K) (α : Fin c → _) (x z) := And.intro (congrFun (Fin.comp_cons (· x) s α) z) (congrFun (Fin.comp_snoc (· x) α s) z)
  --> e : ∀ {n c : ℕ} (s : Fin n → K) (α : Fin c → Fin n → K) (x : Fin n) (z : Fin (c + 1)), ((fun x_1 => x_1 x) ∘ Fin.cons s α) z = Fin.cons (s x) ((fun x_1 => x_1 x) ∘ α) z ∧ ((fun x_1 => x_1 x) ∘ Fin.snoc α s) z = Fin.snoc ((fun x_1 => x_1 x) ∘ α) (s x) z
  simp only [Function.comp] at e; simp only [beam, ← path_sum, Fintype.prod_sum, e]
  --> e : ∀ {n c : ℕ} (s : Fin n → K) (α : Fin c → Fin n → K) (x : Fin n) (z : Fin (c + 1)), Fin.cons s α z x = … ∧ Fin.snoc α s z x = …
  --> ⊢ ∑ x, ∑ x_1, ∏ i, ∏ x_2, a (Fin.cons (k i) (x_1 i) x_2) (Fin.snoc (x_1 i) (j i) x_2) (Fin.cons (s x_2) ((fun x => x x_2) ∘ x) i) (Fin.snoc ((fun x => x x_2) ∘ x) (t x_2) i) = ∑ x, ∑ x_1, ∏ i, ∏ x_2, a (Fin.cons (s i) (x_1 i) x_2) (Fin.snoc (x_1 i) (t i) x_2) (Fin.cons (k x_2) ((fun x => x x_2) ∘ x) i) (Fin.snoc ((fun x => x x_2) ∘ x) (j x_2) i)
  exact sum_comm.trans <| Fintype.sum_equiv (.piComm _) _ _ fun _ => Fintype.sum_equiv (.piComm _) _ _ fun _ => prod_comm.trans <| prod_congr rfl fun _ _ => prod_congr rfl fun _ _ => h ..

def flop (b : Ten H K) : Ten K H := fun l i k j => b k j l i

theorem op_flop_pow : op L 1 (flop b) ^ n = op L 1 (beam n b) := by
  induction' n with n ih; ext; /-> i✝ j✝ : Fin L → H  ⊢ (op L 1 (flop b) ^ 0) i✝ j✝ = op L 1 (beam 0 b) i✝ j✝ -/ simp [op, cyc_unique, beam_zero, one_apply, prod_ite_zero, funext_iff]
  --> ih : op L 1 (flop b) ^ n = op L 1 (beam n b)  ⊢ op L 1 (flop b) ^ (n + 1) = op L 1 (beam (n + 1) b)
  rw [pow_succ', ih, op_mul]; ext; /-> i✝ j✝ : Fin L → H  ⊢ op L (tp 1 1) (stack (flop b) (beam n b)) i✝ j✝ = op L 1 (beam (n + 1) b) i✝ j✝ -/ simp [op, ← cyc_equiv (@Fin.consEquiv n fun _ => K), stack, beam_succ, flop]

def pow1 (n) (o : K → K → ℝ) : Matrix (Fin n → K) (Fin n → K) ℝ := of fun s t => ∏ x, o (s x) (t x)

theorem pow1_beam (o s t k j) : ∑ u, pow1 n o s u * beam n b u t k j = beam n (fun k j l i => ∑ u, o l u * b k j u i) s t k j := by
  induction' n with n ih generalizing k; /-> s t : Fin 0 → K  ⊢ ∑ u, pow1 0 o s u * beam 0 b u t k j = beam 0 (fun k j l i => ∑ u, o l u * b k j u i) s t k j -/ simp [beam_zero, pow1]
  --> ih : ∀ (s t : Fin n → K) (k : H), ∑ u, pow1 n o s u * beam n b u t k j = beam n (fun k j l i => ∑ u, o l u * b k j u i) s t k j
  --> s t : Fin (n + 1) → K  ⊢ ∑ u, pow1 (n + 1) o s u * beam (n + 1) b u t k j = beam (n + 1) … s t k j
  simp only [beam_succ, ← ih, sum_mul, sum_fin_cons]; simp [pow1, Fin.prod_univ_succ, mul_sum]; sums 2 0 0; /-> x✝⁴ : x✝⁵ ∈ univ;  x✝³ : K;  x✝² : x✝³ ∈ univ;  x✝ : x✝¹ ∈ univ  ⊢ (o (s 0) x✝³ * ∏ x, o (s x.succ) (x✝¹ x)) * (b k x✝⁵ x✝³ (t 0) * beam n b (fun x => x✝¹ x) (fun x => t x.succ) x✝⁵ j) = o (s 0) x✝³ * b k x✝⁵ x✝³ (t 0) * ((∏ x, o (s x.succ) (x✝¹ x)) * beam n b x✝¹ (fun x => t x.succ) x✝⁵ j) -/ ring

theorem pow1_op (h : flop a = a) (o) : pow1 L o * op L 1 a ^ c = op L 1 fun k j l i => ∑ u, o l u * beam c a k j u i := by
  nth_rw 1 [← h, op_flop_pow]; ext; /-> i✝ j✝ : Fin L → K  ⊢ (pow1 L o * op L 1 (beam c a)) i✝ j✝ = op L 1 (fun k j l i => ∑ u, o l u * beam c a k j u i) i✝ j✝ -/ simp [op, mul_apply, pow1, cyc_smul, cyc_sum]

def pm (f : K → K) := (1 : Matrix K K ℝ).submatrix f id

theorem pm_mul (M : Matrix K K ℝ) : pm f * M = M.submatrix f id := one_submatrix_mul f 1 M

theorem trace_pm_le {T : Matrix K K ℝ} (hf : f.Bijective) (h : Tᵀ = T) (hn : Ev n) : |(pm f * T ^ n).trace| ≤ (T ^ n).trace := by
  obtain ⟨m, rfl⟩ := hn.even
  --> m : ℕ;  hn : Ev (m + m)  ⊢ |(pm f * T ^ (m + m)).trace| ≤ (T ^ (m + m)).trace
  rw [pm_mul, show T ^ (m + m) = T ^ m * (T ^ m)ᵀ by rw [transpose_pow, h, pow_add]]; generalize T ^ m = Y
  --> Y : Matrix K K ℝ  ⊢ |((Y * Yᵀ).submatrix f id).trace| ≤ (Y * Yᵀ).trace
  rw [← add_self_div_two (Y * Yᵀ).trace]; nth_rw 2 [trace]; rw [← hf.sum_comp]
  --> ⊢ |((Y * Yᵀ).submatrix f id).trace| ≤ (∑ i, (Y * Yᵀ).diag (f i) + (Y * Yᵀ).trace) / 2
  simp only [trace, Matrix.diag, submatrix_apply, id, mul_apply, transpose_apply, ← sum_add_distrib, sum_div]; grw [abs_sum_le_sum_abs]; gcongr with i; grw [abs_sum_le_sum_abs]; gcongr with j
  --> i : K;  a✝¹ : i ∈ univ;  j : K;  a✝ : j ∈ univ
  --> ⊢ |Y (f i) j * Y i j| ≤ (Y (f i) j * Y (f i) j + Y i j * Y i j) / 2
  exact abs_le.2 ⟨by linarith only [sq_nonneg (Y i j + Y (f i) j)], by linarith only [sq_nonneg (Y i j - Y (f i) j)]⟩

def helix (τ : Perm (Fin L)) (b : Ten H K) := ∑ s, op L 1 b (s ∘ τ) s

theorem helix_flop : helix (@prev k) (flop b) = helix (@prev k) b := by simp only [helix, op, tw_one]; /-> ⊢ ∑ x, of (fun s s' => cyc fun t k j => 1 * flop b k j (s t) (s' t)) (x ∘ ⇑prev) x = ∑ x, of (fun s s' => cyc fun t k j => 1 * b k j (s t) (s' t)) (x ∘ ⇑prev) x -/ exact sum_comm

theorem helix_eq (hk : k ≠ 0) : helix (@prev k) b = ((of fun u v : H × K => b u.1 v.1 u.2 v.2) ^ k).trace := by
  rw [← cyc_const hk, cyc, ← (Equiv.arrowProdEquivProdArrow ..).symm.sum_comp, Fintype.sum_prod_type_right]; /-> ⊢ helix prev b = ∑ y, ∑ x, ∏ t, b ((Equiv.arrowProdEquivProdArrow (Fin k) (fun i => H) fun i => K).symm (x, y) (prev t)).1 ((Equiv.arrowProdEquivProdArrow (Fin k) (fun i => H) fun i => K).symm (x, y) t).1 ((Equiv.arrowProdEquivProdArrow (Fin k) (fun i => H) fun i => K).symm (x, y) (prev t)).2 ((Equiv.arrowProdEquivProdArrow (Fin k) (fun i => H) fun i => K).symm (x, y) t).2 -/ simp [helix, op, cyc]

theorem prev_pow_eq {x y : Fin L} : (prev ^ n) x = y ↔ x = (y + n) % L := by
  induction' n with n ih generalizing y; /-> ⊢ (prev ^ 0) x = y ↔ ↑x = (↑y + 0) % L -/ simp [Nat.mod_eq_of_lt, Fin.ext_iff]
  --> ih : ∀ {y : Fin L}, (prev ^ n) x = y ↔ ↑x = (↑y + n) % L
  --> ⊢ (prev ^ (n + 1)) x = y ↔ ↑x = (↑y + (n + 1)) % L
  cases L; /-> x : Fin 0;  ih : ∀ {y : Fin 0}, (prev ^ n) x = y ↔ ↑x = (↑y + n) % 0;  y : Fin 0  ⊢ (prev ^ (n + 1)) x = y ↔ ↑x = (↑y + (n + 1)) % 0 -/ exact x.elim0
  --> x : Fin (n✝ + 1);  ih : ∀ {y : Fin (n✝ + 1)}, (prev ^ n) x = y ↔ ↑x = (↑y + n) % (n✝ + 1)
  --> y : Fin (n✝ + 1)  ⊢ (prev ^ (n + 1)) x = y ↔ ↑x = (↑y + (n + 1)) % (n✝ + 1)
  rw [pow_succ', Equiv.Perm.mul_apply, ← Equiv.eq_symm_apply, ih]; /-> ⊢ ↑x = (↑((Equiv.symm prev) y) + n) % (n✝ + 1) ↔ ↑x = (↑y + (n + 1)) % (n✝ + 1) -/ simp [prev, Fin.val_add, add_assoc, add_comm 1]

theorem helix_pow (hk : k ≠ 0) (hn : n ≠ 0) : helix (@prev (k * n) ^ n) b = helix (@prev k) (beam n b) := by
  rw [eq_comm, ← helix_flop, helix, ← ((finProdFinEquiv.symm.arrowCongr (.refl K)).trans (.curry ..)).sum_comp]; sums 0
  --> x✝¹ : Fin (k * n) → K;  x✝ : x✝¹ ∈ univ
  --> ⊢ op k 1 (flop (beam n b)) (((finProdFinEquiv.symm.arrowCongr (Equiv.refl K)).trans (Equiv.curry (Fin k) (Fin n) K)) x✝¹ ∘ ⇑prev) (((finProdFinEquiv.symm.arrowCongr (Equiv.refl K)).trans (Equiv.curry (Fin k) (Fin n) K)) x✝¹) = op (k * n) 1 b (x✝¹ ∘ ⇑(prev ^ n)) x✝¹
  simp only [op, of_apply, tw_one, one_mul, cyc_trace hk, cyc_trace (mul_ne_zero hk hn), List.ofFn_mul, List.prod_flatten, List.map_ofFn, flop, beam, comp_def]
  --> ⊢ (List.ofFn fun t => of fun k_1 j => (List.ofFn fun x => of fun x1 x2 => b x1 x2 (… x✝¹ (prev t) x) (… x✝¹ t x)).prod k_1 j).prod.trace = (List.ofFn fun x => (List.ofFn fun j => of fun k_1 j_1 => b k_1 j_1 (x✝¹ ((prev ^ n) ⟨↑x * n + ↑j, ⋯⟩)) (x✝¹ ⟨↑x * n + ↑j, ⋯⟩)).prod).prod.trace
  congr! 4 with m; refine congr((List.ofFn $(funext fun x => ?_)).prod)
  --> m : Fin k;  x : Fin n
  --> ⊢ (of fun x1 x2 => b x1 x2 (… x✝¹ (prev m) x) (… x✝¹ m x)) = of fun k_1 j => b k_1 j (x✝¹ ((prev ^ n) ⟨↑m * n + ↑x, ⋯⟩)) (x✝¹ ⟨↑m * n + ↑x, ⋯⟩)
  simp only [Equiv.trans_apply, Equiv.curry_apply, curry, Equiv.arrowCongr_apply, comp_def, Equiv.refl_apply]; congr! 5; swap; ext; simp; /-> x✝² : x✝³ ∈ univ;  x✝¹ x✝ : H  ⊢ ↑x + n * ↑m = ↑m * n + ↑x -/ ring
  --> x✝² : x✝³ ∈ univ;  x✝¹ x✝ : H  ⊢ finProdFinEquiv.symm.symm (prev m, x) = (prev ^ n) ⟨↑m * n + ↑x, ⋯⟩
  rw [eq_comm, prev_pow_eq]; have e := (@prev_pow_eq 1 _ m (prev m)).1 rfl; generalize prev m = j at e
  --> j : Fin k;  e : ↑m = (↑j + 1) % k
  --> ⊢ ↑⟨↑m * n + ↑x, ⋯⟩ = (↑(finProdFinEquiv.symm.symm (j, x)) + n) % (k * n)
  simp [e, add_assoc, ← mul_add_one, mul_comm k, Nat.mod_mul, Nat.add_mul_div_left, Nat.pos_of_ne_zero hn, Nat.div_eq_of_lt, Nat.mod_eq_of_lt]; /-> ⊢ (↑j + 1) % k * n + ↑x = ↑x + n * ((↑j + 1) % k) -/ ring

theorem pow_twist {G} [Group G] [MulAction G K] {f : G} (hf : f ^ k = 1) (hk : Ev k) (p : K → ℝ) (hp : ∀ u, p u * p u = 1) {M N : Matrix K K ℝ}
    (h : ∀ u v, M (f • u) (f • v) = M u v ∧ N u v = p u * M (f • u) v) (e : ∀ u v, N u v * p v = N u v * p u) : M ^ k = N ^ k := by
  have i (k : ℕ) (u v) : M (f ^ k • u) (f ^ k • v) = M u v := by induction k <;> simp [pow_succ', mul_smul, *]
  have (k : ℕ) (u v) : (N ^ k) u v = p u ^ k * (M ^ k) (f ^ k • u) v := by
    induction' k with k ih generalizing u; /-> hf : f ^ k = 1;  hk : Ev k  ⊢ (N ^ 0) u v = p u ^ 0 * (M ^ 0) (f ^ 0 • u) v -/ simp
    --> ih : ∀ (u : K), (N ^ k) u v = p u ^ k * (M ^ k) (f ^ k • u) v
    --> ⊢ (N ^ (k + 1)) u v = p u ^ (k + 1) * (M ^ (k + 1)) (f ^ (k + 1) • u) v
    simp only [pow_succ' M, pow_succ' N, mul_apply, ih, mul_sum]; rw [eq_comm, ← (MulAction.bijective (f ^ k)).sum_comp]; congr! 1 with w
    --> w : K;  a✝ : w ∈ univ
    --> ⊢ p u ^ (k + 1) * (M (f ^ (k + 1) • u) (f ^ k • w) * (M ^ k) (f ^ k • w) v) = N u w * (p w ^ k * (M ^ k) (f ^ k • w) v)
    rw [pow_succ f, mul_smul, i]; have := (h u w).2; have := mul_eq_mul_left_iff.1 (e u w); /-> this✝ : N u w = p u * M (f • u) w;  this : p w = p u ∨ N u w = 0  ⊢ p u ^ (k + 1) * (M (f • u) w * (M ^ k) (f ^ k • w) v) = N u w * (p w ^ k * (M ^ k) (f ^ k • w) v) -/ grind only
  ext; obtain ⟨m, rfl⟩ := hk.even; rw [this, hf, pow_add (p _), ← mul_pow, hp]; /-> i✝ j✝ : K;  m : ℕ;  hf : f ^ (m + m) = 1;  hk : Ev (m + m)  ⊢ (M ^ (m + m)) i✝ j✝ = 1 ^ m * (M ^ (m + m)) (1 • i✝) j✝ -/ simp

def skew (a : Ten K K) (o) (k n c : ℕ) := ∑ s, (pow1 (k * n) o * op (k * n) 1 a ^ c :) (s ∘ ⇑(prev ^ n)) s

theorem skew_swap (ha : Sym4 p a) (f : Perm K) (hf : f ^ k = 1) (h : ∀ k j l i, a (f k) (f j) (f l) (f i) = a k j l i) (hp : ∀ k, p (f k) = p k) (hk : Ev k) (hn : n ≠ 0) (hc : c ≠ 0) :
    skew a (diagonal p ∘ f) k n c = skew a (diagonal p ∘ f.symm) k c n := by
  have e {n} (hn : n ≠ 0) (o c) : skew a o k n c = _ := .trans (by rw [skew, pow1_op (by ext; apply ha.sw)]; rfl) (helix_pow hk.2 hn)
  --> e : ∀ {n : ℕ}, n ≠ 0 → ∀ (o : K → K → ℝ) (c : ℕ), skew a o k n c = helix prev (beam n fun k j l i => ∑ u, o l u * beam c a k j u i)
  have i := beam_inv (n := c) (f.bijective.comp_left (α := Fin n)) (beam_inv f.bijective h)
  --> i : ∀ (s t : Fin c → K) (k j : Fin n → K), beam c (beam n a) (⇑f ∘ s) (⇑f ∘ t) (⇑f ∘ k) (⇑f ∘ j) = beam c (beam n a) s t k j
  have s {n} (s : Fin n → K) : (∏ x, p (s x)) * ∏ x, p (s x) = 1 := by simp [← prod_mul_distrib, ha.pp]
  have hq (k) : p (f.symm k) = p k := by rw [← hp]; /-> ⊢ p (f ((Equiv.symm f) k)) = p k -/ simp
  rw [e hn, e hc, eq_comm, ← helix_flop, helix_eq hk.2, helix_eq hk.2]; simp only [flop, ← pow1_beam]
  --> ⊢ ((of fun u v => ∑ u_1, pow1 c (diagonal p ∘ ⇑(Equiv.symm f)) u.2 u_1 * beam c (beam n a) u_1 v.2 u.1 v.1) ^ k).trace = ((of fun u v => ∑ u_1, pow1 n (diagonal p ∘ ⇑f) u.1 u_1 * beam n (beam c a) u_1 v.1 u.2 v.2) ^ k).trace
  simp [pow1, diagonal_apply, prod_ite_zero, ← funext_iff, hp, hq, beam_beam ha.sw hc hn]
  --> ⊢ ((of fun u v => (∏ i, p (u.2 i)) * beam c (beam n a) (fun x => (Equiv.symm f) (u.2 x)) v.2 u.1 v.1) ^ k).trace = ((of fun u v => (∏ i, p (u.1 i)) * beam c (beam n a) u.2 v.2 (fun x => f (u.1 x)) v.1) ^ k).trace
  refine congrArg _ (pow_twist hf hk (fun u => (∏ x, p (u.1 x)) * ∏ x, p (u.2 x)) (fun u => by rw [mul_mul_mul_comm, s, s, mul_one]) (fun u v => ⟨?_, ?_⟩) fun u v => ?_)
  --> u v : (Fin n → K) × (Fin c → K)
  --> ⊢ of (fun u v => …) (f • u) (f • v) = of (fun u v => (∏ i, p (u.2 i)) * beam c (beam n a) (fun x => (Equiv.symm f) (u.2 x)) v.2 u.1 v.1) u v
  · rw [eq_comm, of_apply, ← i]; /-> ⊢ (∏ i, p (u.2 i)) * beam c (beam n a) (⇑f ∘ fun x => (Equiv.symm f) (u.2 x)) (⇑f ∘ v.2) (⇑f ∘ u.1) (⇑f ∘ v.1) = … -/ simp [hp, comp_def, Pi.smul_def]
  --> u v : (Fin n → K) × (Fin c → K)
  --> ⊢ of (fun u v => …) u v = ((∏ x, p (u.1 x)) * ∏ x, p (u.2 x)) * of (fun u v => (∏ i, p (u.2 i)) * beam c (beam n a) (fun x => (Equiv.symm f) (u.2 x)) v.2 u.1 v.1) (f • u) v
  · simp [hp, Pi.smul_def, ← mul_assoc, mul_assoc _ (∏ x, p (u.2 x)) (∏ x, p (u.2 x)), s]
  --> u v : (Fin n → K) × (Fin c → K)
  --> ⊢ of (fun u v => …) u v * ((∏ x, p (v.1 x)) * ∏ x, p (v.2 x)) = of (fun u v => (∏ i, p (u.1 i)) * beam c (beam n a) u.2 v.2 (fun x => f (u.1 x)) v.1) u v * ((∏ x, p (u.1 x)) * ∏ x, p (u.2 x))
  · have := beam_par s (beam_par ha.pp ha.par) u.2 v.2 (f ∘ u.1) v.1; have := s u.1; have := s v.2; simp only [hp, comp_def, of_apply] at *; grind only

theorem skew_le (ha : Sym4 p a) (hk : k ≠ 0) (hn : Ev n) (o) : |skew a o k n c| ≤ ((pow1 n o * op n 1 a ^ c) ^ k).trace := by
  simp only [skew, pow1_op (a := a) (by ext; apply ha.sw)]; rw [← helix, helix_pow hk hn.2, helix, ← op_flop_pow]
  --> ⊢ |∑ s, (op k 1 (flop fun k j l i => ∑ u, o l u * beam c a k j u i) ^ n) (s ∘ ⇑prev) s| ≤ ((op n 1 fun k j l i => ∑ u, o l u * beam c a k j u i) ^ k).trace
  refine le_trans (by rw [pm_mul]; rfl) ((trace_pm_le (K := Fin k → Fin c → K) prev.bijective.comp_right ?_ hn).trans ?_)
  --> ⊢ (op k 1 …)ᵀ = op k 1 (flop …)
  · ext u v; /-> u v : Fin k → Fin c → K  ⊢ … u v = op k 1 … u v -/ simp only [op, flop, beam, transpose_apply, of_apply, ha.ud _ _ (u _ _)]
  --> ⊢ ….trace ≤ …
  · exact ((cyc_const hn.2 _).symm.trans (.trans (by simpa [op] using! Z2_swap _) (cyc_const hk _))).le

variable {w : ℝ} {ρ ρ' : Perm (Fin L)} {τ τ' : Perm (Fin n)}

theorem cyc_turn (h : Commute ρ prev) (M : Fin L → K → K → ℝ) : cyc (fun x => M (ρ x)) = cyc M :=
  .symm <| Fintype.sum_bijective _ ρ.bijective.comp_right _ _ fun _ => .symm <| Fintype.prod_equiv ρ _ _ fun _ => by simp only [comp_def, ← Equiv.Perm.mul_apply, h.eq]

theorem Z2_turn (h : Commute ρ prev) (k : Commute τ prev) (A : _ → _ → Ten K K) : Z2 (fun x y => A (ρ x) (τ y)) = Z2 A := by
  refine (cyc_equiv (.ofBijective _ ρ.bijective.comp_right) _).symm.trans (.trans ?_ (cyc_turn k _))
  --> ⊢ (cyc fun t a b => cyc fun x k j => (fun x y => A (ρ x) (τ y)) x t k j ((Equiv.ofBijective (fun g => g ∘ ⇑ρ) ⋯) a x) ((Equiv.ofBijective (fun g => g ∘ ⇑ρ) ⋯) b x)) = cyc fun x s s' => cyc fun x_1 k j => A x_1 (τ x) k j (s x_1) (s' x_1)
  congr! 4; /-> x✝² : Fin n;  x✝¹ x✝ : Fin L → K  ⊢ (cyc fun x k j => (fun x y => A (ρ x) (τ y)) x x✝² k j (… x✝¹ x) (… x✝ x)) = cyc fun x k j => A x (τ x✝²) k j (x✝¹ x) (x✝ x) -/ exact .trans (by rfl) (cyc_turn h _)

def hoop (w : ℝ) (L) : Ten (Fin L → Bit) (Fin L → Bit) := fun l i s t => cyc fun x k j => Wt w (s x) (t x) k j (l x) (i x)

theorem sym_hoop {q} (h : q = 1 ∨ q = sg) : Sym4 (fun s => ∏ x, q (s x)) (hoop w L) := by
  have e (k) : q k * q k = 1 := by rcases h with rfl | rfl <;> simp [sg_sq]
  refine ⟨⟨?_, ?_, ?_, ?_, fun k j l i => ?a⟩, ?_⟩
  case a =>
    --> k j l i : Fin L → Bit
    --> ⊢ ((∏ x, q (l x)) * ∏ x, q (i x)) * hoop w L k j l i = ((∏ x, q (k x)) * ∏ x, q (j x)) * hoop w L k j l i
    simp only [hoop, ← prod_mul_distrib, cyc_smul]; rw [← cyc_sign e]; congr! 4 with x u v
    --> x : Fin L;  u v : Bit
    --> ⊢ q u * q v * (q (l x) * q (i x) * Wt w (l x) (i x) u v (k x) (j x)) = q (k x) * q (j x) * Wt w (l x) (i x) u v (k x) (j x)
    rcases h with rfl | rfl; simp; /-> e : ∀ (k : Bit), sg k * sg k = 1  ⊢ sg u * sg v * (sg (l x) * sg (i x) * Wt w (l x) (i x) u v (k x) (j x)) = sg (k x) * sg (j x) * Wt w (l x) (i x) u v (k x) (j x) -/ linear_combination -Wt_par w (l x) (i x) u v (k x) (j x)
  --> ⊢ ∀ (k : Fin L → Bit), (∏ x, q (k x)) * ∏ x, q (k x) = 1
  iterate 2 simp [← prod_mul_distrib, e]
  --> ⊢ ∀ (k j l i : Fin L → Bit), hoop w L k j l i = hoop w L j k l i
  all_goals intros; unfold hoop Wt site Nv; congr! 5; ring

def slide (ρ : Perm (Fin L)) (τ : Perm (Fin n)) := pm fun (s : _ → _ → Bit) y x => s (τ y) (ρ x)

theorem slide_one : @slide n L 1 1 = 1 := rfl

theorem slide_mul : slide ρ τ * slide ρ' τ' = slide (ρ * ρ') (τ * τ') := pm_mul _

theorem slide_transpose : (slide ρ τ)ᵀ = slide ρ⁻¹ τ⁻¹ := by ext; /-> i✝ j✝ : Fin n → Fin L → Bit  ⊢ (slide ρ τ)ᵀ i✝ j✝ = slide ρ⁻¹ τ⁻¹ i✝ j✝ -/ exact if_congr (by constructor <;> rintro rfl <;> simp) rfl rfl

def Central (w) (S : Matrix (Fin n → Fin L → Bit) _ ℝ) := Commute S (Tw w L n) ∧ ∀ g, Commute (pow2 L n g) S

theorem central (h : Commute ρ prev) (k : Commute τ prev) (w) : Central w (slide ρ τ) := by
  have (M) (h : (slide ρ τ * (slide ρ τ * M)ᵀ)ᵀ = M) : Commute (slide ρ τ) M := .trans (by simp [mul_assoc, slide_transpose, slide_mul, slide_one]) congr($h * _)
  refine ⟨this _ ?_, fun g => .symm (this _ ?_)⟩ <;> simp only [slide, pm_mul] <;> ext s t
  --> s t : Fin n → Fin L → Bit
  --> ⊢ (((Tw w L n).submatrix (fun s y x => s (τ y) (ρ x)) id)ᵀ.submatrix (fun s y x => s (τ y) (ρ x)) id)ᵀ s t = Tw w L n s t
  · simpa [Tw, op2] using! Z2_turn h k fun x y => Wt w (s y x) (t y x)
  --> g : Matrix Bit Bit ℝ;  s t : Fin n → Fin L → Bit
  --> ⊢ ((((pow2 L n) g).submatrix (fun s y x => s (τ y) (ρ x)) id)ᵀ.submatrix (fun s y x => s (τ y) (ρ x)) id)ᵀ s t = (pow2 L n) g s t
  · exact Fintype.prod_equiv τ _ _ fun _ => Fintype.prod_equiv ρ _ _ fun _ => rfl

def avg (M : Matrix (Fin n → Fin L → Bit) _ ℝ) := ((M.trace + 2 * (pow2 L n rot * M).trace) / 3 + (pow2 L n (diagonal sg) * M).trace) / 2

theorem exists_proj (w) {y} (hy : y ᵥ* pow2 L n (diagonal sg) = y) : ∃ P, ∀ {S}, Central w S → ∀ c : ℕ, let V := S * Tw w L n ^ c
    Sector V P ∧ (P * V).trace = avg V ∧ y ⬝ᵥ (P * V) *ᵥ y = (y ⬝ᵥ V *ᵥ y + 2 * y ⬝ᵥ (pow2 L n rot * V) *ᵥ y) / 3 := by
  have s := sym_S3 w L n; obtain ⟨P, e, k⟩ := s.proj hy
  --> s : SymS3 (Tw w L n) ((pow2 L n) (diagonal sg)) ((pow2 L n) rot)
  --> P : Matrix (Fin n → Fin L → Bit) (Fin n → Fin L → Bit) ℝ;  e : Commute ((pow2 L n) (diagonal sg)) P
  --> k : ∀ (V : Matrix (Fin n → Fin L → Bit) (Fin n → Fin L → Bit) ℝ), Commute ((pow2 L n) (diagonal sg)) V → Commute ((pow2 L n) rot) V → Sector V P ∧ (P * V).trace = (V.trace + 2 * ((pow2 L n) rot * V).trace) / 3 ∧ ((pow2 L n) (diagonal sg) * P * V).trace = ((pow2 L n) (diagonal sg) * V).trace ∧ y ⬝ᵥ (P * V) *ᵥ y = (y ⬝ᵥ V *ᵥ y + 2 * y ⬝ᵥ ((pow2 L n) rot * V) *ᵥ y) / 3
  refine ⟨(2⁻¹ : ℝ) • (1 + (1 : ℝ) • pow2 L n (diagonal sg)) * P, fun h c => ?_⟩
  --> h : Central w S✝;  c : ℕ
  --> ⊢ let V := S✝ * Tw w L n ^ c; Sector V (2⁻¹ • (1 + 1 • (pow2 L n) (diagonal sg)) * P) ∧ (2⁻¹ • (1 + 1 • (pow2 L n) (diagonal sg)) * P * V).trace = avg V ∧ y ⬝ᵥ (2⁻¹ • (1 + 1 • (pow2 L n) (diagonal sg)) * P * V) *ᵥ y = …
  intro V; have g := (h.2 _).mul_right (s.h3.pow_right c); replace k := k V g ((h.2 _).mul_right (s.u3.pow_right c))
  --> V : Matrix (Fin n → Fin L → Bit) (Fin n → Fin L → Bit) ℝ
  --> g : Commute ((pow2 L n) (diagonal sg)) (S✝ * Tw w L n ^ c)
  --> k : Sector V P ∧ (P * V).trace = (V.trace + 2 * ((pow2 L n) rot * V).trace) / 3 ∧ ((pow2 L n) (diagonal sg) * P * V).trace = ((pow2 L n) (diagonal sg) * V).trace ∧ y ⬝ᵥ (P * V) *ᵥ y = (y ⬝ᵥ V *ᵥ y + 2 * y ⬝ᵥ ((pow2 L n) rot * V) *ᵥ y) / 3
  --> ⊢ Sector V (2⁻¹ • (1 + 1 • (pow2 L n) (diagonal sg)) * P) ∧ (2⁻¹ • (1 + 1 • (pow2 L n) (diagonal sg)) * P * V).trace = avg V ∧ y ⬝ᵥ (2⁻¹ • (1 + 1 • (pow2 L n) (diagonal sg)) * P * V) *ᵥ y = (y ⬝ᵥ V *ᵥ y + 2 * y ⬝ᵥ ((pow2 L n) rot * V) *ᵥ y) / 3
  refine ⟨(sector_invol s.h1 s.h2 g (mul_one 1)).mul k.1 (((Commute.one_left P).add_left (e.smul_left _)).smul_left _), ?_, ?_⟩
  --> ⊢ (2⁻¹ • (1 + 1 • (pow2 L n) (diagonal sg)) * P * V).trace = avg V
  · simp [add_mul, k, avg]; /-> ⊢ 2⁻¹ * ((V.trace + 2 * ((pow2 L n) rot * V).trace) / 3) + 2⁻¹ * ((pow2 L n) (diagonal sg) * V).trace = ((V.trace + 2 * ((pow2 L n) rot * V).trace) / 3 + ((pow2 L n) (diagonal sg) * V).trace) / 2 -/ ring
  --> ⊢ y ⬝ᵥ (2⁻¹ • (1 + 1 • (pow2 L n) (diagonal sg)) * P * V) *ᵥ y = (y ⬝ᵥ V *ᵥ y + 2 * y ⬝ᵥ ((pow2 L n) rot * V) *ᵥ y) / 3
  · rw [← k.2.2.2, mul_assoc, ← mulVec_mulVec, dotProduct_mulVec]; congr 1; simp [vecMul_smul, vecMul_add, hy]; /-> ⊢ 2⁻¹ • y + 2⁻¹ • y = y -/ module

theorem avg_slide (h : Commute ρ prev) (k : Commute τ prev) (w) (hc : Ev c) :
    avg (slide ρ τ * Tw w L n ^ c) ≤ avg (Tw w L n ^ c) ∧ avg (slide ρ⁻¹ τ⁻¹ * Tw w L n ^ c) = avg (slide ρ τ * Tw w L n ^ c) := by
  obtain ⟨P, e⟩ := @exists_proj n L w 0 (by simp)
  --> P : Matrix (Fin n → Fin L → Bit) (Fin n → Fin L → Bit) ℝ
  --> e : ∀ {S : Matrix (Fin n → Fin L → Bit) (Fin n → Fin L → Bit) ℝ}, Central w S → ∀ (c : ℕ), have V := S * Tw w L n ^ c; Sector V P ∧ (P * V).trace = avg V ∧ 0 ⬝ᵥ (P * V) *ᵥ 0 = (0 ⬝ᵥ V *ᵥ 0 + 2 * 0 ⬝ᵥ ((pow2 L n) rot * V) *ᵥ 0) / 3
  have i := @e 1 (by simp [Central]); have t := (i 1).1; have z := central h k w; have s := (e z 0).1.comm; simp at i t s
  --> z : Central w (slide ρ τ)
  --> i : ∀ (c : ℕ), Sector (Tw w L n ^ c) P ∧ (P * Tw w L n ^ c).trace = avg (Tw w L n ^ c)
  --> t : Sector (Tw w L n) P;  s : Commute P (slide ρ τ)
  rw [← (i c).2, ← (e z c).2.1, ← (e (central h.inv_left k.inv_left w) c).2.1]; constructor
  --> ⊢ (P * (slide ρ τ * Tw w L n ^ c)).trace ≤ (P * Tw w L n ^ c).trace
  · rw [s.left_comm, ← t.pow hc.2]
    --> ⊢ (slide ρ τ * (P * Tw w L n) ^ c).trace ≤ ((P * Tw w L n) ^ c).trace
    exact le_of_abs_le (trace_pm_le (ρ.bijective.comp_right.comp_left.comp τ.bijective.comp_right) (by rw [transpose_mul, Tw_symm, t.symm, t.comm.eq]) hc)
  --> ⊢ (P * (slide ρ⁻¹ τ⁻¹ * Tw w L n ^ c)).trace = (P * (slide ρ τ * Tw w L n ^ c)).trace
  · rw [← trace_transpose_mul, t.symm, transpose_mul, transpose_pow, Tw_symm, slide_transpose, (z.1.pow_right c).eq]; /-> ⊢ (P * (Tw w L n ^ c * slide ρ⁻¹⁻¹ τ⁻¹⁻¹)).trace = (P * (Tw w L n ^ c * slide ρ τ)).trace -/ rfl

theorem avg_comm : avg (slide ρ ρ' * Tw w L L ^ c) = avg (slide ρ' ρ * Tw w L L ^ c) := by
  let e := reindexAlgEquiv ℝ ℝ (Equiv.piComm fun _ _ : Fin L => Bit)
  have a : e (Tw w L L) = Tw w L L := by rw [Tw_eq]; ext; /-> i✝ j✝ : Fin L → Fin L → Bit  ⊢ e (of (LP (fun x x_1 x_2 => w) (fun x => Nv) (fun x => Nv) Nv)) i✝ j✝ = of (LP (fun x x_1 x_2 => w) (fun x => Nv) (fun x => Nv) Nv) i✝ j✝ -/ exact (LP_swap ..).symm
  have b (g) : e (pow2 L L g) = pow2 L L g := by ext; rw [pow2_apply, prod_comm]; /-> i✝ j✝ : Fin L → Fin L → Bit  ⊢ e ((pow2 L L) g) i✝ j✝ = ∏ y, ∏ x, g (i✝ x y) (j✝ x y) -/ rfl
  have s : e (slide ρ' ρ) = slide ρ ρ' := by ext; /-> i✝ j✝ : Fin L → Fin L → Bit  ⊢ e (slide ρ' ρ) i✝ j✝ = slide ρ ρ' i✝ j✝ -/ exact if_congr (by simpa [funext_iff] using forall_comm) rfl rfl
  have t (M) : (e M).trace = M.trace := Fintype.sum_equiv (.piComm _) _ _ fun _ => rfl
  rw [eq_comm, avg, ← t, ← t (pow2 L L rot * _), ← t (pow2 L L _ * _)]; /-> ⊢ (((e (slide ρ' ρ * Tw w L L ^ c)).trace + 2 * (e ((pow2 L L) rot * (slide ρ' ρ * Tw w L L ^ c))).trace) / 3 + (e ((pow2 L L) (diagonal sg) * (slide ρ' ρ * Tw w L L ^ c))).trace) / 2 = avg (slide ρ ρ' * Tw w L L ^ c) -/ simp only [map_mul, map_pow, a, b, s, avg]

theorem avg_le (h : Commute ρ prev) (hρ : ρ ^ k = 1) (hk : k = 2 ∨ k = 4) (hn : Ev n) (hc : Ev c) {M} (hM : M = k * n) :
    avg (slide ρ (prev ^ n) * Tw w L M ^ c) ≤ avg (Tw w L (k * c) ^ n) + (Zg w rot L n (k * c) + Zg w rot L c M) / 3 := by
  subst hM; have ek : Ev k := by omega
  --> ⊢ avg (slide ρ (prev ^ n) * Tw w L (k * n) ^ c) ≤ avg (Tw w L (k * c) ^ n) + (Zg w rot L n (k * c) + Zg w rot L c (k * n)) / 3
  have t (n) : op n 1 (hoop w L) = Tw w L n := by simp [op, Tw, op2, Z2, hoop]
  have e {ρ} (h : Commute ρ prev) (n c g) : (pow2 L _ g * (slide ρ (prev ^ n) * Tw w L (k * n) ^ c)).trace = skew (hoop w L) (pow1 L g ∘ (· ∘ ρ)) k n c := by
    rw [((central h (.pow_self ..) w).2 g).left_comm, slide, pm_mul, skew, t]; /-> ⊢ (((pow2 L (k * n)) g * Tw w L (k * n) ^ c).submatrix (fun s y x => s ((prev ^ n) y) (ρ x)) id).trace = ∑ s, (pow1 (k * n) (pow1 L g ∘ fun x => x ∘ ⇑ρ) * Tw w L (k * n) ^ c) (s ∘ ⇑(prev ^ n)) s -/ rfl
  --> e : ∀ {ρ : Perm (Fin L)}, Commute ρ prev → ∀ (n c : ℕ) (g : Bit → Bit → ℝ), ((pow2 L (k * n)) g * (slide ρ (prev ^ n) * Tw w L (k * n) ^ c)).trace = skew (hoop w L) (pow1 L g ∘ fun x => x ∘ ⇑ρ) k n c
  let f : Perm _ := ρ.symm.arrowCongr (.refl Bit)
  have s {q} (hq : q = 1 ∨ q = sg) := skew_swap (sym_hoop hq) f (by
    --> q : Bit → ℝ;  hq : q = 1 ∨ q = sg  ⊢ f ^ k = 1
    have (k : ℕ) (s) : (f ^ k) s = s ∘ ⇑(ρ ^ k) := by induction' k with k e; rfl; rw [pow_succ', Equiv.Perm.mul_apply, e]; /-> e : (f ^ k) s = s ∘ ⇑(ρ ^ k)  ⊢ f (s ∘ ⇑(ρ ^ k)) = s ∘ ⇑(ρ ^ (k + 1)) -/ rfl
    ext : 1; simp [this, hρ]) (fun k j l i => cyc_turn h fun x u v => Wt w (l x) (i x) u v (k x) (j x)) (fun k => Equiv.prod_comp ρ (q ∘ k)) ek hn.2 hc.2
  --> s : ∀ {q : Bit → ℝ}, q = 1 ∨ q = sg → skew (hoop w L) ((diagonal fun s => ∏ x, q (s x)) ∘ ⇑f) k n c = skew (hoop w L) ((diagonal fun s => ∏ x, q (s x)) ∘ ⇑(Equiv.symm f)) k c n
  have u {ρ n c} (h : Commute ρ prev) (hρ : ρ ^ k = 1) (hn : Ev n) : |skew (hoop w L) (pow1 L rot ∘ (· ∘ ρ)) k n c| ≤ Zg w rot L n (k * c) := by
    have b := central h (.one_left (@prev n)) w; have S := sym_S3 w L n
    --> b : Central w (slide ρ 1);  S : SymS3 (Tw w L n) ((pow2 L n) (diagonal sg)) ((pow2 L n) rot)
    have p (k : ℕ) : @slide n L ρ 1 ^ k = slide (ρ ^ k) 1 := by induction' k with k e; rfl; rw [pow_succ, e, slide_mul]; /-> e : slide ρ 1 ^ k = slide (ρ ^ k) 1  ⊢ slide (ρ ^ k * ρ) (1 * 1) = slide (ρ ^ (k + 1)) 1 -/ rfl
    grw [skew_le (sym_hoop (.inl rfl)) ek.2 hn, t, show pow1 n (pow1 L rot ∘ (· ∘ ρ)) = slide ρ 1 * pow2 L n rot by rw [slide, pm_mul]; /-> ⊢ pow1 n (pow1 L rot ∘ fun x => x ∘ ⇑ρ) = ((pow2 L n) rot).submatrix (fun s y x => s (1 y) (ρ x)) id -/ rfl]
    --> ⊢ ((slide ρ 1 * (pow2 L n) rot * Tw w L n ^ c) ^ k).trace ≤ Zg w rot L n (k * c)
    rw [((b.1.mul_left S.u3).pow_right c).mul_pow, (b.2 _).symm.mul_pow, p, hρ, slide_one, one_mul, ← pow_mul', Zg]
    --> ⊢ ((pow2 L n) rot ^ k * Tw w L n ^ (k * c)).trace ≤ ((pow2 L n) rot * Tw w L n ^ (k * c)).trace
    rcases hk with rfl | rfl; rw [sq, S.u1, ← trace_transpose_mul, transpose_pow, S.hT]; rfl
    --> hρ✝ : ρ✝ ^ 4 = 1;  ek : Ev 4
    --> e : ∀ {ρ : Perm (Fin L)}, Commute ρ prev → ∀ (n c : ℕ) (g : Bit → Bit → ℝ), ((pow2 L (4 * n)) g * (slide ρ (prev ^ n) * Tw w L (4 * n) ^ c)).trace = skew (hoop w L) (pow1 L g ∘ fun x => x ∘ ⇑ρ) 4 n c
    --> s : ∀ {q : Bit → ℝ}, q = 1 ∨ q = sg → skew (hoop w L) … 4 n✝ c✝ = skew (hoop w L) … 4 c✝ n✝
    --> hρ : ρ ^ 4 = 1
    --> ⊢ ((pow2 L n) rot ^ 4 * Tw w L n ^ (4 * c)).trace ≤ ((pow2 L n) rot * Tw w L n ^ (4 * c)).trace
    rw [pow_mul _ 2 2, sq, sq, S.u1, ← transpose_mul, S.u1]; /-> ⊢ (((pow2 L n) rot)ᵀᵀ * Tw w L n ^ (4 * c)).trace ≤ ((pow2 L n) rot * Tw w L n ^ (4 * c)).trace -/ rfl
  have d (q) : (diagonal fun s => ∏ x, q (s x : Bit)) = pow1 L (diagonal q) := by ext; /-> i✝ j✝ : Fin L → Bit  ⊢ diagonal (fun s => ∏ x, q (s x)) i✝ j✝ = pow1 L (diagonal q) i✝ j✝ -/ simp [pow1, diagonal_apply, prod_ite_zero, funext_iff]
  simp only [d] at s; replace s {q} (hq) := (e h n c (diagonal q)).trans ((s hq).trans (e h.inv_left c n (diagonal q)).symm)
  --> s : ∀ {q : Bit → ℝ}, q = 1 ∨ q = sg → ((pow2 L (k * n)) (diagonal q) * (slide ρ (prev ^ n) * Tw w L (k * n) ^ c)).trace = ((pow2 L (k * c)) (diagonal q) * (slide ρ⁻¹ (prev ^ c) * Tw w L (k * c) ^ n)).trace
  have a := s (.inl rfl); have p := (avg_slide h.inv_left (.pow_self (@prev (k * c)) c) w hn).1
  --> a : ((pow2 L (k * n)) (diagonal 1) * (slide ρ (prev ^ n) * Tw w L (k * n) ^ c)).trace = ((pow2 L (k * c)) (diagonal 1) * (slide ρ⁻¹ (prev ^ c) * Tw w L (k * c) ^ n)).trace
  --> p : avg (slide ρ⁻¹ (prev ^ c) * Tw w L (k * c) ^ n) ≤ avg (Tw w L (k * c) ^ n)
  simp only [diagonal_one', map_one, one_mul, avg, e h _ _ rot, e h.inv_left _ _ rot] at a p ⊢
  --> a : (slide ρ (prev ^ n) * Tw w L (k * n) ^ c).trace = (slide ρ⁻¹ (prev ^ c) * Tw w L (k * c) ^ n).trace
  --> p : ((….trace + 2 * skew (hoop w L) (pow1 L rot ∘ fun x => x ∘ ⇑ρ⁻¹) k c n) / 3 + ((pow2 L (k * c)) (diagonal sg) * (slide ρ⁻¹ (prev ^ c) * Tw w L (k * c) ^ n)).trace) / 2 ≤ (((Tw w L (k * c) ^ n).trace + 2 * ((pow2 L (k * c)) rot * Tw w L (k * c) ^ n).trace) / 3 + ((pow2 L (k * c)) (diagonal sg) * Tw w L (k * c) ^ n).trace) / 2
  --> ⊢ ((….trace + 2 * skew (hoop w L) (pow1 L rot ∘ fun x => x ∘ ⇑ρ) k n c) / 3 + ((pow2 L (k * n)) (diagonal sg) * (slide ρ (prev ^ n) * Tw w L (k * n) ^ c)).trace) / 2 ≤ (((Tw w L (k * c) ^ n).trace + 2 * ((pow2 L (k * c)) rot * Tw w L (k * c) ^ n).trace) / 3 + ((pow2 L (k * c)) (diagonal sg) * Tw w L (k * c) ^ n).trace) / 2 + …
  linarith only [p, a, s (.inr rfl), abs_le.1 (@u _ n c h hρ hn), abs_le.1 (@u _ c n h.inv_left (by simpa) hc)]

def Folds (z ZU m : ℕ → ℕ → ℕ → ℝ) := ∀ L n c, L = 4 * n → Ev n → Ev c → ∃ y, Spec y (m L L) ∧ Spec (z L L - y) 0 ∧
  16 * y c ≤ z L L c + 12 * z L (4 * c) n + 3 * z L (2 * c) (2 * n) + 4 * ZU L n (4 * c) + ZU L (2 * n) (2 * c) + 5 * ZU L c L

theorem folds {A} (w) (hA : SymPeps p A) : Folds (fun a b => ev (fun c => (Zw w a b c + 2 * Zg w rot a b c) / 3) (Zg w (diagonal sg) a b)) (Zg w rot)
    fun a b k => (mom3 w 1 1 A k a b + 2 * momU w A k a b) / 3 := fun L n c hL hn hc => by
  have o : (@prev L ^ n) ^ 4 = 1 := by ext : 1; /-> x✝ : Fin L  ⊢ ((prev ^ n) ^ 4) x✝ = 1 x✝ -/ simp [← pow_mul', ← hL, prev_pow_eq, Nat.mod_eq_of_lt]
  let φ (i : Fin 4) := (@prev L ^ n) ^ i.1
  have add (i j) : φ i * φ j = φ (i + j) := (pow_add ..).symm.trans (pow_eq_pow_mod _ o)
  have neg (i) : (φ i)⁻¹ = φ (-i) := inv_eq_of_mul_eq_one_left (by rw [add, neg_add_cancel]; /-> i : Fin 4  ⊢ φ 0 = 1 -/ rfl)
  have t (i) : Commute (φ i) prev := .pow_left (.pow_self ..) _
  let S := (16⁻¹ : ℝ) • ∑ u : _ × _, slide (φ u.1) (φ u.2)
  have z : Central w S := ⟨.smul_left (.sum_left _ _ _ fun _ _ => (central (t _) (t _) w).1) _, fun g => .smul_right (.sum_right _ _ _ fun _ _ => (central (t _) (t _) w).2 g) _⟩
  have s : Sector (Tw w L L) S := by
    refine ⟨?_, ?_, z.1⟩; /-> ⊢ Sᵀ = S -/ simpa [S, transpose_sum, slide_transpose, neg] using Equiv.sum_comp (.neg _) fun u : _ × _ => slide (φ u.1) (φ u.2)
    --> ⊢ S * S = S
    have (v : _ × _) : slide (φ v.1) (φ v.2) * S = S := by simpa [S, mul_sum, slide_mul, add] using Equiv.sum_comp (.addLeft v) fun u => slide (φ u.1) (φ u.2)
    rw [smul_mul_assoc, sum_mul]; simp [this, -nsmul_eq_mul]; /-> ⊢ 16⁻¹ • 16 • S = S -/ module
  have i : peps _ _ 1 A ᵥ* S = peps _ _ 1 A := by
    have e (i j) : peps _ _ 1 A ᵥ* slide (φ i) (φ j) = peps _ _ 1 A := by
      ext s; rw [← mulVec_transpose, slide_transpose, neg, neg]; refine congr($(one_mulVec _) _).trans ?_
      --> s : Fin L → Fin L → Bit
      --> ⊢ peps L L 1 A ((fun s y x => s ((φ (-j)) y) ((φ (-i)) x)) s) = peps L L 1 A s
      simpa [peps] using! Z2_turn (t _) (t _) fun x y => A (s y x)
    --> e : ∀ (i j : Fin 4), peps L L 1 A ᵥ* slide (φ i) (φ j) = peps L L 1 A
    simp [S, vecMul_smul, vecMul_sum, e, -nsmul_eq_mul]; /-> ⊢ 16⁻¹ • 16 • peps L L 1 A = peps L L 1 A -/ module
  --> i : peps L L 1 A ᵥ* S = peps L L 1 A  ⊢ (long)
  obtain ⟨P, k⟩ := @exists_proj L L w _ (peps_even hA)
  --> P : Matrix (Fin L → Fin L → Bit) (Fin L → Fin L → Bit) ℝ
  --> k : ∀ {S : Matrix (Fin L → Fin L → Bit) (Fin L → Fin L → Bit) ℝ}, Central w S → ∀ (c : ℕ), have V := S * Tw w L L ^ c; Sector V P ∧ (P * V).trace = avg V ∧ peps L L 1 A ⬝ᵥ (P * V) *ᵥ peps L L 1 A = (peps L L 1 A ⬝ᵥ V *ᵥ peps L L 1 A + 2 * peps L L 1 A ⬝ᵥ ((pow2 L L) rot * V) *ᵥ peps L L 1 A) / 3
  --> ⊢ (long)
  have j := @k 1 (by simp [Central]); have p := (j 1).1; have m := (k z 0).1.comm; simp only [one_mul, mul_one, pow_one, pow_zero] at j p m
  --> hA : SymPeps p✝ A
  --> j : ∀ (c : ℕ), Sector (Tw w L L ^ c) P ∧ (P * Tw w L L ^ c).trace = avg (Tw w L L ^ c) ∧ peps L L 1 A ⬝ᵥ (P * Tw w L L ^ c) *ᵥ peps L L 1 A = (peps L L 1 A ⬝ᵥ Tw w L L ^ c *ᵥ peps L L 1 A + 2 * peps L L 1 A ⬝ᵥ ((pow2 L L) rot * Tw w L L ^ c) *ᵥ peps L L 1 A) / 3
  --> p : Sector (Tw w L L) P;  m : Commute P S  ⊢ (long)
  have e {c} (hc : Ev c) (a b) : ev (fun c => (Zw w a b c + 2 * Zg w rot a b c) / 3) (Zg w (diagonal sg) a b) c = avg (Tw w a b ^ c) := by simp [ev, avg, Zg, Zw_eq w hc]
  refine ⟨_, ((p.mul s m).spec (Tw_symm w) (peps _ _ 1 A)).congr (fun _ _ => rfl) fun c => ?_,
    ((p.mul s.compl (.sub_right (.one_right _) m)).spec (Tw_symm w) 0).congr (fun c hc => ?_) (by simp), ?_⟩
  --> hc : Ev c✝
  --> ⊢ (fun a b k => (mom3 w 1 1 A k a b + 2 * momU w A k a b) / 3) L L c = peps L L 1 A ⬝ᵥ (P * S * Tw w L L ^ c) *ᵥ peps L L 1 A
  · rw [mul_assoc, (k z c).2.2, (z.2 _).left_comm]; simp only [← mulVec_mulVec _ S, dotProduct_mulVec _ S, i]; /-> ⊢ (mom3 w 1 1 A c L L + 2 * momU w A c L L) / 3 = (peps L L 1 A ⬝ᵥ Tw w L L ^ c *ᵥ peps L L 1 A + 2 * peps L L 1 A ⬝ᵥ ((pow2 L L) rot * Tw w L L ^ c) *ᵥ peps L L 1 A) / 3 -/ rfl
  --> hc✝ : Ev c✝
  --> ⊢ ((fun a b => ev (fun c => (Zw w a b c + 2 * Zg w rot a b c) / 3) (Zg w (diagonal sg) a b)) L L - fun x => (P * S * Tw w L L ^ x).trace) c = (P * (1 - S) * Tw w L L ^ c).trace
  · rw [Pi.sub_apply]; /-> ⊢ … L L c - (P * S * Tw w L L ^ c).trace = (P * (1 - S) * Tw w L L ^ c).trace -/ simp only [e hc, mul_sub, sub_mul, trace_sub, mul_one, j]
  let F i j := avg (slide (φ i) (φ j) * Tw w L L ^ c)
  have a (i) : F i 1 ≤ _ := avg_le (t i) (by rw [pow_right_comm, o, one_pow]) (.inr rfl) hn hc hL
  --> a : ∀ (i : Fin 4), F i 1 ≤ avg (Tw w L (4 * c) ^ n) + (Zg w rot L n (4 * c) + Zg w rot L c L) / 3
  --> ⊢ (long)
  have h2 : Ev (2 * n) := by omega
  have b (i) (h : i + i = 0) : F i 2 ≤ _ := le_trans (by rw [pow_mul']; rfl) (avg_le (t i) (by rw [sq, add, h]; rfl) (.inl rfl) h2 hc (by omega))
  --> b : ∀ (i : Fin 4), i + i = 0 → F i 2 ≤ avg (Tw w L (2 * c) ^ (2 * n)) + (Zg w rot L (2 * n) (2 * c) + Zg w rot L c L) / 3
  --> ⊢ (long)
  have r (i j) : F i j = F j i ∧ F (-i) (-j) = F i j := ⟨avg_comm, by simpa only [neg] using (avg_slide (t i) (t j) w hc).2⟩
  have v : 16 * avg (S * Tw w L L ^ c) = ∑ u : _ × _, F u.1 u.2 := by
    simp only [F, avg, ← sum_div, sum_add_distrib, ← mul_sum, ← trace_sum, ← sum_mul, S, smul_mul_assoc, mul_smul_comm, trace_smul]; ring
  --> v : 16 * avg (S * Tw w L L ^ c) = ∑ u, F u.1 u.2  ⊢ (long)
  have : F 0 0 = avg (Tw w L L ^ c) := by simp [F, φ, slide_one]
  rw [mul_assoc, (k z c).2.1, v]; simp only [e hc, e hn, e h2, Fintype.sum_prod_type, Fin.sum_univ_four]
  --> ⊢ F 0 0 + F 0 1 + F 0 2 + F 0 3 + (F 1 0 + F 1 1 + F 1 2 + F 1 3) + (F 2 0 + F 2 1 + F 2 2 + F 2 3) + (F 3 0 + F 3 1 + F 3 2 + F 3 3) ≤ avg (Tw w L L ^ c) + 12 * avg (Tw w L (4 * c) ^ n) + 3 * avg (Tw w L (2 * c) ^ (2 * n)) + 4 * Zg w rot L n (4 * c) + Zg w rot L (2 * n) (2 * c) + 5 * Zg w rot L c L
  have d (i) : F i 3 ≤ _ := (r i 3).2.ge.trans (a (-i))
  --> d : ∀ (i : Fin 4), F i 3 ≤ avg (Tw w L (4 * c) ^ n) + (Zg w rot L n (4 * c) + Zg w rot L c L) / 3
  linarith only [this, a 0, a 1, a 2, a 3, d 0, d 1, d 2, d 3, b 0 rfl, b 2 rfl, (r 0 1).1, (r 0 2).1, (r 0 3).1, (r 2 1).1, (r 2 3).1]

end Ice
end
end

section -- T.Steps
/-! The steps that tools/chain.py strings together. The last hypothesis of each is arithmetic. -/

tidy
open Finset Matrix
noncomputable section
namespace Ice

/-- A symmetric function that has power sums in each variable. -/
def Sheet (Z : ℕ → ℕ → ℝ) : Prop := (∀ a b, Z a b = Z b a) ∧ ∀ a, Spec (Z a) 0

structure Net2 where
  (Z Zm n nm : ℕ → ℕ → ℝ)
  cp : ℕ → ℝ
  plane : Plane Z Zm n nm
  line : ∀ j, Graded (n j) (nm j) 0
  cyl : Spec (Z 4) cp

abbrev Net2.l (N : Net2) (j : ℕ) := rad (ev (N.n j) (N.nm j))

def zf (z zU : ℕ → ℝ) (c : ℕ) : ℝ := (z c + 2 * zU c) / 3

/-- The model, with a trial state `n` and the product state `o`. -/
structure Net3 where
  (Z ZU Zm n nU nm o oU om : ℕ → ℕ → ℕ → ℝ)
  S : Space Z ZU Zm n nU nm
  O : Space Z ZU Zm o oU om
  sn : ∀ k < 3, Sheet (nU k)
  so : ∀ k < 3, Sheet (oU k)
  fold : Folds (fun a b => ev (zf (Z a b) (ZU a b)) (Zm a b)) ZU fun a b k => (n k a b + 2 * nU k a b) / 3

def Net3.z (C : Net3) (a b) := zf (C.Z a b) (C.ZU a b)
def Net3.m (C : Net3) (a b k) := C.n k a b + 2 * C.nU k a b

variable {z z' zm m m' : ℕ → ℝ} {a b c d j L : ℕ} {t tf t4 l u v w x y δ η ε ρ u0 l1 u2 e e0 e2 o o0 o2 : ℝ}

theorem pow_near (h : |x - 1| ≤ η) (n : ℕ) (hn : n * η ≤ 1 / 8) : 1 + n * (x - 1) ≤ x ^ n ∧ x ^ n ≤ 1 + n * (x - 1) + 0.53 * (n * η) ^ 2 := by
  obtain rfl | n0 := n.eq_zero_or_pos; /-> hn : ↑0 * η ≤ 1 / 8  ⊢ 1 + ↑0 * (x - 1) ≤ x ^ 0 ∧ x ^ 0 ≤ 1 + ↑0 * (x - 1) + 0.53 * (↑0 * η) ^ 2 -/ simp
  --> n0 : n > 0
  have k : |n * (x - 1)| ≤ n * η := by grw [abs_mul, h, Nat.abs_cast]
  have x0 : 0 ≤ x := by have : (1 : ℝ) ≤ n := (mod_cast n0); nlinarith [abs_le.1 h]
  refine ⟨one_add_mul_sub_le_pow (by linarith) n, ?_⟩
  --> ⊢ x ^ n ≤ 1 + ↑n * (x - 1) + 0.53 * (↑n * η) ^ 2
  have e := le_of_abs_le (Real.exp_bound (n := 3) (k.trans (by linarith)) (by decide))
  --> e : Real.exp (↑n * (x - 1)) - ∑ m ∈ range 3, (↑n * (x - 1)) ^ m / ↑m.factorial ≤ |↑n * (x - 1)| ^ 3 * (↑(Nat.succ 3) / (↑(Nat.factorial 3) * ↑3))
  grw [k, pow_succ, mul_le_mul_of_nonneg_left hn (sq_nonneg _), Real.exp_nat_mul, ← Real.add_one_le_exp] at e
  --> e : (x - 1 + 1) ^ n - … ≤ (↑n * η) ^ 2 * (1 / 8) * …
  · norm_num [sum_range_succ, Nat.factorial] at e; /-> e : x ^ n ≤ (↑n * η) ^ 2 * (1 / 8) * (2 / 9) + (1 + ↑n * (x - 1) + (↑n * (x - 1)) ^ 2 / 2) -/ linarith only [e, Ev.pow_le (c := 2) (by decide) k, sq_nonneg (n * η)]
  --> e : Real.exp (x - 1) ^ n - … ≤ (↑n * η) ^ 2 * (1 / 8) * …  ⊢ 0 ≤ x - 1 + 1
  · simpa

theorem sub_le_pow (h : 1 - δ ≤ x) (h0 : 0 ≤ x) (n : ℕ) : 1 - n * δ ≤ x ^ n := by
  grw [← one_add_mul_sub_le_pow (by linarith), ← h]; /-> ⊢ 1 - ↑n * δ ≤ 1 + ↑n * (1 - δ - 1) -/ linarith

theorem mul_within (h : |x| ≤ u) (k : |y| ≤ v) : -(u * v) ≤ x * y ∧ x * y ≤ u * v :=
  abs_le.1 ((abs_mul ..).trans_le (mul_le_mul h k (abs_nonneg _) ((abs_nonneg _).trans h)))

def Near (m : ℕ → ℝ) (η : ℝ) := |m 0 - 1| ≤ η ∧ |m 1 - 1| ≤ η

/-- Bounds on a number and its twist. -/
def Low (m m' l : ℝ) := m' ≤ m ∧ 2 * l ≤ m + m'
def High (m m' e u : ℝ) := m + m' ≤ 2 * e ∧ m ≤ u

theorem Low.le (h : Low x y l) : l ≤ x := by linarith [h.1, h.2]

@[simp] def Step (c b : ℕ) (t u0 l1 u2 u y : ℝ) := Ev b ∧ c ≤ b ∧ u ^ b + t ^ b ≤ y ∧ t * u0 < l1 ∧ u2 - t * l1 ≤ u * (l1 - t * u0)
@[simp] def Half (c b : ℕ) (x t ρ : ℝ) := Ev c ∧ Ev b ∧ c ≤ b ∧ 0 ≤ t ∧ t ≤ 1 / 2 ∧ ρ ≤ 0.005 ∧ b * ρ ≤ 1 / 8 ∧ x + c * ρ ≤ 1 + t ^ c
@[simp] def Lift (c b : ℕ) (x l e0 u0 e2 u2 t ρ e u : ℝ) := Half c b x t ρ ∧ l ≤ 1 ∧ 1 ≤ e0 ∧ max u0 u2 - l + 12 * (e0 + e2 - 2 * l) ≤ 1.94 * ρ ∧
  b * (e2 - (1 + t) * l + t * e0 + 3 * ρ ^ 2) ≤ (1 - t) * (e - 1 - 0.53 * (b * ρ) ^ 2 - t ^ b) ∧ 1 + b * ρ + 0.53 * (b * ρ) ^ 2 + t ^ b ≤ u

namespace Spec
variable (h : Spec z m)
include h

theorem rMom (hu : rad z ≤ u) (h0 : m 0 ≤ x) (H : u ^ d * x ≤ y) : m d ≤ y := by
  have := h.rad_nonneg; have := h.mom_nonneg; have := h.rad_nonneg.trans hu
  --> this✝¹ : 0 ≤ rad z;  this✝ : 0 ≤ m 0;  this : 0 ≤ u
  grw [h.mom_le, hu, h0, H]

theorem rRay (h0 : m 0 ≤ u0) (h1 : l1 ≤ m 1) (H : 0 < u0 ∧ l * u0 ≤ l1) : l ≤ rad z :=
  le_of_mul_le_mul_right (H.2.trans (h1.trans (h.rMom le_rfl h0 (by simp)))) H.1

theorem rTemple (g : OpGap z t) (h0 : m 0 ≤ u0) (h1 : l1 ≤ m 1) (h2 : m 2 ≤ u2) (H : t * u0 < l1 ∧ u2 - t * l1 ≤ u * (l1 - t * u0)) : rad z ≤ u := …  -- left out, as it's much like another proof

theorem bracket (g : OpGap z (1 / 4)) (h0 : 0.99 ≤ m 0) (h1 : m 0 - m 1 ≤ 0.99 * x) (h2 : m 2 - m 1 + (m 0 - m 1) / 4 ≤ 0.72 * y) (x0 : 0 ≤ x) (x1 : x ≤ 0.001) (y0 : 0 ≤ y) :
    1 - x ≤ rad z ∧ rad z ≤ 1 + y :=
  have e : 0.74 ≤ m 1 - m 0 / 4 := by linarith
  ⟨h.rRay le_rfl le_rfl ⟨by linarith, by linear_combination h1 + x * h0⟩, h.rTemple g le_rfl le_rfl le_rfl ⟨by linarith, by linarith [mul_le_mul_of_nonneg_left e y0]⟩⟩

theorem rad_part (h1 : Spec z' m') (h2 : Spec (z - z') 0) (hc : Ev c) (H : z c < 2 * rad z' ^ c) : rad z' = rad z := by
  obtain ⟨C, _, k⟩ := h2.le_mul; have := h2.rad_nonneg
  --> C : ℝ;  left✝ : 0 < C;  k : ∀ (c : ℕ), Ev c → (z - z') c ≤ C * rad (z - z') ^ c
  --> this : 0 ≤ rad (z - z')
  have e : rad (z - z') ≤ rad z' := h2.rad_le hc h1.rad_nonneg (by dsimp; /-> ⊢ z c - z' c ≤ rad z' ^ c -/ linarith [h1.rad_pow_le hc])
  refine (h1.rad_mono h 1 fun c hc => by simpa using h2.nonneg hc).antisymm (h.rad_mono h1 (C + 1) fun c hc => ?_)
  --> hc✝ : Ev c✝;  H : z c✝ < 2 * rad z' ^ c✝  ⊢ z c ≤ (C + 1) * z' c
  replace k := k c hc; grw [e, h1.rad_pow_le hc, Pi.sub_apply] at k; /-> k : z c - z' c ≤ C * z' c -/ linarith only [k]

theorem step (g : Gap z c t) (h0 : m 0 ≤ u0) (h1 : l1 ≤ m 1) (h2 : m 2 ≤ u2) (H : Step c b t u0 l1 u2 u y) : z b ≤ y := by
  have := h.rad_nonneg
  --> this : 0 ≤ rad z
  grw [h.gap_mono g H.1 H.2.1, h.rTemple g.op h0 h1 h2 H.2.2.2, H.2.2.1]

theorem var : 2 * m 1 ≤ m 0 + m 2 := by
  obtain ⟨ι, s, μ, w, r, v, hv, hw, -, -, hm⟩ := h
  --> ι : Type;  s : Finset ι;  μ w : ι → ℝ;  r v : ℝ;  hv : 0 ≤ v;  hw : ∀ (i : ι), 0 ≤ w i
  --> hm : ∀ (k : ℕ), m k = v * r ^ k + ∑ i ∈ s, w i * μ i ^ k
  have k {v} (r : ℝ) (h : 0 ≤ v) : 2 * (v * r ^ 1) ≤ v * r ^ 0 + v * r ^ 2 := by linear_combination v * sq_nonneg (r - 1)
  grw [hm, hm, hm, mul_add, mul_sum, k r hv, sum_le_sum fun i _ => k _ (hw i), sum_add_distrib, add_add_add_comm]

theorem temple_near (g : OpGap z t) (n : Near m η) (hr : |rad z - 1| ≤ δ) : (1 - t) * (rad z - 1) ≤ m 2 - (1 + t) * m 1 + t * m 0 + (1 + t) * δ * η := by
  have := g.1
  --> this : 0 ≤ t
  linear_combination h.temple g + (mul_within hr n.2).1 + t * (mul_within hr n.1).2

theorem half (hx : z c ≤ x) (H : Half c b x t ρ) (n : Near m (2 * ρ)) (hv : m 2 - 2 * m 1 + m 0 ≤ v) (k : |m 2 - m 0| ≤ 1.94 * ρ - 5 * v) :
    ∃ r ≤ ρ, z b ≤ 1 + b * r + 0.53 * (b * ρ) ^ 2 + t ^ b ∧ (1 - t) * r ≤ m 2 - (1 + t) * m 1 + t * m 0 + 3 * ρ ^ 2 := by
  obtain ⟨hc, hb, cb, t0, t1, r1, r2, H⟩ := H
  --> hc : Ev c;  hb : Ev b;  cb : c ≤ b;  t0 : 0 ≤ t;  t1 : t ≤ 1 / 2;  r1 : ρ ≤ 5e-3;  r2 : ↑b * ρ ≤ 1 / 8
  --> H : x + ↑c * ρ ≤ 1 + t ^ c
  have n0 := abs_le.1 n.1; have n1 := abs_le.1 n.2; have V := h.var; rw [abs_le] at k
  --> k : -(1.94 * ρ - 5 * v) ≤ m 2 - m 0 ∧ m 2 - m 0 ≤ 1.94 * ρ - 5 * v
  --> n0 : -(2 * ρ) ≤ m 0 - 1 ∧ m 0 - 1 ≤ 2 * ρ;  n1 : -(2 * ρ) ≤ m 1 - 1 ∧ m 1 - 1 ≤ 2 * ρ
  --> V : 2 * m 1 ≤ m 0 + m 2
  have r0 : 0 ≤ ρ := by linarith only [n0]
  have s : 0 < 1 - t := by linarith only [t1]
  have l : 1 - ρ ≤ rad z := h.rRay le_rfl le_rfl ⟨by linarith only [n0, r1], by linarith only [k, V, hv, r0, mul_le_mul_of_nonneg_left n0.1 r0, mul_le_mul_of_nonneg_left r1 r0]⟩
  have g : Gap z c t := ⟨hc, t0, by linarith only [sub_le_pow l h.rad_nonneg c, hx, H]⟩
  have e : 0.97 * (1 - t) ≤ m 1 - t * m 0 := by linear_combination n1.1 + t * n0.2 + 2 * (1 + t) * r1 + 0.04 * t1
  have u : rad z ≤ 1 + ρ := h.rTemple g.op le_rfl le_rfl le_rfl ⟨by linarith only [e, s], by
    --> ⊢ m 2 - t * m 1 ≤ (1 + ρ) * (m 1 - t * m 0)
    have : 0 ≤ v := by linarith only [V, hv]
    linear_combination ρ * e + (1 - t) / 2 * (k.2 + V) + hv + 2.5 * v * t1 + this / 4⟩
  have r : |rad z - 1| ≤ ρ := abs_le.2 ⟨by linarith only [l], by linarith only [u]⟩
  exact ⟨_, le_of_abs_le r, by grw [h.gap_mono g hb cb, (pow_near r b r2).2], by linear_combination h.temple_near g.op n r + 2 * ρ ^ 2 * t1⟩

/-- The two variances have a small sum, so the odd parts of the moments count only to second order. -/
theorem lift (h' : Spec z' m') (hx : z c ≤ x) (hx' : z' c ≤ x) (lo : ∀ k : Fin 3, Low (m k) (m' k) l) (h0 : High (m 0) (m' 0) e0 u0)
    (h2 : High (m 2) (m' 2) e2 u2) (H : Lift c b x l e0 u0 e2 u2 t ρ e u) : High (z b) (z' b) e u := by
  obtain ⟨H, _, _, _, H1, H2⟩ := H
  --> H : Half c b x t ρ;  left✝² : l ≤ 1;  left✝¹ : 1 ≤ e0
  --> left✝ : max u0 u2 - l + 12 * (e0 + e2 - 2 * l) ≤ 1.94 * ρ
  --> H1 : ↑b * (e2 - (1 + t) * l + t * e0 + 3 * ρ ^ 2) ≤ (1 - t) * (e - 1 - 0.53 * (↑b * ρ) ^ 2 - t ^ b)
  --> H2 : 1 + ↑b * ρ + 0.53 * (↑b * ρ) ^ 2 + t ^ b ≤ u
  simp [Fin.forall_fin_succ] at lo
  --> lo : Low (m 0) (m' 0) l ∧ Low (m 1) (m' 1) l ∧ Low (m 2) (m' 2) l
  obtain ⟨⟨_, _⟩, ⟨_, h1⟩, _, _⟩ := lo; obtain ⟨h0, _⟩ := h0; obtain ⟨h2, _⟩ := h2
  --> left✝² : m' 0 ≤ m 0;  right✝³ : 2 * l ≤ m 0 + m' 0;  left✝¹ : m' 1 ≤ m 1;  h1 : 2 * l ≤ m 1 + m' 1
  --> left✝ : m' 2 ≤ m 2;  right✝² : 2 * l ≤ m 2 + m' 2;  h0 : m 0 + m' 0 ≤ 2 * e0;  right✝¹ : m 0 ≤ u0
  --> h2 : m 2 + m' 2 ≤ 2 * e2;  right✝ : m 2 ≤ u2
  refine (h.half (v := 2 * (e0 + e2 - 2 * l)) hx H ?_ ?_ ?_).elim fun r k => (h'.half (v := 2 * (e0 + e2 - 2 * l)) hx' H ?_ ?_ ?_).elim fun r' k' => ?a
  case a =>
    --> r : ℝ
    --> k : r ≤ ρ ∧ z b ≤ 1 + ↑b * r + 0.53 * (↑b * ρ) ^ 2 + t ^ b ∧ (1 - t) * r ≤ m 2 - (1 + t) * m 1 + t * m 0 + 3 * ρ ^ 2
    --> r' : ℝ
    --> k' : r' ≤ ρ ∧ z' b ≤ 1 + ↑b * r' + 0.53 * (↑b * ρ) ^ 2 + t ^ b ∧ (1 - t) * r' ≤ m' 2 - (1 + t) * m' 1 + t * m' 0 + 3 * ρ ^ 2
    obtain ⟨-, -, -, t0, t1, -⟩ := H
    --> t0 : 0 ≤ t;  t1 : t ≤ 1 / 2
    have s : 0 < 1 - t := by linarith only [t1]
    exact ⟨le_of_mul_le_mul_left (by linear_combination (1 - t) * (k.2.1 + k'.2.1) + (b : ℝ) * (k.2.2 + k'.2.2 + h2 + (1 + t) * h1 + t * h0) + 2 * H1) s,
      by grw [k.2.1, k.1, H2]⟩
  --> ⊢ Near m (2 * ρ)
  all_goals clear H1 H2; (try simp only [Near, abs_le]); and_intros <;> linarith [h.var, h'.var, le_max_left u0 u2, le_max_right u0 u2]

theorem le_pow (hc : Ev c) (hd : Ev d) (k : c ≤ d) : z d ≤ z c * rad z ^ (d - c) := by
  obtain ⟨ι, s, μ, w, r, v, hr, -, -, hμ, hz, -⟩ := h.out
  --> ι : Type;  s : Finset ι;  μ w : ι → ℝ;  r v : ℝ;  hr : rad z = |r|;  hμ : ∀ (i : ι), |μ i| ≤ |r|
  --> hz : ∀ (c : ℕ), Ev c → z c = r ^ c + ∑ i ∈ s, μ i ^ c
  obtain ⟨d, rfl⟩ := exists_add_of_le k
  --> hd : Ev (c + d);  k : c ≤ c + d  ⊢ z (c + d) ≤ z c * rad z ^ (c + d - c)
  rw [hz c hc, hz _ hd, hr, add_mul, sum_mul, add_tsub_cancel_left]
  --> ⊢ r ^ (c + d) + ∑ i ∈ s, μ i ^ (c + d) ≤ r ^ c * |r| ^ d + ∑ i ∈ s, μ i ^ c * |r| ^ d
  exact add_le_add (pow_add_le_of_abs hc le_rfl _) (sum_le_sum fun i _ => pow_add_le_of_abs hc (hμ i) _)

theorem between (ha : Ev a) (hb : Ev b) (hc : Ev c) (k : a ≤ b ∧ b < c) (t0 : 0 < t) (h1 : z a ≤ rad z ^ a + x * t ^ a) (h2 : z c ≤ rad z ^ c + x * t ^ c) :
    z b ≤ rad z ^ b + x * t ^ b := by
  obtain ⟨ι, s, μ, w, r, v, hr, -, -, -, hz, -⟩ := h.out
  --> ι : Type;  s : Finset ι;  μ w : ι → ℝ;  r v : ℝ;  hr : rad z = |r|
  --> hz : ∀ (c : ℕ), Ev c → z c = r ^ c + ∑ i ∈ s, μ i ^ c
  have e {a} (h : Ev a) : z a ≤ rad z ^ a + x * t ^ a ↔ ∑ i ∈ s, (|μ i| / t) ^ a ≤ x := by simp [hz a h, hr, div_pow, h.even.pow_abs, ← sum_div, div_le_iff₀, t0]
  rw [e ‹_›] at h1 h2 ⊢
  --> h2 : ∑ i ∈ s, (|μ i| / t) ^ c ≤ x;  h1 : ∑ i ∈ s, (|μ i| / t) ^ a ≤ x  ⊢ ∑ i ∈ s, (|μ i| / t) ^ b ≤ x
  obtain ⟨b, rfl⟩ := exists_add_of_le k.1; obtain ⟨c, rfl⟩ := exists_add_of_le (k.1.trans k.2.le)
  --> hb : Ev (a + b);  hc : Ev (a + c);  h2 : ∑ i ∈ s, (|μ i| / t) ^ (a + c) ≤ x
  --> k : a ≤ a + b ∧ a + b < a + c  ⊢ ∑ i ∈ s, (|μ i| / t) ^ (a + b) ≤ x
  have : 0 < c := by omega
  have p : b / c ≤ (1 : ℝ) := div_le_one_of_le₀ (by norm_cast; omega) (by simp)
  have f {y : ℝ} (h : 0 ≤ y) : y ^ (a + b) ≤ (1 - b / c) * y ^ a + b / c * y ^ (a + c) := by
    have e := rpow_one_add_le_one_add_mul_self (s := y ^ c - 1) (by simp [h]) (by positivity) p
    --> e : (1 + (y ^ c - 1)) ^ (↑b / ↑c) ≤ 1 + ↑b / ↑c * (y ^ c - 1)
    rw [add_sub_cancel, ← Real.rpow_natCast_mul h, mul_div_cancel₀ _ (by positivity), Real.rpow_natCast] at e; /-> e : y ^ b ≤ 1 + ↑b / ↑c * (y ^ c - 1) -/ linear_combination y ^ a * e
  rw [← sub_nonneg] at p
  --> p : 0 ≤ 1 - ↑b / ↑c
  grw [sum_le_sum fun i _ => f (by positivity), sum_add_distrib, ← mul_sum, ← mul_sum, h1, h2]; /-> ⊢ (1 - ↑b / ↑c) * x + ↑b / ↑c * x ≤ x -/ linarith only

theorem smul (hx : 0 ≤ x) : Spec z fun k => x * m k := …  -- left out, as it's much like another proof

end Spec

theorem lower_of_large {Z n : ℕ → ℕ → ℝ} (h : ∀ a, Spec (Z a) (n · a)) (h' : ∀ c, Spec (Z · c) 0) (L : ℕ) (hl : 0 ≤ l) (hu : 0 < u) (hx : 0 < x)
    (h0 : ∀ a, Ev a → L ≤ a → n 0 a ≤ x * u ^ a) (h1 : ∀ a, Ev a → (l * u) ^ a ≤ n 1 a) (a c) (ha : Ev a) (hc : Ev c) : (l ^ a) ^ c ≤ Z a c := by
  rw [pow_right_comm]
  --> ⊢ (l ^ c) ^ a ≤ Z a c
  refine (h' c).pow_le ha (by positivity) ((h' c).le_rad (x ^ c) L fun a ha hL => ?_)
  --> ha✝ : Ev a✝;  hL : L ≤ a  ⊢ (l ^ c) ^ a ≤ x ^ c * Z a c
  rw [← div_le_iff₀' (by positivity), pow_right_comm, ← div_pow]
  --> ⊢ (l ^ a / x) ^ c ≤ Z a c
  exact (h a).pow_le hc (by positivity) ((h a).rRay (h0 a ha hL) (h1 a ha) ⟨by positivity, le_of_eq (by field)⟩)

/-- The free energy is at least `log l`. -/
def Low2 (Z : ℕ → ℕ → ℝ) (l : ℝ) := 0 < l ∧ ∀ a c, Ev a → Ev c → (l ^ a) ^ c ≤ Z a c
def Low3 (Z : ℕ → ℕ → ℕ → ℝ) (l : ℝ) := 0 < l ∧ ∀ a b c, Ev a → Ev b → Ev c → ((l ^ a) ^ b) ^ c ≤ Z a b c

theorem Low2.rad {Z} (h : Low2 Z l) (hs : Spec (Z a) m) (ha : Ev a) : l ^ a ≤ rad (Z a) := hs.le_rad 1 0 fun c hc _ => by simpa using h.2 a c ha hc

theorem Sheet.pow {Z} (h : Sheet Z) (hL : Ev L) (k : Z L L ≤ (u ^ L) ^ L) (u0 : 0 ≤ u) (H : Ev a ∧ Ev b ∧ L ≤ a ∧ L ≤ b) : Z a b ≤ (u ^ a) ^ b := by
  refine (h.2 a).len hL H.2.1 H.2.2.2 (by positivity) ?_
  --> ⊢ Z a L ≤ (u ^ a) ^ L
  rw [h.1, pow_right_comm]; /-> ⊢ Z L a ≤ (u ^ L) ^ a -/ exact (h.2 L).len hL H.1 H.2.2.1 (by positivity) k

theorem Graded.tail (h : Graded z zm m) (g : 0.99 ≤ rad (ev z zm) ∧ Gaps z zm t t ∧ z 2 ≤ x) (hL : Ev L) :
    rad (ev z zm) ^ L ≤ z L ∧ z L ≤ rad (ev z zm) ^ L + x * t ^ (L - 2) := by
  obtain ⟨hl, g, hx⟩ := g
  --> hl : 0.99 ≤ rad (ev z zm);  g : Gaps z zm t t;  hx : z 2 ≤ x
  have e := Real.sq_sqrt (h.even.nonneg (c := 2) (by decide)); have := h.odd.nonneg (c := 2) (by decide); have := (g.2 hl).1; have := h.odd.rad_nonneg
  --> e : √(ev z zm 2) ^ 2 = ev z zm 2;  this✝¹ : 0 ≤ od z zm 2;  this✝ : 0 ≤ t;  this : 0 ≤ rad (od z zm)
  have k1 := h.even.gap_op ⟨by decide, Real.sqrt_nonneg _, le_add_of_nonneg_of_le (sq_nonneg _) e.ge⟩ (g.2 hl) hL (by omega)
  --> k1 : ev z zm L ≤ rad (ev z zm) ^ L + √(ev z zm 2) ^ 2 * t ^ (L - 2)
  have k2 := h.odd.le_pow (c := 2) (by decide) hL (by omega)
  --> k2 : od z zm L ≤ od z zm 2 * rad (od z zm) ^ (L - 2)
  grw [g.1] at k2; rw [e] at k1
  --> k1 : ev z zm L ≤ rad (ev z zm) ^ L + ev z zm 2 * t ^ (L - 2)
  --> k2 : od z zm L ≤ od z zm 2 * t ^ (L - 2)
  refine ⟨(h.even.rad_pow_le hL).trans (h.ev_le hL), ?_⟩
  --> ⊢ z L ≤ rad (ev z zm) ^ L + x * t ^ (L - 2)
  grw [← hx]; simp only [ev, od] at k1 k2; /-> k1 : (z L + zm L) / 2 ≤ rad (ev z zm) ^ L + (z 2 + zm 2) / 2 * t ^ (L - 2);  k2 : (z L - zm L) / 2 ≤ (z 2 - zm 2) / 2 * t ^ (L - 2)  ⊢ z L ≤ rad (ev z zm) ^ L + z 2 * t ^ (L - 2) -/ linarith

namespace Net2
variable (N : Net2)

theorem sheet : Sheet N.Z := ⟨N.plane.swap, fun a => (N.plane.graded a).full.zero⟩
theorem swap (h : N.Z a b ≤ x) : N.Z b a ≤ x := N.plane.swap a b ▸ h

theorem radZ (ha : Ev a) : rad (ev (N.Z a) (N.Zm a)) = rad (N.Z a) :=
  (N.plane.graded a).rad_ge.antisymm <| (N.plane.graded a).rad_le fun c _ => (N.plane.twist c).nonneg ha

theorem two (h : N.n 0 2 ≤ 2) (k : N.Z 2 4 ≤ 1.385) (hj : j ≤ 4) : N.n j 2 ≤ 2 * 1.085 ^ j ∧ N.n j 2 ≤ 3 :=
  have S := (N.plane.graded 2).full
  have e := S.rMom (d := j) (S.rad_le (u := 1.085) (by decide) (by norm_num) (k.trans (by norm_num))) h (mul_comm ..).le
  ⟨e, e.trans (by grw [hj] <;> norm_num)⟩

end Net2

structure CylIn (t l1 u2 : ℝ) (z m : ℕ → ℝ) : Prop where
  gap : Gap z 4 t
  u0 : m 0 ≤ 1
  l1 : l1 ≤ m 1
  u2 : m 2 ≤ u2

def Tail (z zm : ℕ → ℝ) (e o : ℝ) := ev z zm 14 ≤ rad (ev z zm) ^ 14 + e ∧ od z zm 14 ≤ o

structure NetIn (N : Net2) (δ η tf t4 l1 u2 e0 o0 e2 o2 : ℝ) : Prop where
  small : 0 ≤ δ ∧ δ ≤ 0.001 ∧ tf ≤ 1 / 4
  l (j : ℕ) (h : j ≤ 2 := by omega) : 1 - δ / 2 ≤ N.l j ∧ N.l j ≤ 1 + if j = 0 then δ / 5 else 1.4 * η
  g (j : ℕ) (h : j ≤ 4 := by omega) : 0.99 ≤ N.l j ∧ Gaps (N.n j) (N.nm j) tf tf ∧ N.n j 2 ≤ 3
  two : ∀ j ≤ 4, N.n j 2 ≤ 2 * 1.085 ^ j
  t0 : Tail (N.n 0) (N.nm 0) e0 o0
  t2 : Tail (N.n 2) (N.nm 2) e2 o2
  cp : CylIn t4 l1 u2 (N.Z 4) N.cp

namespace NetIn
variable {N : Net2} (I : NetIn N δ η tf t4 l1 u2 e0 o0 e2 o2)
include I

theorem l0 : N.l 0 ≤ 1 + δ / 5 := (I.l 0).2
theorem l2 : N.l 2 ≤ 1 + 1.4 * η := (I.l 2).2

theorem low : Low2 N.Z (1 - δ) := by
  obtain ⟨a, b, c⟩ := I.small; have g := ((I.g 0).2.1.2 (I.g 0).1).1; have := (N.line 0).even.rad_nonneg
  --> a : 0 ≤ δ;  b : δ ≤ 1e-3;  c : tf ≤ 1 / 4;  g : 0 ≤ tf;  this : 0 ≤ rad (ev (N.n 0) (N.nm 0))
  have l : 0 < 1 - δ := by linarith
  refine ⟨l, lower_of_large (x := 4) (u := 1 + δ / 5) (N.plane.graded · |>.full) (fun c => (N.sheet.2 c).congr (fun _ _ => N.plane.swap ..) fun _ => rfl) 0 l.le
    (by positivity) four_pos (fun a ha _ => ?_) fun a ha => ?_⟩
  --> a : ℕ;  ha : Ev a;  x✝ : 0 ≤ a  ⊢ N.n 0 a ≤ 4 * (1 + δ / 5) ^ a
  · linarith [((N.line 0).tail (I.g 0) ha).2, pow_le_pow_left₀ this I.l0 a, pow_le_one₀ (n := a - 2) g (by linarith), one_le_pow₀ (n := a) (show 1 ≤ 1 + δ / 5 by linarith)]
  --> a : ℕ;  ha : Ev a  ⊢ ((1 - δ) * (1 + δ / 5)) ^ a ≤ N.n 1 a
  · grw [← ((N.line 1).tail (I.g 1) ha).1]; gcongr; /-> ⊢ (1 - δ) * (1 + δ / 5) ≤ rad (ev (N.n 1) (N.nm 1)) -/ linarith [(I.l 1).1, sq_nonneg δ]

theorem le_rad (ha : Ev a) : 1 - a * δ ≤ rad (N.Z a) := (sub_le_pow le_rfl I.low.1.le a).trans (I.low.rad (N.sheet.2 a) ha)

theorem line (T : Tail (N.n j) (N.nm j) e o) (hu : N.l j ≤ u) (t v x : ℝ) (H : Ev a ∧ 0 < t ∧
    (a < 14 ∧ 0 ≤ v ∧ u ^ 14 + e + o ≤ v ^ 14 ∧ 2 * 1.085 ^ j ≤ 0.99 ^ 2 + x * t ^ 2 ∧ e + o ≤ x * t ^ 14 ∧ v ^ a + x * t ^ a ≤ y ∨
    14 ≤ a ∧ 0 ≤ v ∧ u ^ 60 + 3 * tf ^ 58 ≤ v ^ 60 ∧ e + o ≤ t ^ 14 ∧ v ^ a + t ^ a ≤ y)) (hj : j ≤ 4 := by decide) : N.n j a ≤ y := by
  have G := N.line j; have l := G.even.rad_nonneg; have := G.full.rad_nonneg; have g := I.g j hj
  --> G : Graded (N.n j) (N.nm j) 0;  l : 0 ≤ rad (ev (N.n j) (N.nm j));  this : 0 ≤ rad (N.n j)
  --> g : 0.99 ≤ N.l j ∧ Gaps (N.n j) (N.nm j) tf tf ∧ N.n j 2 ≤ 3
  have k : N.n j 14 ≤ N.l j ^ 14 + e + o := by simp only [Tail, ev, od] at T; /-> T : (N.n j 14 + N.nm j 14) / 2 ≤ rad (ev (N.n j) (N.nm j)) ^ 14 + e ∧ (N.n j 14 - N.nm j 14) / 2 ≤ o -/ linarith only [T]
  have r : N.l j ≤ _ := G.rad_ge
  --> r : N.l j ≤ rad (N.n j)
  obtain ⟨ha, t0, ⟨h, v0, hv, h1, h2, H⟩ | ⟨h, v0, hv, ht, H⟩⟩ := H
  --> ha : Ev a;  t0 : 0 < t;  h : a < 14;  v0 : 0 ≤ v;  hv : u ^ 14 + e + o ≤ v ^ 14
  --> h1 : 2 * 1.085 ^ j ≤ 0.99 ^ 2 + x * t ^ 2;  h2 : e + o ≤ x * t ^ 14;  H : v ^ a + x * t ^ a ≤ y
  · grw [G.full.between (a := 2) (c := 14) (x := x) (by decide) ha (by decide) (by omega) t0 (by grw [I.two j hj, h1, g.1, r]) (by grw [k, r, add_assoc, h2]),
      G.full.rad_le (c := 14) (by decide) v0 (by grw [k, hu, hv]), H]
  --> ha : Ev a;  t0 : 0 < t;  h : 14 ≤ a;  v0 : 0 ≤ v;  hv : u ^ 60 + 3 * tf ^ 58 ≤ v ^ 60
  --> ht : e + o ≤ t ^ 14;  H : v ^ a + t ^ a ≤ y
  · grw [G.full.gap_mono ⟨by decide, t0.le, by grw [k, r, add_assoc, ht]⟩ ha h, G.full.rad_le (c := 60) (by decide) v0, H]
    --> ⊢ N.n j 60 ≤ v ^ 60
    grw [(G.tail g (by decide)).2, ← hv, ← hu]

theorem start (u) (H : Step 4 b t4 1 l1 u2 u y) : N.Z 4 b ≤ y := N.cyl.step I.cp.1 I.cp.2 I.cp.3 I.cp.4 H

theorem gap (hx : N.Z a c ≤ x) (H : Ev a ∧ Ev c ∧ 0 ≤ t ∧ x + c * (a * δ) ≤ 1 + t ^ c) : Gap (N.Z a) c t :=
  ⟨H.2.1, H.2.2.1, by linarith [sub_le_pow (I.le_rad H.1) (N.sheet.2 a).rad_nonneg c]⟩

theorem lows (ha : Ev a) (j : Fin 3) : Low (N.n j a) (N.nm j a) (1 - a * (δ / 2)) :=
  ⟨(N.line j).le ha, (le_div_iff₀' two_pos).1 ((sub_le_pow ((I.l j).1) (N.line j).even.rad_nonneg a).trans ((N.line j).even.rad_pow_le ha))⟩

theorem step (hx : N.Z a c ≤ x) (h0 : N.n 0 a ≤ v) (h2 : N.n 2 a ≤ w) (t u : ℝ)
    (H : (Ev a ∧ Ev c ∧ 0 ≤ t ∧ x + c * (a * δ) ≤ 1 + t ^ c) ∧ Step c b t v (1 - a * (δ / 2)) w u y) : N.Z a b ≤ y :=
  (N.plane.graded a).full.step (I.gap hx H.1) h0 (I.lows H.1.1 1).le h2 H.2

theorem lift (hx : N.Z 14 c ≤ x) (hu : N.l 2 ≤ l) (v w t ρ : ℝ)
    (H : (1 + δ / 5) ^ 14 + e0 ≤ v ∧ l ^ 14 + e2 ≤ w ∧ Lift c b x (1 - (14 : ℕ) * (δ / 2)) v (v + o0) w (w + o2) t ρ e u) : High (N.Z 14 b) (N.Zm b 14) e u := by
  have k {j e o u v} (T : Tail (N.n j) (N.nm j) e o) (h : N.l j ≤ u) (H : u ^ 14 + e ≤ v) : High (N.n j 14) (N.nm j 14) v (v + o) := by
    simp only [Tail, ev, od] at T; constructor <;> linarith only [T, H, pow_le_pow_left₀ (N.line j).even.rad_nonneg h 14]
  exact (N.plane.graded 14).full.lift (N.plane.twist 14) hx (((N.plane.graded c).le (by decide)).trans (N.swap hx)) (I.lows (by decide))
    (k I.t0 I.l0 H.1) (k I.t2 hu H.2.1) H.2.2

end NetIn

theorem Space.graded {Z ZU Zm n nU nm} (S : Space Z ZU Zm n nU nm) (a b : ℕ) : Graded (zf (Z a b) (ZU a b)) (Zm a b) fun k => n k a b + 2 * nU k a b := …  -- left out, as it's much like another proof

namespace Net3
variable (C : Net3)

theorem graded (a b) : Graded (C.z a b) (C.Zm a b) (C.m a b) := C.S.graded a b
theorem swap (h : C.Z a b c ≤ x) : C.Z b a c ≤ x := C.S.swap a b c ▸ h
theorem rot (h : C.Z a b c ≤ x) : C.Z c a b ≤ x := C.S.rot a b c ▸ h
theorem sheet (c) : Sheet (C.Z c) := ⟨fun _ _ => by rw [C.S.rot, C.S.swap], (C.S.full c · |>.zero)⟩

theorem le_z (hb : Ev b) (hc : Ev c) (h : C.z a b c ≤ x) : C.Z a b c ≤ 3 * x := by
  rw [Net3.z, zf] at h; /-> h : (C.Z a b c + 2 * C.ZU a b c) / 3 ≤ x -/ linarith [(C.S.wall c a hc).nonneg hb]

end Net3

structure FixIn (Z ZU o oU : ℕ → ℕ → ℕ → ℝ) : Prop where
  o0 : o 0 4 4 + 2 * oU 0 4 4 ≤ 1.0001
  o1 : 0.998 ≤ o 1 4 4 - oU 1 4 4
  o2 : o 2 4 4 + 2 * oU 2 4 4 ≤ 0.9993
  Z : Z 4 4 2 + 2 * ZU 4 4 2 ≤ 3.5

structure SpaceIn (C : Net3) (N : Fin 3 → Net2) (σ : Fin 3 → ℝ) (δ : ℝ) : Prop extends FixIn C.Z C.ZU C.o C.oU where
  near : ∀ k, |σ k - 1| ≤ δ
  eq (k : Fin 3) (a b) : C.n k a b = σ k ^ (a * b) * (N k).Z a b ∧ C.nm k a b = σ k ^ (a * b) * (N k).Zm b a
  x (k : Fin 3) : C.nU k 4 4 ≤ 0.028
  low : ∀ k, Low2 (N k).Z (1 - δ)

@[simp] def Wide (a b : ℕ) := Ev a ∧ Ev b ∧ 4 ≤ a ∧ 4 ≤ b
@[simp] def Wall (a b c : ℕ) (w : ℝ) := Wide a b ∧ Ev c ∧ 0 ≤ w ∧ 1.0038 ^ c + 0.414 ^ c - 0.9979 ^ c ≤ (w ^ 4) ^ 4
@[simp] def swell (a b : ℕ) (δ x : ℝ) := (1 + ↑(a * b) * δ + 0.53 * (↑(a * b) * δ) ^ 2) * |x| + 2 * (0.8 ^ a) ^ b

namespace SpaceIn
variable {C : Net3} {N : Fin 3 → Net2} {σ : Fin 3 → ℝ} (I : SpaceIn C N σ δ)
include I

theorem first (hc : Ev c) : C.z 4 4 c ≤ 1.0038 ^ c + 0.414 ^ c ∧ C.ZU 4 4 c ≤ C.z 4 4 c - 0.9979 ^ c := by
  have S := (C.O.graded 4 4).full; have F := C.O.flux 4 4
  --> S : Spec (zf (C.Z 4 4) (C.ZU 4 4)) fun k => C.o k 4 4 + 2 * C.oU k 4 4
  --> F : Spec (fun c => (C.Z 4 4 c - C.ZU 4 4 c) / 3) fun k => 2 * (C.o k 4 4 - C.oU k 4 4) / 3
  have p (k : ℕ) (h : k < 3 := by decide) := ((C.so k h).2 4).nonneg (c := 4) (by decide); obtain ⟨h0, _, h2, _⟩ := I.1
  --> p : ∀ (k : ℕ), autoParam (k < 3) first._auto_1_1 → 0 ≤ C.oU k 4 4
  --> h0 : C.o 0 4 4 + 2 * C.oU 0 4 4 ≤ 1.0001;  o1✝ : 0.998 ≤ C.o 1 4 4 - C.oU 1 4 4
  --> h2 : C.o 2 4 4 + 2 * C.oU 2 4 4 ≤ 0.9993;  Z✝ : C.Z 4 4 2 + 2 * C.ZU 4 4 2 ≤ 3.5
  have h1 : 0.998 ≤ C.o 1 4 4 + 2 * C.oU 1 4 4 := by linarith [p 1]
  refine ⟨S.step (c := 2) (t := 0.414) (u := 1.0038) ⟨by decide, by norm_num, ?_⟩ h0 h1 h2 ⟨hc, by omega, le_rfl, by norm_num⟩, ?_⟩
  --> ⊢ zf (C.Z 4 4) (C.ZU 4 4) 2 ≤ rad (zf (C.Z 4 4) (C.ZU 4 4)) ^ 2 + 0.414 ^ 2
  · grw [← S.rRay (l := 0.9979) h0 h1 (by norm_num), zf]; /-> ⊢ (C.Z 4 4 2 + 2 * C.ZU 4 4 2) / 3 ≤ 0.9979 ^ 2 + 0.414 ^ 2 -/ linarith
  --> ⊢ C.ZU 4 4 c ≤ C.z 4 4 c - 0.9979 ^ c
  · grw [F.pow_le hc (by norm_num) (F.rRay (l := 0.9979) (u0 := 2.0002 / 3) (by linarith [p 0]) le_rfl ⟨by norm_num, by linarith⟩), Net3.z, zf]; /-> ⊢ C.ZU 4 4 c ≤ (C.Z 4 4 c + 2 * C.ZU 4 4 c) / 3 - (C.Z 4 4 c - C.ZU 4 4 c) / 3 -/ linarith only

theorem start (H : Ev c ∧ 1.0038 ^ c + 0.414 ^ c ≤ y) : C.Z 4 4 c ≤ 3 * y := C.le_z (by decide) H.1 ((I.first H.1).1.trans H.2)

theorem wall (H : Wall a b c w) : C.ZU a b c ≤ (w ^ a) ^ b :=
  have ⟨h, hc, w0, k⟩ := H
  Sheet.pow (Z := (C.ZU · · c)) ⟨fun _ _ => C.S.swapU _ _ _ hc, (C.S.wall c · hc)⟩ (by decide) (by linarith [I.first hc]) w0 h

theorem zero (hx : C.Z a b c ≤ 3 * x) (w) (H : Wall a b c w ∧ x + (w ^ a) ^ b ≤ y) : C.z a b c ≤ y := by
  rw [Net3.z, zf]; /-> ⊢ (C.Z a b c + 2 * C.ZU a b c) / 3 ≤ y -/ linarith [I.wall H.1, (C.S.wall c a H.1.2.1).nonneg H.1.1.2.1]

theorem spin (h : Wall a b c w) : C.z a b c ≤ C.z c a b + (w ^ a) ^ b ∧ C.z a b c ≤ C.z a c b + (w ^ a) ^ b :=
  ⟨I.zero (C.rot (C.rot (C.le_z h.1.1 h.1.2.1 le_rfl))) w ⟨h, le_rfl⟩, I.zero (((C.sheet a).1 ..).trans_le (C.le_z h.2.1 h.1.2.1 le_rfl)) w ⟨h, le_rfl⟩⟩

theorem len (hx : C.Z a b c ≤ 3 * x) (w u) (H : (Wall a b c w ∧ x + (w ^ a) ^ b ≤ u ^ c) ∧ Ev d ∧ c ≤ d ∧ 0 ≤ u ∧ u ^ d ≤ y) : C.Z a b d ≤ 3 * y :=
  have ⟨h, hd, cd, u0, k⟩ := H
  C.le_z h.1.1.2.1 hd (((C.graded a b).full.len h.1.2.1 hd cd u0 (I.zero hx w h)).trans k)

theorem le_σ (k) : 1 - δ ≤ σ k := sub_le_of_abs_sub_le_left (I.near k)
theorem σ0 (k) : 0 ≤ σ k := (I.low k).1.le.trans (I.le_σ k)

theorem lows (H : Wide a b) (k : Fin 3) : Low (C.m a b k) (C.nm k a b) (1 - ↑(a * b) * (2 * δ)) := by
  have l := I.low k; have := l.1; have := I.σ0 k; have G := (N k).plane.graded b
  --> l : Low2 (N k).Z (1 - δ);  this✝ : 0 < 1 - δ;  this : 0 ≤ σ k
  --> G : Graded ((N k).Z b) ((N k).Zm b) fun x => (N k).n x b
  have e := sub_le_pow (δ := 2 * δ) (x := σ k * (1 - δ)) (by nlinarith [I.le_σ k, sq_nonneg δ]) (by positivity) (a * b)
  --> e : 1 - ↑(a * b) * (2 * δ) ≤ (σ k * (1 - δ)) ^ (a * b)
  grw [mul_pow, pow_mul' (1 - δ), l.rad G.full H.2.1, ← (N k).radZ H.2.1, G.even.rad_pow_le H.1, ev] at e
  --> e : 1 - ↑(a * b) * (2 * δ) ≤ σ k ^ (a * b) * (((N k).Z b a + (N k).Zm b a) / 2)
  simp only [Net3.m, I.eq, (N k).plane.swap a]
  --> ⊢ Low (σ k ^ (a * b) * (N k).Z b a + 2 * C.nU (↑k) a b) (σ k ^ (a * b) * (N k).Zm b a) (1 - ↑(a * b) * (2 * δ))
  constructor <;> linarith [((C.sn k k.2).2 a).nonneg H.2.1, mul_le_mul_of_nonneg_left (G.le H.1) (pow_nonneg this (a * b))]

theorem up (k : Fin 3) (h : y ≤ x) (H : Wide a b ∧ ↑(a * b) * δ ≤ 1 / 8) : σ k ^ (a * b) * y + 2 * C.nU k a b ≤ swell a b δ x := by
  have := I.σ0 k
  --> this : 0 ≤ σ k
  grw [h.trans (le_abs_self _), (pow_near (I.near k) _ H.2).2, le_of_abs_le (I.near k),
    (C.sn k k.2).pow (u := 0.8) (by decide) ((I.x k).trans (by norm_num)) (by norm_num) H.1, swell]

theorem mom {k} (h : (N k).Z a b ≤ x) (H : Wide a b ∧ ↑(a * b) * δ ≤ 1 / 8) : C.m a b k ≤ swell a b δ x := by simp only [Net3.m, I.eq, I.up k h H]

theorem low3 (hx : (N 0).Z L L ≤ x) (ε) (H : Ev L ∧ 3 * δ ≤ ε ∧ 0 < 1 - ε ∧ x ≤ 1 - L * (L * (3 * δ - ε))) : Low3 C.Z (1 - ε) := by
  obtain ⟨hL, e, hl, H⟩ := H
  --> hL : Ev L;  e : 3 * δ ≤ ε;  hl : 0 < 1 - ε;  H : x ≤ 1 - ↑L * (↑L * (3 * δ - ε))
  obtain ⟨v, v0, rfl⟩ := exists_nonneg_add_of_le e
  --> v : ℝ;  v0 : 0 ≤ v;  e : 3 * δ ≤ 3 * δ + v;  hl : 0 < 1 - (3 * δ + v)
  --> H : x ≤ 1 - ↑L * (↑L * (3 * δ - (3 * δ + v)))  ⊢ Low3 C.Z (1 - (3 * δ + v))
  have := (I.low 0).1; have := I.σ0 0; have := I.σ0 1; have d0 := (abs_nonneg _).trans (I.near 0)
  --> this✝¹ : 0 < 1 - δ;  this✝ : 0 ≤ σ 0;  this : 0 ≤ σ 1;  d0 : 0 ≤ δ
  grw [H, sub_le_pow (sub_le_pow (x := 1 + v) (by linarith) (by positivity) L) (by positivity)] at hx
  --> hx : (N 0).Z L L ≤ ((1 + v) ^ L) ^ L
  refine ⟨hl, fun d b c hd hb hc => ?_⟩
  --> d b c : ℕ;  hd : Ev d;  hb : Ev b;  hc : Ev c  ⊢ (((1 - (3 * δ + v)) ^ d) ^ b) ^ c ≤ C.Z d b c
  rw [pow_right_comm, (C.sheet d).1]
  --> ⊢ (((1 - (3 * δ + v)) ^ d) ^ c) ^ b ≤ C.Z d c b
  refine (C.S.full d c).pow_le hb (by positivity) ((C.S.full d c).le_rad 1 L fun b hb hab => ?_)
  --> hb✝ : Ev b✝;  hab : L ≤ b  ⊢ (((1 - (3 * δ + v)) ^ d) ^ c) ^ b ≤ 1 * C.Z d c b
  refine le_trans (le_of_eq (by ring)) <| le_trans (lower_of_large (l := (1 - (3 * δ + v)) ^ b) (u := ((1 + δ) * (1 + v)) ^ b) (C.S.full · b)
    (fun c => (C.S.full b c).zero.congr (fun _ _ => (C.S.rot ..).symm) fun _ => rfl) L (by positivity) (by positivity) one_pos
    (fun d hd had => ?_) (fun d hd => ?_) d c hd hc) (by simp [(C.sheet d).1 b])
  --> hd✝ : Ev d✝;  had : L ≤ d  ⊢ C.n 0 d b ≤ 1 * (((1 + δ) * (1 + v)) ^ b) ^ d
  · refine (I.eq 0 d b).1.trans_le ?_
    --> ⊢ σ 0 ^ (d * b) * (N 0).Z d b ≤ 1 * (((1 + δ) * (1 + v)) ^ b) ^ d
    grw [(N 0).sheet.pow hL hx (by positivity) ⟨hd, hb, had, hab⟩, sub_le_iff_le_add'.1 (le_of_abs_le (I.near 0))]; /-> ⊢ (1 + δ) ^ (d * b) * ((1 + v) ^ d) ^ b ≤ 1 * (((1 + δ) * (1 + v)) ^ b) ^ d -/ simp [mul_pow, ← pow_mul, mul_comm]
  --> hd✝ : Ev d✝  ⊢ ((1 - (3 * δ + v)) ^ b * ((1 + δ) * (1 + v)) ^ b) ^ d ≤ C.n 1 d b
  · refine le_trans ?_ (I.eq 1 d b).1.ge
    --> ⊢ ((1 - (3 * δ + v)) ^ b * ((1 + δ) * (1 + v)) ^ b) ^ d ≤ σ 1 ^ (d * b) * (N 1).Z d b
    grw [← (I.low 1).2 d b hd hb, ← I.le_σ]; simp only [← mul_pow, ← pow_mul, mul_comm b]; gcongr ?_ ^ _
    --> ⊢ (1 - (3 * δ + v)) * ((1 + δ) * (1 + v)) ≤ (1 - δ) * (1 - δ)
    linear_combination (by positivity : 0 ≤ (1 + δ) * v * (3 * δ + v) + 4 * δ ^ 2)

omit I in
theorem _root_.Ice.Low3.le (h : Low3 C.Z (1 - ε)) (H : Wide a b) : 1 - b * (a * ε) ≤ rad (C.Z a b) ∧ rad (C.Z a b) ≤ rad (ev (C.z a b) (C.Zm a b)) :=
  ⟨(sub_le_pow (sub_le_pow le_rfl h.1.le a) (pow_pos h.1 a).le b).trans (Low2.rad ⟨pow_pos h.1 a, (h.2 a · · H.1)⟩ (C.S.full a b) H.2.1),
    ((C.S.full a b).rad_mono (C.graded a b).full 3 fun _ hc => C.le_z H.2.1 hc le_rfl).trans ((C.graded a b).rad_le fun c hc => (C.S.twist c a hc).nonneg H.2.1)⟩

theorem gap (h : Low3 C.Z (1 - ε)) (hx : C.Z a b c ≤ 3 * x) (w t) (H : 0 ≤ t ∧ Wall a b c w ∧ x + (w ^ a) ^ b ≤ 1 - c * (b * (a * ε)) + t ^ c) : Gap (C.z a b) c t :=
  have k := h.le H.2.1.1; have G := C.graded a b
  ⟨H.2.1.2.1, H.1, by grw [I.zero hx w H.2, sub_le_pow ((k.1.trans k.2).trans G.rad_ge) G.full.rad_nonneg]⟩

theorem step (g : Gap (C.z a b) c t) (h0 : (N 0).Z a b ≤ u0) (h2 : (N 2).Z a b ≤ u2) (u)
    (H : (Wide a b ∧ ↑(a * b) * δ ≤ 1 / 8) ∧ Step c d t (swell a b δ u0) (1 - ↑(a * b) * (2 * δ)) (swell a b δ u2) u y) : C.Z a b d ≤ 3 * y :=
  C.le_z H.1.1.2.1 H.2.1 <| (C.graded a b).full.step g (I.mom h0 H.1) (I.lows H.1.1 1).le (I.mom h2 H.1) H.2

theorem lift (hx : C.Z a b c ≤ 3 * x) (h0 : High ((N 0).Z a b) ((N 0).Zm b a) e0 u0) (h2 : High ((N 2).Z a b) ((N 2).Zm b a) e2 u2) (v w y t ρ)
    (H : (Wall a b c v ∧ x + (v ^ a) ^ b ≤ y) ∧ (Wall b c a w ∧ x + (w ^ b) ^ c ≤ y) ∧ ↑(a * b) * δ ≤ 1 / 8 ∧
      Lift c d y (1 - ↑(a * b) * (2 * δ)) (swell a b δ e0) (swell a b δ u0) (swell a b δ e2) (swell a b δ u2) t ρ e u) : High (C.z a b d) (C.Zm b d a) e u := by
  obtain ⟨h, h', hδ, H⟩ := H
  --> h : Wall a b c v ∧ x + (v ^ a) ^ b ≤ y;  h' : Wall b c a w ∧ x + (w ^ b) ^ c ≤ y
  --> hδ : ↑(a * b) * δ ≤ 1 / 8
  --> H : Lift c d y (1 - ↑(a * b) * (2 * δ)) (swell a b δ e0) (swell a b δ u0) (swell a b δ e2) (swell a b δ u2) t ρ e u
  have k {k e u} (g : High ((N k).Z a b) ((N k).Zm b a) e u) : High (C.m a b k) (C.nm k a b) (swell a b δ e) (swell a b δ u) := by
    refine ⟨?_, I.mom g.2 ⟨h.1.1, hδ⟩⟩
    --> ⊢ C.m a b ↑k + C.nm (↑k) a b ≤ 2 * swell a b δ e
    simp only [Net3.m, I.eq]; /-> ⊢ σ k ^ (a * b) * (N k).Z a b + 2 * C.nU (↑k) a b + σ k ^ (a * b) * (N k).Zm b a ≤ 2 * swell a b δ e -/ linarith only [I.up k ((div_le_iff₀' two_pos).2 g.1) ⟨h.1.1, hδ⟩, ((C.sn k k.2).2 a).nonneg h.1.1.2.1]
  exact (C.graded a b).full.lift (C.S.twist a b h.1.1.1) (I.zero hx v h) (((C.graded b c).le h.1.1.1).trans (I.zero (C.rot (C.rot hx)) w h'))
    (I.lows h.1.1) (k h0) (k h2) H

theorem sharp (h : C.m L L 2 ≤ C.m L L 0 + y) (hx : (N 0).Z L L ≤ x) (h0 : (N 2).n 0 L ≤ u0) (v)
    (H : (Wide L L ∧ ↑(L * L) * δ ≤ 1 / 8) ∧ 0 ≤ v ∧ 0 ≤ u ∧ swell L L δ x + y ≤ (1 - ↑(L * L) * δ) * v ^ L ∧ v ^ 2 * u0 ≤ u ^ L) : (N 2).l 2 ≤ u := by
  obtain ⟨⟨W, d⟩, v0, u0, k, H⟩ := H
  --> h0 : (N 2).n 0 L ≤ u0✝;  W : Wide L L;  d : ↑(L * L) * δ ≤ 1 / 8;  v0 : 0 ≤ v;  u0 : 0 ≤ u
  --> k : swell L L δ x + y ≤ (1 - ↑(L * L) * δ) * v ^ L;  H : v ^ 2 * u0✝ ≤ u ^ L
  have S := ((N 2).plane.graded L).full; have := S.nonneg W.1
  --> S : Spec ((N 2).Z L) fun x => (N 2).n x L;  this : 0 ≤ (N 2).Z L L
  refine ((N 2).line 2).even.rad_le W.1 u0 <| (((N 2).line 2).ev_le W.1).trans <| S.rMom (S.rad_le W.1 v0 (le_of_mul_le_mul_left ?_ (sub_pos.2 (d.trans_lt (by norm_num : _ < (1 : ℝ)))))) h0 H
  --> ⊢ (1 - ↑(L * L) * δ) * (N 2).Z L L ≤ (1 - ↑(L * L) * δ) * v ^ L
  grw [← k, ← I.mom hx ⟨W, d⟩, sub_le_pow (I.le_σ 2) (I.σ0 2), ← (I.eq ..).1]
  --> ⊢ C.n (↑2) L L ≤ C.m L L ↑0 + y
  exact (le_add_of_nonneg_right (mul_nonneg zero_le_two (((C.sn 2 (by decide)).2 L).nonneg W.1))).trans h

theorem turn (hl : Low3 C.Z (1 - l)) (g : Gap (C.z L L) c x) (h : High (C.z a L d) (C.Zm L d a) e u) (k w t)
    (H : (L = b * k ∧ d = a * k ∧ Ev b ∧ 2 ≤ k ∧ a ≤ b ∧ c ≤ d ∧ 0 ≤ t) ∧ Wall L d a w ∧ Wall L d L w ∧ e + (w ^ L) ^ d ≤ 1 - a * (d * (L * l)) + t ^ a ∧
      ↑(a * (k - 1)) * (L * (L * l)) ≤ 0.05 ∧ 0.53 * (x ^ d + (w ^ L) ^ d) + t ^ b ≤ y) : ev (C.z L d) (C.Zm L d) b ≤ rad (C.z L L) ^ a + y := by
  obtain ⟨⟨hL, hd, hb, k2, ab, cd, t0⟩, W, W2, ht, s, H⟩ := H
  --> hL : L = b * k;  hd : d = a * k;  hb : Ev b;  k2 : 2 ≤ k;  ab : a ≤ b;  cd : c ≤ d;  t0 : 0 ≤ t
  --> W : Wall L d a w;  W2 : Wall L d L w;  ht : e + (w ^ L) ^ d ≤ 1 - ↑a * (↑d * (↑L * l)) + t ^ a
  --> s : ↑(a * (k - 1)) * (↑L * (↑L * l)) ≤ 5e-2;  H : 0.53 * (x ^ d + (w ^ L) ^ d) + t ^ b ≤ y
  have G := C.graded L d; have r := (C.graded L L).full.rad_nonneg; have := W.2.2.1; have := g.2.1
  --> G : Graded (C.z L d) (C.Zm L d) (C.m L d);  r : 0 ≤ rad (C.z L L);  this✝ : 0 ≤ w;  this : 0 ≤ x
  have k1 := G.even.gap_mono (t := t) ⟨W.2.1, t0, by
    --> ⊢ ev (C.z L d) (C.Zm L d) a ≤ rad (ev (C.z L d) (C.Zm L d)) ^ a + t ^ a
    grw [← sub_le_pow ((hl.le W.1).elim le_trans) G.even.rad_nonneg, ← ht, ev]; linarith only [(I.spin W).1, h.1, W.1.2.1.even.pow_nonneg (w ^ L)]⟩ hb ab
  --> k1 : ev (C.z L d) (C.Zm L d) b ≤ rad (ev (C.z L d) (C.Zm L d)) ^ b + t ^ b
  grw [k1, ← H, ← add_assoc]; gcongr ?_ + _; refine le_of_pow_le_pow_left₀ (n := k) (by omega) (by positivity) ?_
  --> ⊢ (rad (ev (C.z L d) (C.Zm L d)) ^ b) ^ k ≤ (rad (C.z L L) ^ a + 0.53 * (x ^ d + (w ^ L) ^ d)) ^ k
  have p := sub_le_pow (((hl.le (a := L) (b := L) (by have := W.1; unfold Wide at *; omega)).elim le_trans).trans (C.graded L L).rad_ge) r (a * (k - 1))
  --> p : 1 - ↑(a * (k - 1)) * (↑L * (↑L * l)) ≤ rad (C.z L L) ^ (a * (k - 1))
  grw [s, pow_mul] at p
  --> p : 1 - 5e-2 ≤ (rad (C.z L L) ^ a) ^ (k - 1)
  grw [← pow_add_mul_le_add_pow (by positivity) (by positivity), ← p, ← pow_mul, ← pow_mul, ← hL, ← hd, G.even.rad_pow_le W.1.1, G.ev_le W.1.1, (I.spin W2).2,
    (C.graded L L).full.gap_mono g W.1.2.1 cd, ← k2, add_assoc]
  --> ⊢ rad (C.z L L) ^ d + (x ^ d + (w ^ L) ^ d) ≤ rad (C.z L L) ^ d + ↑2 * (1 - 5e-2) * (0.53 * (x ^ d + (w ^ L) ^ d))
  gcongr _ + ?_; /-> ⊢ x ^ d + (w ^ L) ^ d ≤ ↑2 * (1 - 5e-2) * (0.53 * (x ^ d + (w ^ L) ^ d)) -/ exact le_mul_of_one_le_left (by positivity) (show (1 : ℝ) ≤ 1.007 by norm_num) |>.trans_eq (by ring)

end SpaceIn

theorem upper_of {s U : ℝ} (h : rad (Zw (8 / 3 / s) b b) ≤ x) (u v : ℝ)
    (H : Ev b ∧ 0 < s ∧ 1 ≤ s * u ∧ 0 ≤ v ∧ v ≤ u ^ b ∧ x ≤ v ^ b ∧ 0 ≤ U ∧ s * u ≤ ∑ i ∈ range 40, U ^ i / i.factorial) : Upper U := …  -- left out, as it's much like another proof

theorem lower_of {s L : ℝ} (h : Low3 (Zw (8 / 3 / s)) l) (v : ℝ) (H : 0 < s ∧ 0 ≤ L / 2 ∧ L / 2 ≤ 1 ∧ v * v ≤ s * l ∧
    ∑ i ∈ range 40, (L / 2) ^ i / i.factorial + (L / 2) ^ 40 * ((40 : ℕ) + 1) / (Nat.factorial 40 * (40 : ℕ)) ≤ v) : Lower L := …  -- left out, as it's much like another proof

def vac : Peps Unit := fun s _ _ _ _ => if s = 0 then 1 else 0

theorem sym_vac : SymPeps 1 vac := ⟨⟨by simp, by simp⟩, by simp, by simp [vac, sg]⟩

variable {D : Type} [Fintype D] [DecidableEq D] {q : D → ℝ} {A : Peps D}

theorem Sym4.sheet {a} (h : Sym4 q a) : Sheet (Zt 1 1 a) := …  -- left out, as it's much like another proof

theorem sheet_momU (w : ℝ) (hA : SymPeps q A) (k) (hk : k < 3) : Sheet (momU w A k) := …  -- left out, as it's much like another proof

def net3 (w : ℝ) (hA : SymPeps q A) : Net3 :=
  ⟨_, _, _, _, _, _, _, _, _, space w hA, space w sym_vac, sheet_momU w hA, sheet_momU w sym_vac, folds w hA⟩

end Ice
end
end

section -- T.Tail
/-! The sum of 14th powers of a channel's eigenvalues. Each large one but the first is matched with one of the block of heavy states, whose powers are known. -/

tidy
set_option backward.isDefEq.respectTransparency false
open Finset Matrix Matrix.Norms.Frobenius
noncomputable section
namespace Ice

variable {X Y U : Type} [Fintype X] [Fintype Y] [Fintype U] [DecidableEq X] [DecidableEq U] {ι : U → X} {T M : Matrix X X ℝ} {p v : X → ℝ} {z zm : ℕ → ℝ}
  {b d c q x y r s μ γ e o F G : ℝ}

def Lists (ι : U → X) (P : X → Prop) := ι.Injective ∧ ∀ x, P x ↔ ∃ i, ι i = x

theorem Lists.sum {P} [DecidablePred P] (h : Lists ι P) (f : X → ℝ) : ∑ i, f (ι i) = ∑ x, if P x then f x else 0 :=
  Fintype.sum_of_injective ι h.1 _ _ (by simp +contextual [h.2]) (by simp [h.2])

theorem sum_inj (h : ι.Injective) (f : X → ℝ) (k : ∀ x, 0 ≤ f x := by intro; positivity) : ∑ i, f (ι i) ≤ ∑ x, f x :=
  (sum_map _ ⟨ι, h⟩ f).ge.trans (sum_le_univ_sum_of_nonneg k)

/-- The coupling `c` to the light states can't move an eigenvalue that is within `s` of `γ` beyond `x`. -/
def Reach (b d c q γ x s : ℝ) := (0 < x - (q + 3 * d ^ 2) ∧ 3 * b ^ 2 ≤ 2 * γ ∧ 0 ≤ s) ∧ s = x - γ - c ^ 2 / (x - (q + 3 * d ^ 2))

theorem Reach.le {n m l A B C D H Q σ : ℝ} (h : Reach b d c q γ x s) (k : σ = 1 ∧ n = 0 ∧ A = 0 ∨ σ = -1) (x0 : 0 ≤ x) (hA : 15 / 16 * n ^ 2 ≤ A) (hB : |B| ≤ b * (n * m))
    (hD : |D| ≤ d * (n * l)) (hC : |C| ≤ c * (m * l)) (hQ : |Q| ≤ q * (l * l)) (hH : σ * (H - γ * m ^ 2) ≤ s * m ^ 2) : σ * (A + H + Q + 2 * (B + C + D)) ≤ x * (n ^ 2 + m ^ 2 + l ^ 2) := by
  obtain ⟨⟨r, g, -⟩, rfl⟩ := h
  --> r : 0 < x - (q + 3 * d ^ 2);  g : 3 * b ^ 2 ≤ 2 * γ
  --> hH : σ * (H - γ * m ^ 2) ≤ (x - γ - c ^ 2 / (x - (q + 3 * d ^ 2))) * m ^ 2
  have f {r} (h : 0 < r) : 2 * c * m * l ≤ c ^ 2 / r * m ^ 2 + r * l ^ 2 := by field_simp; /-> ⊢ 2 * c * m * l * r ≤ c ^ 2 * m ^ 2 + l ^ 2 * r ^ 2 -/ linear_combination sq_nonneg (c * m - r * l)
  rw [abs_le] at hB hD hC hQ
  --> hB : -(b * (n * m)) ≤ B ∧ B ≤ b * (n * m);  hD : -(d * (n * l)) ≤ D ∧ D ≤ d * (n * l)
  --> hC : -(c * (m * l)) ≤ C ∧ C ≤ c * (m * l);  hQ : -(q * (l * l)) ≤ Q ∧ Q ≤ q * (l * l)
  rcases k with ⟨rfl, rfl, rfl⟩ | rfl
  --> hH : 1 * (H - γ * m ^ 2) ≤ (x - γ - c ^ 2 / (x - (q + 3 * d ^ 2))) * m ^ 2
  --> hB : -(b * (0 * m)) ≤ B ∧ B ≤ b * (0 * m);  hD : -(d * (0 * l)) ≤ D ∧ D ≤ d * (0 * l)
  --> hA : 15 / 16 * 0 ^ 2 ≤ 0  ⊢ 1 * (0 + H + Q + 2 * (B + C + D)) ≤ x * (0 ^ 2 + m ^ 2 + l ^ 2)
  · linear_combination hH + hQ.2 + 2 * (hB.2 + hC.2 + hD.2) + f r + 3 * sq_nonneg (d * l)
  --> hH : -1 * (H - γ * m ^ 2) ≤ (x - γ - c ^ 2 / (x - (q + 3 * d ^ 2))) * m ^ 2
  --> ⊢ -1 * (A + H + Q + 2 * (B + C + D)) ≤ x * (n ^ 2 + m ^ 2 + l ^ 2)
  · linear_combination hA + hH + hQ.1 + 2 * (hB.1 + hC.1 + hD.1) + f r + m ^ 2 * g + 3 * (sq_nonneg (n / 3 - d * l) + sq_nonneg (n / 3 - b * m)) + n ^ 2 * x0 + 13 / 48 * sq_nonneg n

theorem Blk.form {g : X → Fin 5} {N a b e σ} (h : Blk g g T N) (hT : Chan z zm p T) (hg : Grading p e g) (h0 : 15 / 16 ≤ T e e) (hι : Lists ι (g · = a))
    (ab : a = 2 ∧ b = 4 ∨ a = 1 ∧ b = 3) (R : Reach (N 0 a) (N 0 b) (N a b) (N b b) γ x s) (x0 : 0 ≤ x) (k : σ = 1 ∧ (a = 2 → v e = 0) ∨ σ = -1)
    (H : σ * (v ∘ ι ⬝ᵥ (T.submatrix ι ι - γ • 1) *ᵥ v ∘ ι) ≤ s * nrm (v ∘ ι) ^ 2) : σ * (v ⬝ᵥ (half p ((-1) ^ a.1) * T) *ᵥ v) ≤ x * nrm v ^ 2 := by
  obtain ⟨-, S, m, -⟩ := hT.sector ((-1) ^ a.1) (by simp [← mul_pow])
  --> S : Sector T (half p ((-1) ^ ↑a))
  --> m : ∀ (y : X → ℝ), (half p ((-1) ^ ↑a) * T) *ᵥ y = half p ((-1) ^ ↑a) *ᵥ T *ᵥ half p ((-1) ^ ↑a) *ᵥ y
  rw [m, dotProduct_mulVec, ← mulVec_transpose, S.symm]; generalize hu : half _ _ *ᵥ v = u
  --> u : X → ℝ;  hu : half p ((-1) ^ ↑a) *ᵥ v = u  ⊢ σ * u ⬝ᵥ T *ᵥ u ≤ x * nrm v ^ 2
  have sp (i) : (mask g 0 u i + mask g a u i + mask g b u i = u i ∧ mask g 0 u i ^ 2 + mask g a u i ^ 2 + mask g b u i ^ 2 ≤ v i ^ 2) ∧
      mask g a u i = mask g a v i ∧ mask g 0 u i = if g i = 0 ∧ a = 2 then v i else 0 := by
    simp only [← hu, half, mulVec_diagonal, hg.sign, mask]; generalize g i = c
    --> c : Fin 5  ⊢ (long)
    clear * - ab; rcases ab with ⟨rfl, rfl⟩ | ⟨rfl, rfl⟩ <;> fin_cases c <;> simp [pow_succ (-1 : ℝ), sq_nonneg]
  let t a b := ∑ i, mask g a u i * ∑ j, T i j * mask g b u j
  have le (a b) : |t a b| ≤ N a b * (nrm (mask g a u) * nrm (mask g b u)) := by
    grw [mul_left_comm, ← (bd_iff.1 (h a b)).2, ← abs_dot_le]; swap; /-> ⊢ 0 ≤ nrm (mask g a u) -/ apply nrm_nonneg
    --> ⊢ |t a b| ≤ |mask g a u ⬝ᵥ mask g a (of T *ᵥ mask g b (mask g b u))|
    simp +contextual [t, mask, mulVec, dotProduct]
  have sy (a b) : t a b = t b a := by simp only [t, mul_sum]; sums 1 0; rw [hT.symm]; /-> x✝² : x✝³ ∈ univ;  x✝ : x✝¹ ∈ univ  ⊢ mask g a u x✝¹ * (T x✝³ x✝¹ * mask g b u x✝³) = mask g b u x✝³ * (T x✝³ x✝¹ * mask g a u x✝¹) -/ ring
  refine le_trans (le_of_eq ?_) ((R.le (σ := σ) (A := t 0 0) (H := t a a) (k.imp_left (·.imp_right fun k => ?_)) x0 ?_ (le 0 a) (le 0 b) (le a b) (le b b) ?_).trans ?_)
  --> ⊢ σ * u ⬝ᵥ T *ᵥ u = σ * (t 0 0 + t a a + t b b + 2 * (t 0 a + t a b + t 0 b))
  · rw [← show mask g 0 u + mask g a u + mask g b u = u from funext (sp · |>.1.1)]
    --> ⊢ σ * (mask g 0 u + mask g a u + mask g b u) ⬝ᵥ T *ᵥ (mask g 0 u + mask g a u + mask g b u) = …
    simp only [mulVec_add, add_dotProduct, dotProduct_add, show ∀ a b, mask g a u ⬝ᵥ T *ᵥ mask g b u = t a b from fun _ _ => rfl, sy a 0, sy b 0, sy b a]; /-> ⊢ σ * (t 0 0 + t 0 a + t 0 b + (t 0 a + t a a + t a b) + (t 0 b + t a b + t b b)) = … -/ ring
  --> ⊢ 15 / 16 * nrm (mask g 0 u) ^ 2 ≤ t 0 0
  · grw [h0]; simp [t, nrm_sq, mask, hg.zero]; /-> ⊢ T e e * u e ^ 2 ≤ u e * (T e e * u e) -/ linarith only
  --> ⊢ σ * (t a a - γ * nrm (mask g a u) ^ 2) ≤ s * nrm (mask g a u) ^ 2
  · have n : nrm (v ∘ ι) = nrm (mask g a u) := by simp only [nrm, sp]; /-> ⊢ √(∑ a, (v ∘ ι) a ^ 2) = √(∑ x, mask g a v x ^ 2) -/ simp [hι.sum (v · ^ 2), mask]
    simp only [sub_mulVec, smul_mulVec, one_mulVec, dotProduct_sub, dotProduct_smul, dot_self, n] at H
    --> H : σ * (v ∘ ι ⬝ᵥ T.submatrix ι ι *ᵥ v ∘ ι - γ • nrm (mask g a u) ^ 2) ≤ s * nrm (mask g a u) ^ 2
    refine le_trans (ge_of_eq ?_) H; congr 2
    --> ⊢ v ∘ ι ⬝ᵥ T.submatrix ι ι *ᵥ v ∘ ι = t a a
    refine (hι.sum fun i => v i * ∑ j, T i (ι j) * v (ι j)).trans ?_; simp only [t, sp]; /-> ⊢ (∑ x, if g x = a then v x * ∑ j, T x (ι j) * v (ι j) else 0) = ∑ x, mask g a v x * ∑ x_1, T x x_1 * mask g a v x_1 -/ simp [mask, fun i => hι.sum fun j => T i j * v j]
  --> ⊢ x * (nrm (mask g 0 u) ^ 2 + nrm (mask g a u) ^ 2 + nrm (mask g b u) ^ 2) ≤ x * nrm v ^ 2
  · simp only [nrm_sq, ← sum_add_distrib]; gcongr; /-> R : Reach (N 0 a) (N 0 b) (N a b) (N b b) γ x✝ s;  x0 : 0 ≤ x✝;  x : X;  a✝ : x ∈ univ  ⊢ mask g 0 u x ^ 2 + mask g a u x ^ 2 + mask g b u x ^ 2 ≤ v x ^ 2 -/ exact (sp _).1.2
  --> x✝ : σ = 1 ∧ (a = 2 → v e = 0);  k : a = 2 → v e = 0  ⊢ nrm (mask g 0 u) = 0 ∧ t 0 0 = 0
  · simp [t, nrm, show ∀ i, mask g 0 u i = 0 by simp +contextual [sp, hg.zero, k]]

theorem sum_le_of_card {S : Finset X} {f : X → ℝ} {g : U → ℝ} (k : X → ℝ) (g0 : ∀ u, 0 ≤ g u) (h : ∀ j ∈ S, 0 < f j → #{i ∈ S | k j ≤ k i} ≤ #{u | f j ≤ g u}) : S.sum f ≤ ∑ u, g u := by
  rsuffices ⟨V, -, e⟩ : ∃ V : Finset U, #V ≤ #S ∧ S.sum f ≤ V.sum g; /-> V : Finset U;  e : S.sum f ≤ V.sum g -/ exact e.trans (sum_le_univ_sum_of_nonneg g0)
  --> ⊢ ∃ V, #V ≤ #S ∧ S.sum f ≤ V.sum g
  revert h; refine induction_on_min_value k S (by simp) fun j S n m ih h => ?_
  --> j : X;  n : j ∉ S;  m : ∀ x ∈ S, k j ≤ k x
  --> ih : (∀ j ∈ S, 0 < f j → #({i ∈ S | k j ≤ k i}) ≤ #{u | f j ≤ g u}) → ∃ V, #V ≤ #S ∧ S.sum f ≤ V.sum g
  --> h : ∀ j_1 ∈ insert j S, 0 < f j_1 → #({i ∈ insert j S | k j_1 ≤ k i}) ≤ #{u | f j_1 ≤ g u}
  --> ⊢ ∃ V, #V ≤ #(insert j S) ∧ (insert j S).sum f ≤ V.sum g
  obtain ⟨V, a, b⟩ := ih fun i a b => le_trans (by gcongr; simp) (h i (by simp [a]) b)
  --> V : Finset U;  a : #V ≤ #S;  b : S.sum f ≤ V.sum g
  rw [card_insert_of_notMem n, sum_insert n]; by_cases! p : f j ≤ 0; /-> p : f j ≤ 0  ⊢ ∃ V, #V ≤ #S + 1 ∧ f j + ∑ x ∈ S, f x ≤ V.sum g -/ exact ⟨V, by omega, by linarith⟩
  --> p : 0 < f j  ⊢ ∃ V, #V ≤ #S + 1 ∧ f j + ∑ x ∈ S, f x ≤ V.sum g
  replace h := h j (by simp) p; rw [filter_true_of_mem (by simpa), card_insert_of_notMem n] at h
  --> h : #S + 1 ≤ #{u | f j ≤ g u}
  obtain ⟨u, c, d⟩ := exists_mem_notMem_of_card_lt_card (a.trans_lt h)
  --> u : U;  c : u ∈ {u | f j ≤ g u};  d : u ∉ V
  exact ⟨insert u V, by simpa [d], by grw [sum_insert d, b, (mem_filter.1 c).2]⟩

def Eigen (T W : Matrix X X ℝ) (μ : X → ℝ) := Wᵀ * W = 1 ∧ ∀ k : ℕ, T ^ k = W * diagonal (μ ^ k) * Wᵀ

theorem Eigen.form {W μ} (h : Eigen T W μ) (σ) : σ * (v ⬝ᵥ T *ᵥ v) ≤ x * nrm v ^ 2 ↔ ∑ j, (σ * μ j - x) * (v ᵥ* W) j ^ 2 ≤ 0 := by
  have e (k) := congr(v ⬝ᵥ $(h.2 k) *ᵥ v)
  --> e : ∀ (k : ℕ), v ⬝ᵥ T ^ k *ᵥ v = v ⬝ᵥ (W * diagonal (μ ^ k) * Wᵀ) *ᵥ v
  simp only [← mulVec_mulVec, dotProduct_mulVec v W, mulVec_transpose] at e
  --> e : ∀ (k : ℕ), v ⬝ᵥ T ^ k *ᵥ v = v ᵥ* W ⬝ᵥ diagonal (μ ^ k) *ᵥ v ᵥ* W
  have a := e 0; have b := e 1; simp only [pow_zero T, one_mulVec, pow_one] at a b
  --> a : v ⬝ᵥ v = v ᵥ* W ⬝ᵥ diagonal (μ ^ 0) *ᵥ v ᵥ* W;  b : v ⬝ᵥ T *ᵥ v = v ᵥ* W ⬝ᵥ diagonal μ *ᵥ v ᵥ* W
  rw [← sub_nonpos, ← dot_self, a, b]; simp only [dotProduct, mul_sum, mulVec_diagonal, ← sum_sub_distrib]; congr! 2; simp; /-> x✝ : X;  a✝ : x✝ ∈ univ  ⊢ σ * ((v ᵥ* W) x✝ * (μ x✝ * (v ᵥ* W) x✝)) - x * ((v ᵥ* W) x✝ * (v ᵥ* W) x✝) = (σ * μ x✝ - x) * (v ᵥ* W) x✝ ^ 2 -/ ring

theorem Eigen.vec {W μ} (h : Eigen T W μ) (j) : nrm (Wᵀ j) ^ 2 = 1 ∧ Wᵀ j ⬝ᵥ T *ᵥ Wᵀ j = μ j := by
  have e : Wᵀ * (T * W) = diagonal μ := by rw [← pow_one T, h.2, mul_assoc, h.1]; /-> ⊢ Wᵀ * (W * diagonal (μ ^ 1) * 1) = diagonal μ -/ simp [← mul_assoc, h.1]
  rw [← dot_self]; /-> ⊢ Wᵀ j ⬝ᵥ Wᵀ j = 1 ∧ Wᵀ j ⬝ᵥ T *ᵥ Wᵀ j = μ j -/ exact ⟨congr($(h.1) j j).trans (by simp), congr($e j j).trans (by simp)⟩

theorem Eigen.count {W μ σ} (h : Eigen T W μ) (f : (X → ℝ) →ₗ[ℝ] Y → ℝ) (k : ∀ v, (∀ u, f v u = 0) → σ * (v ⬝ᵥ T *ᵥ v) ≤ x * nrm v ^ 2) : #{j | x < σ * μ j} ≤ Fintype.card Y := by
  have e := LinearMap.finrank_le_finrank_of_injective (f := f.prod (.funLeft ℝ ℝ (Subtype.val (p := (¬x < σ * μ ·))) ∘ₗ W.vecMulLinear)) <| (injective_iff_map_eq_zero _).2 fun v e => by
    --> v : X → ℝ;  e : (f.prod (LinearMap.funLeft ℝ ℝ Subtype.val ∘ₗ W.vecMulLinear)) v = 0  ⊢ v = 0
    have z (j n) : (v ᵥ* W) j = 0 := congr($e.2 ⟨j, n⟩)
    have p (j) : 0 ≤ (σ * μ j - x) * (v ᵥ* W) j ^ 2 := by by_cases n : x < σ * μ j; /-> n : x < σ * μ j -/ exacts [mul_nonneg (by linarith) (sq_nonneg _), by simp [z j n]]
    have s := (Fintype.sum_eq_zero_iff_of_nonneg p).1 (((h.form σ).1 (k v (congr($e.1 ·)))).antisymm (Fintype.sum_nonneg p))
    --> s : (fun i => (σ * μ i - x) * (v ᵥ* W) i ^ 2) = 0
    have : v ᵥ* W = 0 := by ext j; have := congr($s j); have := z j; simp at *; /-> j : X;  e : f v = 0 ∧ (LinearMap.funLeft ℝ ℝ Subtype.val) (v ᵥ* W) = 0;  z : ∀ (j : X), σ * μ j ≤ x → (v ᵥ* W) j = 0;  this✝ : σ * μ j - x = 0 ∨ (v ᵥ* W) j = 0;  this : σ * μ j ≤ x → (v ᵥ* W) j = 0  ⊢ (v ᵥ* W) j = 0 -/ grind only
    simpa [mul_eq_one_comm.1 h.1] using congr($this ᵥ* Wᵀ)
  --> e : Module.finrank ℝ (X → ℝ) ≤ Module.finrank ℝ ((Y → ℝ) × ({ x_1 // ¬x < σ * μ x_1 } → ℝ))
  simp [-not_lt, Fintype.card_subtype (x < σ * μ ·)] at e; have := card_le_univ {j | x < σ * μ j}; /-> e : Fintype.card X ≤ Fintype.card Y + (Fintype.card X - #{x_1 | x < σ * μ x_1});  this : #{j | x < σ * μ j} ≤ Fintype.card X -/ omega

def Covers (T : Matrix X X ℝ) (top : Prop) (F e : ℝ) := ∀ W μ, Eigen T W μ → ∀ S, (top → ∃ i ∉ S, ∀ j, |μ j| ≤ |μ i|) → (∀ j ∈ S, |μ j| ≤ 1 / 4) → ∑ j ∈ S, μ j ^ 2 ≤ F → ∑ j ∈ S, μ j ^ 14 ≤ e

theorem Blk.covers {g : X → Fin 5} {N a b o} (h : Blk g g T N) (hT : Chan z zm p T) (hg : Grading p o g) (h0 : 15 / 16 ≤ T o o) (hι : Lists ι (g · = a))
    (ab : a = 2 ∧ b = 4 ∨ a = 1 ∧ b = 3) (G C γ) (φ : (U → ℝ) → ℝ) (G0 : 0 < G) (C0 : 0 ≤ C) (φ0 : ∀ v, 0 ≤ φ v) (le : ∀ V : Matrix U U ℝ, V * Vᵀ = 1 → C * F + ∑ u, φ (Vᵀ u) ≤ G * e)
    (k : ∀ μ, |μ| ≤ 1 / 4 → 0 < G * μ ^ 14 - C * μ ^ 2 → ∃ x < |μ|, ∃ s, Reach (N 0 a) (N 0 b) (N a b) (N b b) γ x s ∧
      ∀ v, nrm v ^ 2 = 1 → s ≤ |v ⬝ᵥ (T.submatrix ι ι - γ • 1) *ᵥ v| → G * μ ^ 14 - C * μ ^ 2 ≤ φ v) : Covers (half p ((-1) ^ a.1) * T) (a = 2) F e := fun W μ w S top m f => by
  --> ⊢ ∑ j ∈ S, μ j ^ 14 ≤ e
  obtain ⟨V, ν, v : Eigen ..⟩ := diagonalize (T := T.submatrix ι ι - γ • 1) (by simp; ext; /-> i✝ j✝ : U  ⊢ Tᵀ.submatrix ι ι i✝ j✝ = T.submatrix ι ι i✝ j✝ -/ apply hT.symm)
  --> V : Matrix U U ℝ;  ν : U → ℝ;  v : Eigen (T.submatrix ι ι - γ • 1) V ν
  grw [← mul_le_mul_iff_right₀ G0, ← le V (mul_eq_one_comm.1 v.1), ← f, ← sub_le_iff_le_add', mul_sum, mul_sum, ← sum_sub_distrib]
  --> ⊢ ∑ x ∈ S, (G * μ x ^ 14 - C * μ x ^ 2) ≤ ∑ u, φ (Vᵀ u)
  refine sum_le_of_card (|μ ·|) (fun _ => φ0 _) fun j hj p => ?_
  --> hT : Chan z zm p✝ T;  hg : Grading p✝ o g;  w : Eigen (half p✝ ((-1) ^ ↑a) * T) W μ;  j : X
  --> hj : j ∈ S;  p : 0 < G * μ j ^ 14 - C * μ j ^ 2
  --> ⊢ #({i ∈ S | |μ j| ≤ |μ i|}) ≤ #{u | G * μ j ^ 14 - C * μ j ^ 2 ≤ φ (Vᵀ u)}
  obtain ⟨x, hx, s, R, k⟩ := k _ (m j hj) p
  --> x : ℝ;  hx : x < |μ j|;  s : ℝ;  R : Reach (N 0 a) (N 0 b) (N a b) (N b b) γ x s
  --> k : ∀ (v : U → ℝ), nrm v ^ 2 = 1 → s ≤ |v ⬝ᵥ (T.submatrix ι ι - γ • 1) *ᵥ v| → G * μ j ^ 14 - C * μ j ^ 2 ≤ φ v
  have c (σ : ℝ) (k : σ = 1 ∨ σ = -1) := w.count (σ := σ) (x := x) (Y := {u // s < σ * ν u} ⊕ {_u : Unit // σ = 1 ∧ a = 2})
    (.pi (Sum.elim (.proj ·.1 ∘ₗ V.vecMulLinear ∘ₗ .funLeft ℝ ℝ ι) fun _ => .proj o)) fun y e =>
      h.form hT hg h0 hι ab R (by linarith only [R.1.1, (h b b).1, sq_nonneg (N 0 b)]) (k.imp_left fun k => ⟨k, fun l => e (.inr ⟨(), k, l⟩)⟩) <| (v.form σ).2 <| sum_nonpos fun u _ => by
        --> le : ∀ (V : Matrix U U ℝ), V * Vᵀ = 1 → C * F + ∑ u, φ (Vᵀ u) ≤ G * e✝;  σ : ℝ;  k : σ = 1 ∨ σ = -1
        --> y : X → ℝ
        --> e : ∀ (u : { u // s < σ * ν u } ⊕ { _u // σ = 1 ∧ a = 2 }), (LinearMap.pi ((fun x => LinearMap.proj ↑x ∘ₗ V.vecMulLinear ∘ₗ LinearMap.funLeft ℝ ℝ ι) ⊕ᵥ fun x => LinearMap.proj o)) y u = 0
        --> u : U;  x✝ : u ∈ univ  ⊢ (σ * ν u - s) * (y ∘ ι ᵥ* V) u ^ 2 ≤ 0
        by_cases n : s < σ * ν u; /-> n : s < σ * ν u -/ exacts [by simp [show (y ∘ ι ᵥ* V) u = 0 from e (.inl ⟨u, n⟩)], mul_nonpos_of_nonpos_of_nonneg (by linarith only [n]) (sq_nonneg _)]
  --> c : ∀ (σ : ℝ), σ = 1 ∨ σ = -1 → #{j | x < σ * μ j} ≤ Fintype.card ({ u // s < σ * ν u } ⊕ { _u // σ = 1 ∧ a = 2 })
  have c1 := c 1 (.inl rfl); replace c := c _ (.inr rfl); norm_num [Fintype.card_subtype, filter_const, apply_ite card] at c c1
  --> c : #{x_1 | x < -μ x_1} ≤ #{x | s < -ν x}
  --> c1 : #{x_1 | x < μ x_1} ≤ #{x | s < ν x} + if a = 2 then 1 else 0
  have a : #{i ∈ S | |μ j| ≤ |μ i|} + (if a = 2 then 1 else 0) ≤ #{j | x < |μ j|} := by
    split
    --> h✝ : a = 2  ⊢ #({i ∈ S | |μ j| ≤ |μ i|}) + 1 ≤ #{j | x < |μ j|}
    · obtain ⟨i, n, m⟩ := top ‹_›
      --> i : X;  n : i ∉ S;  m : ∀ (j : X), |μ j| ≤ |μ i|
      exact card_lt_card ((ssubset_iff_of_subset fun _ e => by simp [hx.trans_le (mem_filter.1 e).2]).2 ⟨i, by simp [n, hx.trans_le (m j)]⟩)
    --> h✝ : ¬a = 2  ⊢ #({i ∈ S | |μ j| ≤ |μ i|}) + 0 ≤ #{j | x < |μ j|}
    · exact card_le_card fun _ e => by simp [hx.trans_le (mem_filter.1 e).2]
  have b : #{u | s < |ν u|} ≤ #{u | G * μ j ^ 14 - C * μ j ^ 2 ≤ φ (Vᵀ u)} := by
    gcongr 2 with u; exact fun e => k _ (v.vec u).1 ((v.vec u).2 ▸ e.le)
  simp only [lt_abs, filter_or] at a b
  --> a : (#({i ∈ S | |μ j| ≤ |μ i|}) + if a✝ = 2 then 1 else 0) ≤ #({a | x < μ a} ∪ {a | x < -μ a})
  --> b : #({a | s < ν a} ∪ {a | s < -ν a}) ≤ #{u | G * μ j ^ 14 - C * μ j ^ 2 ≤ φ (Vᵀ u)}
  grw [card_union_le] at a; rw [card_union_of_disjoint (disjoint_filter.2 fun _ _ a b => by linarith only [a, b, R.1.2.2])] at b; /-> a : (#({i ∈ S | |μ j| ≤ |μ i|}) + if a✝ = 2 then 1 else 0) ≤ #{a | x < μ a} + #{a | x < -μ a};  b : #{a | s < ν a} + #{a | s < -ν a} ≤ #{u | G * μ j ^ 14 - C * μ j ^ 2 ≤ φ (Vᵀ u)} -/ omega

def Grows (M : Matrix X X ℝ) (v y) := 0 ≤ y ∧ y * nrm v ≤ nrm (Mᵀ *ᵥ v)

theorem grows (h : y * nrm v ^ 2 ≤ |v ⬝ᵥ T *ᵥ v|) (k : ‖M - T‖ ≤ e) : Grows M v (max (y - e) 0) := by
  have a := nrm_nonneg (Mᵀ *ᵥ v); have b := nrm_nonneg (Tᵀ *ᵥ v); have c := nrm_nonneg v
  --> a : 0 ≤ nrm (Mᵀ *ᵥ v);  b : 0 ≤ nrm (Tᵀ *ᵥ v);  c : 0 ≤ nrm v
  rw [← frobenius_norm_transpose, transpose_sub] at k
  --> k : ‖Mᵀ - Tᵀ‖ ≤ e
  grw [dotProduct_mulVec, ← mulVec_transpose, abs_dot_le] at h
  --> h : y * nrm v ^ 2 ≤ nrm (Tᵀ *ᵥ v) * nrm v
  replace k := neg_le_of_abs_le (nrm_near k v)
  --> k : -(e * nrm v) ≤ nrm (Mᵀ *ᵥ v) - nrm (Tᵀ *ᵥ v)
  refine ⟨by simp, ?_⟩; rw [max_mul_of_nonneg _ _ c]
  --> ⊢ max ((y - e) * nrm v) (0 * nrm v) ≤ nrm (Mᵀ *ᵥ v)
  rcases c.eq_or_lt' with c | c; /-> c : nrm v = 0 -/ simpa [c]
  --> c : 0 < nrm v
  rw [sq, ← mul_assoc, mul_le_mul_iff_left₀ c] at h; /-> h : y * nrm v ≤ nrm (Tᵀ *ᵥ v) -/ exact max_le (by linarith) (by simpa)

theorem Grows.sq (h : Grows M v y) : y ^ 2 * nrm v ^ 2 ≤ nrm (Mᵀ *ᵥ v) ^ 2 := by have := h.1; have := nrm_nonneg v; /-> this✝ : 0 ≤ y;  this : 0 ≤ nrm v -/ grw [← h.2, mul_pow]

theorem Grows.next (h : Grows T v y) (k : ‖M - T * Tᵀ‖ ≤ e) : Grows M v (max (y ^ 2 - e) 0) :=
  grows (by grw [h.sq, ← mulVec_mulVec, dotProduct_mulVec, ← mulVec_transpose, dot_self, abs_sq]) k

theorem sum_basis {W : Matrix X X ℝ} (h : W * Wᵀ = 1) : ∑ j, nrm (Mᵀ *ᵥ Wᵀ j) ^ 2 = ‖M‖ ^ 2 := by
  simp only [← quad_one, quad_eq, norm_sq]; sums 1; rw [sum_comm]
  --> x✝¹ : X;  x✝ : x✝¹ ∈ univ
  --> ⊢ ∑ y, ∑ x, Wᵀ x x✝¹ * Wᵀ x y * ∑ r, 1 r * (Mᵀ r x✝¹ * Mᵀ r y) = ∑ j, M x✝¹ j ^ 2
  simp [← sum_mul, show ∀ a b, ∑ j, W a j * W b j = _ from fun a b => congr($h a b), one_apply, sq]

def Tails (z zm : ℕ → ℝ) (F e o : ℝ) := Gaps z zm (1 / 4) (1 / 4) → 0.99 ≤ rad (ev z zm) → ev z zm 2 ≤ F → z 2 ≤ 3 → Tail z zm e o

theorem Chan.tail [Nonempty X] (h : Chan z zm p T) (he : Covers (half p 1 * T) True (F - 0.98) e) (ho : Covers (half p (-1) * T) False 2.02 o) : Tails z zm F e o := fun g l a b => by
  --> ⊢ Tail z zm e o
  have f {s} (hs : s * s = 1) (w : ℕ → ℝ) (hw : ∀ c, w c = (z c + s * zm c) / 2) : ∃ W μ i, Eigen (half p s * T) W μ ∧ (∀ j, |μ j| ≤ |μ i|) ∧ rad w = |μ i| ∧ ∀ c, Ev c → w c = ∑ j, μ j ^ c := by
    obtain ⟨a, -, -, t⟩ := h.sector s hs; simp only [← hw] at t
    --> a : (half p s * T)ᵀ = half p s * T;  t : ∀ (c : ℕ), Ev c → w c = ((half p s * T) ^ c).trace
    obtain ⟨W, μ, d⟩ := diagonalize a
    --> W : Matrix X X ℝ;  μ : X → ℝ
    --> d : Wᵀ * W = 1 ∧ ∀ (k : ℕ), (half p s * T) ^ k = W * diagonal (μ ^ k) * Wᵀ
    obtain ⟨i, m, r, tr, -⟩ := top_eigen d.1 d.2
    --> i : X;  m : ∀ (j : X), |μ j| ≤ |μ i|;  r : (rad fun c => ((half p s * T) ^ c).trace) = |μ i|
    --> tr : ∀ (c : ℕ), ((half p s * T) ^ c).trace = ∑ j, μ j ^ c
    exact ⟨W, μ, i, d, m, (rad_congr t).trans r, fun c hc => (t c hc).trans (tr c)⟩
  obtain ⟨W, μ, i, w, n, r, t⟩ := @f 1 (by simp) (ev z zm) (by simp [ev])
  --> W : Matrix X X ℝ;  μ : X → ℝ;  i : X;  w : Eigen (half p 1 * T) W μ;  n : ∀ (j : X), |μ j| ≤ |μ i|
  --> r : rad (ev z zm) = |μ i|;  t : ∀ (c : ℕ), Ev c → ev z zm c = ∑ j, μ j ^ c
  obtain ⟨V, ν, j, v, m, r', t'⟩ := @f (-1) (by simp) (od z zm) (by simp [od, sub_eq_add_neg])
  --> V : Matrix X X ℝ;  ν : X → ℝ;  j : X;  v : Eigen (half p (-1) * T) V ν
  --> m : ∀ (j_1 : X), |ν j_1| ≤ |ν j|;  r' : rad (od z zm) = |ν j|
  --> t' : ∀ (c : ℕ), Ev c → od z zm c = ∑ j, ν j ^ c
  simp only [← add_sum_erase _ _ (mem_univ i)] at t
  --> t : ∀ (c : ℕ), Ev c → ev z zm c = μ i ^ c + ∑ j ∈ univ.erase i, μ j ^ c
  have x := t 2 (by decide); have y := t' 2 (by decide)
  --> x : ev z zm 2 = μ i ^ 2 + ∑ j ∈ univ.erase i, μ j ^ 2;  y : od z zm 2 = ∑ j, ν j ^ 2
  have : 0.98 ≤ μ i ^ 2 := by grw [← sq_abs, ← r, ← l]; /-> ⊢ 0.98 ≤ 0.99 ^ 2 -/ norm_num
  rw [Tail, r, t _ (by decide), t' _ (by decide), Even.pow_abs (by decide), add_le_add_iff_left]
  --> ⊢ ∑ j ∈ univ.erase i, μ j ^ 14 ≤ e ∧ ∑ j, ν j ^ 14 ≤ o
  refine ⟨he _ _ w _ (fun _ => ⟨i, by simp, n⟩) (fun _ => (g.2 l).abs_le r t) (by linarith), ho _ _ v _ nofun (by intros; grw [m, ← r', g.1]) ?_⟩
  --> ⊢ ∑ j, ν j ^ 2 ≤ 2.02
  unfold ev od at *; /-> l : 0.99 ≤ rad fun c => (z c + zm c) / 2;  a : (z 2 + zm 2) / 2 ≤ F;  r : (rad fun c => (z c + zm c) / 2) = |μ i|;  r' : (rad fun c => (z c - zm c) / 2) = |ν j|;  t' : ∀ (c : ℕ), Ev c → (z c - zm c) / 2 = ∑ j, ν j ^ c;  t : ∀ (c : ℕ), Ev c → (z c + zm c) / 2 = μ i ^ c + ∑ j ∈ univ.erase i, μ j ^ c;  x : (z 2 + zm 2) / 2 = μ i ^ 2 + ∑ j ∈ univ.erase i, μ j ^ 2;  y : (z 2 - zm 2) / 2 = ∑ j, ν j ^ 2 -/ linarith [sum_nonneg (s := univ.erase i) fun j _ => sq_nonneg (μ j)]

theorem Net2.squares (N : Net2) (he : ev (N.n 0) (N.nm 0) 2 ≤ e) (hf : N.n 0 2 ≤ F) (k : N.Z 2 4 ≤ 1.385) (l : N.Zm 4 2 ≤ 0.814) (v : Fin 2) :
    ev (N.n (v + v)) (N.nm (v + v)) 2 ≤ 0.9025 * e + 0.138 * F := by
  have S := (N.plane.graded 2).full; have T := N.plane.twist 2
  --> S : Spec (N.Z 2) fun x => N.n x 2;  T : Spec (fun x => N.Zm x 2) fun x => N.nm x 2
  have a := S.mom_le 2; have b := T.mom_le 2; have := S.mom_nonneg; have := T.mom_nonneg; have := (N.line 0).le (c := 2) (by decide)
  --> a : N.n 2 2 ≤ rad (N.Z 2) ^ 2 * N.n 0 2;  b : N.nm 2 2 ≤ (rad fun x => N.Zm x 2) ^ 2 * N.nm 0 2
  --> this✝¹ : 0 ≤ N.n 0 2;  this✝ : 0 ≤ N.nm 0 2;  this : N.nm 0 2 ≤ N.n 0 2
  have f {z m} (S : Spec z m) (x) (h : z 4 ≤ x ^ 2) (p : 0 ≤ x := by positivity) : rad z ^ 2 ≤ x := le_of_sq_le_sq (by grw [← pow_mul, S.rad_pow_le (by decide), h]) p
  grw [f S 1.177 (by linarith)] at a; grw [f T 0.9025 (by linarith)] at b
  --> a : N.n 2 2 ≤ 1.177 * N.n 0 2;  b : N.nm 2 2 ≤ 0.9025 * N.nm 0 2
  fin_cases v <;> simp only [ev] at * <;> linarith

end Ice
end
end

section -- T.Small
/-! A network of eight sites, contracted one layer at a time. -/

tidy
open Finset Matrix Kronecker
noncomputable section
namespace Ice

abbrev MT (S S' D : Type) := D → D → D → D → Matrix S S' ℝ

variable {D M S S' S'' : Type} [Fintype D] [Fintype M] [DecidableEq D] [DecidableEq M] [Fintype S] [Fintype S']
  (T U : MT S S' D) (T' U' : MT S' S'' M) (e : D) (e' : M) (q : D → ℝ) (q' : M → ℝ)

def mL (x m : D × D) := ∑ k : D × D, T k.1 m.1 x.1 k.2 ⊗ₖ U k.1 m.2 x.2 k.2
def mS (x y : D × D) := ∑ m, mL T U x m ⊗ₖ mL T U y m
def mR := ∑ x, ∑ y, mS T U x y ⊗ₖ mS T U x y

def cut (a : ℕ) (l : D) : ℝ := if a = 4 then q l else if a = 0 ∨ l = e then 1 else 0

def pin {R : Type} [SMul ℝ R] (w a b : ℕ) (T : D → D → D → D → R) (k j l i : D) : R :=
  (cut e q a l * cut e q (2 * b) i) • if w < 6 then T k j l i else T k i l j

/-- `w % 3` of the outer rows of bonds are pinned, and the inner row if `w / 3` is not 0. Networks 6 and 7 are tori. -/
def mRing (w : ℕ) := mR (pin e q w (w % 7 % 3) (w % 7 / 3) T) (pin e q w (w % 3 / 2) 0 T)

def mulT : MT S S'' (D × M) := fun k j l i => T k.1 j.1 l.1 i.1 * T' k.2 j.2 l.2 i.2
def trT : MT S' S D := fun k j l i => (T k j l i)ᵀ
def colT (A : Peps D) : MT Bit Unit D := fun k j l i => of fun s _ => A s k j l i
def matT (m : Pepo D) : MT Bit Bit D := fun k j l i => of fun s s' => m s s' k j l i
def fsts (k : (D × M) × D × M) := (k.1.1, k.2.1)
def snds (k : (D × M) × D × M) := (k.1.2, k.2.2)

theorem sum_mul2 (X : D × D → Matrix S S' ℝ) (Y : M × M → Matrix S' S'' ℝ) :
    (∑ a, X a) * ∑ b, Y b = ∑ k, X (fsts k) * Y (snds k) := …  -- left out, as it's much like another proof

theorem mR_mul : mR (mulT T T') (mulT U U') = mR T U * mR T' U' := by
  simp only [mR, mS, mL, sum_mul2, ← mul_kronecker_mul]; rfl

theorem pin_mul (w a b) : pin (e, e') (tp q q') w a b (mulT T T') = mulT (pin e q w a b T) (pin e' q' w a b T') := by
  have h (a l) : cut (e, e') (tp q q') a l = cut e q a l.1 * cut e' q' a l.2 := by simp only [cut, tp, Prod.ext_iff]; /-> ⊢ (if a = 4 then q l.1 * q' l.2 else if a = 0 ∨ l.1 = e ∧ l.2 = e' then 1 else 0) = (if a = 4 then q l.1 else if a = 0 ∨ l.1 = e then 1 else 0) * if a = 4 then q' l.2 else if a = 0 ∨ l.2 = e' then 1 else 0 -/ grind
  funext k j l i; simp only [pin, mulT, h]; /-> k j l i : D × M  ⊢ ((cut e q a l.1 * cut e' q' a l.2 * (cut e q (2 * b) i.1 * cut e' q' (2 * b) i.2)) • if w < 6 then T k.1 j.1 l.1 i.1 * T' k.2 j.2 l.2 i.2 else T k.1 i.1 l.1 j.1 * T' k.2 i.2 l.2 j.2) = ((cut e q a l.1 * cut e q (2 * b) i.1) • if w < 6 then T k.1 j.1 l.1 i.1 else T k.1 i.1 l.1 j.1) * (cut e' q' a l.2 * cut e' q' (2 * b) i.2) • if w < 6 then T' k.2 j.2 l.2 i.2 else T' k.2 i.2 l.2 j.2 -/ split <;> simp <;> module

theorem mRing_mul (w) : mRing (mulT T T') (e, e') (tp q q') w = mRing T e q w * mRing T' e' q' w := by simp only [mRing, pin_mul, mR_mul]

theorem mRing_tr (w) : mRing (trT T) e q w = (mRing T e q w)ᵀ := by
  simp only [mRing, mR, mS, mL, pin, trT, transpose_sum, ← kroneckerMap_transpose, apply_ite transpose, transpose_smul]

def sL (a b : Ten D D) (x m : D × D) := ∑ k : D × D, a k.1 m.1 x.1 k.2 * b k.1 m.2 x.2 k.2

def ring (a : Ten D D) (w : ℕ) : ℝ :=
  let f := sL (pin e q w (w % 7 % 3) (w % 7 / 3) a) (pin e q w (w % 3 / 2) 0 a); ∑ x, ∑ y, (∑ m, f x m * f y m) ^ 2

theorem ring_trace (T : MT S S D) {a : Ten D D} (h : ∀ k j l i, (T k j l i).trace = a k j l i) (w) : ring e q a w = (mRing T e q w).trace := by
  simp only [ring, sL, mRing, mR, mS, mL, pin, trace_sum, trace_kronecker, sq, trace_smul, apply_ite trace, h]

def sqK (g : Matrix S S ℝ) := g ⊗ₖ g

variable {A : Peps D} {B : Peps M}

theorem ring_pair (w) : ring (e, e') (tp q q') (pair A B) w = ip (mRing (colT A) e q w) (mRing (colT B) e' q' w) := by
  rw [ip_tr, ← mRing_tr, ← mRing_mul]
  --> ⊢ ring (e, e') (tp q q') (pair A B) w = (mRing (mulT (trT (colT A)) (colT B)) (e, e') (tp q q') w).trace
  exact ring_trace _ _ _ (by simp [pair, trace, mulT, trT, colT, mul_apply]) w

theorem mRing_app (m : Pepo M) (w) : mRing (colT (app m A)) (e', e) (tp q' q) w = mRing (matT m) e' q' w * mRing (colT A) e q w :=
  mRing_mul (matT m) (colT A) ..

theorem mRing_act (g) : mRing (colT (act g A)) e q 0 = sqK (sqK (sqK g)) * mRing (colT A) e q 0 := by
  have h (T : MT Bit Unit D) : mRing T e q 0 = mR T T := by unfold mRing pin cut; simp
  simp only [h, mR, mS, mL, sqK, Matrix.mul_sum, ← mul_kronecker_mul]; rfl

variable {p : D → ℝ} {a : Ten D D}

theorem ring_smul (u : ℝ) (w) : ring e q (u • a) w = u ^ 8 * ring e q a w := by
  have h (x y) : pin e q w x y (u • a) = u • pin e q w x y a := by ext; /-> ⊢ pin e q w x y (u • a) x✝³ x✝² x✝¹ x✝ = (u • pin e q w x y a) x✝³ x✝² x✝¹ x✝ -/ simp [pin, mul_left_comm]
  have k (a b : Ten D D) (x m) : sL (u • a) (u • b) x m = u ^ 2 * sL a b x m := by simp [sL, mul_sum]; sums 0; /-> x✝ : x✝¹ ∈ univ  ⊢ u * a x✝¹.1 m.1 x.1 x✝¹.2 * (u * b x✝¹.1 m.2 x.2 x✝¹.2) = u ^ 2 * (a x✝¹.1 m.1 x.1 x✝¹.2 * b x✝¹.1 m.2 x.2 x✝¹.2) -/ ring
  simp only [ring, h, k, mul_mul_mul_comm _ _ (u ^ 2), ← mul_sum, mul_pow]; /-> ⊢ (u ^ 2) ^ 2 * (u ^ 2) ^ 2 * ∑ i, ∑ i_1, (∑ i_2, sL (pin e q w (w % 7 % 3) (w % 7 / 3) a) (pin e q w (w % 3 / 2) 0 a) i i_2 * sL (pin e q w (w % 7 % 3) (w % 7 / 3) a) (pin e q w (w % 3 / 2) 0 a) i_1 i_2) ^ 2 = u ^ 8 * ∑ x, ∑ y, (∑ m, sL (pin e q w (w % 7 % 3) (w % 7 / 3) a) (pin e q w (w % 3 / 2) 0 a) x m * sL (pin e q w (w % 7 % 3) (w % 7 / 3) a) (pin e q w (w % 3 / 2) 0 a) y m) ^ 2 -/ ring

theorem ring_eq (ha : Sym4 p a) {w} (hw : w < 6) : ring e q a w = ∑ x, ∑ y, if (w % 3 = 0 ∨ x = (e, e)) ∧ (w % 3 / 2 = 0 ∨ y = (e, e)) then
    (∑ k, ∑ z, if w / 3 = 0 ∨ z = (e, e) then two a k x z * two a k z y else 0) ^ 2 else 0 := by
  have h {u v} (h : u < 3 ∧ v < 2) (k x z) : (if (u = 0 ∨ x = (e, e)) ∧ (v = 0 ∨ z = (e, e)) then two a k x z else 0) =
      ∑ m, pin e q w u v a k.1 m x.1 z.1 * pin e q w u v a k.2 m x.2 z.2 := by
    simp only [two, pin, ha.lr k.2, ite_sum_zero, cut, hw, Prod.ext_iff, smul_eq_mul]; sums 0; /-> x✝ : x✝¹ ∈ univ  ⊢ (long) -/ grind
  have k (k z y) : two a k y z = two a k z y := by simp only [two, ha.ud _ _ z.1, ha.ud _ _ z.2]
  trans ∑ x, ∑ y, (∑ k, ∑ z, (if (w % 3 = 0 ∨ x = (e, e)) ∧ (w / 3 = 0 ∨ z = (e, e)) then two a k x z else 0) *
    if (w % 3 / 2 = 0 ∨ y = (e, e)) ∧ (0 = 0 ∨ z = (e, e)) then two a k y z else 0) ^ 2
  --> ⊢ ring e q a w = ∑ x, ∑ y, (∑ k, ∑ z, (if (w % 3 = 0 ∨ x = (e, e)) ∧ (w / 3 = 0 ∨ z = (e, e)) then two a k x z else 0) * if (w % 3 / 2 = 0 ∨ y = (e, e)) ∧ (0 = 0 ∨ z = (e, e)) then two a k y z else 0) ^ 2
  · simp (disch := omega) only [↓h, ring, sL, sum_mul_sum, Nat.mod_eq_of_lt (b := 7)]
    simp only [Fintype.sum_prod_type]
    sums 0 1 0 0; (with_reducible congr 1); sums 2 3 2 2 0 0; ring
  --> ⊢ ∑ x, ∑ y, (∑ k, ∑ z, (if (w % 3 = 0 ∨ x = (e, e)) ∧ (w / 3 = 0 ∨ z = (e, e)) then two a k x z else 0) * if (w % 3 / 2 = 0 ∨ y = (e, e)) ∧ (0 = 0 ∨ z = (e, e)) then two a k y z else 0) ^ 2 = …
  sums 0 0
  --> x✝³ : D × D;  x✝² : x✝³ ∈ univ;  x✝¹ : D × D;  x✝ : x✝¹ ∈ univ
  --> ⊢ (∑ k, ∑ z, (if (w % 3 = 0 ∨ x✝³ = (e, e)) ∧ (w / 3 = 0 ∨ z = (e, e)) then two a k x✝³ z else 0) * if (w % 3 / 2 = 0 ∨ x✝¹ = (e, e)) ∧ (0 = 0 ∨ z = (e, e)) then two a k x✝¹ z else 0) ^ 2 = if (w % 3 = 0 ∨ x✝³ = (e, e)) ∧ (w % 3 / 2 = 0 ∨ x✝¹ = (e, e)) then (∑ k, ∑ z, if w / 3 = 0 ∨ z = (e, e) then two a k x✝³ z * two a k z x✝¹ else 0) ^ 2 else 0
  simp only [ite_zero_mul_ite_zero, k _ ‹_›, and_and_and_comm (b := w / 3 = 0 ∨ _)]
  --> ⊢ (∑ x, ∑ x_1, if ((w % 3 = 0 ∨ x✝³ = (e, e)) ∧ (w % 3 / 2 = 0 ∨ x✝¹ = (e, e))) ∧ (w / 3 = 0 ∨ x_1 = (e, e)) ∧ (True ∨ x_1 = (e, e)) then two a x x✝³ x_1 * two a x x✝¹ x_1 else 0) ^ 2 = if … then (∑ x, ∑ x_1, if w / 3 = 0 ∨ x_1 = (e, e) then two a x x✝³ x_1 * two a x x✝¹ x_1 else 0) ^ 2 else 0
  clear h k; split <;> simp only [*] <;> simp

theorem ring_two (ha : Sym4 p a) : Zt 1 1 a 2 4 = ring e q a 7 ∧ Zt 1 q a 4 2 = ring e q a 6 := by
  have h (q : D → ℝ) {f : D × D → D × D → ℝ} (h : ∀ x m, f x m = ∑ k, ∑ j, q j * a k j x.1 m.1 * a k j x.2 m.2) :
      Zt q 1 a 2 4 = ∑ x, ∑ y, (∑ m, f x m * f y m) ^ 2 := by
    have k : op 2 q a = (of f).submatrix (finTwoArrowEquiv D) (finTwoArrowEquiv D) := by
      ext; simp [op, h, cyc_trace, trace, mul_apply, tw]; sums 1 0; /-> i✝ j✝ : Fin 2 → D;  x✝² : x✝³ ∈ univ;  x✝ : x✝¹ ∈ univ  ⊢ q x✝¹ * a x✝¹ x✝³ (i✝ 0) (j✝ 0) * a x✝³ x✝¹ (i✝ 1) (j✝ 1) = q x✝¹ * a x✝³ x✝¹ (i✝ 0) (j✝ 0) * a x✝³ x✝¹ (i✝ 1) (j✝ 1) -/ rw [ha.lr]
    have s : (of f)ᵀ = of f := by ext x; /-> x j✝ : D × D  ⊢ (of f)ᵀ x j✝ = of f x j✝ -/ simp [h, ha.ud _ _ x.1, ha.ud _ _ x.2]
    simp only [sq]; change _ = fro (of f * (of f)ᵀ)
    --> ⊢ Zt q 1 a 2 4 = fro (of f * (of f)ᵀ)
    rw [fro, ip_tr, transpose_mul, s, s, ← sq, ← sq, ← pow_mul, Zt_trace _ _ _ _ four_ne_zero, k, pow_submatrix]
    --> ⊢ ((diagonal fun s => ∏ x, 1 (s x)) * (of f ^ 4).submatrix ⇑(finTwoArrowEquiv D) ⇑(finTwoArrowEquiv D)).trace = (of f ^ (2 * 2)).trace
    simp [trace, ← (finTwoArrowEquiv D).sum_comp]
  rw [Zt_swap ha.sw 1 q]
  --> ⊢ Zt 1 1 a 2 4 = ring e q a 7 ∧ Zt q 1 a 2 4 = ring e q a 6
  constructor <;> apply h <;> simp [sL, pin, cut, Fintype.sum_prod_type]

theorem Zt_le_ring (ha : Sym4 p a) : Zt 1 1 a 4 4 ≤ ring e q a 0 ^ 2 := by
  simpa [ring_eq e q ha, tau, sqSum] using Zt_four_le ha.lr ha.ud

def CylOk (r : ℕ → ℝ) (t l1 u2 : ℝ) : Prop := 0 ≤ t ∧ 0 ≤ r 0 ^ 2 - (2 * r 1 - r 2) ^ 2 ∧
  √(r 0 ^ 2 - (2 * r 1 - r 2) ^ 2) + (r 3 - r 5) ≤ t ^ 2 ∧ l1 ^ 2 ≤ r 5 ∧ r 3 ≤ u2

theorem CylOk.cyl {t l1 u2} (H : CylOk (ring e q a) t l1 u2) (ha : Sym4 p a) : CylIn t l1 u2 (Zt 1 1 a 4) (cyl 1 a e) := by
  have h0 : fold4 ((e, e), e, e) = fun _ => e := fold4.apply_symm_apply fun _ => e
  --> h0 : fold4 ((e, e), e, e) = fun x => e
  have c (n) : Ice.cyl 1 a e n = (doubled (fun k => (1 : D → ℝ) k.1) (two a) ^ n) ((e, e), e, e) ((e, e), e, e) := by
    simp only [Ice.cyl, doubled_two ha.lr, pow_submatrix, submatrix_apply, h0]
  have k (k z y) : two a k y z = two a k z y := by simp only [two, ha.ud _ _ z.1, ha.ud _ _ z.2]
  have c1 : ring e q a 5 = Ice.cyl 1 a e 1 ^ 2 := by simp [ring_eq e q ha, c, doubled, ite_and]
  have c2 : ring e q a 3 = Ice.cyl 1 a e 2 := by
    simp [ring_eq e q ha, c, doubled, sq, mul_apply, Fintype.sum_prod_type (α₁ := D × D), k _ (e, e)]
  have t0 : ring e q a 0 = tau (two a) fun _ _ => 1 := by simp [ring_eq e q ha, tau, sqSum]
  --> t0 : ring e q a 0 = tau (two a) fun x x_1 => 1
  have t1 : 2 * ring e q a 1 - ring e q a 2 = tau (two a) (hit (e, e)) := by
    have h (x y) : sqSum (two a) y x = sqSum (two a) x y := by unfold sqSum; sums 0 0; /-> x✝² : x✝³ ∈ univ;  x✝ : x✝¹ ∈ univ  ⊢ two a x✝³ y x✝¹ * two a x✝³ x✝¹ x = two a x✝³ x x✝¹ * two a x✝³ x✝¹ y -/ rw [k _ x, k _ y, mul_comm]
    have h' (e x y : D × D) (t : ℝ) : hit e x y * t =
        (if x = e then t else 0) + (if y = e then t else 0) - if x = e then if y = e then t else 0 else 0 := by
      clear * -; unfold hit; /-> ⊢ (if x = e ∨ y = e then 1 else 0) * t = … -/ grind
    simp [tau, h', sum_add_distrib, h (e, e), two_mul, ring_eq e q ha, ite_and]; /-> ⊢ ∑ x, (∑ x_1, ∑ x_2, two a x_1 (e, e) x_2 * two a x_1 x_2 x) ^ 2 + ∑ x, (∑ x_1, ∑ x_2, two a x_1 (e, e) x_2 * two a x_1 x_2 x) ^ 2 - (∑ x, ∑ x_1, two a x (e, e) x_1 * two a x x_1 (e, e)) ^ 2 = ∑ x, sqSum (two a) (e, e) x ^ 2 + ∑ x, sqSum (two a) (e, e) x ^ 2 - sqSum (two a) (e, e) (e, e) ^ 2 -/ rfl
  rw [CylOk, c1, c2, t0, t1] at H
  --> H : 0 ≤ t ∧ 0 ≤ (tau (two a) fun x x_1 => 1) ^ 2 - tau (two a) (hit (e, e)) ^ 2 ∧ √((tau (two a) fun x x_1 => 1) ^ 2 - tau (two a) (hit (e, e)) ^ 2) + (Ice.cyl 1 a e 2 - Ice.cyl 1 a e 1 ^ 2) ≤ t ^ 2 ∧ l1 ^ 2 ≤ Ice.cyl 1 a e 1 ^ 2 ∧ Ice.cyl 1 a e 2 ≤ u2
  obtain ⟨h0, h1, h2, h3, h4⟩ := H
  --> h0 : 0 ≤ t;  h1 : 0 ≤ (tau (two a) fun x x_1 => 1) ^ 2 - tau (two a) (hit (e, e)) ^ 2
  --> h2 : √((tau (two a) fun x x_1 => 1) ^ 2 - tau (two a) (hit (e, e)) ^ 2) + (Ice.cyl 1 a e 2 - Ice.cyl 1 a e 1 ^ 2) ≤ t ^ 2
  --> h3 : l1 ^ 2 ≤ Ice.cyl 1 a e 1 ^ 2;  h4 : Ice.cyl 1 a e 2 ≤ u2
  exact ⟨gap_four ha (by simp) e (Real.sqrt_nonneg _) h0 (Real.sq_sqrt h1).ge h2, by simp [c],
    le_of_sq_le_sq h3 (by simp [c, doubled, ← sq]; positivity), h4⟩

end Ice
end
end

section -- T.Site
/-! The hypotheses of `Errs` and of the chain, from the norms of blocks. -/

tidy
open Finset Matrix Kronecker RealInnerProductSpace
noncomputable section
namespace Ice

variable {K X P L G : Type} [Fintype K] [DecidableEq K] [Fintype X] [DecidableEq X] [Fintype P] [Fintype L] [DecidableEq L] [Fintype G] [DecidableEq G]

theorem Under.dom {S : Matrix P X ℝ} {w n} (h : Under S (n * w ·)) (hn : 0 ≤ n) : Dom (sc S) (dg K w) n :=
  dom_sc hn fun y => by simpa [quad, mulVec, dotProduct, diagonal_apply, mul_pow, mul_sum, mul_assoc] using h y

variable [V : Vertex K] {g : K → L} {f : X → G} {N2 N3 : Ten L L} {E : K → X → X → ℝ} {p : K → ℝ} {r : X → ℝ} {A A3 : ℝ}

theorem Tab.tilt (h : Tab g V.a N2 N3) {w v : L → ℝ} (k : Under (m2 N2) fun u => A * (w u.1 * v u.2)) (h0 : 0 ≤ A) :
    Dom (turn K X) (φ (dk K X (w ∘ g)) * dk K (X × K) (v ∘ g)) A := by
  rw [φ_dg, dg_mul, turn_eq]
  --> ⊢ Dom (sc (of fun p q => if p.1.1 = q.1.1 then Vertex.a p.1.2 q.2 p.2 q.1.2 else 0)) (dg K ((fun y => (w ∘ g) y.1.2) * fun y => (v ∘ g) y.2)) A
  refine Under.dom (fun y => ?_) h0
  --> y : (X × K) × K → ℝ  ⊢ quad 1 … y ≤ ∑ j, (fun x => A * … x) j ^ 2 * y j ^ 2
  simpa [quad, Fintype.sum_prod_type] using sum_le_sum fun x (_ : x ∈ univ) => h.1.quad_le k fun u => y ((x, u.1), u.2)

theorem Tab.site (h : Tab g V.a N2 N3) (k2 : Under (m2 N2) fun _ => A) (k3 : Under (m3 N3) fun _ => A3) (h2 : 0 ≤ A) (h3 : 0 ≤ A3) : SiteBd K A A3 := by
  classical
  refine ⟨fun P _ => Dom.col ?_, h3, fun t => ?_⟩
  --> P : Type;  x✝ : Fintype P  ⊢ Dom (turn K P) 1 A
  · simpa [dk, ← Pi.one_def, dg_one, φ_one] using h.tilt (X := P) (w := 1) (v := 1) (by simpa) h2
  --> t : K → K → K → ℝ
  --> ⊢ ∑ l, (∑ j, ∑ i, ∑ k, Vertex.a j k l i * t j i k) ^ 2 ≤ A3 ^ 2 * ∑ j, ∑ i, ∑ k, t j i k ^ 2
  let y l := ∑ j, ∑ i, ∑ k, V.a j k l i * t j i k
  have e : ∑ l, y l ^ 2 = ∑ u, (∑ l, m3 V.a u l * y l) * t u.1.2 u.1.1 u.2 := by
    simp only [sq, Fintype.sum_prod_type, sum_mul]; symm; sums 3
    --> x✝¹ : K;  x✝ : x✝¹ ∈ univ
    --> ⊢ ∑ x, ∑ x_1, ∑ x_2, m3 Vertex.a ((x, x_1), x_2) x✝¹ * y x✝¹ * t x_1 x x_2 = y x✝¹ * y x✝¹
    simp only [y, sum_mul]; sums 1 0 0; rw [m3, V.lr, V.sw]; /-> x✝⁶ : x✝⁷ ∈ univ;  x✝⁴ : x✝⁵ ∈ univ;  x✝² : x✝³ ∈ univ  ⊢ (Vertex.a ((x✝³, x✝⁵), x✝¹).1.2 ((x✝³, x✝⁵), x✝¹).2 x✝⁷ ((x✝³, x✝⁵), x✝¹).1.1 * ∑ j, ∑ i, ∑ k, Vertex.a j k x✝⁷ i * t j i k) * t x✝⁵ x✝³ x✝¹ = Vertex.a x✝⁵ x✝¹ x✝⁷ x✝³ * t x✝⁵ x✝³ x✝¹ * ∑ j, ∑ i, ∑ k, Vertex.a j k x✝⁷ i * t j i k -/ ring
  have k := sum_mul_sq_le_sq_mul_sq univ (fun u => ∑ l, m3 V.a u l * y l) fun u => t u.1.2 u.1.1 u.2
  --> k : (∑ i, (∑ l, m3 Vertex.a i l * y l) * t i.1.2 i.1.1 i.2) ^ 2 ≤ (∑ i, (∑ l, m3 Vertex.a i l * y l) ^ 2) * ∑ i, t i.1.2 i.1.1 i.2 ^ 2
  replace k3 := h.2.quad_le k3 y
  --> k3 : quad 1 (m3 Vertex.a) y ≤ ∑ j, (fun x => A3) (g j) ^ 2 * y j ^ 2
  simp only [quad, Pi.one_apply, one_mul, ← mul_sum] at k3
  --> k3 : ∑ x, (∑ j, m3 Vertex.a x j * y j) ^ 2 ≤ A3 ^ 2 * ∑ i, y i ^ 2
  grw [← e, k3, Fintype.sum_prod_type, Fintype.sum_prod_type_right] at k
  --> k : (∑ l, y l ^ 2) ^ 2 ≤ (A3 ^ 2 * ∑ i, y i ^ 2) * ∑ y, ∑ x, ∑ y_1, t ((x, y), y_1).1.2 ((x, y), y_1).1.1 ((x, y), y_1).2 ^ 2
  exact le_of_sq_le_mul (by positivity) (k.trans_eq (mul_right_comm ..))

theorem Tab.flat (h : Tab g V.a N2 N3) {o} {s : L × L → ℝ} (e : ∀ u, √(s (u.map g g)) = lift2 o u)
    (k : Under (fun u v => m2 N2 u v * (√(s u) * √(s v))⁻¹) fun _ => A) (h0 : 0 ≤ A) : Flat o A := fun x y => by
  --> ⊢ |∑ u, ∑ v, x u * Vertex.a u.1 v.2 u.2 v.1 * y v| ≤ A * (nrm (lift2 o * x) * nrm (lift2 o * y))
  replace k := h.1.under _ (fun _ _ => by positivity) k (lift2 o * y)
  --> k : quad 1 (fun x y => m2 Vertex.a x y * (√(s (Prod.map g g x)) * √(s (Prod.map g g y)))⁻¹) (lift2 o * y) ≤ ∑ j, ((fun x => A) ∘ Prod.map g g) j ^ 2 * (lift2 o * y) j ^ 2
  simp only [quad, e, Pi.one_apply, one_mul, Function.comp, ← mul_sum, ← nrm_le_iff h0] at k
  --> k : (nrm fun a => ∑ x, m2 Vertex.a a x * (lift2 o a * lift2 o x)⁻¹ * (lift2 o * y) x) ≤ A * nrm (lift2 o * y)
  have p (u) : lift2 o u ≠ 0 := by unfold lift2; /-> ⊢ √(if u = (o, o) then 2 else 1) ≠ 0 -/ positivity
  have := nrm_nonneg (lift2 o * x)
  --> this : 0 ≤ nrm (lift2 o * x)
  grw [mul_left_comm, ← k, ← abs_dot_le]; apply le_of_eq; congr 1; simp only [dotProduct, mul_sum]; sums 0 0
  --> x✝³ : K × K;  x✝² : x✝³ ∈ univ;  x✝¹ : K × K;  x✝ : x✝¹ ∈ univ
  --> ⊢ x x✝³ * Vertex.a x✝³.1 x✝¹.2 x✝³.2 x✝¹.1 * y x✝¹ = (lift2 o * x) x✝³ * (m2 Vertex.a x✝³ x✝¹ * (lift2 o x✝³ * lift2 o x✝¹)⁻¹ * (lift2 o * y) x✝¹)
  simp; /-> ⊢ … = lift2 o x✝³ * x x✝³ * (m2 Vertex.a x✝³ x✝¹ * ((lift2 o x✝¹)⁻¹ * (lift2 o x✝³)⁻¹) * (lift2 o x✝¹ * y x✝¹)) -/ field_simp (disch := apply p)

theorem EdgeBd.cold [DecidableEq P] {C : Ctm K X} {c : X × K → G} {d : P × K → G} {z : G → ℕ} {w : G → ℝ} {N W F i e κ ζ} (h : EdgeBd d g (Ice.grow V.a F) N)
    (hW : Gauge W E F) (hC : C.E = lin E) (hc : ∀ y x, W y x ≠ 0 → ∀ k, z (d (y, k)) = z (c (x, k)) ∧ w (d (y, k)) = w (c (x, k)))
    (hz : ∀ j, z (c j) = if j = i then 0 else 1) (hw : ∀ a, 0 < w a ∧ w a ≤ κ) (h0 : 0 ≤ e) (k1 : Under (m1 N) fun _ => e)
    (k2 : Under (fun r j => m1 N r j * z r.1) (0.99 * w ·)) (k3 : Under (fun r j => m1 N r j * (z j / w r.1)) fun _ => 1)
    (k4 : ‖proj K i - C.F * C.Fᴴ‖ + 1 / 1000 ≤ ζ) : C.Cold i (w ∘ c) e κ ζ := by
  have k (a b w : G → ℝ) {n} (hn : 0 ≤ n) (p : ∀ x y, 0 ≤ b y * a x) (k : Under (fun r j => m1 N r j * (b j * a r.1)) (n * w ·))
      (s : ∀ f ∈ [a, b, w], ∀ y x, W y x ≠ 0 → ∀ k, f (d (y, k)) = f (c (x, k))) : Dom (dg K (a ∘ c) * φ C.E * dg K (b ∘ c)) (dg K (w ∘ c)) n := by
    replace s (f) (h : f ∈ [a, b, w] := by simp) : Carries (W ⊗ₖ 1) (f ∘ d) (f ∘ c) := fun (y, j) (x, k) => by simp +contextual [one_apply, s f h y x]
    refine ⟨hn, fun v => ?_⟩
    --> v : Mat K (X × K) I✝  ⊢ ‖dg K (a ∘ c) * φ C.E * dg K (b ∘ c) * v‖ ≤ n * ‖dg K (w ∘ c) * v‖
    have l : Dom (hat (lin fun l x y => Ice.grow V.a E l x y * (b (c y) * a (c x)))) (dg K (w ∘ c)) n := by
      rw [hat_lin]; /-> ⊢ Dom (sc (of fun p y => Ice.grow Vertex.a E p.2 p.1 y * (b (c y) * a (c p.1)))) (dg K (w ∘ c)) n -/ exact Under.dom (hW.grow.under (s a) (s b) (fun x y e => congrArg (n * ·) (s w (by simp) x y e)) (h.under _ (fun _ => p _) k :) :) hn
    grw [← l.2, norm_hat_mul, hC, φ_lin]
    --> ⊢ ‖(dg K (a ∘ c) * lin fun l p q => ∑ i, E i p.1 q.1 * Vertex.a p.2 q.2 l i) * dg K (b ∘ c) * v‖ ≤ ‖(lin fun l x y => Ice.grow Vertex.a E l x y * (b (c y) * a (c x))) * v‖
    apply le_of_eq; congr 2; ext; rw [mul_apply]; simp only [dg_apply]; simp [dg, sc, lin, diagonal_apply, smul_sum, Ice.grow]; sums 0; /-> x✝¹ : K;  x✝ : x✝¹ ∈ univ  ⊢ b (c j✝) • a (c i✝) • (∑ i, E i i✝.1 j✝.1 * Vertex.a i✝.2 j✝.2 x✝¹ i) • gen x✝¹ = ((∑ i, E i i✝.1 j✝.1 * Vertex.a i✝.2 j✝.2 x✝¹ i) * (b (c j✝) * a (c i✝))) • gen x✝¹ -/ module
  have z' : 1 - proj K i = dg K (((↑) ∘ z) ∘ c) := by rw [← dg_one, proj, dg_sub]; congr; ext j; /-> j : X × K  ⊢ (1 - Pi.single i 1) j = ((Nat.cast ∘ z) ∘ c) j -/ by_cases e : j = i <;> simp [hz, e]
  have p (a) := (hw a).1.le
  --> p : ∀ (a : G), 0 ≤ w a
  refine ⟨Dom.col ?_, dg_col ((p (c i)).trans (hw _).2) (by simp [abs_of_nonneg, p, hw]), ?_, ?_, Dom.col ?_, k4⟩
  --> ⊢ Dom (φ C.E) 1 e
  · simpa [dg_one] using k 1 1 1 h0 (by simp) (by simpa) (by simp)
  --> ⊢ dg K (w ∘ c) * dg K (w ∘ c)⁻¹ = 1
  · rw [dg_mul, ← dg_one]; congr; ext; /-> ⊢ (w ∘ c * (w ∘ c)⁻¹) x✝ = 1 x✝ -/ simp [(hw _).1.ne']
  --> ⊢ Dom ((1 - proj K i) * φ C.E) (dg K (w ∘ c)) 0.99
  · simpa [dg_one, z'] using k ((↑) ∘ z) 1 w (n := 0.99) (by norm_num) (by simp) (by simpa) (by clear * - hc; simp; /-> ⊢ (∀ (y : P) (x : X), ¬W y x = 0 → ∀ (k : K), z (d (y, k)) = z (c (x, k))) ∧ ∀ (y : P) (x : X), ¬W y x = 0 → ∀ (k : K), w (d (y, k)) = w (c (x, k)) -/ grind only)
  --> ⊢ Dom (dg K (w ∘ c)⁻¹ * φ C.E * (1 - proj K i)) 1 1
  · simpa [dg_one, z'] using! k w⁻¹ ((↑) ∘ z) 1 zero_le_one (by simp [mul_nonneg, p]) (by simpa) (by clear * - hc; simp; /-> ⊢ (∀ (y : P) (x : X), ¬W y x = 0 → ∀ (k : K), w (d (y, k)) = w (c (x, k))) ∧ ∀ (y : P) (x : X), ¬W y x = 0 → ∀ (k : K), z (d (y, k)) = z (c (x, k)) -/ grind only)

theorem Ctm.zeta (C : Ctm K X) (hC : C.E = lin E) (h : ∑ x, C.w x ^ 4 = 1) {r0} (hr : ‖C.R0‖ ≤ r0) (x k) :
    ‖proj K (x, k) - C.F * C.Fᴴ‖ ≤ √(1 - 2 * (C.w x * E k x x) ^ 2 + (1 + r0) ^ 2) := by
  have e : ‖C.c * C.c‖ = 1 := by rw [← sq_eq_sq₀ (norm_nonneg _) zero_le_one, Ctm.c, dg_mul, Cert.norm_diag, one_pow, ← h]; sums 0; dsimp; /-> x✝ : x✝¹ ∈ univ  ⊢ (C.w x✝¹ * C.w x✝¹) ^ 2 = C.w x✝¹ ^ 4 -/ ring
  refine Real.le_sqrt_of_sq_le ((norm_sub_sq_real ..).trans_le ?_)
  --> ⊢ ‖proj K (x, k)‖ ^ 2 - 2 * ⟪proj K (x, k), C.F * C.Fᴴ⟫ + ‖C.F * C.Fᴴ‖ ^ 2 ≤ 1 - 2 * (C.w x * E k x x) ^ 2 + (1 + r0) ^ 2
  gcongr
  --> ⊢ ‖proj K (x, k)‖ ^ 2 ≤ 1
  · simp [proj, Cert.norm_diag, Pi.single_apply]
  --> ⊢ (C.w x * E k x x) ^ 2 ≤ ⟪proj K (x, k), C.F * C.Fᴴ⟫
  · simp only [proj, Ctm.F, Ctm.c, φ_dg, hC, hat_lin]
    --> ⊢ (C.w x * E k x x) ^ 2 ≤ ⟪dg K (Pi.single (x, k) 1), (dg K fun y => C.w y.1) * sc (of fun p => E p.2 p.1) * ((dg K fun y => C.w y.1) * sc (of fun p => E p.2 p.1))ᴴ⟫
    simp only [dg, ← sc_mul, sc_ct, inner_sc]
    --> ⊢ (C.w x * E k x x) ^ 2 ≤ ip (diagonal (Pi.single (x, k) 1)) (((diagonal fun y => C.w y.1) * of fun p => E p.2 p.1) * ((diagonal fun y => C.w y.1) * of fun p => E p.2 p.1)ᵀ)
    simpa [ip, diagonal_apply, Pi.single_apply, mul_apply, sq, -transpose_mul] using single_le_sum (fun y _ => sq_nonneg (C.w x * E k x y)) (mem_univ x)
  --> ⊢ ‖C.F * C.Fᴴ‖ ≤ 1 + r0
  · grw [← norm_gram_comm, ← e, ← hr, ← norm_add_le, Ctm.R0, add_sub_cancel]

theorem Gaps.mono {z zm a b c d} (h : Gaps z zm a b) (h1 : a ≤ c) (h2 : b ≤ d) : Gaps z zm c d := ⟨h.1.trans h2, (h.2 · |>.mono h1)⟩

def Ctm.net (C : Ctm K X) (hC : C.E = lin E) (ha : Sym4 p V.a) (hE : SymEdge r p E) (e : K) : Net2 :=
  ⟨_, _, _, _, _, plane ha hE, graded_rows ha hE, spec_cyl ha 1 e⟩

theorem Cert.Bounds.net {C : Cert K X} {B i} (H : C.Bounds B i) (hC : C.E = lin E) (ha : Sym4 p V.a) (hE : SymEdge r p E) {e δ tf fe ff t l1 u2} (x : ℕ → ℕ → ℝ)
    (g : ∀ j ≤ 4, Gaps (mom 1 1 V.a E j) (mom r p V.a E j) B.t tf) (hf : ev (mom 1 1 V.a E 0) (mom r p V.a E 0) 2 ≤ fe ∧ mom 1 1 V.a E 0 2 ≤ ff) (f2 : ff ≤ 2)
    (T : ∀ v : Fin 2, Tails (mom 1 1 V.a E (v + v)) (mom r p V.a E (v + v)) (0.9025 * fe + 0.138 * ff) (x v 0) (x v 1))
    (k : (B.xb + B.r0 ^ 2 ≤ δ / 7 ∧ δ ≤ 0.001 ∧ B.t ≤ tf ∧ tf ≤ 1 / 4) ∧ ring e p V.a 7 ≤ 1.385 ∧ ring e p V.a 6 ≤ 0.814 ∧ CylOk (ring e p V.a) t l1 u2) :
    NetIn (C.net hC ha hE e) δ B.η tf t l1 u2 (x 0 0) (x 0 1) (x 1 0) (x 1 1) ∧ Errs (C.net hC ha hE e).l B C.norms := by
  obtain ⟨⟨-, -, -, -, -, -, -, -, -, -, t0, t1, -, -, -, -, -, hη⟩, -⟩ := H.ok
  --> t0 : 0 ≤ B.t;  t1 : B.t ≤ 1 / 4;  hη : B.η ≤ 3e-9
  obtain ⟨⟨d0, d1, k1, k2⟩, k3, k4, k5⟩ := k
  --> d0 : B.xb + B.r0 ^ 2 ≤ δ / 7;  d1 : δ ≤ 1e-3;  k1 : B.t ≤ tf;  k2 : tf ≤ 1 / 4
  --> k3 : ring e p Vertex.a 7 ≤ 1.385;  k4 : ring e p Vertex.a 6 ≤ 0.814
  --> k5 : CylOk (ring e p Vertex.a) t l1 u2
  rw [← (ring_two e p ha).1] at k3; rw [← (ring_two e p ha).2] at k4
  --> k3 : Zt 1 1 Vertex.a 2 4 ≤ 1.385;  k4 : Zt 1 p Vertex.a 4 2 ≤ 0.814
  have p0 := add_nonneg ((abs_nonneg _).trans H.below.x0) (sq_nonneg B.r0); have η := (abs_nonneg _).trans H.Z.1
  --> p0 : 0 ≤ B.xb + B.r0 ^ 2;  η : 0 ≤ 10 * B.η
  have L := C.lines (fun j hj => (C.lead hC ha hE rfl).2 (g j hj).2) t0 t1 hη (H.Z.2 · · |>.1)
  --> L : C.Lines (fun j => rad (ev (mom 1 1 Vertex.a E j) (mom r p Vertex.a E j))) B.t B.η
  have l (j hj) := le_trans (a := 0.99) (by linarith only [hη]) (sub_le_of_abs_sub_le_left (L j hj).top)
  --> l : ∀ j ≤ 4, 0.99 ≤ (fun j => rad (ev (mom 1 1 Vertex.a E j) (mom r p Vertex.a E j))) j
  have two (j) := (C.net hC ha hE e).two (j := j) (hf.2.trans f2) k3
  --> two : ∀ j ≤ 4, (C.net hC ha hE e).n j 2 ≤ 2 * 1.085 ^ j ∧ (C.net hC ha hE e).n j 2 ≤ 3
  replace T (v) := T v ((g _ (by omega)).mono t1 k2) (l _ (by omega)) ((C.net hC ha hE e).squares hf.1 hf.2 k3 k4 v) (two _ (by omega)).2
  --> T : ∀ (v : Fin 2), Tail (mom 1 1 Vertex.a E (↑v + ↑v)) (mom r p Vertex.a E (↑v + ↑v)) (x (↑v) 0) (x (↑v) 1)
  refine ⟨⟨⟨by linarith only [p0, d0], d1, k2⟩, fun j h => ?_, fun j h => ⟨l j h, (g j h).mono k1 le_rfl, (two j h).2⟩, (two · · |>.1), T 0, T 1, k5.cyl _ _ ha⟩, H.errs L⟩
  --> j : ℕ;  h : j ≤ 2
  --> ⊢ 1 - δ / 2 ≤ (C.net hC ha hE e).l j ∧ (C.net hC ha hE e).l j ≤ 1 + if j = 0 then δ / 5 else 1.4 * B.η
  obtain ⟨a, b, c⟩ := H.Z.2 j h; replace a := neg_le_of_abs_le (a 0 (by simp))
  --> b : C.Z j 0 - C.Z j 1 ≤ 3 * (B.xb + B.r0 ^ 2)
  --> c : C.Z j 2 - C.Z j 1 + (C.Z j 0 - C.Z j 1) / 4 ≤ if j = 0 then B.xb + B.r0 ^ 2 else B.η
  --> a : -B.η ≤ C.Z j 0 - 1
  refine (C.lead hC ha hE rfl).1.bracket (((g j (by omega)).2 (l j (by omega))).mono t1) ?_ ?_ (c.trans ?_) ?_ ?_ ?_ <;> (try split) <;> linarith only [a, b, p0, d0, d1, η, hη]

-- Left out here: 22 repetitive declarations (Code, enc, instCodeFin, …, _aux_T_Code___macroRules_Ice_tacticCodes____1).
end Ice
end
end
section
noncomputable section
namespace Numerics.Prog
open Ice Finset Matrix Kronecker

class Checked : Prop where out : Facts

@[simp] theorem one_eq : one = 1 := by simp [one]
theorem wz_eq : wz = wt := rfl

section
variable (n c : ℕ) (T : ℕ → ℕ → Ten ℕ ℕ) (par : ℕ → ℕ)
def nC (a l : ℕ) : ℝ := if a = 4 then (-1) ^ par l else (if a = 0 ∨ l = 0 then 1 else 0 : ℕ)
def nP (w v s u k j l i : ℕ) := (if v = 0 then nC par (w % 7 % 3) l * nC par (2 * (w % 7 / 3)) i else nC par (w % 3 / 2) l * nC par (2 * 0) i) *
  if w < 6 then T s u k j l i else T s u k i l j
def nL (w s u x m : ℕ) := ∑ k ∈ range (n * n), nP T par w 0 (s / 2) (u / c) (k / n) (m / n) (x / n) (k % n) *
  nP T par w 1 (s % 2) (u % c) (k / n) (m % n) (x % n) (k % n)
def nS (w s u x y : ℕ) := ∑ m ∈ range (n * n), nL n c T par w (s / 4) (u / (c * c)) x m * nL n c T par w (s % 4) (u % (c * c)) y m
def nR (w s u : ℕ) := ∑ x ∈ range (n * n), ∑ y ∈ range (n * n),
  nS n c T par w (s / 16) (u / (c * c * (c * c))) x y * nS n c T par w (s % 16) (u % (c * c * (c * c))) x y
def parity {X : Type} [Code X] (x : X) : ℝ := (-1) ^ par (enc x)

variable (a : Ten ℕ ℕ)
def nTwo (k l i : ℕ) := ∑ m ∈ range n, a (k / n) m (l / n) (i / n) * a m (k % n) (l % n) (i % n)
def nT (u v : ℕ) := ∑ k ∈ range (n * n), nTwo n a k (u / (n * n)) (v / (n * n)) * nTwo n a k (u % (n * n)) (v % (n * n))
def nTor := ∑ u ∈ range (n * n * (n * n)), ∑ v ∈ range (n * n * (n * n)), (∑ k ∈ range (n * n * (n * n)), nT n a u k * nT n a v k) ^ 2
def nFa (g k j l i : ℕ) := ∑ s ∈ range c, ∑ t ∈ range 2, nW s t (k / n) (j / n) (l / n) (i / n) *
  ∑ u ∈ range 2, fG g t u * nW s u (k % n) (j % n) (l % n) (i % n)
end

section
variable {K S : Type} [Fintype K] [DecidableEq K] [Fintype S] [Code K] [Code S]

theorem parity_sq {par} (x : K) : parity par x * parity par x = 1 := by simp [parity, ← mul_pow]
theorem sg_eq : sg = parity id := by ext s; /-> s : Bit  ⊢ sg s = parity id s -/ fin_cases s <;> simp [sg, parity, enc_fin]

theorem nR_eq {f : ℕ → ℕ → Ten ℕ ℕ} {T : MT Bit S K} {e : K} (par) (he : enc e = 0)
    (h : ∀ s u k j l i, f (enc s) (enc u) (enc k) (enc j) (enc l) (enc i) = T k j l i s u) (w s u) :
    nR (Code.size K) (Code.size S) f par w (enc s) (enc u) = mRing T e (parity par) w s u := by
  have z (a l) : nC par a (enc l) = cut e (parity par) a l := by simp [nC, cut, parity, ← enc_inj (X := K), he]
  simp only [mRing, mR, Matrix.sum_apply]; codes x y
  --> x y : K × K  ⊢ (long)
  simp only [kroneckerMap_apply, mS, Matrix.sum_apply]
  congr 1 <;> codes m <;> simp only [mL, Matrix.sum_apply] <;> congr 1 <;> codes k <;> by_cases k : w < 6 <;>
    simp [enc_div, enc_mod, nP, pin, z, h, k]

theorem rot1_eq : ∀ s t, rot1 (enc s) (enc t) = rot s t := by simp [enc_fin, rot1, rot, rt, neg_div]

theorem tor_eq {f : Ten ℕ ℕ} {p c} {a : Ten K K} (ha : Sym4 p a) (h : ∀ k j l i, a k j l i = c * f (enc k) (enc j) (enc l) (enc i)) :
    Zt 1 1 a 4 4 = c ^ 16 * nTor (Code.size K) f := by
  have h1 (k l i : K × K) : two a k l i = c ^ 2 * nTwo (Code.size K) f (enc k) (enc l) (enc i) := by
    rw [nTwo, mul_sum]; symm; codes m; simp [enc_div, enc_mod, h]; /-> m : K  ⊢ c ^ 2 * (f (enc k.1) (enc m) (enc l.1) (enc i.1) * f (enc m) (enc k.2) (enc l.2) (enc i.2)) = c * f (enc k.1) (enc m) (enc l.1) (enc i.1) * (c * f (enc m) (enc k.2) (enc l.2) (enc i.2)) -/ ring
  have k (k z y) : two a k y z = two a k z y := by simp only [two, ha.ud _ _ z.1, ha.ud _ _ z.2]
  let T := doubled (fun k => (1 : K → ℝ) k.1) (two a)
  have s : Tᵀ = T := by ext u v; /-> u v : (K × K) × K × K  ⊢ Tᵀ u v = T u v -/ simp only [T, doubled, transpose_apply, of_apply, k _ v.1, k _ v.2]
  trans fro (T * Tᵀ)
  --> ⊢ Zt 1 1 a 4 4 = fro (T * Tᵀ)
  · rw [fro, ip_tr, transpose_mul, s, s, ← sq, ← sq, ← pow_mul]
    --> ⊢ Zt 1 1 a 4 4 = (T ^ (2 * 2)).trace
    simp only [T, doubled_two ha.lr]
    --> ⊢ Zt 1 1 a 4 4 = ((op 4 1 a).submatrix ⇑fold4 ⇑fold4 ^ (2 * 2)).trace
    simp [Zt_trace, pow_submatrix, trace, ← fold4.sum_comp]
  --> ⊢ fro (T * Tᵀ) = c ^ 16 * nTor (Code.size K) f
  · simp only [fro, ip, ← sq]
    --> ⊢ ∑ x, ∑ x_1, (T * Tᵀ) x x_1 ^ 2 = c ^ 16 * nTor (Code.size K) f
    simp only [nTor, nT, ← size_prod, sum_size, mul_apply, T, doubled, transpose_apply, of_apply, enc_div, enc_mod, Pi.one_apply,
      one_mul, h1, mul_mul_mul_comm _ _ (c ^ 2), mul_mul_mul_comm _ _ (c ^ 2 * c ^ 2), ← mul_sum, mul_pow]; ring

theorem peps_equiv {K S : Type} [Fintype K] [Fintype S] {a b} (σ : S ≃ K) (p : K → ℝ) (A : Peps K) :
    peps a b p A = peps a b (p ∘ σ) fun s k j l i => A s (σ k) (σ j) (σ l) (σ i) := by
  ext s; unfold peps Z2
  --> s : Fin b → Fin a → Bit
  --> ⊢ (cyc fun y s_1 s' => cyc fun x k j => (fun x y k j l i => Ice.tw p x k * A (s y x) k j l i) x y k j (s_1 x) (s' x)) = cyc fun y s_1 s' => cyc fun x k j => (fun x y k j l i => Ice.tw (p ∘ ⇑σ) x k * (fun s k j l i => A s (σ k) (σ j) (σ l) (σ i)) (s y x) k j l i) x y k j (s_1 x) (s' x)
  rw [← cyc_equiv (Equiv.piCongrRight fun _ : Fin a => σ)]
  --> ⊢ (cyc fun t a_1 b_1 => cyc fun x k j => … x t k j ((Equiv.piCongrRight fun x => σ) a_1 x) ((Equiv.piCongrRight fun x => σ) b_1 x)) = …
  congr 1; ext; /-> x✝² : Fin b;  x✝¹ x✝ : Fin a → S  ⊢ (cyc fun x k j => … x x✝² k j ((Equiv.piCongrRight fun x => σ) x✝¹ x) ((Equiv.piCongrRight fun x => σ) x✝ x)) = cyc fun x k j => … x x✝² k j (x✝¹ x) (x✝ x) -/ exact (cyc_equiv σ _).symm

theorem pair_smul (u v : ℝ) (A : Peps K) (B : Peps S) : pair (u • A) (v • B) = (u * v) • pair A B := by ext; simp [pair]; /-> x✝³ x✝² x✝¹ x✝ : K × S  ⊢ u * A 0 x✝³.1 x✝².1 x✝¹.1 x✝.1 * (v * B 0 x✝³.2 x✝².2 x✝¹.2 x✝.2) + u * A 1 x✝³.1 x✝².1 x✝¹.1 x✝.1 * (v * B 1 x✝³.2 x✝².2 x✝¹.2 x✝.2) = u * v * (A 0 x✝³.1 x✝².1 x✝¹.1 x✝.1 * B 0 x✝³.2 x✝².2 x✝¹.2 x✝.2 + A 1 x✝³.1 x✝².1 x✝¹.1 x✝.1 * B 1 x✝³.2 x✝².2 x✝¹.2 x✝.2) -/ ring

theorem sym_smul {p} {a : Ten K K} (h : Sym4 p a) (u : ℝ) : Sym4 p (u • a) := …  -- left out, as it's much like another proof

theorem Zt_smul (p q) (u : ℝ) (a : Ten K K) (A B) : Zt p q (u • a) A B = u ^ (A * B) * Zt p q a A B := by
  simp [Zt, mul_left_comm _ u, ← Z2_smul, pow_mul]

end

abbrev Bond (h : ℕ) := Fin (wide h)
abbrev KK (n : Fin 3) := Bond (n / 2) × Bond (min n 1)
def layer (h : ℕ) : Peps (Bond h) := fun s k j l i => TT h (enc s) (enc k) (enc j) (enc l) (enc i)
def layer' (h : ℕ) := sT h • layer h
def site (n) : Ten (KK n) (KK n) := pair (layer _) (layer _)
def bond : Bit × Bond 0 ≃ Bond 1 := Code.equiv

theorem enc_bond (k) : enc (bond k) / D = enc k.1 ∧ enc (bond k) % D = enc k.2 := ⟨enc_div k rfl, enc_mod k rfl⟩
theorem enc_0 (k : Bond 0) : enc k / D = 0 ∧ enc k % D = enc k := ⟨Nat.div_eq_of_lt k.2, Nat.mod_eq_of_lt k.2⟩
theorem parity_bond : parity pa ∘ bond = tp sg (parity pa) := by ext; /-> x✝ : Bit × Bond 0  ⊢ (parity pa ∘ ⇑bond) x✝ = tp sg (parity pa) x✝ -/ simp [sg_eq, parity, tp, pa, enc_bond, enc_0, pow_add]

theorem layer_one (s k j l i) : layer 1 s (bond k) (bond j) (bond l) (bond i) = app (Wt (32 / 3)) (layer 0) s k j l i := by
  simp only [layer, TT, az, ww, enc_bond, enc_0, app, pair, Wt_eq, sum_range]; simp [enc_fin, wz_eq]

theorem peps_one {a b p q p'} (h : p' ∘ bond = tp q p) : peps a b p' (layer' 1) = peps a b (tp q p) (app (Wt uW) (layer' 0)) := by
  rw [peps_equiv bond, h]; congr 1; ext
  --> x✝⁴ : Bit;  x✝³ x✝² x✝¹ x✝ : Bit × Bond 0
  --> ⊢ layer' 1 x✝⁴ (bond x✝³) (bond x✝²) (bond x✝¹) (bond x✝) = app (Wt uW) (layer' 0) x✝⁴ x✝³ x✝² x✝¹ x✝
  simp [layer', layer_one, sT, app, pair, Wt_eq]; /-> ⊢ uA * (uW * 3 / 32) * (↑(wt (↑x✝⁴ + ↑x✝³.1 + ↑x✝².1 + ↑x✝¹.1 + ↑x✝.1)) * layer 0 0 x✝³.2 x✝².2 x✝¹.2 x✝.2 + ↑(wt (↑x✝⁴ + 1 + ↑x✝³.1 + ↑x✝².1 + ↑x✝¹.1 + ↑x✝.1)) * layer 0 1 x✝³.2 x✝².2 x✝¹.2 x✝.2) = uW * 3 / 32 * ↑(wt (↑x✝⁴ + ↑x✝³.1 + ↑x✝².1 + ↑x✝¹.1 + ↑x✝.1)) * (uA * layer 0 0 x✝³.2 x✝².2 x✝¹.2 x✝.2) + uW * 3 / 32 * ↑(wt (↑x✝⁴ + 1 + ↑x✝³.1 + ↑x✝².1 + ↑x✝¹.1 + ↑x✝.1)) * (uA * layer 0 1 x✝³.2 x✝².2 x✝¹.2 x✝.2) -/ ring

theorem moms (n : Fin 3) : mom3 uW 1 1 (layer' 0) n = Zt 1 1 (scl n • site n) ∧
    mom3 uW (parity pa) sg (layer' 0) n = Zt (tp (parity pa) (parity pa)) 1 (scl n • site n) ∧
    momU uW (layer' 0) n = Zt 1 1 (scl n • pair (layer (n / 2)) (act rot (layer (min n 1)))) := by
  have e (h) : sT h • act rot (layer h) = act rot (layer' h) := by ext; simp [act, layer']; /-> x✝⁴ : Bit;  x✝³ x✝² x✝¹ x✝ : Bond h  ⊢ sT h * (rot x✝⁴ 0 * layer h 0 x✝³ x✝² x✝¹ x✝ + rot x✝⁴ 1 * layer h 1 x✝³ x✝² x✝¹ x✝) = rot x✝⁴ 0 * (sT h * layer h 0 x✝³ x✝² x✝¹ x✝) + rot x✝⁴ 1 * (sT h * layer h 1 x✝³ x✝² x✝¹ x✝) -/ ring
  rw [scl, site, ← pair_smul, ← pair_smul, e, ← layer', ← layer']
  --> ⊢ mom3 uW 1 1 (layer' 0) ↑n = Zt 1 1 (pair (layer' (↑n / 2)) (layer' (min (↑n) 1))) ∧ … = Zt (tp (parity pa) (parity pa)) 1 (pair (layer' (↑n / 2)) (layer' (min (↑n) 1))) ∧ momU uW (layer' 0) ↑n = Zt 1 1 (pair (layer' (↑n / 2)) (act rot (layer' (min (↑n) 1))))
  have one {D M} [Fintype D] [Fintype M] [DecidableEq D] [DecidableEq M] (a b : ℕ) (A : Peps D) (B : Peps M) := peps_dot (a := a) (b := b) 1 1 A B
  --> one : ∀ {D M : Type} [inst : Fintype D] [inst_1 : Fintype M] [DecidableEq D] [DecidableEq M] (a b : ℕ) (A : Peps D) (B : Peps M), peps a b 1 A ⬝ᵥ peps a b 1 B = Zt (tp 1 1) 1 (pair A B) a b
  have h1 (a b) := peps_one (a := a) (b := b) (p' := 1) tp_one.symm
  --> h1 : ∀ (a b : ℕ), peps a b 1 (layer' 1) = peps a b (tp 1 1) (app (Wt uW) (layer' 0))
  simp only [tp_one] at one h1
  --> one : ∀ {D M : Type} [inst : Fintype D] [inst_1 : Fintype M] [DecidableEq D] [DecidableEq M] (a b : ℕ) (A : Peps D) (B : Peps M), peps a b 1 A ⬝ᵥ peps a b 1 B = Zt 1 1 (pair A B) a b
  --> h1 : ∀ (a b : ℕ), peps a b 1 (layer' 1) = peps a b 1 (app (Wt uW) (layer' 0))
  fin_cases n <;> simp only [mom3_0, mom3_1, mom3_2, momU_0, momU_1, momU_2] <;> and_intros <;> ext <;>
    simp only [tp_one, ← one, ← peps_dot, ← pow2_peps, ← h1, ← peps_one parity_bond] <;> rfl

variable [F : Checked]

theorem fixIn : FixIn (Zw uW) (Zg uW rot) (mom3 uW 1 1 vac) (momU uW vac) := by
  obtain ⟨h0, h1, h2, h3⟩ := F.1.2.1.2.2
  --> h0 : fix 0 0 + 2 * fix 0 1 ≤ 1.0001;  h1 : 0.998 ≤ fix 1 0 - fix 1 1
  --> h2 : fix 2 0 + 2 * fix 2 1 ≤ 0.9993;  h3 : fix 3 0 + 2 * fix 3 1 ≤ 3.5
  have g0 (s t : Bit) : fG 0 (enc s) (enc t) = (1 : Matrix Bit Bit ℝ) s t := by simp only [fG, enc_inj]; /-> ⊢ (if True then if s = t then 1 else 0 else rot1 (enc s) (enc t) / one) = 1 s t -/ rfl
  have g1 (s t) : fG 1 (enc s) (enc t) = rot s t := by simp [fG, rot1_eq]
  have a1 {D} (A : Peps D) : act 1 A = A := by ext; /-> x✝⁴ : Bit;  x✝³ x✝² x✝¹ x✝ : D  ⊢ act 1 A x✝⁴ x✝³ x✝² x✝¹ x✝ = A x✝⁴ x✝³ x✝² x✝¹ x✝ -/ simp [act, one_apply]
  have v0 (s k j l i) : vac s k j l i = 1 / 11 * nW 0 (enc s) (enc k) (enc j) (enc l) (enc i) := by
    fin_cases s <;> simp [vac, nW, wz, enc_fin, enc_unit]
  have v1 (s k j l i) : app (Wt uW) vac s k j l i = uW * 3 / 32 * nW 0 (enc s) (enc k) (enc j) (enc l) (enc i) := by
    simp [app, pair, vac, nW, Wt_eq, enc_prod, enc_fin, enc_unit, wz_eq]
  have key {D M : Type} [Fintype D] [Fintype M] [DecidableEq D] [DecidableEq M] [Code D] [Code M] {A : Peps D} {B : Peps M} {a b g} (n)
      (hg : ∀ s t, fG n (enc s) (enc t) = (g : Matrix Bit Bit ℝ) s t) (sA : SymTen A) (sB : SymTen B)
      (hA : ∀ s k j l i, A s k j l i = a * nW 0 (enc s) (enc k) (enc j) (enc l) (enc i))
      (hB : ∀ s k j l i, B s k j l i = b * nW 0 (enc s) (enc k) (enc j) (enc l) (enc i)) :=
    tor_eq (f := nFa (Code.size M) 1 n) (c := a * b) (sA.pair (sB.act g)) fun k j l i => by
      --> D M : Type;  A : Peps D;  B : Peps M;  a b : ℝ;  g : Matrix Bit Bit ℝ;  n : ℕ
      --> hg : ∀ (s t : Bit), fG n (enc s) (enc t) = g s t;  sA : SymTen A;  sB : SymTen B
      --> hA : ∀ (s : Bit) (k j l i : D), A s k j l i = a * nW 0 (enc s) (enc k) (enc j) (enc l) (enc i)
      --> hB : ∀ (s : Bit) (k j l i : M), B s k j l i = b * nW 0 (enc s) (enc k) (enc j) (enc l) (enc i)
      --> k j l i : D × M
      --> ⊢ pair A (act g B) k j l i = a * b * nFa (Code.size M) 1 n (enc k) (enc j) (enc l) (enc i)
      simp [pair, act, nFa, sum_range_succ, hA, hB, ← hg, enc_div, enc_mod, enc_fin]; ring
  have kz {g} (n) (hg : ∀ s t, fG n (enc s) (enc t) = (g : Matrix Bit Bit ℝ) s t) := tor_eq (f := nFa 2 2 n) (c := uW * 3 / 32 * (uW * 3 / 32))
    (SymTen.pair (A := fun s : Bit × Bit => Wt uW s.1 s.2) (B := fun s => act g (Wt uW s.1) s.2) ⟨fun _ => (sym_Wt ..).1 _, fun _ => (sym_Wt ..).2 _⟩
      ⟨fun _ => ((sym_Wt ..).act g).1 _, fun _ => ((sym_Wt ..).act g).2 _⟩) fun k j l i => by
      --> g : Matrix Bit Bit ℝ;  n : ℕ;  hg : ∀ (s t : Bit), fG n (enc s) (enc t) = g s t;  k j l i : Bit × Bit
      --> ⊢ pair (fun s => Wt uW s.1 s.2) (fun s => act g (Wt uW s.1) s.2) k j l i = uW * 3 / 32 * (uW * 3 / 32) * nFa 2 2 n (enc k) (enc j) (enc l) (enc i)
      simp only [pair, act, nFa, nW, wz_eq, Wt_eq, sum_range, Fintype.sum_prod_type, Fin.sum_univ_two, ← hg, enc_div, enc_mod, enc_fin, size_fin]; ring
  --> kz : ∀ {g : Matrix Bit Bit ℝ} (n : ℕ), (∀ (s t : Bit), fG n (enc s) (enc t) = g s t) → Zt 1 1 (pair (fun s => Wt uW s.1 s.2) fun s => act g (Wt uW s.1) s.2) 4 4 = (uW * 3 / 32 * (uW * 3 / 32)) ^ 16 * nTor (Code.size (Bit × Bit)) (nFa 2 2 n)
  have s0 := sym_vac.1; have s1 := (sym_vac.app uW).1
  --> s0 : SymTen vac;  s1 : SymTen (app (Wt uW) vac)
  have e0 := key 0 g0 s0 s0 v0 v0; have e1 := key 0 g0 s0 s1 v0 v1; have e2 := key 0 g0 s1 s1 v1 v1
  --> e0 : Zt 1 1 (pair vac (act 1 vac)) 4 4 = (1 / 11 * (1 / 11)) ^ 16 * nTor (Code.size (Unit × Unit)) (nFa (Code.size Unit) 1 0)
  --> e1 : Zt 1 1 (pair vac (act 1 (app (Wt uW) vac))) 4 4 = (1 / 11 * (uW * 3 / 32)) ^ 16 * nTor (Code.size (Unit × Bit × Unit)) (nFa (Code.size (Bit × Unit)) 1 0)
  --> e2 : Zt 1 1 (pair (app (Wt uW) vac) (act 1 (app (Wt uW) vac))) 4 4 = (uW * 3 / 32 * (uW * 3 / 32)) ^ 16 * nTor (Code.size ((Bit × Unit) × Bit × Unit)) (nFa (Code.size (Bit × Unit)) 1 0)
  rw [a1] at e0 e1 e2
  --> e0 : Zt 1 1 (pair vac vac) 4 4 = …;  e1 : Zt 1 1 (pair vac (app (Wt uW) vac)) 4 4 = …
  --> e2 : Zt 1 1 (pair (app (Wt uW) vac) (app (Wt uW) vac)) 4 4 = …
  constructor <;> simp only [mom3_0, mom3_1, mom3_2, momU_0, momU_1, momU_2, Zw_two, Zg_two, tp_one]
  --> ⊢ Zt 1 1 (pair vac vac) 4 4 + 2 * Zt 1 1 (pair vac (act rot vac)) 4 4 ≤ 1.0001
  exacts [congr($e0 + 2 * $(key 1 g1 s0 s0 v0 v0)).trans_le h0, h1.trans congr($e1 - $(key 1 g1 s0 s1 v0 v1)).ge, congr($e2 + 2 * $(key 1 g1 s1 s1 v1 v1)).trans_le h2,
    congr($(kz 0 g0) + 2 * $(kz 1 g1)).trans_le h3]

instance wide_pos (h) : NeZero (wide h) := ⟨by have := F.1.2.1.1.1; unfold wide; /-> this : 0 < D  ⊢ (if h = 0 then D else 2 * D) ≠ 0 -/ split <;> omega⟩

theorem sym_layer (h) : SymPeps (parity pa) (layer h) := by
  wlog hh : h < 2
  --> this : ∀ [F : Checked], ∀ h < 2, SymPeps (parity pa) (layer h);  hh : ¬h < 2
  · obtain _ | h := h; omega; /-> hh : ¬h + 1 < 2  ⊢ SymPeps (parity pa) (layer (h + 1)) -/ exact this 1 one_lt_two
  --> hh : h < 2
  have H (s : Bit) (k j l i : Bond h) := F.1.2.1.2.1 h hh _ (enc_lt s) _ (enc_lt k) _ (enc_lt j) _ (enc_lt l) _ (enc_lt i)
  --> H : ∀ (s : Bit) (k j l i : Bond h), TT h (enc s) (enc k) (enc j) (enc l) (enc i) = TT h (enc s) (enc j) (enc k) (enc l) (enc i) ∧ TT h (enc s) (enc k) (enc j) (enc l) (enc i) = TT h (enc s) (enc l) (enc i) (enc k) (enc j) ∧ ((enc s + pa (enc k) + pa (enc j) + pa (enc l) + pa (enc i)) % 2 = 0 ∨ TT h (enc s) (enc k) (enc j) (enc l) (enc i) = 0)
  refine ⟨⟨fun s k j l i => (H ..).1, fun s k j l i => (H ..).2.1⟩, parity_sq, fun s k j l i => ?_⟩
  --> s : Bit;  k j l i : Bond h
  --> ⊢ parity pa l * parity pa i * layer h s k j l i = sg s * (parity pa k * parity pa j * layer h s k j l i)
  rcases (H s k j l i).2.2 with e | e
  --> e : (enc s + pa (enc k) + pa (enc j) + pa (enc l) + pa (enc i)) % 2 = 0
  · simp only [sg_eq, parity, id, ← mul_assoc, ← pow_add]
    --> ⊢ (-1) ^ (pa (enc l) + pa (enc i)) * layer h s k j l i = (-1) ^ (enc s + (pa (enc k) + pa (enc j))) * layer h s k j l i
    congr 1; /-> ⊢ (-1) ^ (pa (enc l) + pa (enc i)) = (-1) ^ (enc s + (pa (enc k) + pa (enc j))) -/ exact neg_one_pow_congr (by simp only [Nat.even_iff]; /-> ⊢ (pa (enc l) + pa (enc i)) % 2 = 0 ↔ (enc s + (pa (enc k) + pa (enc j))) % 2 = 0 -/ omega)
  --> e : TT h (enc s) (enc k) (enc j) (enc l) (enc i) = 0
  · simp [layer, e]

theorem sym_site (n) (u : ℝ) : Sym4 (tp (parity pa) (parity pa)) (u • site n) := sym_smul ((sym_layer _).pair (sym_layer _)) u

instance vertex (n) : Vertex (KK n) := ⟨wu n 20 • site n, (sym_site ..).lr, (sym_site ..).sw⟩
instance uniqueProd (X Y : Type) [Unique X] [Unique Y] : Unique (X × Y) := .mk' _

theorem rX_eq (h w s) : rX h w (enc s) = mRing (colT (layer h)) 0 (parity pa) w s default := by
  have e (h s) := nR_eq (f := fun s _ => TT h s) (T := colT (layer h)) (e := 0) pa rfl (fun _ _ _ _ _ _ => rfl) w s default
  --> e : ∀ (h : ℕ) (s : ((Bit × Bit) × Bit × Bit) × (Bit × Bit) × Bit × Bit), nR (Code.size (Bond h)) (Code.size Unit) (fun s x => TT h s) pa w (enc s) (enc default) = mRing (colT (layer h)) 0 (parity pa) w s default
  obtain _ | h := h
  --> ⊢ rX 0 w (enc s) = mRing (colT (layer 0)) 0 (parity pa) w s default
  · exact e 0 s
  --> ⊢ rX (h + 1) w (enc s) = mRing (colT (layer (h + 1))) 0 (parity pa) w s default
  rw [← e]
  --> ⊢ rX (h + 1) w (enc s) = nR (Code.size (Bond (h + 1))) (Code.size Unit) (fun s x => TT (h + 1) s) pa w (enc s) (enc default)
  refine .trans ?_ (nR_eq (T := colT (app (Wt (32 / 3)) (layer 0))) (e := (0, 0)) pa (by simp [enc_prod, enc_fin]) (fun _ _ => layer_one _) w s default).symm
  --> ⊢ rX (h + 1) w (enc s) = mRing (colT (app (Wt (32 / 3)) (layer 0))) (0, 0) (parity pa) w s default
  rw [show parity pa = _ from parity_bond, mRing_app, rX, if_neg h.succ_ne_zero, mul_apply, sg_eq]
  --> ⊢ ∑ u ∈ range 256, wR w (enc s) u * aR w u 0 = ∑ j, mRing (matT (Wt (32 / 3))) 0 (parity id) w s j * mRing (colT (layer 0)) 0 (parity pa) w j default
  exact sum_code (n := 256) rfl fun u => congr($(nR_eq (f := nW) (T := matT (Wt (32 / 3))) (e := 0) id rfl
    (by intros; simp [matT, Wt_eq, nW, enc_fin, wz_eq]) w s u) * $(e 0 u))

theorem rv_eq (n : Fin 3) : rv n = ring (0, 0) (tp (parity pa) (parity pa)) (wu n 20 • site n) := by
  ext w
  --> w : ℕ  ⊢ rv (↑n) w = ring (0, 0) (tp (parity pa) (parity pa)) (wu (↑n) 20 • site n) w
  rw [ring_smul, site, ring_pair, rv]
  --> ⊢ wu (↑n) 20 ^ 8 * ∑ s ∈ range 256, rX (↑n / 2) w s * rX (min (↑n) 1) w s = wu (↑n) 20 ^ 8 * ip (mRing (colT (layer (↑n / 2))) 0 (parity pa) w) (mRing (colT (layer (min (↑n) 1))) 0 (parity pa) w)
  congr 1; codes s
  --> s : ((Bit × Bit) × Bit × Bit) × (Bit × Bit) × Bit × Bit
  --> ⊢ rX (↑n / 2) w (enc s) * rX (min (↑n) 1) w (enc s) = ∑ j, mRing (colT (layer (↑n / 2))) 0 (parity pa) w s j * mRing (colT (layer (min (↑n) 1))) 0 (parity pa) w s j
  rw [rX_eq, rX_eq, Fintype.sum_unique]

def model : Net3 := net3 uW (A := layer' 0) ((sym_layer 0).smul _)

theorem le_rU (n : Fin 3) : model.nU n 4 4 ≤ rU n := by
  refine congr($((moms n).2.2) 4 4).trans_le ((Zt_le_ring (0, 0) (tp (parity pa) (parity pa))
    (sym_smul ((sym_layer _).1.pair ((sym_layer _).1.act _)) _)).trans (ge_of_eq ?_))
  --> ⊢ rU ↑n = ring (0, 0) (tp (parity pa) (parity pa)) (scl ↑n • pair (layer (↑n / 2)) (act rot (layer (min (↑n) 1)))) 0 ^ 2
  rw [ring_smul, ring_pair, mRing_act, rU]
  --> ⊢ (scl ↑n ^ 8 * ∑ s ∈ range 256, rX (↑n / 2) 0 s * ∑ i ∈ range 16, rot4 (s / 16) i * ∑ j ∈ range 16, rot4 (s % 16) j * rX (min (↑n) 1) 0 (i * 16 + j)) ^ 2 = (scl ↑n ^ 8 * ip (mRing (colT (layer (↑n / 2))) 0 (parity pa) 0) (sqK (sqK (sqK rot)) * mRing (colT (layer (min (↑n) 1))) 0 (parity pa) 0)) ^ 2
  congr 2; codes s
  --> s : ((Bit × Bit) × Bit × Bit) × (Bit × Bit) × Bit × Bit
  --> ⊢ rX (↑n / 2) 0 (enc s) * ∑ i ∈ range 16, rot4 (enc s / 16) i * ∑ j ∈ range 16, rot4 (enc s % 16) j * rX (min (↑n) 1) 0 (i * 16 + j) = ∑ j, mRing (colT (layer (↑n / 2))) 0 (parity pa) 0 s j * … s j
  rw [rX_eq, Fintype.sum_unique, mul_apply, Fintype.sum_prod_type]
  --> ⊢ mRing (colT (layer (↑n / 2))) 0 (parity pa) 0 s default * … = mRing (colT (layer (↑n / 2))) 0 (parity pa) 0 s default * ∑ x, ∑ y, sqK (sqK (sqK rot)) s (x, y) * mRing (colT (layer (min (↑n) 1))) 0 (parity pa) 0 (x, y) default
  congr 1; codes i; rw [mul_sum]; codes j
  --> i j : (Bit × Bit) × Bit × Bit
  --> ⊢ rot4 (enc s / 16) (enc i) * (rot4 (enc s % 16) (enc j) * rX (min (↑n) 1) 0 (enc i * 16 + enc j)) = sqK (sqK (sqK rot)) s (i, j) * mRing (colT (layer (min (↑n) 1))) 0 (parity pa) 0 (i, j) default
  rw [enc_mk (n := 16) i j rfl, rX_eq, ← mul_assoc]; congr 1
  --> ⊢ rot4 (enc s / 16) (enc i) * rot4 (enc s % 16) (enc j) = sqK (sqK (sqK rot)) s (i, j)
  simp [rot4, rot2, sqK, enc_div, enc_mod, rot1_eq]

end Numerics.Prog
end
end

section -- T.Ex
/-! The circuit. tools/circuit.py turns `claims` into tables. An expression can be read over `X` or over `X × K`. -/

namespace Ice

inductive Ex | zero | probe | add (a b : Ex) | wt (w : Nat) (a : Ex) | node (a b c d : Ex)

/-- The trace of `aᵀ b` times the weight `cov`, if that is not 0. The vectors are over `X` (kind 0), over `X × K` (1), or that followed by
the edge with a site (2, and 3 with weights) or without (4). The probe of job 0 is the first tier, whose cold and hot parts are `cov` 1 and 2.
That of job 1 has the covariances 6 to 9. -/
structure Claim where (job kind cov : Nat) (a b : Ex)

namespace Ex
local infixr:70 " ⬝ " => wt
local infixl:65 " ⊞ " => add
local notation:65 a:65 " ⊟ " b:66 => a ⊞ 1 ⬝ b

def E x := node x zero zero zero
def M v := node zero zero v zero
def c x := 5 ⬝ x
def g x := 6 ⬝ x
def t x := 11 ⬝ x
def L x := 12 ⬝ x
/-- Weights 3, 4 and 9 are 1. They make the sums homogeneous. -/
def ι x := 3 ⬝ 4 ⬝ x
def F x := c (E x)
def Ft v := E (c v)
def G x := Ft (F x)
def R x := M (F x) ⊟ ι (F (c x))
def R0 x := G x ⊟ 3 ⬝ c (c x)
def V x := g (E (c x))
def Θ v := 7 ⬝ 22 ⬝ v ⊞ 8 ⬝ 24 ⬝ v
def Y0 x := Ft (node zero zero (Θ (R x) ⊟ L (V x)) (L (F x))) ⊞ c (E (L (g (M (F x))) ⊟ ι (c (Θ (R x)))))
def Y x := Y0 x ⊞ L (c (E (g (3 ⬝ c (c (V x) ⊞ 20 ⬝ E (c x)) ⊟ 2 ⬝ M (F x)))))
def M1 x := Ft (M (F x))
def M2 x := Ft (M (R x)) ⊞ ι (c (M1 x))
def R1 x := c (M1 x ⊟ ι (c (G x)))
def N (w : Nat) x := E (w ⬝ E x)
def O (i : Nat) (f : Ex → Ex) x := (13 + i) ⬝ f ((13 + i) ⬝ x) ⊟ (16 + i) ⬝ x
def P (s : Nat) v := (25 + s) ⬝ v
def D v := M v ⊟ F (g (Ft v))
def via s := D (P s (D probe))
def sq J k w a := Claim.mk J k w a a
def tr := Claim.mk 1 0 9 probe
def tg k a := Claim.mk 1 k 6 (9 ⬝ a)
def n4 i f := [sq 2 0 0 (O i f (O i f probe))]

/-- The fields of `Norms`, squared unless they have signs. -/
def claims : List (List Claim) :=
  let x := probe; let z := via 1; let w := via 6; let y := [Claim.mk 1 0 7 (Y x) (t (Y x))]; let u := g (G x)
  let d := tr (Y x ⊞ L (g (R0 u) ⊟ 3 ⬝ 20 ⬝ c u))
  [[sq 1 2 8 (R x)],
   [sq 1 2 7 (R x)],
   [sq 1 1 8 (t (M (R x)))],
   [sq 1 3 8 (R x)],
   [sq 1 4 8 (R x)],
   [sq 1 3 7 (R x)],
   [tr (g (R0 (R0 (g (Y0 x)))))],
   [⟨2, 0, 0, t (R0 x), R0 (t x)⟩],
   [sq 0 2 1 (P 3 (z ⊞ w))],
   [sq 0 1 0 (P 1 w)],
   [⟨0, 1, 0, P 3 z, P 1 w ⊟ P 2 z⟩],
   y,
   [sq 0 1 0 (P 1 z), ⟨0, 1, 0, 2 ⬝ P 3 w, P 3 (2 ⬝ z ⊞ w) ⊞ P 2 w⟩],
   [sq 0 2 2 (P 3 (z ⊞ w))],
   [sq 2 0 0 (R0 x)],
   [tr (Ft (M (R x)) ⊟ ι (R1 x))],
   [d],
   [tr (N 11 (Y x))],
   y,
   [d, ⟨1, 1, 7, 1 ⬝ 9 ⬝ R x, 22 ⬝ R x⟩, ⟨1, 1, 8, 1 ⬝ 9 ⬝ R x, 24 ⬝ R x⟩, ⟨0, 1, 0, 1 ⬝ 9 ⬝ L x, P 1 (z ⊞ 2 ⬝ w)⟩],
   n4 0 R0,
   n4 1 (N 10),
   n4 2 (N 25),
   [⟨2, 0, 0, c (c x), R0 x⟩],
   [tr (R1 x)],
   [tg 1 (2 ⬝ 2 ⬝ R x) (M (R x)), tg 0 (2 ⬝ 2 ⬝ (2 ⬝ ι (c x) ⊟ u)) (M2 x), tg 0 (2 ⬝ (2 ⬝ (g (G u) ⊟ ι (c (ι (c x)))) ⊟ g (M1 x))) (M1 x),
    tg 0 (1 ⬝ g (G u)) (G u), tr (4 ⬝ ι (1 ⬝ (ι (c (M1 x)) ⊞ 2 ⬝ Ft (M (R x)))))]]

end Ex
end Ice
end

section -- T.Circuit
/-! The meaning of the circuit in any ring. Over ℝ its claims are the norms. -/

tidy
open Finset Matrix RealInnerProductSpace
noncomputable section
namespace Ice

variable {R X K I J G : Type} [CommRing R] [Fintype K] [DecidableEq K] [Fintype X] [DecidableEq X] [Fintype I] [Fintype J] [AddCommGroup G]

/-- The dimensions of the monomials. `d 19` is that of the edge, and `d 20` that of the site. -/
def Ex.dims (d : ℕ → G) : Ex → List G
  | zero => []
  | probe => [0]
  | add a b => a.dims d ++ b.dims d
  | wt w a => (a.dims d).map (· + d w)
  | node a b c e => let f (o : ℕ) := List.map (· + (d 19 + (2 - o) • d 5 + o • d 20 + d 19))
    (a.dims d).map (· + d 19) ++ f 0 (b.dims d) ++ f 1 (c.dims d) ++ f 2 (e.dims d)

abbrev Claim.Dim (d : ℕ → G) (c : Claim) (q : G) := let a := (c.a.dims d).headD 0
  (∀ e ∈ c.a.dims d, e = a) ∧ if c.kind < 2 then ∀ e ∈ c.b.dims d, e = q - a else
    q = 2 • (a + (1 - c.kind / 4) • d 20 + d 19) + if c.kind = 2 then 0 else d 10 + if c.kind = 3 then d 23 else d 24

abbrev Claim.Dims (d : ℕ → G) (c : Claim) (q : G) := c.Dim d (q - if c.job = 1 then d c.cov else 0)

def claimsOf (q : ℕ) := Ex.claims.getD q []

structure Raw (R X K : Type) where
  E : K → X → X → R
  a : K → K → K → K → R
  x : ℕ → X → R
  y : ℕ → X × K → R

namespace Raw
section
variable (V : Raw R X K) (P : Matrix X I R × Matrix (X × K) I R) (S : Matrix (X × K) I R) (H : ℕ → I → R)

def up : Matrix (X × K) X R := of fun y => V.E y.2 y.1
def wz (n : ℕ) (z : (X × K) × K) := if n = 2 then 1 else V.x 10 z.1.1 * if n = 3 then V.y 23 z.1 else V.y 24 (z.1.1, z.2)
def cov (c : Claim) := if c.job = 1 then V.x c.cov else 1

def Z : ℕ → Matrix ((X × K) × K) (X × K) R
  | 0 => of fun z v => if z.2 = v.2 then V.up z.1 v.1 else 0
  | o + 1 => (of fun p q : (X × K) × K => if p.1.1 = q.1.1 then V.a p.1.2 q.2 p.2 q.1.2 else 0) * Z o

def op (o : ℕ) := (V.Z 0)ᵀ * (diagonal (fun z : (X × K) × K => V.x 5 z.1.1 ^ (2 - o)) * V.Z o)

def eval : Ex → Matrix X I R × Matrix (X × K) I R
  | .zero => 0
  | .probe => P
  | .add a b => eval a + eval b
  | .wt w a => (diagonal (V.x w) * (eval a).1, diagonal (V.y w) * (eval a).2)
  | .node a b c d => (V.upᵀ * (eval a).2, V.up * (eval a).1 + V.op 0 * (eval b).2 + V.op 1 * (eval c).2 + V.op 2 * (eval d).2)

def last (c : Claim) := V.Z (1 - c.kind / 4) * (V.eval P c.a).2

def gram (c : Claim) := if c.kind = 0 then (V.eval P c.a).1ᵀ * (V.eval P c.b).1 else
  if c.kind = 1 then (V.eval P c.a).2ᵀ * (V.eval P c.b).2 else (V.last P c)ᵀ * (diagonal (V.wz c.kind) * V.last P c)

def claim [DecidableEq I] (c : Claim) := if c.job = 0 then 2 * (V.gram (0, S) c * diagonal (H c.cov)).trace else 2 * (2 * (V.gram (I := X) (1, 0) c * diagonal (V.cov c)).trace)
def qty [DecidableEq I] (q : ℕ) := ((claimsOf q).map (V.claim S H)).sum

theorem eval_mul (T : Matrix I J R) (e) : V.eval (0, S * T) e = ((V.eval (0, S) e).1 * T, (V.eval (0, S) e).2 * T) := by
  induction e <;> simp [eval, Matrix.add_mul, Matrix.mul_assoc, Prod.ext_iff, *]

theorem claim_congr {S' : Matrix (X × K) J R} {T : Matrix I I R} {T' : Matrix J J R} {s : R} (h : S * T * Sᵀ = s • (S' * T' * S'ᵀ)) (c) :
    (V.gram (0, S) c * T).trace = s * (V.gram (0, S') c * T').trace := by
  have k {I} [Fintype I] (S : Matrix (X × K) I R) (T : Matrix I I R) : (V.gram (0, S) c * T).trace = (S * T * Sᵀ * V.gram (0, 1) c).trace := by
    nth_rw 1 [← trace_mul_cycle, ← S.one_mul]
    --> ⊢ (V.gram (0, 1 * S) c * T).trace = (Sᵀ * V.gram (0, 1) c * (S * T)).trace
    simp only [gram, last, eval_mul]; split_ifs <;> simp only [transpose_mul, Matrix.mul_assoc]
  rw [k, k S', h]; /-> ⊢ (s • (S' * T' * S'ᵀ) * V.gram (0, 1) c).trace = s * (S' * T' * S'ᵀ * V.gram (0, 1) c).trace -/ simp

end

section
variable (V : Raw ℝ X K) (U : AddChar G ℝ) (d : ℕ → G) (P : Matrix X I ℝ × Matrix (X × K) I ℝ)

@[simps] def scale : Raw ℝ X K := ⟨U (d 19) • V.E, U (d 20) • V.a, fun w => U (d w) • V.x w, fun w => U (d w) • V.y w⟩

theorem scale_Z (o) : (V.scale U d).Z o = (U (d 20) ^ o * U (d 19)) • V.Z o := by
  induction o with
  --> ⊢ (V.scale U d).Z 0 = (U (d 20) ^ 0 * U (d 19)) • V.Z 0
  | zero => ext; /-> i✝ : (X × K) × K;  j✝ : X × K  ⊢ (V.scale U d).Z 0 i✝ j✝ = ((U (d 20) ^ 0 * U (d 19)) • V.Z 0) i✝ j✝ -/ simp [Z, up]
  --> ih : (V.scale U d).Z o = (U (d 20) ^ o * U (d 19)) • V.Z o
  --> ⊢ (V.scale U d).Z (o + 1) = (U (d 20) ^ (o + 1) * U (d 19)) • V.Z (o + 1)
  | succ o ih => rw [Z, ih, pow_succ', mul_assoc, mul_smul (U _), Z, ← Matrix.mul_smul, ← Matrix.smul_mul]; congr; ext; /-> i✝ j✝ : (X × K) × K  ⊢ of (fun p q => if p.1.1 = q.1.1 then (V.scale U d).a p.1.2 q.2 p.2 q.1.2 else 0) i✝ j✝ = (U (d 20) • of fun p q => if p.1.1 = q.1.1 then V.a p.1.2 q.2 p.2 q.1.2 else 0) i✝ j✝ -/ simp

theorem scale_eval (e : Ex) {q} (h : ∀ a ∈ e.dims d, a = q) : (V.scale U d).eval P e = U q • V.eval P e := by
  have key {A B C : Type} [Fintype B] {M' M : Matrix A B ℝ} {a} (h : M' = U a • M) (q) (N : Matrix B C ℝ) : M' * U (q - a) • N = U q • (M * N) := by
    simp [h, smul_smul, ← U.map_add_eq_mul]
  have dia {A : Type} [DecidableEq A] {f g : A → ℝ} {a} (h : ∀ x, f x = U a * g x) : diagonal f = U a • diagonal g := by rw [← diagonal_smul, funext h]; /-> ⊢ (diagonal fun x => U a * g x) = diagonal (U a • g) -/ rfl
  have op (o) : (V.scale U d).op o = U (d 19 + (2 - o) • d 5 + o • d 20 + d 19) • V.op o := by
    rw [op, dia (a := (2 - o) • d 5) (g := fun z => V.x 5 z.1.1 ^ (2 - o)) (by simp [mul_pow, U.map_nsmul_eq_pow])]
    --> ⊢ ((V.scale U d).Z 0)ᵀ * ((U ((2 - o) • d 5) • diagonal fun z => V.x 5 z.1.1 ^ (2 - o)) * (V.scale U d).Z o) = …
    simp [op, scale_Z, U.map_add_eq_mul, U.map_nsmul_eq_pow]; /-> ⊢ (U (d 20) ^ o * U (d 19)) • U (d 5) ^ (2 - o) • U (d 19) • ((V.Z 0)ᵀ * ((diagonal fun z => V.x 5 z.1.1 ^ (2 - o)) * V.Z o)) = (U (d 19) * U (d 5) ^ (2 - o) * U (d 20) ^ o * U (d 19)) • ((V.Z 0)ᵀ * ((diagonal fun z => V.x 5 z.1.1 ^ (2 - o)) * V.Z o)) -/ module
  have up : (V.scale U d).up = U (d 19) • V.up := rfl
  induction e generalizing q <;> simp only [Ex.dims, List.forall_mem_append, List.forall_mem_map, ← eq_sub_iff_add_eq] at h
  --> h : ∀ a ∈ [], a = q  ⊢ (V.scale U d).eval P Ex.zero = U q • V.eval P Ex.zero
  case zero => simp [eval]
  --> h : ∀ a ∈ [0], a = q  ⊢ (V.scale U d).eval P Ex.probe = U q • V.eval P Ex.probe
  case probe => simp [eval, ← h 0]
  --> a_ih✝ : ∀ {q : G}, (∀ a ∈ Ex.dims d a✝, a = q) → (V.scale U d).eval P a✝ = U q • V.eval P a✝
  --> b_ih✝ : ∀ {q : G}, (∀ a ∈ Ex.dims d b✝, a = q) → (V.scale U d).eval P b✝ = U q • V.eval P b✝
  --> h : (∀ x ∈ Ex.dims d a✝, x = q) ∧ ∀ x ∈ Ex.dims d b✝, x = q
  --> ⊢ (V.scale U d).eval P (a✝.add b✝) = U q • V.eval P (a✝.add b✝)
  case add a b => simp only [eval, a h.1, b h.2, smul_add]
  --> w✝ : ℕ;  a_ih✝ : ∀ {q : G}, (∀ a ∈ Ex.dims d a✝, a = q) → (V.scale U d).eval P a✝ = U q • V.eval P a✝
  --> h : ∀ j ∈ Ex.dims d a✝, j = q - d w✝
  --> ⊢ (V.scale U d).eval P (Ex.wt w✝ a✝) = U q • V.eval P (Ex.wt w✝ a✝)
  case wt a => simp only [eval, a h]; /-> a : ∀ {q : G}, (∀ a ∈ Ex.dims d a✝, a = q) → (V.scale U d).eval P a✝ = U q • V.eval P a✝  ⊢ (diagonal ((V.scale U d).x w✝) * (U (q - d w✝) • V.eval P a✝).1, diagonal ((V.scale U d).y w✝) * (U (q - d w✝) • V.eval P a✝).2) = U q • (diagonal (V.x w✝) * (V.eval P a✝).1, diagonal (V.y w✝) * (V.eval P a✝).2) -/ exact Prod.ext (key (dia fun _ => rfl) ..) (key (dia fun _ => rfl) ..)
  --> a_ih✝ : ∀ {q : G}, (∀ a ∈ Ex.dims d a✝, a = q) → (V.scale U d).eval P a✝ = U q • V.eval P a✝
  --> b_ih✝ : ∀ {q : G}, (∀ a ∈ Ex.dims d b✝, a = q) → (V.scale U d).eval P b✝ = U q • V.eval P b✝
  --> c_ih✝ : ∀ {q : G}, (∀ a ∈ Ex.dims d c✝, a = q) → (V.scale U d).eval P c✝ = U q • V.eval P c✝
  --> d_ih✝ : ∀ {q : G}, (∀ a ∈ Ex.dims d d✝, a = q) → (V.scale U d).eval P d✝ = U q • V.eval P d✝
  --> h : (((∀ j ∈ Ex.dims d a✝, j = q - d 19) ∧ ∀ j ∈ Ex.dims d b✝, j = q - (d 19 + (2 - 0) • d 5 + 0 • d 20 + d 19)) ∧ ∀ j ∈ Ex.dims d c✝, j = q - (d 19 + (2 - 1) • d 5 + 1 • d 20 + d 19)) ∧ ∀ j ∈ Ex.dims d d✝, j = q - (d 19 + (2 - 2) • d 5 + 2 • d 20 + d 19)
  --> ⊢ (V.scale U d).eval P (a✝.node b✝ c✝ d✝) = U q • V.eval P (a✝.node b✝ c✝ d✝)
  case node a b c e => simp only [eval, a h.1.1.1, b h.1.1.2, c h.1.2, e h.2, Prod.smul_def, key up, key (op _), smul_add]; congr 1; exact key (by rfl) ..

theorem scale_qty [DecidableEq I] (S : Matrix (X × K) I ℝ) {H q e} (h : ∀ c ∈ claimsOf q, c.Dims d e) : (V.scale U d).qty S H q = U e * V.qty S H q := by
  have z (n) : (V.scale U d).wz n = U (if n = 2 then 0 else d 10 + if n = 3 then d 23 else d 24) • V.wz n := by
    ext; /-> x✝ : (X × K) × K  ⊢ (V.scale U d).wz n x✝ = (U (if n = 2 then 0 else d 10 + if n = 3 then d 23 else d 24) • V.wz n) x✝ -/ split_ifs <;> simp [wz, U.map_add_eq_mul, *] <;> ring
  have k {I e} [Fintype I] (P : Matrix X I ℝ × _) {c : Claim} (h : c.Dim d e) : (V.scale U d).gram P c = U e • V.gram P c := by
    obtain ⟨a, b⟩ := h
    --> h : ∀ c ∈ claimsOf q, Claim.Dims d c e✝;  a : ∀ e ∈ Ex.dims d c.a, e = (Ex.dims d c.a).headD 0
    --> b : if c.kind < 2 then ∀ e_1 ∈ Ex.dims d c.b, e_1 = e - (Ex.dims d c.a).headD 0 else e = 2 • ((Ex.dims d c.a).headD 0 + (1 - c.kind / 4) • d 20 + d 19) + if c.kind = 2 then 0 else d 10 + if c.kind = 3 then d 23 else d 24
    generalize (c.a.dims d).headD 0 = f at *
    --> f : G;  a : ∀ e ∈ Ex.dims d c.a, e = f
    --> b : if c.kind < 2 then ∀ e_1 ∈ Ex.dims d c.b, e_1 = e - f else e = 2 • (f + (1 - c.kind / 4) • d 20 + d 19) + …
    simp only [gram, last, V.scale_eval U d P _ a]
    split at b
    --> h✝ : c.kind < 2;  b : ∀ e_1 ∈ Ex.dims d c.b, e_1 = e - f  ⊢ (long)
    · interval_cases c.kind <;> simp [V.scale_eval U d P _ b, smul_smul, ← U.map_add_eq_mul]
    --> h✝ : ¬c.kind < 2
    --> b : e = 2 • (f + (1 - c.kind / 4) • d 20 + d 19) + if c.kind = 2 then 0 else d 10 + if c.kind = 3 then d 23 else d 24
    --> ⊢ (long)
    · simp [show c.kind ≠ 0 ∧ c.kind ≠ 1 by omega, b, z, scale_Z, U.map_add_eq_mul, U.map_nsmul_eq_pow, -smul_ite]; module
  rw [qty, qty, ← List.sum_map_mul_left]
  --> ⊢ (List.map ((V.scale U d).claim S H) (claimsOf q)).sum = (List.map (fun b => U e * V.claim S H b) (claimsOf q)).sum
  refine congrArg _ (List.map_congr_left fun c hc => ?_)
  --> c : Claim;  hc : c ∈ claimsOf q  ⊢ (V.scale U d).claim S H c = U e * V.claim S H c
  rw [← sub_add_cancel e (if c.job = 1 then d c.cov else 0), U.map_add_eq_mul]
  --> ⊢ (V.scale U d).claim S H c = U (e - if c.job = 1 then d c.cov else 0) * U (if c.job = 1 then d c.cov else 0) * V.claim S H c
  simp only [claim, cov, k _ (h c hc)]; /-> ⊢ (if c.job = 0 then 2 * (… • V.gram (0, S) c * diagonal (H c.cov)).trace else 2 * (2 * (U (e - if c.job = 1 then d c.cov else 0) • V.gram (1, 0) c * diagonal (if c.job = 1 then (V.scale U d).x c.cov else 1)).trace)) = U (e - if c.job = 1 then d c.cov else 0) * … * if c.job = 0 then 2 * (V.gram (0, S) c * diagonal (H c.cov)).trace else 2 * (2 * (V.gram (1, 0) c * diagonal (if c.job = 1 then V.x c.cov else 1)).trace) -/ split_ifs <;> first | omega | simp [mul_left_comm, mul_assoc, scale]

end
end Raw

theorem dg_smul (s : ℝ) (w : X → ℝ) : dg K (s • w) = s • dg K w := by simp [dg, sc_smul]

def tr (G : Mat K X X) : ℝ := ⟪1, G⟫

theorem inner_tr (G H : Mat K I X) [D0 G] [D0 H] : ⟪G, H⟫ = (tr (Gᴴ * H) + tr (Hᴴ * G)) / 2 := by simp [tr, ← inner_mul, real_inner_comm G]
theorem tr_comm [DecidableEq I] (G : Mat K X I) [D0 G] (H : Mat K I X) : tr (G * H) = tr (H * G) := by
  rw [tr, real_inner_comm, inner_mul, tr, real_inner_comm _ 1, inner_mul', Matrix.mul_one, Matrix.one_mul]
theorem tr_add (G H : Mat K X X) : tr (G + H) = tr G + tr H ∧ tr (G - H) = tr G - tr H := ⟨inner_add_right .., inner_sub_right ..⟩
theorem tr_smul (G : Mat K X X) (s : ℝ) : tr (s • G) = s * tr G := inner_smul_right ..

simproc_decl cycle (@tr _ _ (_) (_) _) := rotateBy ``tr_comm

variable [Vertex K] {V : Raw ℝ X K} {C : Cert K X} {k : ℕ → K → ℝ}

structure Raw.Gives (V : Raw ℝ X K) (C : Cert K X) (k : ℕ → K → ℝ) : Prop where
  E : C.E = lin V.E
  a : V.a = Vertex.a
  y : ∀ w, V.y w = fun y => if w < 21 then V.x w y.1 else if w < 26 then k w y.2 else ((w - 25) / 2 ^ (C.ti y).1 % 2 : ℕ)
  const : V.x 1 = (-1 : ℝ) • 1 ∧ V.x 2 = (2 : ℝ) • 1 ∧ V.x 3 = 1 ∧ V.x 4 = 1 ∧ V.x 9 = 1 ∧ V.x 12 = C.la ^ 2 • 1
  x : V.x 5 = C.w ∧ V.x 6 = C.g ∧ V.x 20 = C.η ∧ V.x 7 = C.s * C.s ∧ V.x 8 = C.z * C.z ∧ V.x 10 = C.zi * C.zi ∧ V.x 11 = C.t * C.t
  n : (∀ i, C.nz i = V.x (13 + i)) ∧ ∀ i, C.nd i = V.x (16 + i)
  k : k 22 = C.kw * C.kw ∧ k 23 = C.ka * C.ka ∧ k 24 = C.kb * C.kb ∧ k 25 = C.kq * C.kq

def Norms.get (q : Norms) (i : ℕ) := [q.σz, q.st, q.sz, q.S1, q.S2, q.S3, q.σ0, q.x4, q.χP, q.h, q.ab, q.y, q.d4, q.χH, q.r0, q.r1, q.d, q.μ, q.y,
  q.c, q.n0, q.n1, q.n2, q.x0, q.x1, q.main].getD i 0 ^ if i < 23 ∧ i ≠ 17 then 2 else 1

theorem dk_mul (v w : K → ℝ) : dk K X (v * w) = dk K X v * dk K X w := (dg_mul ..).symm

namespace Raw
variable (V) (P : Matrix X I ℝ × Matrix (X × K) I ℝ)
def mX (e : Ex) : Mat K X I := sc (V.eval P e).1 deriving D0
def mY (e : Ex) : Mat K (X × K) I := sc (V.eval P e).2 deriving D0

variable {V} (h : V.Gives C k)
include h

theorem Gives.ops : sc V.up = hat C.E ∧ sc (V.Z 1) = hat (φ C.E) ∧ sc (V.op 0) = φ (C.Fᴴ * C.F) ∧ sc (V.op 1) = C.M ∧
    sc (V.op 2) = (hat (φ C.E))ᴴ * hat (φ C.E) := by
  have u : sc V.up = hat C.E := by rw [h.E, hat_lin]; /-> ⊢ sc V.up = sc (of fun p => V.E p.2 p.1) -/ rfl
  have z : sc (V.Z 0) = φ (hat C.E) := by rw [← u, φ_sc]; /-> ⊢ sc (V.Z 0) = sc (of fun p q => if p.2 = q.2 then V.up p.1 q.1 else 0) -/ rfl
  have s (o) : sc (V.Z (o + 1)) = turn K X * sc (K := K) (V.Z o) := by rw [Z, sc_mul, turn_eq, h.a]
  have e : sc (diagonal fun z => V.x 5 z.1.1) = φ (φ C.c) := by rw [Ctm.c, φ_dg, φ_dg, h.x.1]; /-> ⊢ sc (diagonal fun z => C.w z.1.1) = dg K fun y => C.w y.1.1 -/ rfl
  rw [← C.M_ct]
  --> ⊢ sc V.up = hat C.E ∧ sc (V.Z 1) = hat (φ C.E) ∧ sc (V.op 0) = φ (C.Fᴴ * C.F) ∧ sc (V.op 1) = C.Mᴴ ∧ …
  mat [op, Nat.reduceSub, sq, pow_one, pow_zero, diagonal_one, ← diagonal_mul_diagonal, sc_mul, ← sc_ct, u, z, s, e, hat_φ, Ctm.M, Ctm.F, φ_mul, φ_ct,
    turn_ct, C.ct, and_self]

theorem Gives.steps : (∀ a b, V.mX P (.add a b) = V.mX P a + V.mX P b ∧ V.mY P (.add a b) = V.mY P a + V.mY P b) ∧
    (∀ w a, V.mX P (.wt w a) = dg K (V.x w) * V.mX P a ∧
      V.mY P (.wt w a) = (if w < 21 then φ (dg K (V.x w)) else if w < 26 then dk K X (k w) else tier K C.ti (w - 25)) * V.mY P a) ∧
    (∀ a b c d, V.mX P (.node a b c d) = (hat C.E)ᴴ * V.mY P a ∧ V.mY P (.node a b c d) =
      hat C.E * V.mX P a + φ (C.Fᴴ * C.F) * V.mY P b + C.M * V.mY P c + (hat (φ C.E))ᴴ * hat (φ C.E) * V.mY P d) ∧
    V.mX P .zero = 0 ∧ V.mY P .zero = 0 := by
  refine ⟨fun _ _ => ⟨sc_add .., sc_add ..⟩, fun w a => ?_, by simp [mX, mY, eval, sc_add, sc_mul, ← sc_ct, h.ops], ?_⟩
  --> w : ℕ;  a : Ex
  --> ⊢ V.mX P (Ex.wt w a) = dg K (V.x w) * V.mX P a ∧ V.mY P (Ex.wt w a) = (if w < 21 then φ (dg K (V.x w)) else if w < 26 then dk K X (k w) else tier K C.ti (w - 25)) * V.mY P a
  · simp only [mX, mY, eval, sc_mul, φ_dg, h.y]; /-> ⊢ sc (diagonal (V.x w)) * sc (V.eval P a).1 = dg K (V.x w) * sc (V.eval P a).1 ∧ sc (diagonal fun y => if w < 21 then V.x w y.1 else if w < 26 then k w y.2 else ↑((w - 25) / 2 ^ ↑(C.ti y) % 2)) * sc (V.eval P a).2 = (if w < 21 then dg K fun y => V.x w y.1 else …) * sc (V.eval P a).2 -/ split_ifs <;> exact ⟨rfl, rfl⟩
  --> ⊢ V.mX P Ex.zero = 0 ∧ V.mY P Ex.zero = 0
  · constructor <;> ext <;> simp [mX, mY, eval, sc]

theorem Gives.gram (J n w a b) (T : Matrix I I ℝ) : (V.gram P ⟨J, n, w, a, b⟩ * T).trace =
    if n = 0 then ⟪V.mX P a, V.mX P b * sc (K := K) T⟫ else if n = 1 then ⟪V.mY P a, V.mY P b * sc (K := K) T⟫ else
    let v := sc (K := K) (V.Z (1 - n / 4)) * V.mY P a
    ⟪v, (if n = 2 then 1 else φ (φ (dg K (V.x 10))) * if n = 3 then φ (dk K X (k 23)) else dk K _ (k 24) : Mat K _ _) * v * sc (K := K) T⟫ := by
  unfold Raw.gram last wz; simp only [φ_dg]
  split_ifs <;> rw [Matrix.mul_assoc, ← ip_tr, ← inner_sc (K := K)] <;> (try rw [dg_mul]) <;> simp [mX, mY, sc_mul, h.y, dg, Pi.mul_def]

theorem Gives.parts (a) : (V.mY P (.E a) = hat C.E * V.mX P a ∧ V.mX P (.E a) = (hat C.E)ᴴ * V.mY P a) ∧
    (V.mY P (.F a) = C.F * V.mX P a ∧ V.mX P (.Ft a) = C.Fᴴ * V.mY P a) ∧ V.mY P (.R a) = C.R * V.mX P a ∧
    V.mY P (.M a) = C.M * V.mY P a ∧ V.mY P (.D a) = C.D' * V.mY P a ∧ V.mX P (.R0 a) = C.R0 * V.mX P a ∧ V.mX P (.Y a) = C.Y * V.mX P a ∧
    V.mX P (.Y0 a) = (C.la ^ 2 • ((hat (φ C.E) * C.F)ᴴ * (hat (φ C.E) * C.F) - C.Fᴴ * C.M * φ (dg K C.g) * hat C.E * C.c +
      C.c * (hat C.E)ᴴ * φ (dg K C.g) * C.M * C.F) + C.Rtᴴ * C.Rt + C.Roᴴ * C.Ro) * V.mX P a := by
  have c (v w : X → ℝ) := assoc ((φ_mul ..).symm.trans (congr(φ $(dg_comm (K := K) v w)).trans (φ_mul ..)))
  --> c : ∀ (v w : X → ℝ), φ (dg K v) * φ (dg K w) = φ (dg K w) * φ (dg K v) ∧ ∀ {I : Type} (v_1 : Mat K (X × K) I), φ (dg K v) * (φ (dg K w) * v_1) = φ (dg K w) * φ (dg K v) * v_1
  have m : (hat (φ C.E))ᴴ * φ C.F = C.M := rfl
  have m' : φ C.Fᴴ * hat (φ C.E) = C.M := by rw [← C.M_ct]; /-> ⊢ φ C.Fᴴ * hat (φ C.E) = C.Mᴴ -/ mat [← m, φ_ct]
  have f : φ (dg K C.w) * hat C.E = C.F := rfl
  have f' : (hat C.E)ᴴ * φ (dg K C.w) = C.Fᴴ := by mat [← f, φ_ct, dg_ct]
  mat [Ex.E, Ex.F, Ex.Ft, Ex.R, Ex.M, Ex.D, Ex.R0, Ex.Y, Ex.Y0, Ex.Θ, Ex.V, Ex.G, Ex.c, Ex.g, Ex.L, Ex.ι, h.steps, h.const, h.x, h.k, Nat.reduceLT,
    reduceIte, dg_smul, φ_smul, dg_one, φ_one, Matrix.mul_zero, Ctm.R, Ctm.R0, Ctm.c, Cert.D', Cert.W', Cert.dx, Cert.Y, Cert.S, Cert.Rt, Cert.Ro, φ_mul,
    φ_sub, φ_ct, dg_ct, C.M_ct, ← dg_mul, dk_mul, assoc (dk_φ _ (dg K C.z)), assoc (dk_φ _ (dg K C.s)), assoc m, assoc m', assoc f, assoc f', true_and, and_true]
  mat [← f', ← f, φ_mul, φ_ct, dg_ct, c C.w C.g, c C.η C.g, c C.η C.w]
  and_intros <;> module

set_option hygiene false in
local macro "traces" l:(Lean.Parser.Tactic.location)? : tactic => `(tactic|
  mat [m, d, dd, mul_pow, ← real_inner_self_eq_norm_sq, inner_tr, via, Cert.W', Cert.Rt, Cert.Ro, Cert.S, Ctm.c, C.ct, C.ct', C.Y_ct, dg_ct, φ_ct, φ_mul, φ_sub,
    φ_one, tier_ct, assoc (tier_sq (K := K) C.ti _), o.1, assoc o.2, assoc o', tr_add, tr_smul, cycle, dk, c1, c2, c3, c4, assoc c5] $(l)?)

theorem Gives.qty [DecidableEq I] {S : Matrix (X × K) I ℝ} {H : ℕ → I → ℝ} {q} (hq : q < 26)
    (hS : ∀ v, S * diagonal (H v) * Sᵀ = diagonal fun y => if C.ti y = 0 ∧ v ≠ if C.hot y then 1 else 2 then 2 else 0) : V.qty S H q = 4 * C.norms.get q := by
  obtain ⟨T, e, t⟩ : ∃ T : ℕ → Matrix _ _ ℝ, (∀ v c, (V.gram (0, S) c * diagonal (H v)).trace = 2 * (V.gram (0, diagonal (V.y 26)) c * T v).trace) ∧
      ∀ v, sc (T v) = if v = 0 then 1 else part K C.hot v * (part K C.hot v)ᴴ := by
    refine ⟨fun v => diagonal fun y => if v = if C.hot y then 1 else 2 then 0 else 1, fun v => V.claim_congr S ((hS v).trans ?_), fun v => ?_⟩
    --> v : ℕ
    --> ⊢ (diagonal fun y => if C.ti y = 0 ∧ v ≠ if C.hot y = true then 1 else 2 then 2 else 0) = 2 • (diagonal (V.y 26) * (fun v => diagonal fun y => if v = if C.hot y = true then 1 else 2 then 0 else 1) v * (diagonal (V.y 26))ᵀ)
    · simp [h.y, -Prod.forall, ← diagonal_smul]; intro y; generalize C.ti y = i; /-> y : X × K;  i : Fin 3  ⊢ (if i = 0 ∧ ¬v = if C.hot y = true then 1 else 2 then 2 else 0) = if v = if C.hot y = true then 1 else 2 then 0 else 2 * (↑(1 / 2 ^ ↑i % 2) * ↑(1 / 2 ^ ↑i % 2)) -/ fin_cases i <;> simp
    --> v : ℕ  ⊢ sc ((fun v => diagonal fun y => if v = if C.hot y = true then 1 else 2 then 0 else 1) v) = …
    rw [part, dg_ct, dg_mul, ← dg_one, ← dg]; /-> ⊢ (dg K …) = if v = 0 then dg K 1 else dg K ((fun x => if v = if C.hot x = true then 1 else 2 then 0 else 1) * fun x => if v = if C.hot x = true then 1 else 2 then 0 else 1) -/ split <;> congr 1 <;> ext y <;> by_cases C.hot y <;> simp +contextual [*]
  --> T : ℕ → Matrix (X × K) (X × K) ℝ
  --> e : ∀ (v : ℕ) (c : Claim), (V.gram (0, S) c * diagonal (H v)).trace = 2 * (V.gram (0, diagonal (V.y 26)) c * T v).trace
  --> t : ∀ (v : ℕ), sc (T v) = if v = 0 then 1 else part K C.hot v * (part K C.hot v)ᴴ
  have p1 : V.mX (I := X) (1, 0) .probe = 1 := sc_one
  have p2 : V.mY (0, diagonal (V.y 26)) .probe = tier K C.ti 1 := by rw [h.y]; /-> ⊢ V.mY (0, diagonal fun y => if 26 < 21 then V.x 26 y.1 else if 26 < 26 then k 26 y.2 else ↑((26 - 25) / 2 ^ ↑(C.ti y) % 2)) Ex.probe = tier K C.ti 1 -/ rfl
  have z : sc (V.Z 0) = φ (hat C.E) := by rw [← h.ops.1, φ_sc]; rfl
  have s (w : X → ℝ) : sc (diagonal w) = dg K w := rfl
  unfold Raw.qty claim; simp only [e]
  --> ⊢ (List.map (fun c => if c.job = 0 then 2 * (2 * (V.gram (0, diagonal (V.y 26)) c * T c.cov).trace) else 2 * (2 * (V.gram (1, 0) c * diagonal (V.cov c)).trace)) (claimsOf q)).sum = 4 * C.norms.get q
  generalize ((1, 0) : Matrix X X ℝ × Matrix (X × K) X ℝ) = P1 at *
  --> P1 : Matrix X X ℝ × Matrix (X × K) X ℝ;  p1 : V.mX P1 Ex.probe = 1
  --> ⊢ (List.map (fun c => if c.job = 0 then … else 2 * (2 * (V.gram P1 c * diagonal (V.cov c)).trace)) (claimsOf q)).sum = 4 * C.norms.get q
  generalize ((0, diagonal (V.y 26)) : Matrix X (X × K) ℝ × _) = P2 at *
  --> P2 : Matrix X (X × K) ℝ × Matrix (X × K) (X × K) ℝ
  --> e : ∀ (v : ℕ) (c : Claim), (V.gram (0, S) c * diagonal (H v)).trace = 2 * (V.gram P2 c * T v).trace
  --> p2 : V.mY P2 Ex.probe = tier K C.ti 1
  --> ⊢ (List.map (fun c => if c.job = 0 then 2 * (2 * (V.gram P2 c * T c.cov).trace) else …) (claimsOf q)).sum = 4 * C.norms.get q
  have o : tier K C.ti 3 = tier K C.ti 1 + tier K C.ti 2 ∧ tier K C.ti 1 * tier K C.ti 2 = (0 : ℝ) • dg K 1 := by
    simp only [tier, dg_add, dg_mul, ← dg_smul]
    --> ⊢ (dg K fun x => ↑(3 / 2 ^ ↑(C.ti x) % 2)) = dg K ((fun x => ↑(1 / 2 ^ ↑(C.ti x) % 2)) + fun x => ↑(2 / 2 ^ ↑(C.ti x) % 2)) ∧ dg K ((fun x => ↑(1 / 2 ^ ↑(C.ti x) % 2)) * fun x => ↑(2 / 2 ^ ↑(C.ti x) % 2)) = dg K (0 • 1)
    constructor <;> congr 1 <;> ext x <;> dsimp <;> generalize C.ti x = i <;> fin_cases i <;> simp
  have o' : tier K C.ti 2 * tier K C.ti 1 = _ := (dg_comm ..).trans o.2
  --> o' : tier K C.ti 2 * tier K C.ti 1 = 0 • dg K 1
  have d : ‖C.D'‖ = ‖C.dx‖ := by rw [← norm_leg', ← C.d_eq, norm_leg]
  have m : C.main = ‖C.M * C.M‖ ^ 2 - 2 * ‖C.M * C.F‖ ^ 2 + ⟪C.F * C.c, C.M * C.F⟫ := by
    have e (n) : C.Z n 2 = ‖C.T (C.y n)‖ ^ 2 := (C.T_symm ..).symm.trans (real_inner_self_eq_norm_sq _)
    rw [Ctm.main, e, e, ← norm_leg', ← norm_leg, ← norm_leg (C.M * _), ← inner_leg, Ctm.Z, Function.iterate_one]
    --> ⊢ ‖C.T (C.y 2)‖ ^ 2 - 2 * ‖C.T (C.y 1)‖ ^ 2 + ⟪C.y 1, C.T (C.y 1)⟫ = ‖𝐱 K X * (C.M * C.M * (𝐱 K X)ᴴ)‖ ^ 2 - 2 * ‖𝐱 K X * (C.M * C.F)‖ ^ 2 + ⟪𝐱 K X * (C.F * C.c), 𝐱 K X * (C.M * C.F)⟫
    simp only [C.Ty]; /-> ⊢ ‖C.Fᴴ * φ C.E ^ 2 * C.F‖ ^ 2 - 2 * ‖C.Fᴴ * φ C.E ^ 1 * C.F‖ ^ 2 + ⟪C.y 1, C.Fᴴ * φ C.E ^ 1 * C.F⟫ = … -/ mat [C.rules, sq, pow_one, Ctm.y]
  have k1 := tier_blocks C.ti C.ct'.2
  --> k1 : ‖C.D'‖ ^ 2 = ‖tier K C.ti 1 * (C.D' * tier K C.ti 1)‖ ^ 2 + 2 * ‖tier K C.ti 6 * (C.D' * tier K C.ti 1)‖ ^ 2 + ‖tier K C.ti 6 * (C.D' * tier K C.ti 6)‖ ^ 2
  have k2 := (tier_norm C.ti (via C.ti C.D' 1)).2
  --> k2 : ‖tier K C.ti 6 * via C.ti C.D' 1‖ ^ 2 = ‖tier K C.ti 2 * via C.ti C.D' 1‖ ^ 2 + ‖tier K C.ti 4 * via C.ti C.D' 1‖ ^ 2
  have k3 : ⟪hat C.E * C.c, φ C.S * (hat C.E * C.c)⟫ = ⟪C.F, C.F * C.Sᴴ⟫ := by
    rw [← inner_leg, ← inner_leg C.F, ← inner_ct]; simp only [assoc (leg_φ C.S), Matrix.mul_assoc, assoc (leg_hat C.E)]; /-> ⊢ ⟪(C.E * C.c)ᴴ, (C.S * (C.E * C.c))ᴴ⟫ = ⟪𝐱 K X * C.F, 𝐱 K X * (C.F * C.Sᴴ)⟫ -/ mat [C.ct, C.rules]
  have flip (w) (S : X → ℝ) := congr($(norm_flip w (dg K S) (C.r 1) (1 : Mat K X X) (by simp [C.ct])) ^ 2)
  --> flip : ∀ (w : K → ℝ) (S : X → ℝ), ‖φ (dg K S) * (dk K X w * hat (C.r 1)) * 1ᴴ‖ ^ 2 = ‖φ 1 * (dk K X w * hat (C.r 1)) * (dg K S)ᴴ‖ ^ 2
  have k4 := flip C.kw C.s; have k5 := flip C.kb C.z
  --> k4 : ‖φ (dg K C.s) * (dk K X C.kw * hat (C.r 1)) * 1ᴴ‖ ^ 2 = ‖φ 1 * (dk K X C.kw * hat (C.r 1)) * (dg K C.s)ᴴ‖ ^ 2
  --> k5 : ‖φ (dg K C.z) * (dk K X C.kb * hat (C.r 1)) * 1ᴴ‖ ^ 2 = ‖φ 1 * (dk K X C.kb * hat (C.r 1)) * (dg K C.z)ᴴ‖ ^ 2
  simp only [C.r1, hat_leg] at k4 k5
  --> k4 : ‖φ (dg K C.s) * (dk K X C.kw * C.R) * 1ᴴ‖ ^ 2 = ‖φ 1 * (dk K X C.kw * C.R) * (dg K C.s)ᴴ‖ ^ 2
  --> k5 : ‖φ (dg K C.z) * (dk K X C.kb * C.R) * 1ᴴ‖ ^ 2 = ‖φ 1 * (dk K X C.kb * C.R) * (dg K C.z)ᴴ‖ ^ 2
  replace k1 := congr(C.la ^ 2 * $k1); replace k3 := congr(C.la ^ 2 * $k3)
  --> k1 : C.la ^ 2 * ‖C.D'‖ ^ 2 = C.la ^ 2 * (… + …)
  --> k3 : C.la ^ 2 * ⟪hat C.E * C.c, φ C.S * (hat C.E * C.c)⟫ = C.la ^ 2 * ⟪C.F, C.F * C.Sᴴ⟫
  have er (v : Mat K X X) : ‖C.ER * v‖ = ‖φ (φ (dg K C.zi) * dk K X C.ka) * (hat (φ C.E) * (C.R * v))‖ := by
    mat [Cert.ER, norm_φ_mul, assoc (leg_hat (φ C.E))]
  have dd : ‖C.D' * C.D'‖ = ‖(C.M - C.W' * C.Fᴴ) * (C.M - C.W' * C.Fᴴ)‖ := rfl
  have c1 := And.intro (assoc (dk_φ C.kb (dg K C.z))) (assoc (dk_φ C.kw (dg K C.s))); have c2 := assoc (dk_φ C.kb (hat C.E)); have c3 := assoc (dk_φ C.kb (hat C.E)ᴴ)
  --> c1 : (dk K X C.kb * φ (dg K C.z) = φ (dg K C.z) * dk K X C.kb ∧ ∀ {I : Type} (v : Mat K (X × K) I), dk K X C.kb * (φ (dg K C.z) * v) = φ (dg K C.z) * dk K X C.kb * v) ∧ dk K X C.kw * φ (dg K C.s) = φ (dg K C.s) * dk K X C.kw ∧ ∀ {I : Type} (v : Mat K (X × K) I), dk K X C.kw * (φ (dg K C.s) * v) = φ (dg K C.s) * dk K X C.kw * v
  --> c2 : dk K (X × K) C.kb * φ (hat C.E) = φ (hat C.E) * dk K X C.kb ∧ ∀ {I : Type} (v : Mat K (X × K) I), dk K (X × K) C.kb * (φ (hat C.E) * v) = φ (hat C.E) * dk K X C.kb * v
  --> c3 : dk K X C.kb * φ (hat C.E)ᴴ = φ (hat C.E)ᴴ * dk K (X × K) C.kb ∧ ∀ {I : Type} (v : Mat K ((X × K) × K) I), dk K X C.kb * (φ (hat C.E)ᴴ * v) = φ (hat C.E)ᴴ * dk K (X × K) C.kb * v
  have c4 := assoc (dk_φ C.kb (φ (dg K C.zi))); have c5 := congr(φ $(dk_φ C.ka (dg K C.zi)))
  --> c4 : dk K (X × K) C.kb * φ (φ (dg K C.zi)) = φ (φ (dg K C.zi)) * dk K (X × K) C.kb ∧ ∀ {I : Type} (v : Mat K ((X × K) × K) I), dk K (X × K) C.kb * (φ (φ (dg K C.zi)) * v) = φ (φ (dg K C.zi)) * dk K (X × K) C.kb * v
  --> c5 : φ (dk K X C.ka * φ (dg K C.zi)) = φ (φ (dg K C.zi) * dk K X C.ka)
  simp only [φ_mul] at c5; unfold dk at c1 c2 c3 c4 c5
  --> c2 : ((dg K fun y => C.kb y.2) * φ (hat C.E) = φ (hat C.E) * dg K fun y => C.kb y.2) ∧ ∀ {I : Type} (v : Mat K (X × K) I), (dg K fun y => C.kb y.2) * (φ (hat C.E) * v) = (φ (hat C.E) * dg K fun y => C.kb y.2) * v
  --> c3 : ((dg K fun y => C.kb y.2) * φ (hat C.E)ᴴ = φ (hat C.E)ᴴ * dg K fun y => C.kb y.2) ∧ ∀ {I : Type} (v : Mat K ((X × K) × K) I), (dg K fun y => C.kb y.2) * (φ (hat C.E)ᴴ * v) = (φ (hat C.E)ᴴ * dg K fun y => C.kb y.2) * v
  --> c4 : ((dg K fun y => C.kb y.2) * φ (φ (dg K C.zi)) = φ (φ (dg K C.zi)) * dg K fun y => C.kb y.2) ∧ ∀ {I : Type} (v : Mat K ((X × K) × K) I), (dg K fun y => C.kb y.2) * (φ (φ (dg K C.zi)) * v) = (φ (φ (dg K C.zi)) * dg K fun y => C.kb y.2) * v
  --> c5 : φ (dg K fun y => C.ka y.2) * φ (φ (dg K C.zi)) = φ (φ (dg K C.zi)) * φ (dg K fun y => C.ka y.2)
  clear e hS flip; traces at k1 k2 k3 k4 k5
  interval_cases q <;> simp only [claimsOf, Ex.claims, Norms.get, List.getD_cons_succ, List.getD_cons_zero] <;>
    indexed simp [Ex.sq, Ex.tr, Ex.tg, Ex.n4, cov, t, Cert.χ, ↓h.gram, s, sc_one, z, h.ops, Cert.norms, h.parts, h.steps, Ex.c, Ex.g, Ex.t, Ex.L, Ex.ι, Ex.G, Ex.N, Ex.O,
      Ex.M1, Ex.M2, Ex.R1, Ex.P, Ex.via, h.const, h.x, h.k, p1, p2, dg_smul, φ_smul, dg_one, φ_one, -neg_smul, ← mul_assoc (2 : ℝ),
      show (2 * 2 : ℝ) = 4 by norm_num, sq (M := Mat K X X), mat_assoc, via, dg_ct, φ_ct, Ctm.c, er, quart, -pow_left_inj₀, ← norm_hat_mul (φ C.E),
      Cert.O, Cert.N, h.n, ← dg_mul, φ_mul, dk_mul]
  case' «15» | «24» | «25» => unfold Ctm.R
  case' «6» | «12» | «16» => rw [Real.sq_sqrt (by clear * -; positivity)]
  case' «16» | «19» => unfold Cert.Y
  --> hq : 16 < 26
  --> ⊢ ⟪1, C.la ^ 2 • (C.dxᴴ * C.dx + (hat C.E * C.c)ᴴ * φ C.S * (hat C.E * C.c)) + C.Rtᴴ * C.Rt + C.Roᴴ * C.Ro + (C.la ^ 2 • (dg K C.g * (C.R0 * (dg K C.g * (C.Fᴴ * C.F)))) + C.la ^ 2 • -1 • (dg K C.η * (dg K C.w * (dg K C.g * (C.Fᴴ * C.F)))))⟫ = (C.la * ‖C.D'‖) ^ 2 + ‖C.Rt‖ ^ 2 + ‖C.Ro‖ ^ 2
  all_goals traces
  all_goals (try mat [assoc (dg_comm (K := K) C.w C.g), assoc (dg_comm (K := K) C.η _)] at k3 ⊢); linarith only [k1, k2, k3, k4, k5]

end Raw
end Ice
end
end

section -- P.Fits
/-! The tables of the program describe the circuit. -/

tidy
noncomputable section
namespace Numerics.Prog
open Ice

deriving instance DecidableEq for Ex

def len : Ex → ℕ | .zero => 0 | .add a b => len a + len b | .wt _ a => len a | _ => 1

/-- The terms from `t` on are an expression times the weights `c`. They are over `X × K` if `y = 1`. -/
def fits (J : ℕ) : Ex → (y c t : ℕ) → Bool
  | .zero, _, _, _ => true
  | .probe, _, c, t => tnode t = 0 ∧ tcode t = c
  | .add a b, y, c, t => fits J a y c t ∧ fits J b y c (t + len a)
  | .wt w a, y, c, t => (0 < w ∧ w < 32) ∧ fits J a y (c * 32 + w) t
  | .node a b d e, y, c, t => let m := tnode t; let f o n (g : ℕ → Bool) : Bool := arg m o % 16 = n ∧ g (arg m o / 16)
    (m ≠ 0 ∧ tcode t = c) ∧ m < 147 ∧ kind m = J * 8 + 1 + y ∧ f 3 (len a) (fits J a (1 - y) 0) ∧ f 0 (len b) (fits J b 1 0) ∧
      f 1 (len d) (fits J d 1 0) ∧ f 2 (len e) (fits J e 1 0)

abbrev Form (J e y f) := f % 16 = len e ∧ fits J e y 0 (f / 16)

def height : Ex → ℕ
  | .add a b => max (height a) (height b) + 1
  | .wt _ a => height a + 350
  | .node a b c d => max (height a + 140) (if b = .zero ∧ c = .zero ∧ d = .zero then 0 else max (height b) (max (height c) (height d)) + 1020)
  | _ => 60

def digits (d : ℕ) (j : Fin 4) : ℤ := (d / 256 ^ j.1 % 256 : ℕ)
def dim (w : ℕ) := digits (if w < 26 then wdim w else 0)
def claimAt (q t : ℕ) := (claimsOf q).getD t ⟨0, 0, 0, .zero, .zero⟩

structure Record (m : ℕ) (c : Claim) : Prop where
  kind : kind m / 8 = c.job ∧ kind m % 8 = c.kind ∧ arg m 2 = c.cov
  a : Form c.job c.a (min c.kind 1) (arg m 0)
  b : Form c.job c.b (min c.kind 1) (arg m 1)
  last : 2 ≤ c.kind → final c.job = arg m 0 ∧ c.kind / 4 < parts c.job ∧ c.kind < 5
  job : c.job < 3 ∧ if c.job = 1 then 5 < c.cov ∧ c.cov < 10 else c.cov ≤ 2 - c.job
  left : c.cov = 9 → c.kind = 0 ∧ c.a = .probe
  height : height c.a + height c.b ≤ 9700 ∧ (2 ≤ c.kind → height c.a ≤ 4200)

instance (m c) : Decidable (Record m c) := decidable_of_iff (_ ∧ _ ∧ _ ∧ _ ∧ _ ∧ _ ∧ _)
  ⟨fun ⟨a, b, c, d, e, f, g⟩ => ⟨a, b, c, d, e, f, g⟩, fun h => ⟨h.1, h.2, h.3, h.4, h.5, h.6, h.7⟩⟩

theorem records : ∀ q < 26, ∀ t < 7, Record (147 + q * 7 + t) (claimAt q t) := by decide +kernel
theorem homogeneous : ∀ q < 26, ∀ c ∈ claimsOf q, c.Dims dim (digits (qdim q)) := by decide +kernel

theorem sum_claims {R} [AddCommMonoid R] {f : Claim → R} (h : f ⟨0, 0, 0, .zero, .zero⟩ = 0) {q} (hq : q < 26) :
    ((claimsOf q).map f).sum = ∑ t ∈ .range 7, f (claimAt q t) := by
  have k : (claimsOf q).length ≤ 7 := by revert q; /-> ⊢ ∀ {q : ℕ}, q < 26 → (claimsOf q).length ≤ 7 -/ decide +kernel
  unfold claimAt; generalize claimsOf q = l, 7 = n at k
  --> l : List Claim;  n : ℕ;  k : l.length ≤ n
  --> ⊢ (List.map f l).sum = ∑ t ∈ Finset.range n, f (l.getD t { job := 0, kind := 0, cov := 0, a := Ex.zero, b := Ex.zero })
  induction n generalizing l with
  --> k : l.length ≤ 0  ⊢ (List.map f l).sum = ∑ t ∈ Finset.range 0, …
  | zero => simp_all
  --> ih : ∀ (l : List Claim), l.length ≤ n → (List.map f l).sum = ∑ t ∈ Finset.range n, f (l.getD t { job := 0, kind := 0, cov := 0, a := Ex.zero, b := Ex.zero })
  --> k : l.length ≤ n + 1  ⊢ (List.map f l).sum = ∑ t ∈ Finset.range (n + 1), …
  | succ n ih => cases l <;> simp [Finset.sum_range_succ', h] at k ih ⊢; /-> head✝ : Claim;  k : tail✝.length ≤ n;  ih : ∀ (l : List Claim), l.length ≤ n → (List.map f l).sum = ∑ x ∈ Finset.range n, f (l[x]?.getD …)  ⊢ f head✝ + (List.map f tail✝).sum = ∑ x ∈ Finset.range n, f (tail✝[x]?.getD …) + f head✝ -/ rw [ih _ k, add_comm]

-- Left out here: 10 repetitive declarations (Many, mono, elim, …, chv).
end Numerics.Prog
end
open Finset Matrix
noncomputable section
namespace Ice
section
variable {F : Type} [CommRing F]
variable {Y : Type} [Fintype Y] [Code Y]

def probe (f : Y → F) (B b : ℕ) (y : Y) : F := if enc y % B = b then f y else 0
def freq (n i u : ℕ) := if u = 0 then i + 1 else if u = 1 then n - (i + 1) else n + (i + 1)

structure Good (R p : ℕ) : Prop where
  prime : p.Prime
  le : R ≤ p
  odd : 2 < p

open Polynomial in
theorem Good.freivalds {R p k : ℕ} (hp : Good R p) {P} (h : Many R k P) (hk : Code.size Y ≤ k) {f g : Y → ZMod p}
    (H : ∀ r, P r → f ⬝ᵥ chv r = g ⬝ᵥ chv r) : f = g := …  -- left out, as it's much like another proof

/-- `f` has degree at most `N`, and `c` is the constant term of its Chebyshev series. -/
def Const (N : ℕ) (f : F → F) (c : F) := ∃ g : ℕ → F, ∀ x, f x = c + ∑ i ∈ range N, g i * ch x (i + 1)

variable {N : ℕ} {f g : F → F} {c d : F}

theorem Const.congr (h : Const N f c) (e : ∀ x, g x = f x) (k : d = c) : Const N g d := k ▸ funext e ▸ h
theorem Const.zero : Const N (fun _ => 0) (0 : F) := ⟨0, by simp⟩
theorem Const.mul (d) : Const N f c → Const N (d * f ·) (d * c) := fun ⟨g, h⟩ => ⟨(d * g ·), by simp [h, mul_add, mul_sum, mul_assoc]⟩

theorem Const.add : Const N f c → Const N g d → Const N (f + g) (c + d) := fun ⟨f, h⟩ ⟨g, k⟩ =>
  ⟨f + g, by simp [h, k, add_mul, sum_add_distrib, add_add_add_comm]⟩

theorem Const.sum {I : Type} {s : Finset I} {f : I → F → F} {c : I → F} (h : ∀ i ∈ s, Const N (f i) (c i)) :
    Const N (∑ i ∈ s, f i ·) (∑ i ∈ s, c i) := by
  induction s using cons_induction with
  --> h : ∀ i ∈ ∅, Const N (f i) (c i)  ⊢ Const N (fun x => ∑ i ∈ ∅, f i x) (∑ i ∈ ∅, c i)
  | empty => exact .zero
  --> i : I;  h✝ : i ∉ s
  --> ih : (∀ i ∈ s, Const N (f i) (c i)) → Const N (fun x => ∑ i ∈ s, f i x) (∑ i ∈ s, c i)
  --> h : ∀ i_1 ∈ cons i s h✝, Const N (f i_1) (c i_1)
  --> ⊢ Const N (fun x => ∑ i ∈ cons i s h✝, f i x) (∑ i ∈ cons i s h✝, c i)
  | cons i s _ ih => simp only [sum_cons, forall_mem_cons] at *; /-> h : Const N (f i) (c i) ∧ ∀ x ∈ s, Const N (f x) (c x)  ⊢ Const N (fun x => f i x + ∑ i ∈ s, f i x) (c i + ∑ i ∈ s, c i) -/ exact h.1.add (ih h.2)

theorem Const.ch {n} (h : n ≤ N) : Const N (ch · n) (if n = 0 then 2 else 0 : F) :=
  ⟨fun i => if i + 1 = n then 1 else 0, by cases n <;> simp_all [Ice.ch]⟩

theorem Const.two {a b} (h : a + b ≤ N) : Const N (fun x : F => Ice.ch x a * Ice.ch x b) (if a = b then if a = 0 then 4 else 2 else 0 : ℕ) :=
  ((ch h).add (ch (by omega))).congr (ch_mul · a b) (by split_ifs <;> first | omega | norm_num)

theorem Const.three {n i j k u v} (h : k < 3 ∧ u < 3 ∧ v < 3 ∧ 2 * i + 2 < n ∧ 2 * j + 2 < n ∧ 5 * n ≤ N) :
    Const N (fun x : F => Ice.ch x (k * n) * (Ice.ch x (freq n i u) * Ice.ch x (freq n j v)))
      (if i = j ∧ k = (if u = v then 0 else min u v + 1) then if k = 0 then 4 else 2 else 0 : ℕ) := by
  refine ((two ?_).add (two ?_)).congr (fun x => by rw [ch_mul, mul_add]; rfl) (.trans (congrArg _ ?_) (Nat.cast_add ..)) <;> unfold freq <;>
    obtain ⟨_, _⟩ := h <;> interval_cases k <;> grind (splits := 40) only [min_def]

theorem Const.trace {B} (Q : Matrix Y Y F) (hB : 0 < B) {m : F → F} {f g : F → Y → F} (c : Y → Y → F)
    (h : ∀ s t, Const N (fun x => m x * (f x s * g x t)) (if enc s / B = enc t / B then c s t else 0)) :
    Const N (fun x => ∑ b ∈ range B, m x * (probe (f x) B b ⬝ᵥ Q *ᵥ probe (g x) B b)) (∑ y, Q y y * c y y) := by
  refine (sum (s := univ) fun s _ => sum (s := univ) fun t _ => (h s t).mul (if enc s % B = enc t % B then Q s t else 0)).congr (fun x => ?_) ?_
  --> x : F  ⊢ … = ∑ i, ∑ i_1, (if enc i % B = enc i_1 % B then Q i i_1 else 0) * (m x * (f x i * g x i_1))
  · simp only [dotProduct, mulVec, mul_sum]; sums 1 1
    --> x✝³ : Y;  x✝² : x✝³ ∈ univ;  x✝¹ : Y;  x✝ : x✝¹ ∈ univ
    --> ⊢ ∑ x_1 ∈ range B, m x * (probe (f x) B x_1 x✝³ * (Q x✝³ x✝¹ * probe (g x) B x_1 x✝¹)) = (if enc x✝³ % B = enc x✝¹ % B then Q x✝³ x✝¹ else 0) * (m x * (f x x✝³ * g x x✝¹))
    simp [probe, Nat.mod_lt _ hB, mul_left_comm]
  --> ⊢ ∑ y, Q y y * c y y = ∑ i, ∑ i_1, (if enc i % B = enc i_1 % B then Q i i_1 else 0) * if enc i / B = enc i_1 / B then c i i_1 else 0
  refine sum_congr rfl fun s _ => ((Fintype.sum_eq_single s fun t ht => ?_).trans (by simp)).symm
  --> s : Y;  x✝ : s ∈ univ;  t : Y;  ht : t ≠ s
  --> ⊢ ((if enc s % B = enc t % B then Q s t else 0) * if enc s / B = enc t / B then c s t else 0) = 0
  simpa using fun a b => (ht (enc_inj.1 (Nat.ext_div_mod a b).symm)).elim

theorem Good.const {R p : ℕ} (hp : Good R p) {P f g} {c d : ZMod p} (h : Many R (N + 1) P) (hf : Const N f c) (hg : Const N g d)
    (H : ∀ x, P x → f x = g x) : c = d := by
  obtain ⟨f, hf⟩ := hf.mul 2; obtain ⟨g, hg⟩ := hg.mul 2
  --> hf✝ : Const N f✝ c;  hg✝ : Const N g✝ d;  H : ∀ (x : ℕ), P x → f✝ ↑x = g✝ ↑x;  f : ℕ → ZMod p
  --> hf : ∀ (x : ZMod p), (fun x => 2 * f✝ x) x = 2 * c + ∑ i ∈ range N, f i * ch x (i + 1)
  --> g : ℕ → ZMod p
  --> hg : ∀ (x : ZMod p), (fun x => 2 * g✝ x) x = 2 * d + ∑ i ∈ range N, g i * ch x (i + 1)
  refine congrFun (hp.freivalds (f := Fin.cons c fun i : Fin N => f i) (g := Fin.cons d fun i => g i) h le_rfl fun x hx => ?_) 0
  --> x : ℕ;  hx : P x  ⊢ (Fin.cons c fun i => f ↑i) ⬝ᵥ chv ↑x = (Fin.cons d fun i => g ↑i) ⬝ᵥ chv ↑x
  simpa [hf, hg, dotProduct, Fin.sum_univ_succ, chv, enc_fin, sum_range, ch, mul_comm c, mul_comm d] using congr(2 * $(H x hx))

-- Left out here: 14 repetitive declarations (Ht, mono, nat, …, HtM).
end
namespace HtM
variable {X Y Z : Type} {a b c : ℕ} {A B : ∀ (R : Type) [CommRing R], Matrix X Y R} {C : ∀ (R : Type) [CommRing R], Matrix Y Z R}
theorem mono (h : HtM a A) (k : a ≤ b) : HtM b A := fun i j => (h i j).mono k
theorem tr (h : HtM a A) : HtM a fun R _ => (A R)ᵀ := fun i j => h j i
theorem add (h : HtM a A) (k : HtM b B) : HtM (max a b + 1) fun R _ => A R + B R := fun i j => (h i j).add (k i j)
theorem mul [Fintype Y] (h : HtM a A) (e : Fintype.card Y ≤ 2 ^ c) (k : HtM b C) : HtM (c + (a + b)) fun R _ => A R * C R :=
  fun i j => .sum e fun y => (h i y).mul (k y j)
theorem diag [Fintype X] [DecidableEq X] {f : ∀ (R : Type) [CommRing R], X → R} (h : ∀ i, Ht b fun R _ => f R i) (k : HtM a A) :
    HtM (b + a) fun R _ => diagonal (f R) * A R := fun i j => by simpa using (h i).mul (k i j)
end HtM

theorem Ht.eq {pick back : ℕ → ℕ} {P} {f g : ∀ (R : Type) [CommRing R], R} (hf : Ht 13400 f) (hg : Ht 13400 g) (h : Many (10 ^ 14) 29200 P)
    (H : ∀ r, P r → back (pick r) = r / 100 ∧ Good (10 ^ 14) (pick r) ∧ f (ZMod (pick r)) = g _) : f ℝ = g ℝ := by
  obtain ⟨n, hn, e⟩ := hf.sub hg
  --> n : ℤ;  hn : |n| ≤ 2 ^ (max 13400 13400 + 1)
  --> e : ∀ (R : Type) [inst : CommRing R], (fun R x => f R - g R) R inst = ↑n
  obtain ⟨s, hs, h⟩ := h
  --> s : Finset ℕ;  hs : 29200 < #s;  h : ∀ r ∈ s, r < 10 ^ 14 ∧ P r
  refine sub_eq_zero.1 ((e ℝ).trans (Int.cast_eq_zero.2 ?_))
  --> ⊢ n = 0
  generalize hb : max 13400 13400 + 1 = b at hn
  --> b : ℕ;  hb : max 13400 13400 + 1 = b;  hn : |n| ≤ 2 ^ b
  have h1 := card_le_mul_card_image (f := pick) s 100 fun p _ => (card_le_card (t := Ico (back p * 100) (back p * 100 + 100)) fun r hr => by
    --> p : ℕ;  x✝ : p ∈ image pick s;  r : ℕ;  hr : r ∈ {a ∈ s | pick a = p}
    --> ⊢ r ∈ Ico (back p * 100) (back p * 100 + 100)
    obtain ⟨k, rfl⟩ := mem_filter.1 hr
    --> k : r ∈ s;  x✝ : pick r ∈ image pick s;  hr : r ∈ {a ∈ s | pick a = pick r}
    --> ⊢ r ∈ Ico (back (pick r) * 100) (back (pick r) * 100 + 100)
    rw [(H r (h r k).2).1, mem_Ico]; omega).trans (by simp)
  --> h1 : #s ≤ 100 * #(image pick s)
  have key : ∀ p ∈ s.image pick, Good (10 ^ 14) p ∧ p ∣ n.natAbs := forall_mem_image.2 fun r hr =>
    (H r (h r hr).2).2.imp_right fun k => Int.natCast_dvd.1 ((ZMod.intCast_zmod_eq_zero_iff_dvd ..).1 ((e _).symm.trans (sub_eq_zero.2 k)))
  refine Int.natAbs_eq_zero.1 (Nat.eq_zero_of_dvd_of_lt (prod_primes_dvd _ (fun p h => (key p h).1.1.prime) fun p h => (key p h).2)
    (lt_of_lt_of_le ?_ (pow_card_le_prod _ _ (2 ^ 46) fun p h => le_trans (by simp) (key p h).1.2)))
  --> ⊢ n.natAbs < (2 ^ 46) ^ #(image pick s)
  rw [← pow_mul]; zify
  --> ⊢ |n| < 2 ^ (46 * #(image pick s))
  exact hn.trans_lt (pow_lt_pow_right₀ one_lt_two (by omega))

end Ice
end
end

section -- P.Data
/-! The data of a network in any ring, and the sizes of its integers. -/

tidy
noncomputable section
namespace Numerics.Prog
open Ice Finset Matrix

variable (R : Type) [CommRing R] (n : Fin 3)

abbrev XX := Fin (chi n)
abbrev XK := XX n × KK n
def svR (z : ℕ) : R := if z % 2 = 0 then mag z else -mag z
def TR (h s k j l i : ℕ) : R := if h = 0 then svR R (az s k j l i) else ∑ t ∈ range 2, ww s t k j l i * svR R (az t k j l i)
def bigR (n w a : ℕ) : ℕ → R | 0 => 0 | j + 1 => bigR n w a j * 2 ^ 48 + svR R (limb n w a j)
def had {R} [CommRing R] (σ : ℕ → ℕ) (f : ℕ → R) (k : ℕ) := f (σ k) + svR R (sgn k (σ k)) * f k
def xR (w : ℕ) (a : XX n) := if w < 21 then bigR R n w (enc a) 7 else 1

@[simps -isSimp] def raw : Raw R (XX n) (KK n) where
  E k a b := had (bar n) (fun s => svR R (Es n s (enc a) (enc b))) (enc k)
  a k j l i := ∑ s : Bit, TR R (n / 2) (enc s) (enc k.1) (enc j.1) (enc l.1) (enc i.1) * TR R (min n 1) (enc s) (enc k.2) (enc j.2) (enc l.2) (enc i.2)
  x := xR R n
  y w y := xR R n w y.1 * Kz n w (ti n (enc y.1) (enc y.2)) (enc y.2)

def spread {R} [CommRing R] (f : ℕ → R) (y : XK n) := if ti n (enc y.1) (enc y.2) = 0 then had (mate n) f (slot n (enc y.1) (enc y.2)) else 0
def slots : Matrix (XK n) (Fin (cols n)) R := of fun y t => spread n (fun s => if enc t = s then 1 else 0) y
def folded (m : ℕ) := ∑ n : Fin 3, ∑ q : Fin 26, if pid n q = m then bigR R n 0 q 64 * (raw R n).qty (slots R n) (counts n · <| enc ·) q else 0

theorem big_eq (n w a j) : bigR ℝ n w a j = big n w a j := by
  induction j <;> rw [big.step, bigR] <;> norm_num [*]; /-> a✝ : bigR ℝ n w a n✝ = big n w a n✝  ⊢ svR ℝ (limb n w a n✝) = sv (limb n w a n✝) -/ rfl

theorem pass {c : Prop} {d : Decidable c} (h : (if c then 1 else 0) = 1) : c := by simpa using h
theorem size_K : Code.size (KK n) = nK n := rfl
theorem sv_sgn (s t) : svR R (sgn s t) = if s = t then 0 else if s < t then 1 else -1 := by unfold sgn; /-> ⊢ svR R (if s = t then 0 else if s < t then 2 else 3) = if s = t then 0 else if s < t then 1 else -1 -/ split_ifs <;> simp [svR, mag]
@[simp] theorem sv_zero : svR R 0 = 0 := by simp [svR, mag]

variable [F : Checked]

theorem sizes : Code.size (XX n) ≤ 4096 ∧ Code.size (KK n) ≤ 256 :=
  have w (h) : wide h ≤ 16 := by have := F.1.2.1.1.2.1; unfold wide; /-> this : D ≤ 8  ⊢ (if h = 0 then D else 2 * D) ≤ 16 -/ split <;> omega
  ⟨(F.1.2.2.1 n n.2).1.2.2.1, Nat.mul_le_mul (w _) (w _)⟩

theorem nH_le : 0 < nH n ∧ nH n * 4 ≤ chi n := (F.1.2.2.1 n n.2).1.imp_right (·.1)
instance chi_pos : NeZero (chi n) := ⟨by have := nH_le n; /-> this : 0 < nH ↑n ∧ nH ↑n * 4 ≤ chi ↑n  ⊢ chi ↑n ≠ 0 -/ omega⟩

variable {R n}

theorem row_ok (a : XX n) {s} (hs : s < nK n) : rl n (enc a) s * 4 ≤ chi n ∧ ∀ b, Es n s (enc a) b = 0 ∨ Es n s b (enc a) = Es n s (enc a) b := by
  obtain ⟨h, k⟩ := pass (((F.1.2.2.1 n n.2).2.1 s hs).2.2 _ (enc_lt a))
  --> h : rl (↑n) (enc a) s * 4 ≤ chi ↑n
  --> k : ∀ r < rl (↑n) (enc a) s, ent (ptr (↑n) (enc a) s + r) = 0 ∨ Es (↑n) s (r * 4 + sec (↑n) (enc a) s) (enc a) = ent (ptr (↑n) (enc a) s + r)
  refine ⟨h, fun b => ?_⟩
  --> b : ℕ
  rw [Es]; split
  --> h✝ : b % 4 = sec (↑n) (enc a) s ∧ b / 4 < rl (↑n) (enc a) s
  --> ⊢ ent (ptr (↑n) (enc a) s + b / 4) = 0 ∨ Es (↑n) s b (enc a) = ent (ptr (↑n) (enc a) s + b / 4)
  · rename_i e; /-> e : b % 4 = sec (↑n) (enc a) s ∧ b / 4 < rl (↑n) (enc a) s -/ simpa only [← e.1, Nat.div_add_mod'] using k _ e.2
  --> h✝ : ¬(b % 4 = sec (↑n) (enc a) s ∧ b / 4 < rl (↑n) (enc a) s)  ⊢ 0 = 0 ∨ Es (↑n) s b (enc a) = 0
  · simp

theorem Es_symm {s} (hs : s < nK n) (a b : XX n) : Es n s (enc a) (enc b) = Es n s (enc b) (enc a) := by
  have := (row_ok a hs).2 (enc b); have := (row_ok b hs).2 (enc a); /-> this✝ : Es (↑n) s (enc a) (enc b) = 0 ∨ Es (↑n) s (enc b) (enc a) = Es (↑n) s (enc a) (enc b);  this : Es (↑n) s (enc b) (enc a) = 0 ∨ Es (↑n) s (enc a) (enc b) = Es (↑n) s (enc b) (enc a) -/ omega

theorem sum_row {M : Type} [AddCommMonoid M] (a : XX n) {s} (hs : s < nK n) (G : ℕ → ℕ → M) (h0 : ∀ j, G 0 j = 0) :
    ∑ r ∈ range (rl n (enc a) s), G (ent (ptr n (enc a) s + r)) (r * 4 + sec n (enc a) s) = ∑ b : XX n, G (Es n s (enc a) (enc b)) (enc b) := by
  have := (row_ok a hs).1
  --> this : rl (↑n) (enc a) s * 4 ≤ chi ↑n
  have : sec n (enc a) s < 4 := by unfold sec; /-> ⊢ (enc a + gK (↑n) s) % 2 + anti (↑n) (enc a) s % 2 * 2 < 4 -/ omega
  rw [← sum_size (XX n) fun b => G (Es n s (enc a) b) b]
  --> ⊢ … = ∑ i ∈ range (Code.size (XX n)), G (Es (↑n) s (enc a) i) i
  refine sum_of_injOn (· * 4 + sec n (enc a) s) (fun _ => by simp) (fun _ => by simp; omega) (fun b _ h => ?_) fun r h => ?_ <;> simp at h
  --> b : ℕ;  x✝ : b ∈ range (Code.size (XX n))
  --> h : ∀ x < rl (↑n) (enc a) s, ¬x * 4 + sec (↑n) (enc a) s = b  ⊢ G (Es (↑n) s (enc a) b) b = 0
  · have := h (b / 4); /-> this : b / 4 < rl (↑n) (enc a) s → ¬b / 4 * 4 + sec (↑n) (enc a) s = b -/ rw [Es, if_neg (by omega), h0]
  --> r : ℕ;  h : r < rl (↑n) (enc a) s
  --> ⊢ … = G (Es (↑n) s (enc a) (r * 4 + sec (↑n) (enc a) s)) (r * 4 + sec (↑n) (enc a) s)
  · rw [Es, if_pos (by omega)]; congr 3; /-> ⊢ r = (r * 4 + sec (↑n) (enc a) s) / 4 -/ omega

theorem bar_ok (k : KK n) : bar n (enc k) < nK n ∧ bar n (bar n (enc k)) = enc k ∧ gK n (bar n (enc k)) = gK n (enc k) :=
  have h := (F.1.2.2.1 n n.2).2.1 _ (enc_lt k); ⟨h.1.1, h.1.2, h.2.1⟩

theorem raw_symm (k a b) : (raw R n).E k a b = (raw R n).E k b a := by simp only [raw_E, had, Es_symm (enc_lt k) a, Es_symm (bar_ok k).1 a]

theorem sum_bar {f g : ℕ → R} (H : ∀ a b, bar n a = b → bar n b = a → gK n b = gK n a → (a < b → f a + f b = g a + g b) ∧ (a = b → f a = g a)) :
    ∑ k : KK n, f (enc k) = ∑ k : KK n, g (enc k) := by
  choose σ h using fun k : KK n => exists_enc (X := KK n) (bar_ok k).1
  --> σ : KK n → KK n;  h : ∀ (k : KK n), enc (σ k) = bar (↑n) (enc k)
  have e : σ.Involutive := fun k => enc_inj.1 (by simp only [h, bar_ok])
  replace H (k) := H (enc k) (enc (σ k)) (h k).symm (by simp only [h, bar_ok]) (by simp only [h, bar_ok])
  --> H : ∀ (k : KK n), (enc k < enc (σ k) → f (enc k) + f (enc (σ k)) = g (enc k) + g (enc (σ k))) ∧ (enc k = enc (σ k) → f (enc k) = g (enc k))
  rw [← sub_eq_zero, ← sum_sub_distrib]
  --> ⊢ ∑ x, (f (enc x) - g (enc x)) = 0
  refine sum_ninvolution σ (fun k => ?_) (fun k a b => a (sub_eq_zero.2 ((H k).2 (by rw [b])))) (by simp) e
  --> k : KK n  ⊢ f (enc k) - g (enc k) + (f (enc (σ k)) - g (enc (σ k))) = 0
  rcases lt_trichotomy (enc k) (enc (σ k)) with h | h | h
  --> h : enc k < enc (σ k)
  · linear_combination (H k).1 h
  --> h : enc k = enc (σ k)
  · simp [← h, (H k).2 h]
  --> h : enc (σ k) < enc k
  · have := (H (σ k)).1; rw [e] at this; /-> this : enc (σ k) < enc k → f (enc (σ k)) + f (enc k) = g (enc (σ k)) + g (enc k) -/ linear_combination this h

variable (n) in
def Dual (e : ℕ) (v w : ℕ → R) := ∀ f, ∑ k : KK n, v (enc k) * had (bar n) f (enc k) ^ e = ∑ k : KK n, w (enc k) * f (enc k) ^ e

theorem sum_had (w : ℕ → R) (h : ∀ a b, bar n a = b → bar n b = a → gK n b = gK n a → w b = w a) : Dual n 2 w fun k => mult n k * w k := fun f =>
  sum_bar (f := fun k => w k * had _ f k ^ 2) (g := fun k => mult n k * w k * f k ^ 2) fun a b x y z =>
    ⟨fun k => by simp [had, mult, sv_sgn, x, y, h a b x y z, k, k.ne, k.ne', k.not_gt]; ring, fun k => by simp [had, mult, sv_sgn, k, y]⟩

theorem had_comm (g : ℕ → R) : Dual n 1 g (had (bar n) g) := fun f => sum_bar (f := g * had _ f ^ 1) (g := had _ g * f ^ 1) fun a b x y _ =>
  ⟨fun k => by simp [had, sv_sgn, x, y, k, k.ne, k.ne', k.not_gt]; ring, fun k => by simp [had, sv_sgn, k, y]⟩

theorem Dual.two {e} {u v w z : ℕ → R} (h : Dual n e u v) (k : Dual n e w z) (T : ℕ → ℕ → R) :
    ∑ s : KK n, v (enc s) * ∑ t : KK n, z (enc t) * T (enc s) (enc t) ^ e =
      ∑ s : KK n, u (enc s) * ∑ t : KK n, w (enc t) * had (bar n) (fun t => had (bar n) (T · t) (enc s)) (enc t) ^ e := by
  simp only [k _, mul_sum, mul_left_comm _ (z _)]; rw [sum_comm]; symm; sums 1; /-> x✝¹ : KK n;  x✝ : x✝¹ ∈ univ  ⊢ ∑ x, z (enc x✝¹) * (u (enc x) * had (bar ↑n) (fun x => T x (enc x✝¹)) (enc x) ^ e) = ∑ x, z (enc x✝¹) * (v (enc x) * T (enc x) (enc x✝¹) ^ e) -/ rw [← mul_sum, h, mul_sum]

theorem slots_mulVec (f : ℕ → R) : slots R n *ᵥ (f <| enc ·) = spread n f := by
  ext y
  --> y : XK n  ⊢ (slots R n *ᵥ fun x => f (enc x)) y = spread n f y
  obtain ⟨-, h, k, -⟩ := (F.1.2.2.1 n n.2).2.2
  --> h : ∀ s < cols ↑n, (mate (↑n) s < cols ↑n ∧ mate (↑n) (mate (↑n) s) = s) ∧ s ≠ mate (↑n) s ∧ counts (↑n) 2 (mate (↑n) s) = counts (↑n) 2 s
  --> k : ∀ a < chi ↑n, ∀ k < nK ↑n, ti (↑n) a k ≠ 0 ∨ slot (↑n) a k < cols ↑n ∧ place (↑n) (slot (↑n) a k) = a * nK ↑n + k
  simp only [mulVec, dotProduct, slots, of_apply, spread]
  --> ⊢ ∑ i, (if ti (↑n) (enc y.1) (enc y.2) = 0 then had (mate ↑n) (fun s => if enc i = s then 1 else 0) (slot (↑n) (enc y.1) (enc y.2)) else 0) * f (enc i) = if ti (↑n) (enc y.1) (enc y.2) = 0 then had (mate ↑n) f (slot (↑n) (enc y.1) (enc y.2)) else 0
  split; swap; /-> h✝ : ¬ti (↑n) (enc y.1) (enc y.2) = 0  ⊢ ∑ x, 0 * f (enc x) = 0 -/ simp
  --> h✝ : ti (↑n) (enc y.1) (enc y.2) = 0
  --> ⊢ ∑ x, had (mate ↑n) (fun s => if enc x = s then 1 else 0) (slot (↑n) (enc y.1) (enc y.2)) * f (enc x) = …
  replace k := ((k _ (enc_lt y.1) _ (enc_lt y.2)).neg_resolve_left ‹_›).1
  --> k : slot (↑n) (enc y.1) (enc y.2) < cols ↑n
  rw [← sum_size (Fin _) fun t => had _ (fun s => if t = s then 1 else 0) _ * f t]
  --> ⊢ ∑ i ∈ range (Code.size (Fin (cols ↑n))), had (mate ↑n) (fun s => if i = s then 1 else 0) (slot (↑n) (enc y.1) (enc y.2)) * f i = …
  simp [had, add_mul, sum_add_distrib, k, (h _ k).1.1]

variable (n) in
theorem slots_mul (w) : slots ℝ n * diagonal (fun s : Fin (cols n) => (counts n w (enc s) : ℝ)) * (slots ℝ n)ᵀ =
    diagonal fun y => if ti n (enc y.1) (enc y.2) = 0 then 2 * (counts n w (slot n (enc y.1) (enc y.2)) : ℝ) else 0 := by
  ext u v; rw [Matrix.mul_assoc, mul_apply]; simp only [diagonal_mul]
  --> u v : XK n
  --> ⊢ ∑ x, slots ℝ n u x * (↑(counts (↑n) w (enc x)) * (slots ℝ n)ᵀ x v) = diagonal (fun y => …) u v
  refine (congrFun (slots_mulVec fun t => counts n w t * spread n (fun s => if t = s then (1 : ℝ) else 0) v) u).trans ?_
  --> ⊢ spread n (fun t => ↑(counts (↑n) w t) * spread n (fun s => if t = s then 1 else 0) v) u = …
  have this (s t) : counts n 2 s = counts n 2 t → counts n w s = counts n w t := by unfold counts; /-> ⊢ ((if 2 = if s % blocks (↑n) 0 < 4 then 1 else 2 then 0 else 1) = if 2 = if t % blocks (↑n) 0 < 4 then 1 else 2 then 0 else 1) → (if w = if s % blocks (↑n) 0 < 4 then 1 else 2 then 0 else 1) = if w = if t % blocks (↑n) 0 < 4 then 1 else 2 then 0 else 1 -/ grind
  replace := this (mate n (slot n (enc u.1) (enc u.2))) (slot n (enc u.1) (enc u.2))
  --> this : counts (↑n) 2 (mate (↑n) (slot (↑n) (enc u.1) (enc u.2))) = counts (↑n) 2 (slot (↑n) (enc u.1) (enc u.2)) → counts (↑n) w (mate (↑n) (slot (↑n) (enc u.1) (enc u.2))) = counts (↑n) w (slot (↑n) (enc u.1) (enc u.2))
  obtain ⟨-, h, k, -⟩ := (F.1.2.2.1 n n.2).2.2
  --> h : ∀ s < cols ↑n, (mate (↑n) s < cols ↑n ∧ mate (↑n) (mate (↑n) s) = s) ∧ s ≠ mate (↑n) s ∧ counts (↑n) 2 (mate (↑n) s) = counts (↑n) 2 s
  --> k : ∀ a < chi ↑n, ∀ k < nK ↑n, ti (↑n) a k ≠ 0 ∨ slot (↑n) a k < cols ↑n ∧ place (↑n) (slot (↑n) a k) = a * nK ↑n + k
  have a := k _ (enc_lt u.1) _ (enc_lt u.2); have b := k _ (enc_lt v.1) _ (enc_lt v.2)
  --> a : ti (↑n) (enc u.1) (enc u.2) ≠ 0 ∨ slot (↑n) (enc u.1) (enc u.2) < cols ↑n ∧ place (↑n) (slot (↑n) (enc u.1) (enc u.2)) = enc u.1 * nK ↑n + enc u.2
  --> b : ti (↑n) (enc v.1) (enc v.2) ≠ 0 ∨ slot (↑n) (enc v.1) (enc v.2) < cols ↑n ∧ place (↑n) (slot (↑n) (enc v.1) (enc v.2)) = enc v.1 * nK ↑n + enc v.2
  have := enc_inj (x := u) (y := v); have := h (slot n (enc u.1) (enc u.2)); have := h (slot n (enc v.1) (enc v.2))
  --> this✝¹ : enc u = enc v ↔ u = v
  --> this✝ : slot (↑n) (enc u.1) (enc u.2) < cols ↑n → (mate (↑n) (slot (↑n) (enc u.1) (enc u.2)) < cols ↑n ∧ mate (↑n) (mate (↑n) (slot (↑n) (enc u.1) (enc u.2))) = slot (↑n) (enc u.1) (enc u.2)) ∧ slot (↑n) (enc u.1) (enc u.2) ≠ mate (↑n) (slot (↑n) (enc u.1) (enc u.2)) ∧ counts (↑n) 2 (mate (↑n) (slot (↑n) (enc u.1) (enc u.2))) = counts (↑n) 2 (slot (↑n) (enc u.1) (enc u.2))
  --> this : slot (↑n) (enc v.1) (enc v.2) < cols ↑n → (mate (↑n) (slot (↑n) (enc v.1) (enc v.2)) < cols ↑n ∧ mate (↑n) (mate (↑n) (slot (↑n) (enc v.1) (enc v.2))) = slot (↑n) (enc v.1) (enc v.2)) ∧ slot (↑n) (enc v.1) (enc v.2) ≠ mate (↑n) (slot (↑n) (enc v.1) (enc v.2)) ∧ counts (↑n) 2 (mate (↑n) (slot (↑n) (enc v.1) (enc v.2))) = counts (↑n) 2 (slot (↑n) (enc v.1) (enc v.2))
  simp only [spread, had, sv_sgn, diagonal_apply, enc_mk _ _ (size_K n), Prod.mk.eta] at a b ⊢
  --> a : ti (↑n) (enc u.1) (enc u.2) ≠ 0 ∨ … ∧ … = enc u
  --> b : ti (↑n) (enc v.1) (enc v.2) ≠ 0 ∨ … ∧ … = enc v  ⊢ (long)
  clear h k; grind (splits := 40) only

theorem ht_mag {z} : Ht 55 fun _ _ => mag z := .nat _ (by unfold mag; /-> ⊢ z / 2 % 36028797018963968 ≤ 2 ^ 55 -/ omega)
theorem ht_sv {z} : Ht 55 fun R _ => svR R z := ht_mag.ite ht_mag.neg

theorem ht_big {n w a} : ∀ j, Ht (7 + 49 * j) fun R _ => bigR R n w a j
  | 0 => Ht.zero.mono (by simp)
  | j + 1 => (((ht_big j).mul (Ht.two.pow 48)).add ht_sv).mono (by omega)

theorem covs (a : XX n) : let f w := bigR R n w (enc a) 7
    f 6 = f 26 * (f 27 + f 28) ∧ f 7 = f 26 ^ 2 + f 27 ^ 2 + f 28 ^ 2 ∧ f 8 = f 27 * f 28 ∧ f 9 = f 29 * f 26 := by
  choose f _ e using fun w => @ht_big _ n w (enc a) 7
  --> f : ℕ → ℤ;  h✝ : ∀ (w : ℕ), |f w| ≤ 2 ^ (7 + 49 * 7)
  --> e : ∀ (w : ℕ) (R : Type) [inst : CommRing R], (fun R x => bigR R (↑n) w (enc a) 7) R inst = ↑(f w)
  have h := ((F.1.2.2.2.1 n n.2).2.1 _ (enc_lt a)).2.2.2.2.2.2.2
  --> h : big (↑n) 6 (enc a) 7 = big (↑n) 26 (enc a) 7 * (big (↑n) 27 (enc a) 7 + big (↑n) 28 (enc a) 7) ∧ big (↑n) 7 (enc a) 7 = big (↑n) 26 (enc a) 7 ^ 2 + big (↑n) 27 (enc a) 7 ^ 2 + big (↑n) 28 (enc a) 7 ^ 2 ∧ big (↑n) 8 (enc a) 7 = big (↑n) 27 (enc a) 7 * big (↑n) 28 (enc a) 7 ∧ big (↑n) 9 (enc a) 7 = big (↑n) 29 (enc a) 7 * big (↑n) 26 (enc a) 7
  simp only [← big_eq, e] at h ⊢; norm_cast at h; /-> h : f 6 = f 26 * (f 27 + f 28) ∧ f 7 = f 26 ^ 2 + f 27 ^ 2 + f 28 ^ 2 ∧ f 8 = f 27 * f 28 ∧ f 9 = f 29 * f 26  ⊢ ↑(f 6) = ↑(f 26) * (↑(f 27) + ↑(f 28)) ∧ ↑(f 7) = ↑(f 26) ^ 2 + ↑(f 27) ^ 2 + ↑(f 28) ^ 2 ∧ ↑(f 8) = ↑(f 27) * ↑(f 28) ∧ ↑(f 9) = ↑(f 29) * ↑(f 26) -/ simp [h]

theorem ht_T {h} (s : Bit) (k j l i : Bond h) : Ht 60 fun R _ => TR R h s k j l i := by
  have e (k : Bond h) : k / D < 2 := Nat.div_lt_of_lt_mul (k.2.trans_le (by unfold wide; /-> ⊢ (if h = 0 then D else 2 * D) ≤ D * 2 -/ split <;> omega))
  have w : ∀ n < 7, wz n ≤ 2 ^ 4 := by decide
  have := e k; have := e j; have := e l; have := e i
  --> this✝² : ↑k / D < 2;  this✝¹ : ↑j / D < 2;  this✝ : ↑l / D < 2;  this : ↑i / D < 2
  simp only [TR, sum_range]
  --> ⊢ Ht 60 fun R x => if h = 0 then svR R (az ↑s ↑k ↑j ↑l ↑i) else ∑ i_1, ↑(ww ↑s ↑i_1 ↑k ↑j ↑l ↑i) * svR R (az ↑i_1 ↑k ↑j ↑l ↑i)
  exact ht_sv.ite (.sum (b := 1) (by simp) fun t => (Ht.nat 4 (w _ (by omega))).mul ht_sv)

theorem ht_folded (m) : Ht 13400 fun R _ => folded R m := by
  refine .sum (b := 2) (a := 13398) (by simp) fun n => .mono (.sum (b := 5) (by simp) fun q => .ite ((ht_big 64).mul (b := 10203) ?_) .zero) (by decide)
  --> n : Fin 3;  q : Fin 26
  --> ⊢ Ht 10203 fun R x => (raw R n).qty (slots R n) (fun x1 x2 => ↑(counts (↑n) x1 (enc x2))) ↑q
  have hX : Fintype.card (XX n) ≤ 2 ^ 12 := card_size (XX n) ▸ (sizes n).1
  have hK : Fintype.card (KK n) ≤ 2 ^ 9 := by grw [card_size, (sizes n).2]; /-> ⊢ 256 ≤ 2 ^ 9 -/ simp
  have hY : Fintype.card (XK n) ≤ 2 ^ 21 := by grw [Fintype.card_prod, hX, hK]; /-> ⊢ 2 ^ 12 * 2 ^ 9 ≤ 2 ^ 21 -/ rfl
  have hZ : Fintype.card (XK n × KK n) ≤ 2 ^ 30 := by grw [Fintype.card_prod, hY, hK]; /-> ⊢ 2 ^ 21 * 2 ^ 9 ≤ 2 ^ 30 -/ rfl
  have x (w a) : Ht 350 fun R _ => (raw R n).x w a := (ht_big 7).ite .one
  --> x : ∀ (w : ℕ) (a : XX n), Ht 350 fun R x => (raw R n).x w a
  have y (w a) : Ht 350 fun R _ => (raw R n).y w a := by
    by_cases h : w < 21 <;> simp only [raw_y, xR, Kz, h, if_true, if_false]
    --> h : w < 21  ⊢ Ht 350 fun R x => bigR R (↑n) w (enc a.1) 7 * ↑1
    exacts [(ht_big 7).mul (.nat 0 le_rfl), (Ht.one.mul (.nat 55 (by unfold mag; split_ifs <;> omega))).mono (by simp)]
  --> y : ∀ (w : ℕ) (a : XX n × KK n), Ht 350 fun R x => (raw R n).y w a
  have a (k j l i) : Ht 121 fun R _ => (raw R n).a k j l i := by simp only [raw_a, enc_fin]; /-> ⊢ Ht 121 fun R x => ∑ s, TR R (↑n / 2) ↑s ↑k.1 ↑j.1 ↑l.1 ↑i.1 * TR R (min (↑n) 1) ↑s ↑k.2 ↑j.2 ↑l.2 ↑i.2 -/ exact .sum (b := 1) le_rfl fun s => (ht_T ..).mul (ht_T ..)
  --> a : ∀ (k j l i : KK n), Ht 121 fun R x => (raw R n).a k j l i
  have E : HtM 111 fun R _ => (raw R n).up := fun _ _ => ht_sv.add (ht_sv.mul ht_sv)
  --> E : HtM 111 fun R x => (raw R n).up
  have Z (o) : HtM (111 + 151 * o) fun R _ => (raw R n).Z o := by
    induction o with
    --> ⊢ HtM (111 + 151 * 0) fun R x => (raw R n).Z 0
    | zero => exact fun _ _ => (E ..).ite .zero
    --> ih : HtM (111 + 151 * o) fun R x => (raw R n).Z o
    --> ⊢ HtM (111 + 151 * (o + 1)) fun R x => (raw R n).Z (o + 1)
    | succ o ih => exact (HtM.mul (fun _ _ => (a ..).ite .zero) hZ ih).mono (by omega)
  --> Z : ∀ (o : ℕ), HtM (111 + 151 * o) fun R x => (raw R n).Z o
  have op (o) := (Z 0).tr.mul hZ ((Z o).diag fun z => (x 5 z.1.1).pow (2 - o))
  --> op : ∀ (o : ℕ), HtM (30 + (111 + 151 * 0 + (350 * (2 - o) + (111 + 151 * o)))) fun R x => ((raw R n).Z 0)ᵀ * ((diagonal fun z => (raw R n).x 5 z.1.1 ^ (2 - o)) * (raw R n).Z o)
  have key {I} [Fintype I] {P : ∀ R [CommRing R], _ × Matrix _ I R} (h1 : HtM 60 fun R _ => (P R).1) (h2 : HtM 60 fun R _ => (P R).2) {m c}
      (h : Record m c) : HtM 9800 fun R _ => (raw R n).gram (P R) c := by
    have k (e) : HtM (height e) (fun R _ => ((raw R n).eval (P R) e).1) ∧ HtM (height e) fun R _ => ((raw R n).eval (P R) e).2 := by
      induction e with simp only [height]
      --> ⊢ (HtM 60 fun R x => ((raw R n).eval (P R) Ex.zero).1) ∧ HtM 60 fun R x => ((raw R n).eval (P R) Ex.zero).2
      | zero => constructor <;> exact fun _ _ => Ht.zero.mono (by simp)
      --> ⊢ (HtM 60 fun R x => ((raw R n).eval (P R) Ex.probe).1) ∧ HtM 60 fun R x => ((raw R n).eval (P R) Ex.probe).2
      | probe => exact ⟨h1, h2⟩
      --> a : (HtM (height a✝) fun R x => ((raw R n).eval (P R) a✝).1) ∧ HtM (height a✝) fun R x => ((raw R n).eval (P R) a✝).2
      --> b : (HtM (height b✝) fun R x => ((raw R n).eval (P R) b✝).1) ∧ HtM (height b✝) fun R x => ((raw R n).eval (P R) b✝).2
      --> ⊢ (HtM (max (height a✝) (height b✝) + 1) fun R x => ((raw R n).eval (P R) (a✝.add b✝)).1) ∧ HtM (max (height a✝) (height b✝) + 1) fun R x => ((raw R n).eval (P R) (a✝.add b✝)).2
      | add _ _ a b => exact ⟨a.1.add b.1, a.2.add b.2⟩
      --> w : ℕ
      --> a : (HtM (height a✝) fun R x => ((raw R n).eval (P R) a✝).1) ∧ HtM (height a✝) fun R x => ((raw R n).eval (P R) a✝).2
      --> ⊢ (HtM (height a✝ + 350) fun R x => ((raw R n).eval (P R) (Ex.wt w a✝)).1) ∧ HtM (height a✝ + 350) fun R x => ((raw R n).eval (P R) (Ex.wt w a✝)).2
      | wt w _ a => exact ⟨(a.1.diag (x w)).mono (by omega), (a.2.diag (y w)).mono (by omega)⟩
      | node _ _ _ _ a b c d =>
        --> h : Record m c✝¹
        --> a : (HtM (height a✝) fun R x => ((raw R n).eval (P R) a✝).1) ∧ HtM (height a✝) fun R x => ((raw R n).eval (P R) a✝).2
        --> b : (HtM (height b✝) fun R x => ((raw R n).eval (P R) b✝).1) ∧ HtM (height b✝) fun R x => ((raw R n).eval (P R) b✝).2
        --> c : (HtM (height c✝) fun R x => ((raw R n).eval (P R) c✝).1) ∧ HtM (height c✝) fun R x => ((raw R n).eval (P R) c✝).2
        --> d : (HtM (height d✝) fun R x => ((raw R n).eval (P R) d✝).1) ∧ HtM (height d✝) fun R x => ((raw R n).eval (P R) d✝).2
        --> ⊢ (HtM (max (height a✝ + 140) (if b✝ = Ex.zero ∧ c✝ = Ex.zero ∧ d✝ = Ex.zero then 0 else max (height b✝) (max (height c✝) (height d✝)) + 1020)) fun R x => ((raw R n).eval (P R) (a✝.node b✝ c✝ d✝)).1) ∧ HtM (max (height a✝ + 140) (if b✝ = Ex.zero ∧ c✝ = Ex.zero ∧ d✝ = Ex.zero then 0 else max (height b✝) (max (height c✝) (height d✝)) + 1020)) fun R x => ((raw R n).eval (P R) (a✝.node b✝ c✝ d✝)).2
        refine ⟨(E.tr.mul hY a.2).mono (by omega), ?_⟩; split_ifs with e
        --> e : b✝ = Ex.zero ∧ c✝ = Ex.zero ∧ d✝ = Ex.zero
        --> ⊢ HtM (max (height a✝ + 140) 0) fun R x => ((raw R n).eval (P R) (a✝.node b✝ c✝ d✝)).2
        · simpa [e, Raw.eval] using (E.mul hX a.1).mono (by omega)
        --> e : ¬(b✝ = Ex.zero ∧ c✝ = Ex.zero ∧ d✝ = Ex.zero)  ⊢ HtM (max (height a✝ + 140) (… + 1020)) …
        · exact ((((E.mul hX a.1).add ((op 0).mul hY b.2)).add ((op 1).mul hY c.2)).add ((op 2).mul hY d.2)).mono (by omega)
    --> k : ∀ (e : Ex), (HtM (height e) fun R x => ((raw R n).eval (P R) e).1) ∧ HtM (height e) fun R x => ((raw R n).eval (P R) e).2
    have l := (Z (1 - c.kind / 4)).mul hY (k c.a).2; have := h.height
    --> l : HtM (21 + (111 + 151 * (1 - c.kind / 4) + height c.a)) fun R x => (raw R n).Z (1 - c.kind / 4) * ((raw R n).eval (P R) c.a).2
    --> this : height c.a + height c.b ≤ 9700 ∧ (2 ≤ c.kind → height c.a ≤ 4200)
    have w (z) : Ht _ fun R _ => (raw R n).wz c.kind z := Ht.one.ite ((x ..).mul ((y ..).ite (y ..)))
    --> w : ∀ (z : (XX n × KK n) × KK n), Ht (max 0 (350 + max 350 350)) fun R x => (raw R n).wz c.kind z
    unfold Raw.gram; split_ifs
    --> h✝ : c.kind = 0  ⊢ HtM 9800 fun R x => ((raw R n).eval (P R) c.a).1ᵀ * ((raw R n).eval (P R) c.b).1
    exacts [((k _).1.tr.mul hX (k _).1).mono (by omega), ((k _).2.tr.mul hY (k _).2).mono (by omega), (l.tr.mul hZ (l.diag w)).mono (by omega)]
  --> key : ∀ {I : Type} [Fintype I] {P : (R : Type) → [CommRing R] → Matrix (XX n) I R × Matrix (XX n × KK n) I R}, (HtM 60 fun R x => (P R).1) → (HtM 60 fun R x => (P R).2) → ∀ {m : ℕ} {c : Claim}, Record m c → HtM 9800 fun R x => (raw R n).gram (P R) c
  simp (disch := simp [Raw.claim, Raw.gram, Raw.eval]) only [Raw.qty, sum_claims, sum_range]
  --> ⊢ Ht 10203 fun R x => ∑ i, (raw R n).claim (slots R n) (fun x1 x2 => ↑(counts (↑n) x1 (enc x2))) (claimAt ↑q ↑i)
  refine .sum (b := 3) (a := 10200) (by simp) fun t => ?_
  --> t : Fin 7
  --> ⊢ Ht 10200 fun R x => (raw R n).claim (slots R n) (fun x1 x2 => ↑(counts (↑n) x1 (enc x2))) (claimAt ↑q ↑t)
  have h := records q q.2 t t.2
  --> h : Record (147 + ↑q * 7 + ↑t) (claimAt ↑q ↑t)
  have s : HtM 56 fun R _ => slots R n := fun _ _ => ((Ht.one.ite .zero).add (ht_sv.mul (Ht.one.ite .zero))).ite .zero
  --> s : HtM 56 fun R x => slots R n
  have z := Ht.zero.mono (Nat.zero_le 60)
  --> z : Ht 60 fun x x_1 => 0
  have k1 := Ht.sum (s := univ) (b := 23) (by simpa using (F.1.2.2.1 n n.2).1.2.2.2) fun i =>
    (key (P := fun R _ => (0, slots R n)) (fun _ _ => z) (s.mono (by simp)) h i i).mul (.nat (n := counts n (claimAt q t).cov (enc i)) 0 (by unfold counts; /-> i : Fin (cols ↑n)  ⊢ (if (claimAt ↑q ↑t).cov = if enc i % blocks (↑n) 0 < 4 then 1 else 2 then 0 else 1) ≤ 2 ^ 0 -/ grind))
  --> k1 : Ht (23 + (9800 + 0)) fun R x => ∑ y, (fun R x => (raw R n).gram (0, slots R n) (claimAt ↑q ↑t)) R x y y * ↑(counts (↑n) (claimAt ↑q ↑t).cov (enc y))
  have k2 := Ht.sum hX fun i => (key (I := XX n) (P := fun _ _ => (1, 0)) (fun _ _ => Ht.one.ite z) (fun _ _ => z) h i i).mul
    (g := fun R _ => (raw R n).cov (claimAt q t) i) (by simpa only [Raw.cov, ite_apply] using! (x ..).ite .one : Ht 350 _)
  --> k2 : Ht (12 + (9800 + 350)) fun R x => ∑ y, (fun R x => (raw R n).gram (1, 0) (claimAt ↑q ↑t)) R x y y * (raw R n).cov (claimAt ↑q ↑t) y
  simp only [Raw.claim, trace, diag_apply, mul_diagonal]
  --> ⊢ Ht 10200 fun R x => if (claimAt ↑q ↑t).job = 0 then 2 * ∑ i, (raw R n).gram (0, slots R n) (claimAt ↑q ↑t) i i * ↑(counts (↑n) (claimAt ↑q ↑t).cov (enc i)) else 2 * (2 * ∑ i, (raw R n).gram (1, 0) (claimAt ↑q ↑t) i i * (raw R n).cov (claimAt ↑q ↑t) i)
  exact ((Ht.two.mul k1).ite (Ht.two.mul (Ht.two.mul k2))).mono (by simp)

end Numerics.Prog
end
end

section -- P.Blocks
/-! The norms of blocks, by Schur's test and by Gram matrices. -/

tidy
noncomputable section
namespace Numerics.Prog
open Ice Finset Matrix

variable {X Y G H : Type} [Fintype X] [Fintype Y] [Fintype G] [Fintype H] [DecidableEq X] [DecidableEq Y] [DecidableEq G] [DecidableEq H]
  {f : X → G} {g : Y → H} {M : X → Y → ℝ} {u : ℕ} (n : Fin 3)

abbrev C5 := Fin 5
def cl5 [Code G] (x : G) : C5 := cap 1 (enc x / 5 + enc x % 5)
def clB {h} (k : Bond h) : C5 := cap 1 (pa (enc k))
def clK : KK n → C5 := cl5 ∘ Prod.map clB clB
def ten (u : ℕ) (k j l i : C5) : ℝ := N4 n u (enc k) (enc j) (enc l) (enc i) / 1048576
def three [Code G] (N : ℕ → Fn) (l : C5) (a b : G) : ℝ := N (enc l) (enc a) (enc b) / 1048576
def EE := wu n 19 • (raw ℝ n).E

theorem gK_eq (k) : gK n (enc k) = enc (clK n k) := by rw [gK, clK, Function.comp, cl5, d2]; simp only [enc_div, enc_mod, size_fin]; /-> ⊢ clip 1 (clip 1 (pa (enc k.1)) + clip 1 (pa (enc k.2))) = enc (cap 1 (enc (Prod.map clB clB k).1 + enc (Prod.map clB clB k).2)) -/ rfl
theorem s1_eq [Code G] (h : ¬u < 8) (k : u / 2 ≠ 5) (x : G) : s1 n u (enc x) = enc (cl5 x) := by rw [s1, if_neg h, if_neg k]; /-> ⊢ cap5 (enc x) = enc (cl5 x) -/ rfl

theorem grade_tp {p q e e'} {f : X → C5} {g : Y → C5} (h : Grading p e f) (k : Grading q e' g) : Grading (tp p q) (e, e') (cl5 ∘ Prod.map f g) := by
  convert h.tp k 1; /-> x✝ : X × Y  ⊢ (cl5 ∘ Prod.map f g) x✝ = cap 1 (↑(f x✝.1) + ↑(g x✝.2)) -/ simp [cl5, enc_div, enc_mod, enc_fin]

theorem le_ceil (x : ℕ) {d : ℕ} (h : 0 < d) : (x : ℝ) ≤ ceil x d * d := by
  have := Nat.lt_div_mul_add (a := x + d - 1) h
  --> this : x + d - 1 < (x + d - 1) / d * d + d
  norm_cast; unfold ceil; /-> ⊢ x ≤ (x + d - 1) / d * d -/ omega

theorem abs_le_ceil {x : ℕ} {y : ℝ} (h : y = x / (1048576 * 1048576)) : |y| * 1048576 ≤ ceil x 1048576 := by
  grw [h, abs_of_nonneg (by positivity), le_ceil x (d := 1048576) (by simp)]; push_cast; /-> ⊢ ↑(ceil x 1048576) * 1048576 / (1048576 * 1048576) * 1048576 ≤ ↑(ceil x 1048576) -/ linarith

theorem abs_le_cast {x : ℕ} {y : ℝ} (h : y = x / (1048576 * 1048576)) : |y| * 1048576 * 1048576 ≤ x := by rw [h, abs_of_nonneg (by positivity)]; /-> ⊢ ↑x / (1048576 * 1048576) * 1048576 * 1048576 ≤ ↑x -/ linarith

theorem schur_mask {x : Y → ℕ} {M' : X → Y → ℕ} {N : ℝ} {a b} (h0 : 0 ≤ N) (hM : ∀ i j, f i = a → g j = b → |M i j| * 1048576 * 1048576 ≤ M' i j * N)
    (h : ∀ j, g j = b → ∑ i with f i = a, M' i j * ∑ k with g k = b, M' i k * (x k + 1) ≤ 1099511627776 * (x j + 1)) (y) :
    quad (mask f a 1) M (mask g b y) ≤ (N / 1048576) ^ 2 * ∑ j, mask g b y j ^ 2 := by
  refine le_trans (le_of_eq ?_) ((schur_le (w := mask f a 1) (M := fun i j => if f i = a ∧ g j = b then M i j else 0) (M' := fun i => mask g b (M' i · * (N / 2 ^ 40)))
    (x := (x · + 1)) (fun _ => ite_nonneg zero_le_one le_rfl) (fun i j => ?_) (fun _ => by positivity) (mask g b y)).trans ?_)
  --> ⊢ quad (mask f a 1) M (mask g b y) = quad (mask f a 1) (fun i j => if f i = a ∧ g j = b then M i j else 0) (mask g b y)
  · simp +contextual [quad, mask]
  --> i : X;  j : Y
  --> ⊢ |if f i = a ∧ g j = b then M i j else 0| ≤ mask g b (fun x => ↑(M' i x) * (N / 2 ^ 40)) j
  · have := hM i j; have : 0 ≤ M' i j * N := by positivity
    clear hM h; unfold mask; /-> ⊢ |if f i = a ∧ g j = b then M i j else 0| ≤ if g j = b then (fun x => ↑(M' i x) * (N / 2 ^ 40)) j else 0 -/ grind
  --> ⊢ ∑ j, (∑ i, mask f a 1 i * (mask g b (fun x => ↑(M' i x) * (N / 2 ^ 40)) j * ∑ k, mask g b (fun x => ↑(M' i x) * (N / 2 ^ 40)) k * (↑(x k) + 1))) / (↑(x j) + 1) * mask g b y j ^ 2 ≤ …
  rw [mul_sum]; gcongr 1 with j
  --> j : Y;  a✝ : j ∈ univ  ⊢ … ≤ (N / 1048576) ^ 2 * mask g b y j ^ 2
  by_cases e : g j = b <;> simp [mask, e]
  --> e : g j = b
  --> ⊢ (∑ x_1, if f x_1 = a then ↑(M' x_1 j) * (N / 2 ^ 40) * ∑ x_2, if g x_2 = b then ↑(M' x_1 x_2) * (N / 2 ^ 40) * (↑(x x_2) + 1) else 0 else 0) / (↑(x j) + 1) * y j ^ 2 ≤ (N / 1048576) ^ 2 * y j ^ 2
  have k := h j e; rify at k
  --> k : ∑ x_1 with f x_1 = a, ↑(M' x_1 j) * ∑ x_2 with g x_2 = b, ↑(M' x_1 x_2) * (↑(x x_2) + 1) ≤ 1099511627776 * (↑(x j) + 1)
  simp only [← sum_filter, mul_right_comm _ (N / _), ← sum_mul, ← mul_assoc]; grw [k]; field_simp; /-> ⊢ 1099511627776 * N ^ 2 * y j ^ 2 * 1048576 ^ 2 ≤ N ^ 2 * 2 ^ 80 * y j ^ 2 -/ linarith only

theorem sum_rank [Code X] {s : Finset X} {r m : ℕ → ℕ} {N} (h : ∀ x ∈ s, r (enc x) < N ∧ m (r (enc x)) = enc x) (F : ℕ → ℕ) : ∑ x ∈ s, F (r (enc x)) ≤ ∑ i ∈ range N, F i := by
  rw [← sum_image (g := (r <| enc ·)) fun x a y b e => enc_inj.1 (by rw [← (h x a).2, ← (h y b).2]; /-> x : X;  a : x ∈ ↑s;  y : X;  b : y ∈ ↑s;  e : (fun x => r (enc x)) x = (fun x => r (enc x)) y  ⊢ m (r (enc x)) = m (r (enc y)) -/ exact congr(m $e))]
  --> ⊢ ∑ x ∈ image (fun x => r (enc x)) s, F x ≤ ∑ i ∈ range N, F i
  exact sum_le_sum_of_subset (by simp +contextual [image_subset_iff, h])

theorem psd_iff {N A} : psd N A ↔ ∀ y : Fin N → ℝ, 0 ≤ ∑ i, ∑ j, y i * y j * A (enc i) (enc j) := by
  simp only [psd, sum_range, mul_right_comm _ (A _ _)]; /-> ⊢ (∀ (x : ℕ → ℝ), 0 ≤ ∑ i, ∑ i_1, x ↑i * x ↑i_1 * A ↑i ↑i_1) ↔ … -/ exact (Fin.val_injective.surjective_comp_right.forall (p := fun y => 0 ≤ ∑ i, ∑ j, y i * y j * A i j)).symm

variable [F : Checked]

theorem unit_pos (d) : 0 < unit n d := one_div_pos.2 (prod_pos fun j hj => pow_pos ((F.1.2.2.2.1 n n.2).1 j (mem_range.1 hj)) _)
theorem wu_pos (w) : 0 < wu n w := by simp [wu, unit_pos]

theorem gradeK : Grading (tp (parity pa) (parity pa)) (0, 0) (clK n) := by
  refine grade_tp ?_ ?_ <;> refine ⟨fun x => ?_, fun x => neg_one_pow_congr ?_⟩ <;> simp only [clB, cap, Nat.even_iff, Fin.ext_iff, Fin.val_zero, enc_fin]
  --> x : Bond (↑n / 2)  ⊢ min (pa ↑x) (2 * 1 + 2 - pa ↑x % 2) = 0 ↔ ↑x = 0
  all_goals have := F.1.2.1.1.2.2 x (x.2.trans_le (by unfold wide; split <;> omega)); omega

theorem sym_EE : SymEdge (parity id) (tp (parity pa) (parity pa)) (EE n) := by
  refine ⟨parity_sq, (sym_site n 1).pp, fun l a b => congr(_ * $(raw_symm l a b)), fun l a b => ?_⟩
  --> l : Bond (↑n / 2) × Bond (min (↑n) 1);  a b : XX n
  --> ⊢ tp (parity pa) (parity pa) l * EE n l a b = parity id a * parity id b * EE n l a b
  by_cases h : (gK n (enc l) + enc a + enc b) % 2 = 0
  --> h : (gK (↑n) (enc l) + enc a + enc b) % 2 = 0
  · rw [gK_eq, enc_fin] at h
    --> h : (↑(clK n l) + enc a + enc b) % 2 = 0
    rw [(gradeK n).sign, parity, parity, ← pow_add]; congr 1; /-> ⊢ (-1) ^ ↑(clK n l) = (-1) ^ (id (enc a) + id (enc b)) -/ exact neg_one_pow_congr (by simp only [Nat.even_iff, id]; /-> ⊢ ↑(clK n l) % 2 = 0 ↔ (enc a + enc b) % 2 = 0 -/ omega)
  --> h : ¬(gK (↑n) (enc l) + enc a + enc b) % 2 = 0
  have := (bar_ok l).2.2
  --> this : gK (↑n) (bar (↑n) (enc l)) = gK (↑n) (enc l)
  simp only [EE, Pi.smul_apply, raw_E, had, Es]
  rw [if_neg, if_neg]; simp; /-> ⊢ ¬(enc b % 4 = sec (↑n) (enc a) (enc l) ∧ enc b / 4 < rl (↑n) (enc a) (enc l)) -/ all_goals unfold sec; omega

abbrev blockFacts := F.1.2.2.2.2.1 n n.2

theorem blk_of [Code X] [Code Y] [Code G] [Code H] {N} (u) (old : u / 2 = 5 → Blk f g M fun a b => Nr n (u - 2) (enc a) (enc b))
    (hs : u < 23 ∧ sn n u 0 = Code.size X ∧ sn n u 1 = Code.size Y ∧ sA u 0 = Code.size G ∧ sA u 1 = Code.size H)
    (hf : ∀ x, sC n u 0 (enc x) = enc (f x)) (hg : ∀ y, sC n u 1 (enc y) = enc (g y)) (hN : ∀ a b, N a b = Nr n u (enc a) (enc b))
    (hM : ∀ x y, |M x y| * 1048576 * 1048576 ≤ sM n u (enc x) (enc y)) : Blk f g M N := fun a b => by
  --> ⊢ Bd (fun t => if f t.1 = a ∧ g t.2 = b then M t.1 t.2 else 0) Prod.fst Prod.snd (N a b)
  have h := (blockFacts n).2.1 (u / 6) (by omega) (u % 6) (by omega)
  --> h : schur (↑n) (min (u / 6 * 6 + u % 6) 22) = 1
  rw [glue.1, show min _ _ = u by omega] at h; obtain ⟨r, h⟩ := pass h
  --> h✝ : schur' (↑n) u = 1
  --> r : ∀ w < 2, ∀ i < sn (↑n) u w, rank (↑n) u w i < members (↑n) u w (sC (↑n) u w i) ∧ member (↑n) u w (sC (↑n) u w i) (rank (↑n) u w i) = i
  --> h : ∀ a < sA u 0, ∀ b < sA u 1, u / 2 = 5 ∧ NN (↑n) (u - 2) a b ≤ NN (↑n) u a b ∨ patch (↑n) u a b = 1
  have r0 (x : X) := r 0 two_pos _ (hs.2.1 ▸ enc_lt x); have r1 (y : Y) := r 1 one_lt_two _ (hs.2.2.1 ▸ enc_lt y)
  --> r0 : ∀ (x : X), rank (↑n) u 0 (enc x) < members (↑n) u 0 (sC (↑n) u 0 (enc x)) ∧ member (↑n) u 0 (sC (↑n) u 0 (enc x)) (rank (↑n) u 0 (enc x)) = enc x
  --> r1 : ∀ (y : Y), rank (↑n) u 1 (enc y) < members (↑n) u 1 (sC (↑n) u 1 (enc y)) ∧ member (↑n) u 1 (sC (↑n) u 1 (enc y)) (rank (↑n) u 1 (enc y)) = enc y
  simp only [hs, hf, hg] at h r0 r1; rw [hN]
  --> h : ∀ a < Code.size G, ∀ b < Code.size H, u / 2 = 5 ∧ NN (↑n) (u - 2) a b ≤ NN (↑n) u a b ∨ patch (↑n) u a b = 1
  --> r0 : ∀ (x : X), rank (↑n) u 0 (enc x) < members (↑n) u 0 (enc (f x)) ∧ member (↑n) u 0 (enc (f x)) (rank (↑n) u 0 (enc x)) = enc x
  --> r1 : ∀ (y : Y), rank (↑n) u 1 (enc y) < members (↑n) u 1 (enc (g y)) ∧ member (↑n) u 1 (enc (g y)) (rank (↑n) u 1 (enc y)) = enc y
  --> ⊢ Bd (fun t => if f t.1 = a ∧ g t.2 = b then M t.1 t.2 else 0) Prod.fst Prod.snd (Nr (↑n) u (enc a) (enc b))
  obtain h | h := h _ (enc_lt a) _ (enc_lt b)
  --> h : u / 2 = 5 ∧ NN (↑n) (u - 2) (enc a) (enc b) ≤ NN (↑n) u (enc a) (enc b)
  · exact (old h.1 a b).mono (by simp only [Nr]; /-> ⊢ ↑(NN (↑n) (u - 2) (enc a) (enc b)) / 1048576 ≤ ↑(NN (↑n) u (enc a) (enc b)) / 1048576 -/ grw [h.2])
  --> h : patch (↑n) u (enc a) (enc b) = 1
  obtain ⟨p, h⟩ := pass h
  --> p : 0 < NN (↑n) u (enc a) (enc b)
  --> h : ∀ j < sm (↑n) u (enc b), ∑ i ∈ range (sr (↑n) u (enc a)), se (↑n) u (enc a) (enc b) i j * sy (↑n) u (enc a) (enc b) i ≤ 1099511627776 * (xs (↑n) u (enc a) (enc b) j + 1)
  refine bd_of_quad (by unfold Nr; positivity) (schur_mask (x := fun j => xs n u (enc a) (enc b) (rank n u 1 (enc j)))
    (M' := fun i j => se n u (enc a) (enc b) (rank n u 0 (enc i)) (rank n u 1 (enc j))) (by simp) ?_ ?_)
  --> ⊢ ∀ (i : X) (j : Y), f i = a → g j = b → |M i j| * 1048576 * 1048576 ≤ ↑(se (↑n) u (enc a) (enc b) (rank (↑n) u 0 (enc i)) (rank (↑n) u 1 (enc j))) * ↑(NN (↑n) u (enc a) (enc b))
  · rintro i j rfl rfl; grw [se, ← le_ceil _ p, hM]; simp [sx, r0, r1]
  --> ⊢ ∀ (j : Y), g j = b → ∑ i with f i = a, se (↑n) u (enc a) (enc b) (rank (↑n) u 0 (enc i)) (rank (↑n) u 1 (enc j)) * ∑ k with g k = b, se (↑n) u (enc a) (enc b) (rank (↑n) u 0 (enc i)) (rank (↑n) u 1 (enc k)) * (xs (↑n) u (enc a) (enc b) (rank (↑n) u 1 (enc k)) + 1) ≤ 1099511627776 * (xs (↑n) u (enc a) (enc b) (rank (↑n) u 1 (enc j)) + 1)
  rintro j rfl
  --> j : Y;  h✝ : patch (↑n) u (enc a) (enc (g j)) = 1;  p : 0 < NN (↑n) u (enc a) (enc (g j))
  --> h : ∀ j_1 < sm (↑n) u (enc (g j)), ∑ i ∈ range (sr (↑n) u (enc a)), se (↑n) u (enc a) (enc (g j)) i j_1 * sy (↑n) u (enc a) (enc (g j)) i ≤ 1099511627776 * (xs (↑n) u (enc a) (enc (g j)) j_1 + 1)
  --> ⊢ ∑ i with f i = a, se (↑n) u (enc a) (enc (g j)) (rank (↑n) u 0 (enc i)) (rank (↑n) u 1 (enc j)) * ∑ k with g k = g j, se (↑n) u (enc a) (enc (g j)) (rank (↑n) u 0 (enc i)) (rank (↑n) u 1 (enc k)) * (xs (↑n) u (enc a) (enc (g j)) (rank (↑n) u 1 (enc k)) + 1) ≤ 1099511627776 * (xs (↑n) u (enc a) (enc (g j)) (rank (↑n) u 1 (enc j)) + 1)
  refine le_trans ?_ (h _ (r1 j).1); simp only [sy]
  --> ⊢ … ≤ ∑ i ∈ range (sr (↑n) u (enc a)), se (↑n) u (enc a) (enc (g j)) i (rank (↑n) u 1 (enc j)) * ∑ j_1 ∈ range (sm (↑n) u (enc (g j))), se (↑n) u (enc a) (enc (g j)) i j_1 * (xs (↑n) u (enc a) (enc (g j)) j_1 + 1)
  grw [← sum_rank (s := {i | f i = a}) (r := rank n u 0) (m := member n u 0 (enc a)), ← sum_rank (s := {i | g i = g j}) (r := rank n u 1) (m := member n u 1 (enc (g j)))]
  --> x : X;  a✝ : x ∈ {i | f i = a}
  --> ⊢ ∀ x ∈ {i | g i = g j}, rank (↑n) u 1 (enc x) < sm (↑n) u (enc (g j)) ∧ member (↑n) u 1 (enc (g j)) (rank (↑n) u 1 (enc x)) = enc x
  all_goals intro x e; rw [← (mem_filter.1 e).2]; first | exact r0 x | exact r1 x

theorem tab_of [Code X] {g : X → C5} {a : Ten X X} (u) (hu : u < 12) (old : u / 2 = 5 → Tab g a (ten n 8) (ten n 9)) (hs : sw n u = Code.size X)
    (hg : ∀ k, s1 n u (enc k) = enc (g k)) (h : ∀ k j l i, |a k j l i| * 1048576 * 1048576 ≤ M4 n u (enc k) (enc j) (enc l) (enc i)) :
    (u % 2 = 0 → Blk (Prod.map g g) (Prod.map g g) (m2 a) (m2 (ten n u))) ∧ (u % 2 = 1 → Blk (Prod.map (Prod.map g g) g) g (m3 a) (m3 (ten n u))) := by
  have k : u < 23 ∧ ¬12 < u ∧ u ≠ 12 := by omega
  refine ⟨fun e => blk_of n u (fun k => (old k).1.mono ?a) ?_ ?_ ?_ ?_ ?_, fun e => blk_of n u (fun k => (old k).2.mono ?b) ?_ ?_ ?_ ?_ ?_⟩
  --> e : u % 2 = 0;  k : u / 2 = 5
  --> ⊢ ∀ (a b : C5 × C5), m2 (ten n 8) a b ≤ Nr (↑n) (u - 2) (enc a) (enc b)
  case' a | b => rw [show u - 2 = 8 + u % 2 by omega]
  --> ⊢ ∀ (a b : C5 × C5), m2 (ten n 8) a b ≤ Nr (↑n) (8 + u % 2) (enc a) (enc b)
  all_goals simp [sn, sA, sC, s2, sM, k, e, hs, enc_div, enc_mod, hg, h, ten, N4, Nr, -Prod.forall] <;> simp [enc_prod]

theorem site_eq : Vertex.a = pair (sB n 0 • layer (n / 2)) (sB n 1 • layer (min n 1)) := by
  have : sT (n / 2) ≠ 0 := fun h => (F.1.2.2.2.1 n n.2).2.2.2.2.2.2.2.2.2.2.2.1.ne' (by simp [sigma, scl, h])
  rw [pair_smul]; /-> ⊢ Vertex.a = (sB (↑n) 0 * sB (↑n) 1) • pair (layer (↑n / 2)) (layer (min (↑n) 1)) -/ exact congr($(by simp [sB, field]) • site n)

theorem tab : Tab (clK n) Vertex.a (ten n 10) (ten n 11) := by
  have m (t s : Bit) (k j l i : Bond (lay n t)) := ((blockFacts n).1 t t.2 s s.2 k k.2 j j.2 l l.2 i i.2).1
  --> m : ∀ (t s : Bit) (k j l i : Bond (lay ↑n ↑t)), |sB ↑n ↑t * TT (lay ↑n ↑t) ↑s ↑k ↑j ↑l ↑i| * 1048576 ≤ ↑(MB ↑n ↑t ↑s ↑k ↑j ↑l ↑i)
  suffices old : Tab (clK n) Vertex.a (ten n 8) (ten n 9) by
    --> old : Tab (clK n) Vertex.a (ten n 8) (ten n 9)
    have k (u) (h : ¬u < 8 ∧ ¬u < 10 ∧ u / 2 = 5) := tab_of n u (by omega) (fun _ => old) (by simp only [sw, h]; rfl) (by simp only [s1, h, gK_eq]; simp) fun k j l i => by
      --> u : ℕ;  h : ¬u < 8 ∧ ¬u < 10 ∧ u / 2 = 5;  k j l i : KK n
      --> ⊢ |Vertex.a k j l i| * 1048576 * 1048576 ≤ ↑(M4 (↑n) u (enc k) (enc j) (enc l) (enc i))
      simp only [M4, h, if_false, d2, enc_div, enc_mod, size_fin, sum_range]; push_cast
      --> ⊢ … ≤ ∑ x, ↑(MB (↑n) 0 (↑x) (enc k.1) (enc j.1) (enc l.1) (enc i.1)) * ↑(MB (↑n) 1 (↑x) (enc k.2) (enc j.2) (enc l.2) (enc i.2))
      grw [site_eq, pair, abs_sum_le_sum_abs, sum_mul, sum_mul]; gcongr 1 with s
      --> s : Bit;  a✝ : s ∈ univ
      --> ⊢ |(sB (↑n) 0 • layer (↑n / 2)) s k.1 j.1 l.1 i.1 * (sB (↑n) 1 • layer (min (↑n) 1)) s k.2 j.2 l.2 i.2| * 1048576 * 1048576 ≤ ↑(MB (↑n) 0 (↑s) (enc k.1) (enc j.1) (enc l.1) (enc i.1)) * ↑(MB (↑n) 1 (↑s) (enc k.2) (enc j.2) (enc l.2) (enc i.2))
      rw [abs_mul, mul_assoc, mul_mul_mul_comm]; /-> ⊢ |…| * 1048576 * (|…| * 1048576) ≤ … -/ exact mul_le_mul (m 0 s k.1 j.1 l.1 i.1) (m 1 s k.2 j.2 l.2 i.2) (by positivity) (by simp)
    --> k : ∀ (u : ℕ), ¬u < 8 ∧ ¬u < 10 ∧ u / 2 = 5 → (u % 2 = 0 → Blk (Prod.map (clK n) (clK n)) (Prod.map (clK n) (clK n)) (m2 Vertex.a) (m2 (ten n u))) ∧ (u % 2 = 1 → Blk (Prod.map (Prod.map (clK n) (clK n)) (clK n)) (clK n) (m3 Vertex.a) (m3 (ten n u)))
    exact ⟨(k 10 (by simp)).1 rfl, (k 11 (by simp)).2 rfl⟩
  have l (t : Bit) (h) (e : lay n t = h) (s : Bit) : Tab clB ((sB n t • layer h) s) (ten n (t * 4 + s * 2)) (ten n (t * 4 + s * 2 + 1)) := by
    subst e
    --> ⊢ Tab clB ((sB ↑n ↑t • layer (lay ↑n ↑t)) s) (ten n (↑t * 4 + ↑s * 2)) (ten n (↑t * 4 + ↑s * 2 + 1))
    have k (u : ℕ) (h : u < 8 ∧ u / 4 = t ∧ u / 2 % 2 = s) := tab_of n (g := clB) (a := (sB n t • layer (lay n t)) s) u (by omega) (fun _ => by omega) (by simp [sw, h])
      (fun _ => by rw [s1, if_pos h.1]; rfl) fun k j l i => by simp [M4, h, -abs_mul]; /-> u : ℕ;  h : u < 8 ∧ u / 4 = ↑t ∧ u / 2 % 2 = ↑s;  k j l i : Bond (lay ↑n ↑t)  ⊢ |sB ↑n ↑t * layer (lay ↑n ↑t) s k j l i| * 1048576 ≤ ↑(MB (↑n) (↑t) (↑s) (enc k) (enc j) (enc l) (enc i)) -/ exact m ..
    --> k : ∀ (u : ℕ), u < 8 ∧ u / 4 = ↑t ∧ u / 2 % 2 = ↑s → (u % 2 = 0 → Blk (Prod.map clB clB) (Prod.map clB clB) (m2 ((sB ↑n ↑t • layer (lay ↑n ↑t)) s)) (m2 (ten n u))) ∧ (u % 2 = 1 → Blk (Prod.map (Prod.map clB clB) clB) clB (m3 ((sB ↑n ↑t • layer (lay ↑n ↑t)) s)) (m3 (ten n u)))
    exact ⟨(k _ (by omega)).1 (by omega), (k _ (by omega)).2 (by omega)⟩
  have t := Tab.pair (l 0 (n / 2) (by simp [lay])) (l 1 (min n 1) (by simp [lay]))
  --> t : Tab (Prod.map clB clB) (pair (sB ↑n ↑0 • layer (↑n / 2)) (sB ↑n ↑1 • layer (min (↑n) 1))) (pair (fun s => ten n (↑0 * 4 + ↑s * 2)) fun s => ten n (↑1 * 4 + ↑s * 2)) (pair (fun s => ten n (↑0 * 4 + ↑s * 2 + 1)) fun s => ten n (↑1 * 4 + ↑s * 2 + 1))
  simp [← site_eq] at t
  --> t : Tab (Prod.map clB clB) Vertex.a (pair (fun s => ten n (↑s * 2)) fun s => ten n (4 + ↑s * 2)) (pair (fun s => ten n (↑s * 2 + 1)) fun s => ten n (4 + ↑s * 2 + 1))
  have k (u) (h : ¬u < 8 ∧ u / 2 ≠ 5 ∧ u < 10 ∧ u < 13) := tab_of n (g := cl5) u (by omega) (by simp [h]) (by simp [sw, h]) (s1_eq n h.1 h.2.1)
    (a := pair (fun s : Bit => ten n (s * 2 + u % 2)) fun s => ten n (4 + s * 2 + u % 2)) fun _ _ _ _ => by
      --> u : ℕ;  h : ¬u < 8 ∧ u / 2 ≠ 5 ∧ u < 10 ∧ u < 13;  x✝³ x✝² x✝¹ x✝ : C5 × C5
      --> ⊢ |pair (fun s => ten n (↑s * 2 + u % 2)) (fun s => ten n (4 + ↑s * 2 + u % 2)) x✝³ x✝² x✝¹ x✝| * 1048576 * 1048576 ≤ ↑(M4 (↑n) u (enc x✝³) (enc x✝²) (enc x✝¹) (enc x✝))
      rw [M4, if_neg h.1, if_pos h.2.2.1]; apply abs_le_cast; simp [pair, sum_range_succ, enc_div, enc_mod, ten]; ring
  --> k : ∀ (u : ℕ), ¬u < 8 ∧ u / 2 ≠ 5 ∧ u < 10 ∧ u < 13 → (u % 2 = 0 → Blk (Prod.map cl5 cl5) (Prod.map cl5 cl5) (m2 (pair (fun s => ten n (↑s * 2 + u % 2)) fun s => ten n (4 + ↑s * 2 + u % 2))) (m2 (ten n u))) ∧ (u % 2 = 1 → Blk (Prod.map (Prod.map cl5 cl5) cl5) cl5 (m3 (pair (fun s => ten n (↑s * 2 + u % 2)) fun s => ten n (4 + ↑s * 2 + u % 2))) (m3 (ten n u)))
  have a := t.1.trans ((k 8 (by simp)).1 rfl); have b := t.2.trans ((k 9 (by simp)).2 rfl)
  --> a : Blk (Prod.map cl5 cl5 ∘ Prod.map (Prod.map clB clB) (Prod.map clB clB)) (Prod.map cl5 cl5 ∘ Prod.map (Prod.map clB clB) (Prod.map clB clB)) (m2 Vertex.a) (m2 (ten n 8))
  --> b : Blk (Prod.map (Prod.map cl5 cl5) cl5 ∘ Prod.map (Prod.map (Prod.map clB clB) (Prod.map clB clB)) (Prod.map clB clB)) (cl5 ∘ Prod.map clB clB) (m3 Vertex.a) (m3 (ten n 9))
  exact ⟨a, b⟩

theorem edge_grow {f : X → C5} {r p E} (i) (h : EdgeBd f (clK n) E (three fun l a => NN n (34 - 11 * (i + 1)) (a * 5 + l))) (s : SymEdge r p E) :
    EdgeBd (Prod.map f (clK n)) (clK n) (grow Vertex.a E) (three (NE n (i + 1))) :=
  (h.grow (tab n) s).mono fun a b => (le_abs_self _).trans <| (le_div_iff₀ (by simp)).2 <| by
    --> ⊢ |m1 (growN (ten n 10) (ten n 11) (three fun l a => NN (↑n) (34 - 11 * (i + 1)) (a * 5 + l))) a b| * 1048576 ≤ ↑(NE (↑n) (i + 1) (enc a.2) (enc a.1) (enc b))
    rw [NE, if_neg i.succ_ne_zero, grown]; apply abs_le_ceil
    --> ⊢ … = ↑(∑ i_1 ∈ range 5, min (NN (↑n) (34 - 11 * (i + 1)) (enc a.1 / 5 * 5 + i_1) (enc b / 5) * N4 (↑n) 10 (enc a.1 % 5) (enc b % 5) (enc a.2) i_1) (N4 (↑n) 11 (enc a.1 % 5) (enc b % 5) (enc a.2) i_1 * NN (↑n) (34 - 11 * (i + 1)) (enc b / 5 * 5 + i_1) (enc a.1 / 5))) / (1048576 * 1048576)
    simp [m1, growN, three, ten, sum_range, enc_div, enc_mod, enc_fin, div_mul_div_comm, min_div_div_right, sum_div]

theorem blk_dbl [Code G] [Code H] (c i j) (h : c < 2 ∧ i + j < 5 ∧ i ≤ j ∧ j ≤ i + 1) (a : classes i = Code.size G) (b : classes j = Code.size H) :
    let f (u : G × H) := cap c (cl5 u.1 + cl5 u.2); Blk f f (dblN (three (NE n i)) (three (NE n j))) fun a b => Nr n (13 + 5 * c + (i + j)) a b := by
  generalize e : 13 + 5 * c + (i + j) = u
  --> u : ℕ;  e : 13 + 5 * c + (i + j) = u  ⊢ let f := …; Blk f f … fun a b => Nr (↑n) u ↑a ↑b
  replace e : u < 23 ∧ 12 < u ∧ ¬u < 8 ∧ ¬u < 13 ∧ u / 2 ≠ 5 ∧ u / 18 = c ∧ sj u 0 = i ∧ sj u 1 = j := by unfold sj; /-> ⊢ u < 23 ∧ 12 < u ∧ ¬u < 8 ∧ ¬u < 13 ∧ u / 2 ≠ 5 ∧ u / 18 = c ∧ ((u - 13) % 5 + 0) / 2 = i ∧ ((u - 13) % 5 + 1) / 2 = j -/ omega
  have k : sw n u = Code.size H := by simp [sw, e, b]
  refine blk_of n u (by simp [e]) (by simp [sn, sA, k, e, a]) ?_ ?_ (fun _ _ => rfl) fun x y => abs_le_cast ?_
  --> ⊢ ∀ (x : G × H), sC (↑n) u 0 (enc x) = enc (cap c (↑(cl5 x.1) + ↑(cl5 x.2)))
  iterate 2 intro; simp [sC, s1_eq, k, e, enc_div, enc_mod]; rfl
  --> x y : G × H
  --> ⊢ dblN (three (NE (↑n) i)) (three (NE (↑n) j)) x y = ↑(sM (↑n) u (enc x) (enc y)) / (1048576 * 1048576)
  simp [sM, e, k, dblN, three, sum_range, enc_div, enc_mod, enc_fin, div_mul_div_comm, min_div_div_right, sum_div]

theorem under [Code X] [Code Y] {w} (v) (h : v < 7 ∧ (if v < 3 then 25 else 125) = Code.size X ∧ (if v = 3 then 5 else 25) = Code.size Y)
    (hM : ∀ x y, M x y = NG n v (enc x) (enc y)) (hw : ∀ y, limit n v (enc y) = w y) : Under M w := fun y => by
  --> ⊢ quad 1 M y ≤ ∑ j, w j ^ 2 * y j ^ 2
  have k := (blockFacts n).2.2.2.1 v h.1 (Function.extend enc y 0)
  simp only [gram, h, sum_size, Function.Injective.extend_apply fun _ _ => enc_inj.1] at k
  --> k : 0 ≤ ∑ x, ∑ x_1, y x * (((if enc x = enc x_1 then limit (↑n) v (enc x) ^ 2 else 0) - ∑ x_2, NG (↑n) v (enc x_2) (enc x) * NG (↑n) v (enc x_2) (enc x_1)) / one) * y x_1
  simp [mul_sub, sub_mul, enc_inj, hw] at k; simp [quad_eq, hM]
  --> k : ∑ x, ∑ x_1, (y x * …) * y x_1 ≤ ∑ x, y x * w x ^ 2 * y x
  --> ⊢ ∑ x, ∑ x_1, y x * y x_1 * ∑ x_2, NG (↑n) v (enc x_2) (enc x) * NG (↑n) v (enc x_2) (enc x_1) ≤ ∑ j, w j ^ 2 * y j ^ 2
  convert k using 2 <;> [sums 0; skip] <;> ring

end Numerics.Prog
end
end

section -- P.Cast
/-! The test vectors, modulo `p`. -/

tidy
noncomputable section
namespace Numerics.Prog
open Ice Finset Matrix

theorem sum_grid {R : Type} [AddCommMonoid R] (f : ℕ → R) (a b) : ∑ k ∈ range (a * b), f k = ∑ i ∈ range a, ∑ j ∈ range b, f (i * b + j) :=
  (sum_size (Fin a × Fin b) f).trans (by simp [Fintype.sum_prod_type, sum_range, enc_prod, enc_fin])

theorem sum_26 (f : ℕ → ℕ) : ∑ i ∈ range 4, ∑ j ∈ range (7 - i / 2), f (j * 4 + i) = ∑ q : Fin 26, f q := by
  rw [← sum_range]; simp [sum_range_succ]; /-> ⊢ f 0 + f 4 + f 8 + f 12 + f 16 + f 20 + f 24 + (f 1 + f 5 + f 9 + f 13 + f 17 + f 21 + f 25) + (f 2 + f 6 + f 10 + f 14 + f 18 + f 22) + (f 3 + f 7 + f 11 + f 15 + f 19 + f 23) = f 0 + f 1 + f 2 + f 3 + f 4 + f 5 + f 6 + f 7 + f 8 + f 9 + f 10 + f 11 + f 12 + f 13 + f 14 + f 15 + f 16 + f 17 + f 18 + f 19 + f 20 + f 21 + f 22 + f 23 + f 24 + f 25 -/ ring

variable {p r1 r2 r3 : ℕ} {n : Fin 3}

@[simp] theorem mulm_cast (a b : ℕ) : (mulm p a b : ZMod p) = a * b := by
  rw [mulm]; split
  --> h✝ : a < 65536  ⊢ ↑(a * b % p) = ↑a * ↑b
  · simp
  --> h✝ : ¬a < 65536
  --> ⊢ ↑((((a / 35184372088832 * b % p * 32768 + a / 1073741824 % 32768 * b) % p * 32768 + a / 32768 % 32768 * b) % p * 32768 + a % 32768 * b) % p) = ↑a * ↑b
  conv_rhs => rw [show a = ((a / 2 ^ 45 * 2 ^ 15 + a / 2 ^ 30 % 2 ^ 15) * 2 ^ 15 + a / 2 ^ 15 % 2 ^ 15) * 2 ^ 15 + a % 2 ^ 15 by omega]
  --> ⊢ … = ↑(((a / 2 ^ 45 * 2 ^ 15 + a / 2 ^ 30 % 2 ^ 15) * 2 ^ 15 + a / 2 ^ 15 % 2 ^ 15) * 2 ^ 15 + a % 2 ^ 15) * ↑b
  simp; /-> ⊢ ((↑(a / 35184372088832) * ↑b * 32768 + ↑(a / 1073741824 % 32768) * ↑b) * 32768 + ↑(a / 32768 % 32768) * ↑b) * 32768 + ↑(a % 32768) * ↑b = (((↑(a / 35184372088832) * 32768 + ↑(a / 1073741824 % 32768)) * 32768 + ↑(a / 32768 % 32768)) * 32768 + ↑(a % 32768)) * ↑b -/ ring

@[simp] theorem mm_cast (a b : ℕ) : (mm p a b : ZMod p) = a * b := by
  rw [mm]; split
  --> h✝ : min a b < 2  ⊢ ↑(a * b) = ↑a * ↑b
  · simp
  --> h✝ : ¬min a b < 2  ⊢ ↑(foldm p a b) = ↑a * ↑b
  have e (a b : ℕ) := congr(($(Nat.div_add_mod a b) : ZMod p))
  --> e : ∀ (a b : ℕ), ↑(b * (a / b) + a % b) = ↑a
  rw [foldm]
  generalize hm : a / _ * (b % _) + _ = m; generalize hh : a / _ * _ + _ = h
  --> m : ℕ;  hm : a / 16777216 * (b % 16777216) + a % 16777216 * (b / 16777216) = m;  h : ℕ
  --> hh : a / 16777216 * (b / 16777216) + m / 16777216 = h
  --> ⊢ ↑((a % 16777216 * (b % 16777216) + m % 16777216 * 16777216 + h % 8192 * 281474976710656 + h / 8192 % 4096 * p1 p + h / 33554432 % 4096 * p2 p + h / 137438953472 * p3 p) % p) = ↑a * ↑b
  have k := congr($(e (h / 8192) 4096) + 4096 * $(e (h / 2 ^ 25) 4096))
  --> k : ↑(4096 * (h / 8192 / 4096) + h / 8192 % 4096) + 4096 * ↑(4096 * (h / 2 ^ 25 / 4096) + h / 2 ^ 25 % 4096) = ↑(h / 8192) + 4096 * ↑(h / 2 ^ 25)
  apply_fun ((↑) : ℕ → ZMod p) at hm hh
  --> hm : ↑(a / 16777216 * (b % 16777216) + a % 16777216 * (b / 16777216)) = ↑m
  --> hh : ↑(a / 16777216 * (b / 16777216) + m / 16777216) = ↑h
  simp [p1, p2, p3, Nat.div_div_eq_div_mul] at e hm hh k ⊢
  --> e : ∀ (a b : ℕ), ↑b * ↑(a / b) + ↑(a % b) = ↑a
  --> hm : ↑(a / 16777216) * ↑(b % 16777216) + ↑(a % 16777216) * ↑(b / 16777216) = ↑m
  --> hh : ↑(a / 16777216) * ↑(b / 16777216) + ↑(m / 16777216) = ↑h
  --> k : 4096 * ↑(h / 33554432) + ↑(h / 8192 % 4096) + 4096 * (4096 * ↑(h / 137438953472) + ↑(h / 33554432 % 4096)) = ↑(h / 8192) + 4096 * ↑(h / 33554432)
  --> ⊢ ↑(a % 16777216) * ↑(b % 16777216) + ↑(m % 16777216) * 16777216 + ↑(h % 8192) * 281474976710656 + ↑(h / 8192 % 4096) * 2305843009213693952 + ↑(h / 33554432 % 4096) * 9444732965739290427392 + ↑(h / 137438953472) * 38685626227668133590597632 = ↑a * ↑b
  linear_combination 2 ^ 61 * k + 2 ^ 48 * (e h 8192 - hh) + 2 ^ 24 * (e m 16777216 - hm) + congr($(e a 16777216) * $(e b 16777216))

variable [NeZero p]

@[simp] theorem smulm_cast (z b : ℕ) : smulm p z b = svR (ZMod p) z * b := by
  have (a : ℕ) : mulm p a b ≤ p := by unfold mulm; /-> ⊢ (if a < 65536 then a * b % p else (((a / 35184372088832 * b % p * 32768 + a / 1073741824 % 32768 * b) % p * 32768 + a / 32768 % 32768 * b) % p * 32768 + a % 32768 * b) % p) ≤ p -/ split <;> exact (Nat.mod_lt _ (NeZero.pos p)).le
  unfold smulm svR; /-> ⊢ ↑(if z % 2 = 0 then mulm p (mag z) b else p - mulm p (mag z) b) = (if z % 2 = 0 then ↑(mag z) else -↑(mag z)) * ↑b -/ split <;> simp [this, ZMod.natCast_self]

@[simp] theorem ch_cast (r i : ℕ) : test.Cx p r i = ch (r : ZMod p) i ∧ test.R1 p r i = ch (r : ZMod p) i ∧
    test.R2 p r i = ch (r : ZMod p) i ∧ test.R3 p r i = ch (r : ZMod p) i := by
  induction i using Nat.twoStepInduction <;> rw [test.Cx, test.R1, test.R2, test.R3] <;> simp [ch, svR, mag, sub_eq_add_neg, *]

@[simp] theorem bigm_cast (n w a j) : bigm p n w a j = bigR (ZMod p) n w a j := by induction j <;> rw [bigm.step, bigR] <;> norm_num [*]
@[simp] theorem Tm_cast (h s k j l i) : Tm p h s k j l i = TR (ZMod p) h s k j l i := by simp [Tm, TR, mul_comm]

theorem prod_zero (n a t k) : xprod p n 0 a = 1 ∧ kprod p n 0 t k = 1 := by rw [xprod.step, kprod.step]; /-> ⊢ (if 0 = 0 then 1 else mulm p (if 0 % 32 < 21 then bigm p n (0 % 32) a 7 else 1) (xprod p n (0 / 32) a)) = 1 ∧ (if 0 = 0 then 1 else mulm p (Kz n (0 % 32) t k) (kprod p n (0 / 32) t k)) = 1 -/ simp
@[simp] theorem xprod_zero (n a) : xprod p n 0 a = 1 := (prod_zero n a 0 0).1
@[simp] theorem kprod_zero (n t k) : kprod p n 0 t k = 1 := (prod_zero n 0 t k).2

theorem prod_step {w} (h : 0 < w ∧ w < 32) (c) : (∀ a, xprod p n (c * 32 + w) (enc a) = xR (ZMod p) n w a * xprod p n c (enc a)) ∧
    ∀ t k, (kprod p n (c * 32 + w) t k : ZMod p) = Kz n w t k * kprod p n c t k := by
  have : (c * 32 + w) / 32 = c ∧ w % 32 = w ∧ w ≠ 0 := by omega
  constructor <;> intros <;> [rw [xprod.step]; rw [kprod.step]] <;> simp [this, xR]

def siteM (p n : ℕ) (g : Fn) (i k : ℕ) := ∑ s ∈ range 2, (∑ j ∈ range (d2 n), (∑ l ∈ range (d2 n), mm p (Tm p (min n 1) s j (k % d2 n) l (i % d2 n))
  ((∑ x ∈ range (d1 n), (∑ y ∈ range (d1 n), mm p (Tm p (n / 2) s x (k / d2 n) y (i / d2 n)) (g (x * d2 n + j) (y * d2 n + l))) % p) % p)) % p) % p

theorem tt_cast {o} (h : o < 2) (k i) : tt p r1 r2 n (o + 1) (enc k) (enc i) = ∑ j, ∑ l, tt p r1 r2 n o (enc l) (enc j) * (raw (ZMod p) n).a j k l i := by
  have (k i : ℕ) : tt p r1 r2 n (o + 1) k i = siteM p n (fun j l => tt p r1 r2 n o l j) i k := by interval_cases o <;> simp [tt] <;> rfl
  simp [this, siteM, enc_div (Y := Bond (min n 1)) (n := d2 n) _ rfl, enc_mod (Y := Bond (min n 1)) (n := d2 n) _ rfl]
  --> ⊢ ∑ x ∈ range 2, ∑ x_1 ∈ range (d2 ↑n), ∑ x_2 ∈ range (d2 ↑n), TR (ZMod p) (min (↑n) 1) x x_1 (enc k.2) x_2 (enc i.2) * ∑ x_3 ∈ range (d1 ↑n), ∑ x_4 ∈ range (d1 ↑n), TR (ZMod p) (↑n / 2) x x_3 (enc k.1) x_4 (enc i.1) * ↑(tt p r1 r2 (↑n) o (x_4 * d2 ↑n + x_2) (x_3 * d2 ↑n + x_1)) = …
  simp only [raw_a, Fintype.sum_prod_type, enc_prod, enc_fin, size_fin, d1, d2, sum_range, sum_mul, mul_sum]
  sums 3 1 2 1 0; ring

variable [F : Checked]

theorem Er_cast (u a k) : Er p r3 n u (enc a) (enc k) = ∑ b, (raw (ZMod p) n).E k a b * (chv ↑r3 b * xR _ n 5 b ^ (2 - u)) := by
  have h (b) : R4 p r3 n u (enc b) = chv ↑r3 b * xR (ZMod p) n 5 b ^ (2 - u) := by
    have h (c) := (prod_step (p := p) (w := 5) (by simp) c).1 b
    --> h : ∀ (c : ℕ), ↑(xprod p (↑n) (c * 32 + 5) (enc b)) = xR (ZMod p) n 5 b * ↑(xprod p (↑n) c (enc b))
    obtain _ | _ | u := u <;> simp [R4, chv, h 5, h 0, pow_succ', ← Nat.div_div_eq_div_mul]
  have e {s} (hs) := sum_row (s := s) a hs (fun z j => svR (ZMod p) z * R4 p r3 n u j) (by simp)
  --> e : ∀ {s : ℕ}, s < nK ↑n → ∑ r ∈ range (rl (↑n) (enc a) s), svR (ZMod p) (ent (ptr (↑n) (enc a) s + r)) * ↑(R4 p r3 (↑n) u (r * 4 + sec (↑n) (enc a) s)) = ∑ b, svR (ZMod p) (Es (↑n) s (enc a) (enc b)) * ↑(R4 p r3 (↑n) u (enc b))
  simp [Er, E0, e (enc_lt k), e (bar_ok k).1, h]
  --> ⊢ ∑ x, svR (ZMod p) (Es (↑n) (bar (↑n) (enc k)) (enc a) (enc x)) * (chv (↑r3) x * xR (ZMod p) n 5 x ^ (2 - u)) + svR (ZMod p) (sgn (enc k) (bar (↑n) (enc k))) * ∑ x, svR (ZMod p) (Es (↑n) (enc k) (enc a) (enc x)) * (chv (↑r3) x * xR (ZMod p) n 5 x ^ (2 - u)) = …
  simp only [raw_E, had, add_mul, sum_add_distrib, mul_sum, mul_assoc]

def fold1 {A B : Type} [Fintype B] [Code B] (r : ℕ) (W : A × B → ZMod p) (a : A) := (fun b => W (a, b)) ⬝ᵥ chv ↑r

theorem fold1_add {A B : Type} [Fintype B] [Code B] (r) (V W : A × B → ZMod p) : fold1 r (V + W) = fold1 r V + fold1 r W :=
  funext fun _ => add_dotProduct ..

variable (p n)
def vX (f : ℕ → ℕ) (a : XX n) : ZMod p := f (enc a)
def vY (f : Fn) (y : XK n) : ZMod p := f (enc y.1) (enc y.2)
def cZ (o : ℕ) := diagonal fun z : XK n × KK n => xR (ZMod p) n 5 z.1.1 ^ (2 - o)
variable {p n}

theorem sumX {R : Type} [AddCommMonoid R] (g : ℕ → R) : ∑ i ∈ range (chi n), g i = ∑ a : XX n, g (enc a) := sum_size (XX n) g
theorem sumK {R : Type} [AddCommMonoid R] (g : ℕ → R) : ∑ i ∈ range (nK n), g i = ∑ a : KK n, g (enc a) := sum_size (KK n) g
theorem sumY {R : Type} [AddCommMonoid R] (g : XK n → R) : ∑ y, g y = ∑ a, ∑ k, g (a, k) := Fintype.sum_prod_type g
theorem sumZ {R : Type} [AddCommMonoid R] (g : XK n × KK n → R) : ∑ y, g y = ∑ a, ∑ k, ∑ i, g ((a, k), i) := by rw [Fintype.sum_prod_type, sumY]

open Lean.Parser.Tactic in
macro "casts " "[" l:simpLemma,* "]" loc:(location)? : tactic => `(tactic| simp [dotProduct, fold1, vX, vY, chv, sumX, sumK, sumY, $l,*] $(loc)?)

theorem Ea_cast (u v) : v ⬝ᵥ vY p n (Ea p r1 r2 r3 n u) = fold1 r2 (fold1 r1 (cZ p n u *ᵥ (raw _ n).Z (min u (4 - u)) *ᵥ v)) ⬝ᵥ chv ↑r3 := by
  let ρ (j) (z : XK n × KK n) := chv ↑r3 z.1.1 * xR (ZMod p) n 5 z.1.1 ^ (2 - u) * tt p r1 r2 n j (enc z.2) (enc z.1.2)
  have key (o j) (h : o + j ≤ 2) : ρ j ᵥ* (raw _ n).Z o =
      fun y => ∑ i : KK n, (Er p r3 n (min u 2) (enc y.1) (enc i) : ZMod p) * tt p r1 r2 n (j + o) (enc y.2) (enc i) := by
    induction o generalizing j with
    | zero =>
      --> h : 0 + j ≤ 2
      --> ⊢ ρ j ᵥ* (raw (ZMod p) n).Z 0 = fun y => ∑ i, … * ↑(tt p r1 r2 (↑n) (j + 0) (enc y.2) (enc i))
      ext y; simp [vecMul, dotProduct, Raw.Z, sumZ, Er_cast, sum_mul, ρ, Raw.up, raw_symm _ y.1, show 2 - min u 2 = 2 - u by omega]
      --> y : XX n × KK n
      --> ⊢ ∑ x, ∑ x_1, chv (↑r3) x * xR (ZMod p) n 5 x ^ (2 - u) * ↑(tt p r1 r2 (↑n) j (enc y.2) (enc x_1)) * (raw (ZMod p) n).E x_1 x y.1 = ∑ x, ∑ i, (raw (ZMod p) n).E x i y.1 * (chv (↑r3) i * xR (ZMod p) n 5 i ^ (2 - u)) * ↑(tt p r1 r2 (↑n) j (enc y.2) (enc x))
      sums 1 0; /-> x✝³ : KK n;  x✝² : x✝³ ∈ univ;  x✝¹ : XX n;  x✝ : x✝¹ ∈ univ  ⊢ chv (↑r3) x✝¹ * xR (ZMod p) n 5 x✝¹ ^ (2 - u) * ↑(tt p r1 r2 (↑n) j (enc y.2) (enc x✝³)) * (raw (ZMod p) n).E x✝³ x✝¹ y.1 = (raw (ZMod p) n).E x✝³ x✝¹ y.1 * (chv (↑r3) x✝¹ * xR (ZMod p) n 5 x✝¹ ^ (2 - u)) * ↑(tt p r1 r2 (↑n) j (enc y.2) (enc x✝³)) -/ ring
    | succ o ih =>
      --> ih : ∀ (j : ℕ), o + j ≤ 2 → ρ j ᵥ* (raw (ZMod p) n).Z o = fun y => ∑ i, ↑(Er p r3 (↑n) (min u 2) (enc y.1) (enc i)) * ↑(tt p r1 r2 (↑n) (j + o) (enc y.2) (enc i))
      --> h : o + 1 + j ≤ 2
      --> ⊢ ρ j ᵥ* (raw (ZMod p) n).Z (o + 1) = fun y => ∑ i, … * ↑(tt p r1 r2 (↑n) (j + (o + 1)) (enc y.2) (enc i))
      rw [← Nat.succ_add_eq_add_succ j, ← ih _ (by omega), Raw.Z, ← vecMul_vecMul]; congr 1
      --> ⊢ (ρ j ᵥ* of fun p_1 q => if p_1.1.1 = q.1.1 then (raw (ZMod p) n).a p_1.1.2 q.2 p_1.2 q.1.2 else 0) = ρ j.succ
      ext; /-> x✝ : (XX n × KK n) × KK n  ⊢ … x✝ = ρ j.succ x✝ -/ simp [vecMul, dotProduct, sumZ, ρ, tt_cast (show j < 2 by omega), mul_sum, mul_assoc]
  --> key : ∀ (o j : ℕ), o + j ≤ 2 → ρ j ᵥ* (raw (ZMod p) n).Z o = fun y => ∑ i, ↑(Er p r3 (↑n) (min u 2) (enc y.1) (enc i)) * ↑(tt p r1 r2 (↑n) (j + o) (enc y.2) (enc i))
  trans ρ 0 ⬝ᵥ (raw _ n).Z (min u (4 - u)) *ᵥ v
  --> ⊢ v ⬝ᵥ vY p n (Ea p r1 r2 r3 (↑n) u) = ρ 0 ⬝ᵥ (raw (ZMod p) n).Z (min u (4 - u)) *ᵥ v
  · rw [dotProduct_mulVec, key _ _ (by omega), dotProduct_comm]; congr 1; ext; /-> x✝ : XK n  ⊢ vY p n (Ea p r1 r2 r3 (↑n) u) x✝ = ∑ i, ↑(Er p r3 (↑n) (min u 2) (enc x✝.1) (enc i)) * ↑(tt p r1 r2 (↑n) (0 + min u (4 - u)) (enc x✝.2) (enc i)) -/ simp [vY, Ea, sumK]
  --> ⊢ ρ 0 ⬝ᵥ … = fold1 r2 (fold1 r1 (cZ p n u *ᵥ (raw (ZMod p) n).Z (min u (4 - u)) *ᵥ v)) ⬝ᵥ chv ↑r3
  generalize _ *ᵥ v = W
  --> W : XK n × KK n → ZMod p  ⊢ ρ 0 ⬝ᵥ W = fold1 r2 (fold1 r1 (cZ p n u *ᵥ W)) ⬝ᵥ chv ↑r3
  simp [dotProduct, fold1, sumZ, cZ, mulVec_diagonal, sum_mul, ρ, tt, t0, chv]; sums 0 0 0; /-> x✝⁵ : XX n;  x✝⁴ : x✝⁵ ∈ univ;  x✝³ : KK n;  x✝² : x✝³ ∈ univ;  x✝¹ : KK n;  x✝ : x✝¹ ∈ univ  ⊢ ch (↑r3) (enc x✝⁵) * xR (ZMod p) n 5 x✝⁵ ^ (2 - u) * (ch (↑r2) (enc x✝³) * ch (↑r1) (enc x✝¹)) * W ((x✝⁵, x✝³), x✝¹) = xR (ZMod p) n 5 x✝⁵ ^ (2 - u) * W ((x✝⁵, x✝³), x✝¹) * ch (↑r1) (enc x✝¹) * ch (↑r2) (enc x✝³) * ch (↑r3) (enc x✝⁵) -/ ring

theorem Er_two : vY p n (Er p r3 n 2) = (raw _ n).up *ᵥ chv ↑r3 := by ext; /-> x✝ : XK n  ⊢ vY p n (Er p r3 (↑n) 2) x✝ = ((raw (ZMod p) n).up *ᵥ chv ↑r3) x✝ -/ simp [vY, Er_cast, mulVec, dotProduct, Raw.up]

theorem up_cast (w W) : fold1 r1 ((raw _ n).up *ᵥ w + ((raw _ n).Z 0)ᵀ *ᵥ W) ⬝ᵥ chv ↑r3 =
    w ⬝ᵥ vX p n (E1 p r1 r3 n) + fold1 r1 W ⬝ᵥ vY p n (Er p r3 n 2) := by
  simp [fold1, dotProduct, mulVec, vX, vY, E1, sumK, sumY, sumZ, Er_cast, Raw.Z, Raw.up, add_mul, sum_add_distrib, mul_sum, sum_mul, chv]
  --> ⊢ ∑ x, ∑ x_1, ∑ i, (raw (ZMod p) n).E x_1 x i * w i * ch (↑r1) (enc x_1) * ch (↑r3) (enc x) + ∑ x, ∑ x_1, ∑ x_2, ∑ i, (raw (ZMod p) n).E i x_2 x * W ((x_2, i), x_1) * ch (↑r1) (enc x_1) * ch (↑r3) (enc x) = ∑ x, ∑ x_1, ∑ i, w x * ((raw (ZMod p) n).E x_1 x i * ch (↑r3) (enc i) * ch (↑r1) (enc x_1)) + ∑ x, ∑ x_1, ∑ x_2, ∑ x_3, W ((x, x_1), x_3) * ch (↑r1) (enc x_3) * ((raw (ZMod p) n).E x_1 x x_2 * ch (↑r3) (enc x_2))
  (with_reducible congr 1) <;> [sums 2 1 0; sums 2 2 0 0] <;> rw [raw_symm] <;> ring

variable (p n) in
/-- The last vector of the hints, in the basis of sums and differences. -/
def lastVec (x J b o a s t : ℕ) : ZMod p := let i := pos n t; let f := zo p x n J b a s o
  if i ∈ Ico f (f + min (zn p x n J b a s o) (nK n - f)) ∧ ors n i = t then zf p n o a s * zw p n o i * Zc p x n J b a s o (i - f) else 0

theorem un_cast (x J b w u a) : un p x r1 r2 n J b w u a =
    ∑ s : KK n, zU p r2 n u (enc s) * ∑ t : KK n, zv p r1 n w (enc t) * lastVec p n x J b (w / 2) a (enc s) (enc t) ^ (w % 2 + 1) := by
  have e (v) : (zc p w v : ZMod p) = v ^ (w % 2 + 1) := by rcases w.mod_two_eq_zero_or_one with h | h <;> simp [zc, sq, h]
  push_cast [un, sumK, ZMod.natCast_mod, mm_cast, points, Nat.div_add_mod', point, zterm, ite_self, zT, e, lastVec]
  refine sum_congr rfl fun s _ => ?_
  --> s : KK n;  x✝ : s ∈ univ  ⊢ (long)
  generalize zo p x n J b a _ _ = f, zn p x n J b a _ _ = l, Zc p x n J b a _ _ = Z
  --> f l : ℕ;  Z : ℕ → ℕ  ⊢ (long)
  rw [← sumK fun t => (zv p r1 n w t : ZMod p) * (if pos n t ∈ _ ∧ ors n (pos n t) = t then _ * (zw p n _ (pos n t) : ZMod p) * Z (pos n t - f) else 0) ^ _,
    mul_comm, sum_mul]
  have h (i) (h : i ∈ range (min l (nK n - f))) := (F.1.2.2.1 n n.2).2.2.1 (f + i) (by simp at h; /-> i : ℕ;  h : i < l ∧ i < nK ↑n - f  ⊢ f + i < nK ↑n -/ omega)
  --> h : ∀ i ∈ range (min l (nK ↑n - f)), ors (↑n) (f + i) < nK ↑n ∧ pos (↑n) (ors (↑n) (f + i)) = f + i
  --> ⊢ (long)
  refine congrArg _ (sum_of_injOn (fun i => ors n (f + i)) (fun i a j b k => by simpa [h i a, h j b] using congr(pos n $k))
    (fun i k => mem_range.2 (h i k).1) (fun t _ k => ?_) fun i k => ?_)
  --> t : ℕ;  x✝ : t ∈ range (nK ↑n);  k : t ∉ (fun i => ors (↑n) (f + i)) '' ↑(range (min l (nK ↑n - f)))
  --> ⊢ ↑(zv p r1 (↑n) w t) * (if pos (↑n) t ∈ Ico f (f + min l (nK ↑n - f)) ∧ ors (↑n) (pos (↑n) t) = t then ↑(zf p (↑n) (w / 2) a (enc s)) * ↑(zw p (↑n) (w / 2) (pos (↑n) t)) * ↑(Z (pos (↑n) t - f)) else 0) ^ (w % 2 + 1) = 0
  · rw [if_neg fun a => k ⟨pos n t - f, by grind⟩]; /-> ⊢ ↑(zv p r1 (↑n) w t) * 0 ^ (w % 2 + 1) = 0 -/ simp
  --> i : ℕ;  k : i ∈ range (min l (nK ↑n - f))  ⊢ (long)
  · rw [(h i k).2, if_pos (by simpa using k), Nat.add_sub_cancel_left]; /-> ⊢ ↑(zv p r1 (↑n) w (ors (↑n) (f + i))) * ↑(zw p (↑n) (w / 2) (f + i)) ^ (w % 2 + 1) * ↑(Z i) ^ (w % 2 + 1) * ↑(zf p (↑n) (w / 2) a (enc s)) ^ (w % 2 + 1) = ↑(zv p r1 (↑n) w (ors (↑n) (f + i))) * (↑(zf p (↑n) (w / 2) a (enc s)) * ↑(zw p (↑n) (w / 2) (f + i)) * ↑(Z i)) ^ (w % 2 + 1) -/ ring

end Numerics.Prog
end
end

section -- P.Check
/-! Hints that pass the tests at many points are right, and then so are the sums that they claim. -/

tidy
noncomputable section
namespace Numerics.Prog
open Ice Finset Matrix

def Pass (p x r1 r2 r3 : ℕ) := test' p x r1 r2 r3 = 1
def Rich (p x : ℕ) := Many (10 ^ 14) 256 fun r1 => Many (10 ^ 14) 256 fun r2 => Many (10 ^ 14) 4096 (Pass p x r1 r2)

variable {p x r1 r2 r3 J b m : ℕ} {n : Fin 3}

theorem Pass.good (h : Pass p x r1 r2 r3) : Good (10 ^ 14) p := by
  obtain ⟨_, k, e⟩ := (pass h).1
  --> left✝ : 100000000000000 ≤ p;  k : p < 281474976710656;  e : ∀ i < 16777216, p % (i + 2) ≠ 0
  have := (Nat.sqrt_lt (n := 2 ^ 24)).2 k
  --> this : p.sqrt < 2 ^ 24
  refine ⟨Nat.prime_def_le_sqrt.2 ⟨by omega, fun m h2 hm k => e (m - 2) (by omega) ?_⟩, by omega, by omega⟩
  --> m : ℕ;  h2 : 2 ≤ m;  hm : m ≤ p.sqrt;  k : m ∣ p  ⊢ p % (m - 2 + 2) = 0
  rw [Nat.sub_add_cancel h2, Nat.mod_eq_zero_of_dvd k]

theorem net_eq : net p x r1 r2 r3 n = ∑ J ∈ range 3, ∑ b ∈ range (nB n J), block p x r1 r2 r3 n J b := sum_congr rfl fun J _ => by
  --> ⊢ ∑ i ∈ range (blocks (↑n) J / 4), ∑ s ∈ range 4, block p x r1 r2 r3 (↑n) J (i * 4 + s) = ∑ b ∈ range (nB (↑n) J), block p x r1 r2 r3 (↑n) J b
  rw [← sum_grid, Nat.div_mul_cancel (by unfold blocks; split <;> simp), nB]

theorem Pass.ok (h : Pass p x r1 r2 r3) (hJ : J < 3 ∧ b < nB n J) :
    (∀ o < parts J, okZ p x r1 r2 r3 n J b o = 1) ∧ ∀ i < 3, ∀ j < 7, ∀ l < 7, okN p x r1 r2 r3 n J b ((i * 7 + j) * 7 + l) = 1 := by
  have k := (pass h).2.1
  --> k : total p x r1 r2 r3 < 4611686018427387904
  have e {i n} (h : i < n) (f : ℕ → ℕ) := single_le_sum (f := f) (by simp) (mem_range.2 h)
  --> e : ∀ {i n : ℕ}, i < n → ∀ (f : ℕ → ℕ), f i ≤ ∑ x ∈ range n, f x
  grw [total, ← e n.2, net_eq, ← e hJ.1, ← e hJ.2] at k
  --> k : block p x r1 r2 r3 (↑n) J b < 4611686018427387904
  exact by_contra fun h => k.ne (if_neg (mt (by simp) h))

theorem Pass.node (h : Pass p x r1 r2 r3) (hJ : J < 3 ∧ b < nB n J) (hm : m < 147) : okN p x r1 r2 r3 n J b m = 1 := by
  simpa only [Nat.div_add_mod'] using (h.ok hJ).2 (m / 7 / 7) (by omega) (m / 7 % 7) (by omega) (m % 7) (by omega)

theorem Rich.any (h : Rich p x) {Q : Prop} (H : ∀ {r1 r2 r3}, Pass p x r1 r2 r3 → Q) : Q := h.elim fun _ h => h.elim fun _ h => h.elim fun _ => H

def amp (p J v u : ℕ) (a : XX n) := if J = 1 ∧ v ≠ 9 then bigR (ZMod p) n (26 + u) (enc a) 7 else if u = 0 then if J = 1 then bigR _ n 29 (enc a) 7 else 1 else 0
def wave (x : ZMod p) (J v : ℕ) (a : XX n) := ∑ u ∈ range 3, amp p J v u a * ch x (freq (nN n) (enc a / 4) u)
def beat (v : ℕ) := if v = 6 then 1 else if v = 8 then 2 else 0

def share (x : ZMod p) (n : Fin 3) (b : ℕ) (c : Claim) :=
  let f {I} [Fintype I] [Code I] (P) (u v : I → _) := probe u (nB n c.job) b ⬝ᵥ (raw _ n).gram P c *ᵥ probe v (nB n c.job) b
  if c.job = 0 then let v s := ch x (enc s / nB n 0 + 1); 1 * f (0, slots _ n) (fun s => counts n c.cov (enc s) * v s) v else
    ch x (beat c.cov * nN n) * f (I := XX n) (1, 0) (wave x c.job c.cov) (wave x c.job 0)

def poly (x : ZMod p) (m : ℕ) := ∑ n : Fin 3, ∑ q : Fin 26,
  if pid n q = m then bigR _ n 0 q 64 * ∑ t ∈ range 7, ∑ b ∈ range (nB n (claimAt q t).job), share x n b (claimAt q t) else 0

variable [F : Checked]

theorem const_poly (m) : Const 66000 (poly · m) (folded (ZMod p) m) := .sum fun n _ => .sum fun q _ => by
  --> ⊢ Const 66000 (fun x => if pid ↑n ↑q = m then bigR (ZMod p) (↑n) 0 (↑q) 64 * ∑ t ∈ range 7, ∑ b ∈ range (nB (↑n) (claimAt (↑q) t).job), share x n b (claimAt (↑q) t) else 0) (if pid ↑n ↑q = m then bigR (ZMod p) (↑n) 0 (↑q) 64 * (raw (ZMod p) n).qty (slots (ZMod p) n) (fun x1 x2 => ↑(counts (↑n) x1 (enc x2))) ↑q else 0)
  by_cases h : pid n q = m <;> simp only [h, if_true, if_false, Const.zero]
  --> h : pid ↑n ↑q = m  ⊢ Const 66000 (fun x => …) (bigR (ZMod p) (↑n) 0 (↑q) 64 * …)
  rw [Raw.qty, sum_claims (by simp [Raw.claim, Raw.gram, Raw.eval]) q.2]
  --> ⊢ Const 66000 … (bigR (ZMod p) (↑n) 0 (↑q) 64 * ∑ t ∈ range 7, (raw (ZMod p) n).claim (slots (ZMod p) n) … (claimAt (↑q) t))
  refine .mul _ (.sum fun t ht => ?_)
  --> t : ℕ;  ht : t ∈ range 7
  --> ⊢ Const 66000 (fun x => …) ((raw (ZMod p) n).claim (slots (ZMod p) n) … (claimAt (↑q) t))
  have r := (records q q.2 t (mem_range.1 ht)).job.2; generalize claimAt q t = c at r
  --> c : Claim;  r : if c.job = 1 then 5 < c.cov ∧ c.cov < 10 else c.cov ≤ 2 - c.job
  --> ⊢ Const 66000 (fun x => ∑ b ∈ range (nB (↑n) c.job), share x n b c) ((raw (ZMod p) n).claim (slots (ZMod p) n) … c)
  obtain ⟨k, l⟩ := (F.1.2.2.1 n n.2).2.2.2.2.2
  --> k : 0 < blocks (↑n) 0;  l : 2 * ((cols ↑n - 1) / blocks (↑n) 0) + 2 ≤ 66000
  by_cases h : c.job = 0 <;> simp only [share, Raw.claim, nB, h, if_true, if_false]
  --> h : c.job = 0
  --> ⊢ Const 66000 (fun x => ∑ b ∈ range (blocks (↑n) 0), 1 * probe (fun s => ↑(counts (↑n) c.cov (enc s)) * ch x (enc s / blocks (↑n) 0 + 1)) (blocks (↑n) 0) b ⬝ᵥ (raw (ZMod p) n).gram (0, slots (ZMod p) n) c *ᵥ probe (fun s => ch x (enc s / blocks (↑n) 0 + 1)) (blocks (↑n) 0) b) (2 * ((raw (ZMod p) n).gram (0, slots (ZMod p) n) c * diagonal fun x2 => ↑(counts (↑n) c.cov (enc x2))).trace)
  · have e (s : Fin (cols n)) : _ ≤ (cols n - 1) / blocks n 0 := Nat.div_le_div_right (Nat.le_sub_one_of_lt (enc_lt s))
    --> e : ∀ (s : Fin (cols ↑n)), enc s / blocks (↑n) 0 ≤ (cols ↑n - 1) / blocks (↑n) 0
    refine (Const.trace _ k (fun (s _ : Fin (cols n)) => (counts n c.cov (enc s) : ZMod p) * 2) fun s t => ((Const.two ?_).mul ↑(counts n c.cov (enc s))).congr
      (fun _ => (one_mul (_ * _)).trans (mul_assoc ..)) (by simp)).congr (fun _ => rfl) (by simp [trace, mul_comm (2 : ZMod p), sum_mul, mul_assoc])
    --> ht : t✝ ∈ range 7;  s t : Fin (cols ↑n)
    --> ⊢ enc s / blocks (↑n) 0 + 1 + (enc t / blocks (↑n) 0 + 1) ≤ 66000
    have := e s; have := e t; /-> this✝ : enc s / blocks (↑n) 0 ≤ (cols ↑n - 1) / blocks (↑n) 0;  this : enc t / blocks (↑n) 0 ≤ (cols ↑n - 1) / blocks (↑n) 0 -/ omega
  --> h : ¬c.job = 0
  --> ⊢ Const 66000 (fun x => ∑ b ∈ range (blocks (↑n) c.job), ch x (beat c.cov * nN ↑n) * probe (wave x c.job c.cov) (blocks (↑n) c.job) b ⬝ᵥ (raw (ZMod p) n).gram (1, 0) c *ᵥ probe (wave x c.job 0) (blocks (↑n) c.job) b) (2 * (2 * ((raw (ZMod p) n).gram (1, 0) c * diagonal ((raw (ZMod p) n).cov c)).trace))
  rw [blocks, if_neg h]
  --> ⊢ Const 66000 (fun x => ∑ b ∈ range 4, ch x (beat c.cov * nN ↑n) * probe (wave x c.job c.cov) 4 b ⬝ᵥ (raw (ZMod p) n).gram (1, 0) c *ᵥ probe (wave x c.job 0) 4 b) …
  refine (Const.trace _ four_pos (fun s t => ∑ u ∈ range 3, ∑ v ∈ range 3, amp p c.job c.cov u s * amp p c.job 0 v t *
    (if beat c.cov = if u = v then 0 else min u v + 1 then if beat c.cov = 0 then 4 else 2 else 0 : ℕ)) fun s t => ?_).congr (fun _ => rfl) ?_
  --> ht : t✝ ∈ range 7;  s t : XX n
  --> ⊢ Const 66000 (fun x => ch x (beat c.cov * nN ↑n) * (wave x c.job c.cov s * wave x c.job 0 t)) (if enc s / 4 = enc t / 4 then ∑ u ∈ range 3, ∑ v ∈ range 3, amp p c.job c.cov u s * amp p c.job 0 v t * ↑(if beat c.cov = if u = v then 0 else min u v + 1 then if beat c.cov = 0 then 4 else 2 else 0) else 0)
  · have : beat c.cov < 3 := by unfold beat; /-> ⊢ (if c.cov = 6 then 1 else if c.cov = 8 then 2 else 0) < 3 -/ split_ifs <;> simp
    have e (s : XX n) : 2 * (enc s / 4) + 2 < nN n ∧ 5 * nN n ≤ 66000 := by have : chi n ≤ _ := (sizes n).1; simp only [nN, ceil, enc_fin]; /-> this : chi ↑n ≤ 4096  ⊢ 2 * (↑s / 4) + 2 < (chi ↑n + 4 - 1) / 4 * 2 + 1 ∧ 5 * ((chi ↑n + 4 - 1) / 4 * 2 + 1) ≤ 66000 -/ omega
    refine (Const.sum fun u hu => .sum fun v hv => (Const.three ⟨this, mem_range.1 hu, mem_range.1 hv, (e s).1, e t⟩).mul
      (amp p c.job c.cov u s * amp p c.job 0 v t)).congr (fun x => ?_) (by by_cases e : enc s / 4 = enc t / 4 <;> simp [e])
    --> x : ZMod p
    --> ⊢ … = ∑ i ∈ range 3, ∑ i_1 ∈ range 3, amp p c.job c.cov i s * amp p c.job 0 i_1 t * (ch x (beat c.cov * nN ↑n) * (ch x (freq (nN ↑n) (enc s / 4) i) * ch x (freq (nN ↑n) (enc t / 4) i_1)))
    rw [wave, wave, sum_mul_sum]; simp only [mul_sum]; sums 0 0; /-> x✝² : x✝³ ∈ range 3;  x✝ : x✝¹ ∈ range 3  ⊢ ch x (beat c.cov * nN ↑n) * (amp p c.job c.cov x✝³ s * ch x (freq (nN ↑n) (enc s / 4) x✝³) * (amp p c.job 0 x✝¹ t * ch x (freq (nN ↑n) (enc t / 4) x✝¹))) = amp p c.job c.cov x✝³ s * amp p c.job 0 x✝¹ t * (ch x (beat c.cov * nN ↑n) * (ch x (freq (nN ↑n) (enc s / 4) x✝³) * ch x (freq (nN ↑n) (enc t / 4) x✝¹))) -/ ring
  --> ⊢ 2 * … = ∑ y, (raw (ZMod p) n).gram (1, 0) c y y * ∑ u ∈ range 3, ∑ v ∈ range 3, amp p c.job c.cov u y * amp p c.job 0 v y * ↑(if beat c.cov = if u = v then 0 else min u v + 1 then if beat c.cov = 0 then 4 else 2 else 0)
  simp only [trace, diag_apply, mul_diagonal, mul_sum univ]; sums 0
  --> x✝¹ : XX n;  x✝ : x✝¹ ∈ univ
  --> ⊢ 2 * (2 * ((raw (ZMod p) n).gram (1, 0) c x✝¹ x✝¹ * (raw (ZMod p) n).cov c x✝¹)) = (raw (ZMod p) n).gram (1, 0) c x✝¹ x✝¹ * ∑ u ∈ range 3, ∑ v ∈ range 3, amp p c.job c.cov u x✝¹ * amp p c.job 0 v x✝¹ * …
  by_cases e : c.job = 1 <;> simp only [e, Raw.cov, if_true, if_false] at r ⊢
  --> e : c.job = 1;  r : 5 < c.cov ∧ c.cov < 10
  --> ⊢ 2 * (2 * (… * (raw (ZMod p) n).x c.cov x✝¹)) = … * ∑ x ∈ range 3, ∑ x_1 ∈ range 3, amp p 1 c.cov x x✝¹ * amp p 1 0 x_1 x✝¹ * ↑(if beat c.cov = if x = x_1 then 0 else min x x_1 + 1 then if beat c.cov = 0 then 4 else 2 else 0)
  · obtain ⟨_, _⟩ := r; /-> left✝ : 5 < c.cov;  right✝ : c.cov < 10 -/ interval_cases c.cov <;> simp [sum_range_succ, amp, beat, raw_x, xR, covs] <;> ring
  --> e : ¬c.job = 1;  r : c.cov ≤ 2 - c.job  ⊢ 2 * (2 * (… * 1 x✝¹)) = …
  · simp [sum_range_succ, amp, beat, show c.cov = 0 by omega, e]; /-> ⊢ 2 * (2 * (raw (ZMod p) n).gram (1, 0) c x✝¹ x✝¹) = (raw (ZMod p) n).gram (1, 0) c x✝¹ x✝¹ * 4 -/ ring

namespace Rich
variable [NeZero p] (h : Rich p x)
include h

theorem eqX {P} (k : Many (10 ^ 14) 4096 P) {f g : XX n → ZMod p} : (∀ r, P r → f ⬝ᵥ chv ↑r = g ⬝ᵥ chv ↑r) → f = g :=
  (h.any Pass.good).freivalds k (sizes n).1

theorem eqK {A P} (k : Many (10 ^ 14) 256 P) {f g : A × KK n → ZMod p} (H : ∀ r, P r → fold1 r f = fold1 r g) : f = g :=
  funext fun y => congrFun ((h.any Pass.good).freivalds k (sizes n).2 fun r k => congrFun (H r k) y.1) y.2

local notation "𝐗" f:max => vX p n (fX p x n J b f)
local notation "𝐘" f:max => vY p n (fY p x n J b f)
local notation "𝐕" => raw (ZMod p) n

theorem meet (f o) : meet p x r1 r2 r3 n J b f o = fold1 r2 (fold1 r1 (cZ p n o *ᵥ (𝐕).Z (min o (4 - o)) *ᵥ 𝐘 f)) ⬝ᵥ chv ↑r3 := by
  rw [← Ea_cast]; /-> ⊢ ↑(Prog.meet p x r1 r2 r3 (↑n) J b f o) = vY p n (fY p x (↑n) J b f) ⬝ᵥ vY p n (Ea p r1 r2 r3 (↑n) o) -/ casts [Prog.meet]

section
variable (hJ : J < 3 ∧ b < nB n J)
include hJ

theorem down (hm : m < 147) (e : kind m = J * 8 + 1) : vX p n (VX p x n J b m) = (𝐕).upᵀ *ᵥ 𝐘 (arg m 3) :=
  h.elim fun _ k => k.elim fun _ k => h.eqX k fun _ k => by
    --> ⊢ vX p n (VX p x (↑n) J b m) ⬝ᵥ chv ↑x✝ = 𝐕.upᵀ *ᵥ vY p n (fY p x (↑n) J b (arg m 3)) ⬝ᵥ chv ↑x✝
    have := congr(($(pass ((if_pos e).symm.trans (k.node hJ hm))) : ZMod p))
    --> this : ↑((∑ a ∈ range (chi ↑n), mm p (VX p x (↑n) J b m a) (test.R3 p x✝ a)) % p) = ↑((∑ a ∈ range (chi ↑n), (∑ k ∈ range (nK ↑n), mm p (fY p x (↑n) J b (arg m 3) a k) (Er p x✝ (↑n) 2 a k)) % p) % p)
    rw [mulVec_transpose, ← dotProduct_mulVec, ← Er_two]; casts [] at this ⊢; /-> this : ∑ x_1, ↑(VX p x (↑n) J b m (enc x_1)) * ch (↑x✝) (enc x_1) = ∑ x_1, ∑ x_2, ↑(fY p x (↑n) J b (arg m 3) (enc x_1) (enc x_2)) * ↑(Er p x✝ (↑n) 2 (enc x_1) (enc x_2))  ⊢ ∑ i, ↑(VX p x (↑n) J b m (enc i)) * ch (↑x✝) (enc i) = ∑ x_1, ∑ x_2, ↑(fY p x (↑n) J b (arg m 3) (enc x_1) (enc x_2)) * ↑(Er p x✝ (↑n) 2 (enc x_1) (enc x_2)) -/ exact this

theorem up (hm : m < 147) (e : kind m = J * 8 + 2) :
    vY p n (VY p x n J b m) = (𝐕).up *ᵥ 𝐗 (arg m 3) + ∑ o ∈ range 3, (𝐕).op o *ᵥ 𝐘 (arg m o) := by
  have t {r1 r2 r3} (k : Pass p x r1 r2 r3) : okY p x r1 r2 r3 n J b m = 1 := by simpa [okN, e] using k.node hJ hm
  simp only [Raw.op, ← mulVec_mulVec, ← mulVec_sum]
  --> ⊢ vY p n (VY p x (↑n) J b m) = … + (𝐕.Z 0)ᵀ *ᵥ ∑ i ∈ range 3, (diagonal fun z => 𝐕.x 5 z.1.1 ^ (2 - i)) *ᵥ 𝐕.Z i *ᵥ vY p n (fY p x (↑n) J b (arg m i))
  generalize hW : (Finset.sum (range 3) _ : XK n × KK n → ZMod p) = W
  --> W : XK n × KK n → ZMod p
  --> hW : ∑ i ∈ range 3, (diagonal fun z => 𝐕.x 5 z.1.1 ^ (2 - i)) *ᵥ 𝐕.Z i *ᵥ vY p n (fY p x (↑n) J b (arg m i)) = W
  --> ⊢ vY p n (VY p x (↑n) J b m) = 𝐕.up *ᵥ vX p n (fX p x (↑n) J b (arg m 3)) + (𝐕.Z 0)ᵀ *ᵥ W
  refine h.eqK h fun r1 k => k.elim fun _ l => h.eqX l fun _ l => ?_
  --> r1 : ℕ;  k : Many (10 ^ 14) 256 fun r2 => Many (10 ^ 14) 4096 (Pass p x r1 r2)
  --> l✝ : Many (10 ^ 14) 4096 (Pass p x r1 x✝¹);  l : Pass p x r1 x✝¹ x✝
  --> ⊢ fold1 r1 (vY p n (VY p x (↑n) J b m)) ⬝ᵥ chv ↑x✝ = fold1 r1 (… + (𝐕.Z 0)ᵀ *ᵥ W) ⬝ᵥ chv ↑x✝
  suffices e : vY p n (aux p x r1 n J b m) = fold1 r1 W by
    --> e : vY p n (aux p x r1 (↑n) J b m) = fold1 r1 W
    have := congr(($((pass (t l)).2) : ZMod p))
    --> this : ↑((∑ a ∈ range (chi ↑n), mm p ((∑ k ∈ range (nK ↑n), mm p (VY p x (↑n) J b m a k) (test.R1 p r1 k)) % p) (test.R3 p x✝ a)) % p) = ↑(((∑ a ∈ range (chi ↑n), mm p (fX p x (↑n) J b (arg m 3) a) (E1 p r1 x✝ (↑n) a)) % p + (∑ a ∈ range (chi ↑n), (∑ k ∈ range (nK ↑n), mm p (aux p x r1 (↑n) J b m a k) (Er p x✝ (↑n) 2 a k)) % p) % p) % p)
    rw [up_cast, ← e]; casts [] at this ⊢; exact this
  refine h.eqK k fun _ k => h.eqX k fun _ k => .trans (by casts []) (congr(($((pass (t k)).1) : ZMod p)).trans ?_)
  --> l✝ : Many (10 ^ 14) 4096 (Pass p x r1 x✝³);  l : Pass p x r1 x✝³ x✝²;  k : Pass p x r1 x✝¹ x✝
  --> ⊢ ↑((∑ o ∈ range 3, Prog.meet p x r1 x✝¹ x✝ (↑n) J b (arg m o) o) % p) = fold1 x✝¹ (fold1 r1 W) ⬝ᵥ chv ↑x✝
  simp [h.meet, ← hW, sum_range, Fin.sum_univ_three, fold1_add, cZ, raw_x]

theorem last {o} (ho : o < parts J) : (𝐕).Z (1 - o) *ᵥ 𝐘 (final J) =
    fun z => had (bar n) (fun t => had (bar n) (lastVec p n x J b o (enc z.1.1) · t) (enc z.1.2)) (enc z.2) := by
  refine h.eqK h fun r1 k => h.eqK k fun r2 k => h.eqX k fun r3 k => .symm <| .trans ?_ <|
    congr(($(pass ((k.ok hJ).1 o ho)) : ZMod p)).trans <| (h.meet ..).trans (by simp [cZ, show min (3 + o) (4 - (3 + o)) = 1 - o ∧ 2 - (3 + o) = 0 by omega])
  --> r1 : ℕ;  k✝¹ : Many (10 ^ 14) 256 fun r2 => Many (10 ^ 14) 4096 (Pass p x r1 r2);  r2 : ℕ
  --> k✝ : Many (10 ^ 14) 4096 (Pass p x r1 r2);  r3 : ℕ;  k : Pass p x r1 r2 r3
  --> ⊢ fold1 r2 (fold1 r1 …) ⬝ᵥ chv ↑r3 = ↑((∑ a ∈ range (chi ↑n), mm p (un p x r1 r2 (↑n) J b (o * 2) 0 a) (test.R3 p r3 a)) % p)
  have e := (had_comm (n := n) (ch (r2 : ZMod p))).two (had_comm (ch ↑r1))
  --> e : ∀ (T : ℕ → ℕ → ZMod p), ∑ s, had (bar ↑n) (ch ↑r2) (enc s) * ∑ t, had (bar ↑n) (ch ↑r1) (enc t) * T (enc s) (enc t) ^ 1 = ∑ s, ch (↑r2) (enc s) * ∑ t, ch (↑r1) (enc t) * had (bar ↑n) (fun t => had (bar ↑n) (fun x => T x t) (enc s)) (enc t) ^ 1
  simp only [had.eq_1 _ (ch _), pow_one] at e
  --> e : ∀ (T : ℕ → ℕ → ZMod p), ∑ x, (ch (↑r2) (bar (↑n) (enc x)) + svR (ZMod p) (sgn (enc x) (bar (↑n) (enc x))) * ch (↑r2) (enc x)) * ∑ x_1, (ch (↑r1) (bar (↑n) (enc x_1)) + svR (ZMod p) (sgn (enc x_1) (bar (↑n) (enc x_1))) * ch (↑r1) (enc x_1)) * T (enc x) (enc x_1) = ∑ x, ch (↑r2) (enc x) * ∑ x_1, ch (↑r1) (enc x_1) * had (bar ↑n) (fun t => had (bar ↑n) (fun x => T x t) (enc x)) (enc x_1)
  casts [un_cast, zU, zv, e]; /-> ⊢ ∑ i, (∑ i_1, (∑ i_2, had (bar ↑n) (fun t => had (bar ↑n) (fun x_1 => lastVec p n x J b o (enc i) x_1 t) (enc i_1)) (enc i_2) * ch (↑r1) (enc i_2)) * ch (↑r2) (enc i_1)) * ch (↑r3) (enc i) = ∑ x_1, (∑ x_2, ch (↑r2) (enc x_2) * ∑ x_3, ch (↑r1) (enc x_3) * had (bar ↑n) (fun t => had (bar ↑n) (fun x_4 => lastVec p n x J b o (enc x_1) x_4 t) (enc x_2)) (enc x_3)) * ch (↑r3) (enc x_1) -/ simp only [mul_comm]

variable {I : Type} [Fintype I] {P : Matrix (XX n) I (ZMod p) × Matrix (XK n) I (ZMod p)} {v : I → ZMod p} (hP : vX p n (pX p x n J b) = P.1 *ᵥ v ∧ vY p n (pY p x n J b) = P.2 *ᵥ v)
include hP

theorem form {e f} : (Form J e 0 f → 𝐗 f = ((𝐕).eval P e).1 *ᵥ v) ∧ (Form J e 1 f → 𝐘 f = ((𝐕).eval P e).2 *ᵥ v) := by
  let Q (e) := ∀ c t, (fits J e 0 c t → ∀ a, ∑ i ∈ range (len e), ↑(tX p x n J b (t + i) (enc a)) = (((𝐕).eval P e).1 *ᵥ v) a * xprod p n c (enc a)) ∧
    (fits J e 1 c t → ∀ a k, ∑ i ∈ range (len e), ↑(tY p x n J b (t + i) (enc a) (enc k)) =
      (((𝐕).eval P e).2 *ᵥ v) (a, k) * kprod p n c (ti n (enc a) (enc k)) (enc k) * xprod p n c (enc a))
  have out {e f} (q : Q e) : (Form J e 0 f → 𝐗 f = ((𝐕).eval P e).1 *ᵥ v) ∧ (Form J e 1 f → 𝐘 f = ((𝐕).eval P e).2 *ᵥ v) :=
    ⟨fun k => by ext; simp [vX, fX, k.1, (q _ _).1 k.2], fun k => by ext; /-> q : Q e;  k : Form J e 1 f;  x✝ : XK n  ⊢ vY p n (fY p x (↑n) J b f) x✝ = ((𝐕.eval P e).2 *ᵥ v) x✝ -/ simp [vY, fY, k.1, (q _ _).2 k.2]⟩
  have ty (t a k) : (tY p x n J b t a k : ZMod p) = (if tnode t = 0 then pY p x n J b a k else VY p x n J b (tnode t) a k : ℕ) *
      wK p n t (ti n a k) k * wX p n t a := by
    rw [tY]; generalize ite (tnode t = 0) _ _ = v; /-> hP : vX p n (pX p x (↑n) J b) = P.1 *ᵥ v✝ ∧ vY p n (pY p x (↑n) J b) = P.2 *ᵥ v✝;  out : ∀ {e : Ex} {f : ℕ}, Q e → (Form J e 0 f → vX p n (fX p x (↑n) J b f) = (𝐕.eval P e).1 *ᵥ v✝) ∧ (Form J e 1 f → vY p n (fY p x (↑n) J b f) = (𝐕.eval P e).2 *ᵥ v✝);  v : ℕ  ⊢ ↑(if v = 0 then 0 else mm p (mm p v (wK p (↑n) t (ti (↑n) a k) k)) (wX p (↑n) t a)) = ↑v * ↑(wK p (↑n) t (ti (↑n) a k) k) * ↑(wX p (↑n) t a) -/ cases v <;> simp
  refine out ?_
  --> ⊢ Q e
  induction e with intro c t
  --> c t : ℕ
  --> ⊢ (fits J Ex.zero 0 c t = true → ∀ (a : XX n), ∑ i ∈ range (len Ex.zero), ↑(tX p x (↑n) J b (t + i) (enc a)) = ((𝐕.eval P Ex.zero).1 *ᵥ v) a * ↑(xprod p (↑n) c (enc a))) ∧ (fits J Ex.zero 1 c t = true → ∀ (a : XX n) (k : KK n), ∑ i ∈ range (len Ex.zero), ↑(tY p x (↑n) J b (t + i) (enc a) (enc k)) = ((𝐕.eval P Ex.zero).2 *ᵥ v) (a, k) * ↑(kprod p (↑n) c (ti (↑n) (enc a) (enc k)) (enc k)) * ↑(xprod p (↑n) c (enc a)))
  | zero => simp [len, Raw.eval]
  --> c t : ℕ  ⊢ (long)
  | probe => simp +contextual [len, Raw.eval, fits, ← hP.1, ← hP.2, ty, tX, wX, wK, vX, vY]
  --> hJ : J < 3 ∧ b✝¹ < nB (↑n) J
  --> hP : vX p n (pX p x (↑n) J b✝¹) = P.1 *ᵥ v ∧ vY p n (pY p x (↑n) J b✝¹) = P.2 *ᵥ v
  --> out : ∀ {e : Ex} {f : ℕ}, Q e → (Form J e 0 f → vX p n (fX p x (↑n) J b✝¹ f) = (𝐕.eval P e).1 *ᵥ v) ∧ (Form J e 1 f → vY p n (fY p x (↑n) J b✝¹ f) = (𝐕.eval P e).2 *ᵥ v)
  --> ty : ∀ (t a k : ℕ), ↑(tY p x (↑n) J b✝¹ t a k) = ↑(if tnode t = 0 then pY p x (↑n) J b✝¹ a k else VY p x (↑n) J b✝¹ (tnode t) a k) * ↑(wK p (↑n) t (ti (↑n) a k) k) * ↑(wX p (↑n) t a)
  --> a : Q e;  b : Q b✝;  c t : ℕ  ⊢ (long)
  | add e _ a b => simp +contextual [len, Raw.eval, fits, sum_range_add, ← add_assoc, add_mulVec, add_mul, a c t, b c (t + len e)]
  | wt w _ a =>
    --> w : ℕ;  a : Q a✝;  c t : ℕ  ⊢ (long)
    simp +contextual [len, Raw.eval, fits, a (c * 32 + w) t, prod_step, -mulVec_mulVec, ← mulVec_mulVec, mulVec_diagonal, raw_x, raw_y]
    constructor <;> intros <;> ring
  | node _ _ _ _ a b d e =>
    --> hJ : J < 3 ∧ b✝¹ < nB (↑n) J
    --> hP : vX p n (pX p x (↑n) J b✝¹) = P.1 *ᵥ v ∧ vY p n (pY p x (↑n) J b✝¹) = P.2 *ᵥ v
    --> out : ∀ {e : Ex} {f : ℕ}, Q e → (Form J e 0 f → vX p n (fX p x (↑n) J b✝¹ f) = (𝐕.eval P e).1 *ᵥ v) ∧ (Form J e 1 f → vY p n (fY p x (↑n) J b✝¹ f) = (𝐕.eval P e).2 *ᵥ v)
    --> ty : ∀ (t a k : ℕ), ↑(tY p x (↑n) J b✝¹ t a k) = ↑(if tnode t = 0 then pY p x (↑n) J b✝¹ a k else VY p x (↑n) J b✝¹ (tnode t) a k) * ↑(wK p (↑n) t (ti (↑n) a k) k) * ↑(wX p (↑n) t a)
    --> a : Q a✝;  b : Q b✝;  d : Q c✝;  e : Q d✝;  c t : ℕ  ⊢ (long)
    simp only [fits, decide_eq_true_eq]
    constructor <;> intro ⟨k, hm, hk, ha, hb, hd, he⟩ i
    --> k : tnode t ≠ 0 ∧ tcode t = c;  hm : tnode t < 147;  hk : kind (tnode t) = J * 8 + 1 + 0
    --> ha : arg (tnode t) 3 % 16 = len a✝ ∧ fits J a✝ (1 - 0) 0 (arg (tnode t) 3 / 16) = true
    --> hb : arg (tnode t) 0 % 16 = len b✝ ∧ fits J b✝ 1 0 (arg (tnode t) 0 / 16) = true
    --> hd : arg (tnode t) 1 % 16 = len c✝ ∧ fits J c✝ 1 0 (arg (tnode t) 1 / 16) = true
    --> he : arg (tnode t) 2 % 16 = len d✝ ∧ fits J d✝ 1 0 (arg (tnode t) 2 / 16) = true;  i : XX n
    --> ⊢ ∑ i_1 ∈ range (len (a✝.node b✝ c✝ d✝)), ↑(tX p x (↑n) J b✝¹ (t + i_1) (enc i)) = ((𝐕.eval P (a✝.node b✝ c✝ d✝)).1 *ᵥ v) i * ↑(xprod p (↑n) c (enc i))
    · simp [len, tX, wX, k, Raw.eval, show (VX .. : ZMod p) = _ from congrFun (h.down hJ hm hk) i, (out a).2 ha]
    --> k : tnode t ≠ 0 ∧ tcode t = c;  hm : tnode t < 147;  hk : kind (tnode t) = J * 8 + 1 + 1
    --> ha : arg (tnode t) 3 % 16 = len a✝ ∧ fits J a✝ (1 - 1) 0 (arg (tnode t) 3 / 16) = true
    --> hb : arg (tnode t) 0 % 16 = len b✝ ∧ fits J b✝ 1 0 (arg (tnode t) 0 / 16) = true
    --> hd : arg (tnode t) 1 % 16 = len c✝ ∧ fits J c✝ 1 0 (arg (tnode t) 1 / 16) = true
    --> he : arg (tnode t) 2 % 16 = len d✝ ∧ fits J d✝ 1 0 (arg (tnode t) 2 / 16) = true;  i : XX n
    --> ⊢ ∀ (k : KK n), ∑ i_1 ∈ range (len (a✝.node b✝ c✝ d✝)), ↑(tY p x (↑n) J b✝¹ (t + i_1) (enc i) (enc k)) = ((𝐕.eval P (a✝.node b✝ c✝ d✝)).2 *ᵥ v) (i, k) * ↑(kprod p (↑n) c (ti (↑n) (enc i) (enc k)) (enc k)) * ↑(xprod p (↑n) c (enc i))
    · intro j
      --> j : KK n
      --> ⊢ ∑ i_1 ∈ range (len (a✝.node b✝ c✝ d✝)), ↑(tY p x (↑n) J b✝¹ (t + i_1) (enc i) (enc j)) = … (i, j) * ↑(kprod p (↑n) c (ti (↑n) (enc i) (enc j)) (enc j)) * ↑(xprod p (↑n) c (enc i))
      simp [len, ty, wX, wK, k, Raw.eval, show (VY .. : ZMod p) = _ from congrFun (h.up hJ hm hk) (i, j), sum_range_succ, (out a).1 ha,
        (out b).2 hb, (out d).2 hd, (out e).2 he, add_mulVec, add_assoc]

theorem inner {c} (r : Record m c) (e : c.job = J) {u} (hu : c.cov ≠ 9 → u = v) (hv : c.cov = 9 → P.1 *ᵥ u = vX p n (pw p x n J b · 3)) :
    inner p x r1 r2 n J b m c.kind = u ⬝ᵥ (𝐕).gram P c *ᵥ v := by
  obtain ⟨r, ha, hb, hc, -, l⟩ := r
  --> r : kind m / 8 = c.job ∧ kind m % 8 = c.kind ∧ arg m 2 = c.cov
  --> ha : Form c.job c.a (min c.kind 1) (arg m 0);  hb : Form c.job c.b (min c.kind 1) (arg m 1)
  --> hc : 2 ≤ c.kind → final c.job = arg m 0 ∧ c.kind / 4 < parts c.job ∧ c.kind < 5
  --> l : c.cov = 9 → c.kind = 0 ∧ c.a = Ex.probe
  --> height✝ : height c.a + height c.b ≤ 9700 ∧ (2 ≤ c.kind → height c.a ≤ 4200)
  have dg {Y : Type} [Fintype Y] (A B : Matrix Y I (ZMod p)) : u ⬝ᵥ (Aᵀ * B) *ᵥ v = A *ᵥ u ⬝ᵥ B *ᵥ v := by rw [← mulVec_mulVec, dotProduct_mulVec, vecMul_transpose]
  simp only [Prog.inner, Raw.gram, Raw.last, r, e, apply_ite (u ⬝ᵥ · *ᵥ v), dg] at ha hb hc ⊢
  --> ha : Form J c.a (min c.kind 1) (arg m 0);  hb : Form J c.b (min c.kind 1) (arg m 1)
  --> hc : 2 ≤ c.kind → final J = arg m 0 ∧ c.kind / 4 < parts J ∧ c.kind < 5  ⊢ (long)
  by_cases h9 : c.cov = 9
  --> h9 : c.cov = 9  ⊢ (long)
  · simp [l h9, Raw.eval, hv h9, h9] at hb ⊢; /-> hb : Form J c.b 0 (arg m 1)  ⊢ ∑ x_1 ∈ range (chi ↑n), ↑(pw p x (↑n) J b x_1 3) * ↑(fX p x (↑n) J b (arg m 1) x_1) = (vX p n fun x_1 => pw p x (↑n) J b x_1 3) ⬝ᵥ (𝐕.eval P c.b).1 *ᵥ v -/ casts [← (h.form hJ hP).1 hb]
  --> h9 : ¬c.cov = 9  ⊢ (long)
  rw [hu h9]
  by_cases h2 : 2 ≤ c.kind; swap
  --> h2 : ¬2 ≤ c.kind  ⊢ (long)
  · interval_cases c.kind
    --> r : kind m / 8 = c.job ∧ kind m % 8 = 0 ∧ arg m 2 = c.cov;  l : c.cov = 9 → 0 = 0 ∧ c.a = Ex.probe
    --> height✝ : height c.a + height c.b ≤ 9700 ∧ (2 ≤ 0 → height c.a ≤ 4200)
    --> ha : Form J c.a (min 0 1) (arg m 0);  hb : Form J c.b (min 0 1) (arg m 1)
    --> hc : 2 ≤ 0 → final J = arg m 0 ∧ 0 / 4 < parts J ∧ 0 < 5;  h2 : ¬2 ≤ 0  ⊢ (long)
    · casts [← (h.form hJ hP).1 ha, ← (h.form hJ hP).1 hb, h9]
    --> r : kind m / 8 = c.job ∧ kind m % 8 = 1 ∧ arg m 2 = c.cov;  l : c.cov = 9 → 1 = 0 ∧ c.a = Ex.probe
    --> height✝ : height c.a + height c.b ≤ 9700 ∧ (2 ≤ 1 → height c.a ≤ 4200)
    --> ha : Form J c.a (min 1 1) (arg m 0);  hb : Form J c.b (min 1 1) (arg m 1)
    --> hc : 2 ≤ 1 → final J = arg m 0 ∧ 1 / 4 < parts J ∧ 1 < 5;  h2 : ¬2 ≤ 1  ⊢ (long)
    · casts [← (h.form hJ hP).2 ha, ← (h.form hJ hP).2 hb]
  --> h2 : 2 ≤ c.kind  ⊢ (long)
  obtain ⟨e, ho, _⟩ := hc h2
  --> e : final J = arg m 0;  ho : c.kind / 4 < parts J;  right✝ : c.kind < 5  ⊢ (long)
  have d (w) := sum_had (n := n) (Kz n w 0 · : _ → ZMod p) (by simp +contextual [Kz, min_comm])
  --> d : ∀ (w : ℕ), Dual n 2 (fun x => ↑(Kz (↑n) w 0 x)) fun k => ↑(mult (↑n) k) * ↑(Kz (↑n) w 0 k)
  --> ⊢ (long)
  have k := (d (if c.kind = 3 then 23 else 0)).two (d ((c.kind / 4 * 2 + 1) * 8))
  --> k : ∀ (T : ℕ → ℕ → ZMod p), ∑ s, ↑(mult (↑n) (enc s)) * ↑(Kz (↑n) (if c.kind = 3 then 23 else 0) 0 (enc s)) * ∑ t, ↑(mult (↑n) (enc t)) * ↑(Kz (↑n) ((c.kind / 4 * 2 + 1) * 8) 0 (enc t)) * T (enc s) (enc t) ^ 2 = ∑ s, ↑(Kz (↑n) (if c.kind = 3 then 23 else 0) 0 (enc s)) * ∑ t, ↑(Kz (↑n) ((c.kind / 4 * 2 + 1) * 8) 0 (enc t)) * had (bar ↑n) (fun t => had (bar ↑n) (fun x => T x t) (enc s)) (enc t) ^ 2
  --> ⊢ (long)
  simp only [← mulVec_mulVec, ← (h.form hJ hP).2 (min_eq_right (one_le_two.trans h2) ▸ ha), ← e, h.last hJ ho]
  interval_cases c.kind <;> simp at k <;> casts [un_cast, zU, zv, k, sumZ, mulVec_diagonal] <;> simp [Raw.wz, sq, sum_mul, mul_sum, raw_x, raw_y, xR, Kz] <;>
    (sums 0 0 0; ring)

omit hP in
theorem share {c} (r : Record m c) : claim p x r1 r2 n J b m = if c.job = J then share (x : ZMod p) n b c else 0 := by
  by_cases e : c.job = J; swap
  --> e : ¬c.job = J
  · simp [claim, r.1, e]
  --> e : c.job = J
  have l (k : c.cov = 9) : J = 1 := by have := r.job.2; /-> this : if c.job = 1 then 5 < c.cov ∧ c.cov < 10 else c.cov ≤ 2 - c.job -/ split at this <;> omega
  by_cases k : J = 0 <;> simp only [claim, Prog.share, r.1, e, ne_eq, not_true, if_true, if_false, mm_cast]
  --> k : J = 0  ⊢ (long)
  · have (v : Fin (cols n) → ZMod p) : probe (fun s => counts n c.cov (enc s) * v s) (nB n J) b = (counts n c.cov b : ZMod p) • probe v (nB n J) b := by
      ext; simp [probe, k]; /-> x✝ : Fin (cols ↑n)  ⊢ (if enc x✝ % nB (↑n) 0 = b then ↑(counts (↑n) c.cov (enc x✝)) * v x✝ else 0) = if enc x✝ % nB (↑n) 0 = b then ↑(counts (↑n) c.cov b) * v x✝ else 0 -/ exact if_ctx_congr .rfl (by rintro rfl; simp [counts, nB]) fun _ => rfl
    simp only [if_pos k, this, smul_dotProduct, smul_eq_mul, one_mul]; congr 1
    --> ⊢ ↑(Prog.inner p x r1 r2 (↑n) J b m c.kind) = probe (fun s => ch (↑x) (enc s / nB (↑n) 0 + 1)) (nB (↑n) J) b ⬝ᵥ 𝐕.gram (0, slots (ZMod p) n) c *ᵥ probe (fun s => ch (↑x) (enc s / nB (↑n) 0 + 1)) (nB (↑n) J) b
    refine h.inner hJ ⟨?_, ?_⟩ r e (fun _ => rfl) (by omega) <;> ext <;> simp [vX, vY, pX, pY, k]
    --> x✝ : XK n
    --> ⊢ (if ti (↑n) (enc x✝.1) (enc x✝.2) = 0 then ↑(pb p x (↑n) 0 b (mate (↑n) (slot (↑n) (enc x✝.1) (enc x✝.2)))) + svR (ZMod p) (sgn (slot (↑n) (enc x✝.1) (enc x✝.2)) (mate (↑n) (slot (↑n) (enc x✝.1) (enc x✝.2)))) * ↑(pb p x (↑n) 0 b (slot (↑n) (enc x✝.1) (enc x✝.2))) else 0) = (slots (ZMod p) n *ᵥ probe … (nB (↑n) 0) b) x✝
    exact .trans (by simp [spread, had, pb, pc]) (congrFun (slots_mulVec fun s => if s % nB n 0 = b then ch (x : ZMod p) (s / nB n 0 + 1) else 0) _).symm
  --> k : ¬J = 0  ⊢ (long)
  simp only [if_neg k]; congr 1
  --> ⊢ ↑(test.Cx p x (if c.cov = 6 then nN ↑n else if c.cov = 8 then 2 * nN ↑n else 0)) = ch (↑x) (beat c.cov * nN ↑n)
  · simp [beat]
  --> ⊢ ↑(Prog.inner p x r1 r2 (↑n) J b m c.kind) = probe (wave (↑x) J c.cov) (nB (↑n) J) b ⬝ᵥ 𝐕.gram (1, 0) c *ᵥ probe (wave (↑x) J 0) (nB (↑n) J) b
  refine h.inner hJ ⟨?_, ?_⟩ r e (fun j => by ext; simp [probe, wave, amp, j]) fun j => ?_ <;> ext a <;> simp [vX, vY, pX, pY, k, probe, nB, blocks, pw, pb, pc]
  --> a : XX n
  --> ⊢ (if J = 1 then if enc a % 4 = b then ∑ x_1 ∈ range 3, bigR (ZMod p) (↑n) (26 + x_1) (enc a) 7 * ch (↑x) (if x_1 % 3 = 0 then enc a / 4 + 1 else if x_1 % 3 = 1 then nN ↑n - (enc a / 4 + 1) else nN ↑n + (enc a / 4 + 1)) else 0 else if enc a % 4 = b then ch (↑x) (enc a / 4 + 1) else 0) = if enc a % 4 = b then wave (↑x) J 0 a else 0
  · split_ifs with j <;> simp [wave, amp, sum_range_succ, freq, j]
  --> j : c.cov = 9;  a : XX n
  --> ⊢ (if enc a % 4 = b then wave (↑x) J c.cov a else 0) = if enc a % 4 = b then bigR (ZMod p) (↑n) 29 (enc a) 7 * ch (↑x) (enc a / 4 + 1) else 0
  · simp [wave, amp, freq, j, l j]

omit hP in
theorem block (k : Pass p x r1 r2 r3) : block p x r1 r2 r3 n J b =
    ∑ q : Fin 26, cq p r3 n q * ∑ t ∈ range 7, if (claimAt q t).job = J then Prog.share (x : ZMod p) n b (claimAt q t) else 0 := by
  rw [Prog.block, if_pos (by simpa using k.ok hJ), sum_26 fun q => mm p (cq p r3 n q) (∑ t ∈ range 7, claim p x r1 r2 n J b (147 + q * 7 + t))]
  --> ⊢ ↑((∑ q, mm p (cq p r3 ↑n ↑q) (∑ t ∈ range 7, claim p x r1 r2 (↑n) J b (147 + ↑q * 7 + t))) % p) = …
  push_cast [mm_cast, ZMod.natCast_mod]; congr! 2 with q
  --> q : Fin 26;  a✝ : q ∈ univ  ⊢ ∑ x_1 ∈ range 7, ↑(claim p x r1 r2 (↑n) J b (147 + ↑q * 7 + x_1)) = …
  exact sum_congr rfl fun t ht => h.share hJ (records q q.2 t (mem_range.1 ht))

end

theorem poly (m : Fin 32) : poly (x : ZMod p) m = bigR (ZMod p) 3 0 m 64 + ∑ i ∈ range 66000, coef p m i * ch (x : ZMod p) (i + 1) := by
  revert m; refine funext_iff.1 <| h.elim fun r1 k => k.elim fun r2 k => (h.any Pass.good).freivalds k (by simp) fun r3 k => ?_
  --> r1 : ℕ;  k✝¹ : Many (10 ^ 14) 256 fun r2 => Many (10 ^ 14) 4096 (Pass p x r1 r2);  r2 : ℕ
  --> k✝ : Many (10 ^ 14) 4096 (Pass p x r1 r2);  r3 : ℕ;  k : Pass p x r1 r2 r3
  --> ⊢ (fun m => Prog.poly ↑x ↑m) ⬝ᵥ chv ↑r3 = (fun m => …) ⬝ᵥ chv ↑r3
  refine .trans (.symm ?_) (congr(($((pass k).2.2) : ZMod p)).trans (by generalize 66000 = N; /-> N : ℕ  ⊢ ↑((∑ m ∈ range 32, mm p (bigm p 3 0 m 64 + (∑ i ∈ range N, mm p (coef p m i) (test.Cx p x (i + 1))) % p) (test.R3 p r3 m)) % p) = (fun m => bigR (ZMod p) 3 0 (↑m) 64 + ∑ i ∈ range N, ↑(coef p (↑m) i) * ch (↑x) (i + 1)) ⬝ᵥ chv ↑r3 -/ casts [sum_range, enc_fin]))
  --> ⊢ ↑(total p x r1 r2 r3 % p) = (fun m => Prog.poly ↑x ↑m) ⬝ᵥ chv ↑r3
  have lt (n : Fin 3) (q) : pid n q < 32 := by unfold pid; /-> ⊢ (if q < 14 ∨ 24 < q then 0 else if 22 < q then ↑n * 2 + q - 22 else (if q = 17 then 8 else 7) + group (↑n) q % 12 * 2) < 32 -/ split_ifs <;> omega
  simp only [dotProduct, Prog.poly, sum_mul, total, ZMod.natCast_mod, sum_range (n := 3), Nat.cast_sum]
  --> ⊢ ∑ x_1, ↑(net p x r1 r2 r3 ↑x_1) = ∑ i, ∑ x_1, ∑ i_1, (if pid ↑x_1 ↑i_1 = ↑i then bigR (ZMod p) (↑x_1) 0 (↑i_1) 64 * ∑ t ∈ range 7, ∑ b ∈ range (nB (↑x_1) (claimAt (↑i_1) t).job), Prog.share (↑x) x_1 b (claimAt (↑i_1) t) else 0) * chv (↑r3) i
  symm; sums 1; rename_i n _
  --> n : Fin 3;  x✝ : n ∈ univ
  --> ⊢ ∑ x_1, ∑ i, (if pid ↑n ↑i = ↑x_1 then bigR (ZMod p) (↑n) 0 (↑i) 64 * ∑ t ∈ range 7, ∑ b ∈ range (nB (↑n) (claimAt (↑i) t).job), Prog.share (↑x) n b (claimAt (↑i) t) else 0) * chv (↑r3) x_1 = ↑(net p x r1 r2 r3 ↑n)
  push_cast [net_eq]
  --> ⊢ … = ∑ x_1 ∈ range 3, ∑ x_2 ∈ range (nB (↑n) x_1), ↑(Prog.block p x r1 r2 r3 (↑n) x_1 x_2)
  rw [sum_congr rfl fun J hJ => sum_congr rfl fun b hb => h.block ⟨mem_range.1 hJ, mem_range.1 hb⟩ k, sum_comm]; symm; sums 2; rename_i q _
  --> q : Fin 26;  x✝ : q ∈ univ
  --> ⊢ (∑ x_1 ∈ range 3, ∑ x_2 ∈ range (nB (↑n) x_1), ↑(cq p r3 ↑n ↑q) * ∑ t ∈ range 7, if (claimAt (↑q) t).job = x_1 then Prog.share (↑x) n x_2 (claimAt (↑q) t) else 0) = ∑ x_1, (if pid ↑n ↑q = ↑x_1 then bigR (ZMod p) (↑n) 0 (↑q) 64 * ∑ t ∈ range 7, ∑ b ∈ range (nB (↑n) (claimAt (↑q) t).job), Prog.share (↑x) n b (claimAt (↑q) t) else 0) * chv (↑r3) x_1
  rw [Fintype.sum_eq_single ⟨_, lt n q⟩ (by simp +contextual [Fin.ext_iff, eq_comm]), if_pos rfl]
  --> ⊢ … = (bigR (ZMod p) (↑n) 0 (↑q) 64 * …) * chv ↑r3 ⟨pid ↑n ↑q, ⋯⟩
  simp only [mul_sum, sum_mul]; sums 2; rename_i t ht
  --> t : ℕ;  ht : t ∈ range 7
  --> ⊢ (∑ x_1 ∈ range 3, ∑ x_2 ∈ range (nB (↑n) x_1), ↑(cq p r3 ↑n ↑q) * …) = ∑ i ∈ …, bigR (ZMod p) (↑n) 0 (↑q) 64 * Prog.share (↑x) n i (claimAt (↑q) t) * chv ↑r3 ⟨pid ↑n ↑q, ⋯⟩
  simp [(records q q.2 t (mem_range.1 ht)).job.1, cq, chv, enc_fin, mul_right_comm]

end Rich

theorem sound (m : Fin 32) : folded ℝ m = big 3 0 m 64 := by
  have h := many_of_law (R := 10 ^ 14) (by simp) ![29200, 66001, 256, 256, 4096]
    (fun v => back (pick (v 0)) = v 0 / 100 ∧ test (pick (v 0)) (v 1) (v 2) (v 3) (v 4) = 1) F.1.2.2.2.2.2.2.1 (by simp [Passes]) (by decide)
  --> h : ManyAll (10 ^ 14) ![29200, 66001, 256, 256, 4096] fun v => back (pick (v 0)) = v 0 / 100 ∧ test (pick (v 0)) (v 1) (v 2) (v 3) (v 4) = 1
  rw [glue.2.1] at h; rw [← big_eq]
  --> h : ManyAll (10 ^ 14) ![29200, 66001, 256, 256, 4096] fun v => back (pick (v 0)) = v 0 / 100 ∧ test' (pick (v 0)) (v 1) (v 2) (v 3) (v 4) = 1
  --> ⊢ folded ℝ ↑m = bigR ℝ 3 0 (↑m) 64
  refine (ht_folded m).eq ((ht_big 64).mono (by simp)) (pick := pick) (back := back) h fun r h => ?_
  --> r : ℕ
  --> h : ManyAll (10 ^ 14) (Fin.tail ![29200, 66001, 256, 256, 4096]) fun v => (fun v => …) (Fin.cons r v)
  --> ⊢ back (pick r) = r / 100 ∧ Good (10 ^ 14) (pick r) ∧ folded (ZMod (pick r)) ↑m = bigR (ZMod (pick r)) 3 0 (↑m) 64
  have k : Many _ _ (Rich (pick r)) := Many.mono h fun _ h => Many.mono h fun _ h => Many.mono h fun _ h => Many.mono h fun _ h => h.2
  --> k : Many (10 ^ 14) (Fin.tail ![29200, 66001, 256, 256, 4096] 0) (Rich (pick r))
  have g := k.elim fun _ h => h.any Pass.good
  --> g : Good (10 ^ 14) (pick r)
  have := NeZero.mk g.1.ne_zero
  --> this : NeZero (pick r)
  exact ⟨Many.elim h fun _ h => Many.elim h fun _ h => Many.elim h fun _ h => Many.elim h fun _ h => h.1, g,
    g.const k (const_poly m) ⟨_, fun _ => rfl⟩ fun _ h => h.poly m⟩

end Numerics.Prog
end
end

section -- P.Fixed
/-! Numbers in fixed point with an offset, and their inner products by Winograd's formula. -/

tidy
noncomputable section
namespace Numerics.Prog
open Finset

def val (z : ℕ) : ℝ := (z - 805306368) / 1073741824
abbrev Fine (z) := sqz z < 1152921504606846976
def Narrow (X : ℕ → ℕ) := ∀ e, X e < 2147483648

theorem clamp_lt (x) : clamp x < 2147483648 := by unfold clamp; /-> ⊢ min x 2147483647 < 2147483648 -/ omega
theorem rnd_lt (x) : rnd x < 2147483648 := clamp_lt _
@[simp] theorem val_zero : val 805306368 = 0 := by simp [val]
theorem Fine.out {z} (h : Fine z) : 0 < z ∧ z < 2147483647 := by_contra fun k => h.ne (if_neg k)
theorem Fine.eq {x} (h : Fine (clamp x)) : clamp x = x := by have := h.out; unfold clamp at *; /-> h : Fine (min x 2147483647);  this : 0 < min x 2147483647 ∧ min x 2147483647 < 2147483647  ⊢ min x 2147483647 = x -/ omega

theorem Fine.rnd {x} {y e : ℝ} (h : Fine (rnd x)) (k : |dval x - y| ≤ e) : |val (rnd x) - y| ≤ 4.66e-10 + e := by
  have := h.out
  --> this : 0 < Numerics.rnd x ∧ Numerics.rnd x < 2147483647
  have : Numerics.rnd x * 1024 + 4502774993649152 ≤ x ∧ x ≤ Numerics.rnd x * 1024 + 4502774993650176 := by unfold Numerics.rnd clamp at *; /-> h : Fine (min ((x - 4502774993649152) / 1024) 2147483647);  this : 0 < min ((x - 4502774993649152) / 1024) 2147483647 ∧ min ((x - 4502774993649152) / 1024) 2147483647 < 2147483647  ⊢ min ((x - 4502774993649152) / 1024) 2147483647 * 1024 + 4502774993649152 ≤ x ∧ x ≤ min ((x - 4502774993649152) / 1024) 2147483647 * 1024 + 4502774993650176 -/ omega
  rify at this; rw [abs_le, val, dval] at *; /-> k : -e ≤ (↑x - 4503599627370496) / 1099511627776 - y ∧ (↑x - 4503599627370496) / 1099511627776 - y ≤ e;  this : ↑(Numerics.rnd x) * 1024 + 4502774993649152 ≤ ↑x ∧ ↑x ≤ ↑(Numerics.rnd x) * 1024 + 4502774993650176  ⊢ -(466e-12 + e) ≤ (↑(Numerics.rnd x) - 805306368) / 1073741824 - y ∧ (↑(Numerics.rnd x) - 805306368) / 1073741824 - y ≤ 466e-12 + e -/ constructor <;> linarith

theorem Fine.fixed {z sh} {u : ℝ} (h : Fine (fixed z sh)) (k : |u * sh * 1048576 - 1| ≤ 1 / 8589934592) : |val (fixed z sh) - u * sv z| ≤ 6.2e-10 := by
  have s : 0 < sh := Nat.pos_of_ne_zero fun e => by norm_num [e] at k
  have a := Nat.div_mul_le_self (mag z * 2048 + sh) (2 * sh); have b := Nat.lt_div_mul_add (a := mag z * 2048 + sh) (b := 2 * sh) (by omega)
  --> a : (mag z * 2048 + sh) / (2 * sh) * (2 * sh) ≤ mag z * 2048 + sh
  --> b : mag z * 2048 + sh < (mag z * 2048 + sh) / (2 * sh) * (2 * sh) + 2 * sh
  have o := h.out
  --> o : 0 < Numerics.fixed z sh ∧ Numerics.fixed z sh < 2147483647
  rw [Numerics.fixed] at *; rw [h.eq] at o ⊢; clear h
  --> o : (0 < if z % 2 = 0 then 805306368 + (mag z * 2048 + sh) / (2 * sh) else 805306368 - (mag z * 2048 + sh) / (2 * sh)) ∧ (if z % 2 = 0 then 805306368 + (mag z * 2048 + sh) / (2 * sh) else 805306368 - (mag z * 2048 + sh) / (2 * sh)) < 2147483647
  --> ⊢ |val (if z % 2 = 0 then 805306368 + (mag z * 2048 + sh) / (2 * sh) else 805306368 - (mag z * 2048 + sh) / (2 * sh)) - u * sv z| ≤ 62e-11
  generalize (mag z * 2048 + sh) / (2 * sh) = q at *
  --> q : ℕ;  a : q * (2 * sh) ≤ mag z * 2048 + sh;  b : mag z * 2048 + sh < q * (2 * sh) + 2 * sh
  --> o : (0 < if z % 2 = 0 then 805306368 + q else 805306368 - q) ∧ (if z % 2 = 0 then 805306368 + q else 805306368 - q) < 2147483647
  --> ⊢ |val (if z % 2 = 0 then 805306368 + q else 805306368 - q) - u * sv z| ≤ 62e-11
  have c : q ≤ 1342177280 := by split at o <;> omega
  rify at a b c s
  --> a : ↑q * (2 * ↑sh) ≤ ↑(mag z) * 2048 + ↑sh;  b : ↑(mag z) * 2048 + ↑sh < ↑q * (2 * ↑sh) + 2 * ↑sh
  --> c : ↑q ≤ 1342177280;  s : 0 < ↑sh
  obtain ⟨x, e⟩ : ∃ x : ℝ, mag z = sh * x := ⟨_, (mul_div_cancel₀ _ s.ne').symm⟩
  replace a : q ≤ x * 1024 + 0.5 := le_of_mul_le_mul_left (by linarith) s
  replace b : x * 1024 ≤ q + 0.5 := le_of_mul_le_mul_left (by linarith) s
  have := abs_le.1 ((abs_mul _ x).trans_le (mul_le_mul (d := 1310721) k (abs_le.2 ⟨by linarith [q.cast_nonneg (α := ℝ)], by linarith⟩) (abs_nonneg _) (by simp)))
  --> this : -(1 / 8589934592 * 1310721) ≤ (u * ↑sh * 1048576 - 1) * x ∧ (u * ↑sh * 1048576 - 1) * x ≤ 1 / 8589934592 * 1310721
  unfold sv; split_ifs at o ⊢; all_goals rw [val, abs_le, e]
  on_goal 2 => rw [Nat.cast_sub (by omega)]
  --> h✝ : z % 2 = 0;  o : 0 < 805306368 + q ∧ 805306368 + q < 2147483647
  --> ⊢ -62e-11 ≤ (↑(805306368 + q) - 805306368) / 1073741824 - u * (↑sh * x) ∧ (↑(805306368 + q) - 805306368) / 1073741824 - u * (↑sh * x) ≤ 62e-11
  all_goals push_cast; constructor <;> linarith

theorem val_sq {z} (h : Fine z) : val z ^ 2 ≤ sqz z / 281474976710656 := by
  rw [sqz, if_pos h.out]; generalize e : z - 805306368 + (805306368 - z) = d
  --> d : ℕ;  e : z - 805306368 + (805306368 - z) = d  ⊢ val z ^ 2 ≤ ↑(d * d / 4096 + 1) / 281474976710656
  have k : d * d ≤ (d * d / 4096 + 1) * 4096 := by omega
  replace e : z = 805306368 + d ∨ z + d = 805306368 := by omega
  generalize d * d / 4096 + 1 = q at k
  --> q : ℕ;  k : d * d ≤ q * 4096  ⊢ val z ^ 2 ≤ ↑q / 281474976710656
  rify at e k; rw [← eq_sub_iff_add_eq] at e
  --> e : ↑z = 805306368 + ↑d ∨ ↑z = 805306368 - ↑d;  k : ↑d * ↑d ≤ ↑q * 4096
  rcases e with e | e <;> rw [val, e] <;> linarith

def squares (X : ℕ → ℕ) (i m) := ∑ g ∈ range m, sqz (X (i + g))

theorem fine_of {X i m g} (h : squares X i m < 1152921504606846976) (k : g < m) : Fine (X (i + g)) :=
  (single_le_sum (f := fun g => sqz (X (i + g))) (by simp) (mem_range.2 k)).trans_lt h

theorem le_squares {X i m} (h : squares X i m < 1152921504606846976) : ∑ g ∈ range m, val (X (i + g)) ^ 2 ≤ squares X i m / 281474976710656 := by
  rw [squares, Nat.cast_sum, sum_div]; /-> ⊢ ∑ g ∈ range m, val (X (i + g)) ^ 2 ≤ ∑ i_1 ∈ range m, ↑(sqz (X (i + i_1))) / 281474976710656 -/ exact sum_le_sum fun g k => val_sq (fine_of h (mem_range.1 k))

variable (X Y : ℕ → ℕ)

def cross (i j g : ℕ) := (X (i + 2 * g) + Y (j + 2 * g + 1)) * (X (i + 2 * g + 1) + Y (j + 2 * g)) / 4096
def wino (i j m : ℕ) := ∑ g ∈ range (m / 2), cross X Y i j g + if m % 2 = 0 then 0 else (X (i + m / 2 * 2) + Y (j + m / 2 * 2)) ^ 2 / 8192
def dot (i j m : ℕ) := ∑ g ∈ range m, val (X (i + g)) * val (Y (j + g))

theorem wino_near (i j m : ℕ) : |wino X Y i j m + m * 316659348799488 - wino X zero i 0 m - wino Y zero j 0 m - 2 ^ 48 * dot X Y i j m| ≤ (m + 1 : ℝ) := by
  have f (x d : ℕ) : ∃ e : ℝ, (0 ≤ e ∧ e < 1) ∧ (x / d : ℕ) = x / d - e :=
    ⟨_, ⟨sub_nonneg.2 Nat.cast_div_le, by rw [← Nat.floor_div_eq_div (K := ℝ)]; exact Nat.self_sub_floor_lt_one _⟩, (sub_sub_cancel ..).symm⟩
  choose e b f using f
  --> e : ℕ → ℕ → ℝ;  b : ∀ (x d : ℕ), 0 ≤ e x d ∧ e x d < 1;  f : ∀ (x d : ℕ), ↑(x / d) = ↑x / ↑d - e x d
  have l {x y z d t} (h : t = e y d + e z d - e x d) : |t| ≤ 2 := by rw [abs_le]; /-> ⊢ -2 ≤ t ∧ t ≤ 2 -/ constructor <;> linarith [b x d, b y d, b z d]
  have k (m : ℕ) : |∑ g ∈ range m, ((cross X Y i j g : ℝ) - cross X zero i 0 g - cross Y zero j 0 g) + m * 633318697598976 - 2 ^ 48 * dot X Y i j (2 * m)| ≤ (2 * m : ℝ) := by
    induction m with
    --> ⊢ |∑ g ∈ range 0, … + ↑0 * 633318697598976 - 2 ^ 48 * dot X Y i j (2 * 0)| ≤ 2 * ↑0
    | zero => simp [dot]
    | succ m ih =>
      --> ih : |∑ g ∈ range m, (↑(cross X Y i j g) - ↑(cross X zero i 0 g) - ↑(cross Y zero j 0 g)) + ↑m * 633318697598976 - 2 ^ 48 * dot X Y i j (2 * m)| ≤ 2 * ↑m
      --> ⊢ |∑ g ∈ range (m + 1), … + ↑(m + 1) * 633318697598976 - 2 ^ 48 * dot X Y i j (2 * (m + 1))| ≤ 2 * ↑(m + 1)
      rw [Nat.cast_succ, mul_add_one (2 : ℝ) m]; grw [← ih, ← sub_le_iff_le_add', abs_sub_abs_le_abs_sub]
      --> ⊢ |… + (↑m + 1) * 633318697598976 - 2 ^ 48 * dot X Y i j (2 * (m + 1)) - (∑ g ∈ range m, (↑(cross X Y i j g) - ↑(cross X zero i 0 g) - ↑(cross Y zero j 0 g)) + ↑m * 633318697598976 - 2 ^ 48 * dot X Y i j (2 * m))| ≤ 2
      simp only [dot, mul_add_one 2 m, sum_range_succ, cross, f, val, zero, add_assoc]
      apply l (x := (X (i + 2 * m) + Y (j + (2 * m + 1))) * (X (i + (2 * m + 1)) + Y (j + 2 * m))) (d := 4096)
        (y := (X (i + 2 * m) + 805306368) * (X (i + (2 * m + 1)) + 805306368)) (z := (Y (j + 2 * m) + 805306368) * (Y (j + (2 * m + 1)) + 805306368))
      push_cast; ring
  obtain ⟨m, rfl | rfl⟩ := m.even_or_odd' <;> replace k := abs_le.1 (k m) <;> simp only [sum_sub_distrib, dot] at k
  --> ⊢ |↑(wino X Y i j (2 * m)) + ↑(2 * m) * 316659348799488 - ↑(wino X zero i 0 (2 * m)) - ↑(wino Y zero j 0 (2 * m)) - 2 ^ 48 * dot X Y i j (2 * m)| ≤ ↑(2 * m) + 1
  · simp [wino, abs_le, dot]; constructor <;> linarith only [k.1, k.2]
  --> ⊢ |↑(wino X Y i j (2 * m + 1)) + ↑(2 * m + 1) * 316659348799488 - ↑(wino X zero i 0 (2 * m + 1)) - ↑(wino Y zero j 0 (2 * m + 1)) - 2 ^ 48 * dot X Y i j (2 * m + 1)| ≤ ↑(2 * m + 1) + 1
  have := abs_le.1 (@l ((X (i + 2 * m) + Y (j + 2 * m)) ^ 2) ((X (i + 2 * m) + 805306368) ^ 2) ((Y (j + 2 * m) + 805306368) ^ 2) 8192 _ rfl)
  --> this : -2 ≤ e ((X (i + 2 * m) + 805306368) ^ 2) 8192 + e ((Y (j + 2 * m) + 805306368) ^ 2) 8192 - e ((X (i + 2 * m) + Y (j + 2 * m)) ^ 2) 8192 ∧ e ((X (i + 2 * m) + 805306368) ^ 2) 8192 + e ((Y (j + 2 * m) + 805306368) ^ 2) 8192 - e ((X (i + 2 * m) + Y (j + 2 * m)) ^ 2) 8192 ≤ 2
  simp [wino, abs_le, dot, Nat.mul_add_div, sum_range_succ, f, zero, mul_comm m]; rw [val, val]; constructor <;> linarith

def masked (i j g : ℕ) := (X (i - (2 * g + 1)) % 4294967296 + Y (j - 2 * g) % 4294967296) % 4294967296 *
  ((X (i - 2 * g) % 4294967296 + Y (j - (2 * g + 1)) % 4294967296) % 4294967296) / 4096

def unroll (f : ℕ → ℕ) : ℕ → ℕ | 0 => f 0 | g + 1 => unroll f g + f (g + 1)
def nest : ℕ → ℕ → (ℕ → ℕ) → ℕ | 0, _, f => f 0 | d + 1, m, f => nest d ((m + 6) / 7) fun t => ∑ h ∈ range (min (m - t * 7) 7 % 8), f (t * 7 + h)

theorem nest_eq (d m f) (h : m ≤ 7 ^ (d + 1)) : nest (d + 1) m f = ∑ t ∈ range m, f t := by
  induction d generalizing m f with rw [nest]
  --> h : m ≤ 7 ^ (0 + 1)
  --> ⊢ (nest 0 ((m + 6) / 7) fun t => ∑ h ∈ range (min (m - t * 7) 7 % 8), f (t * 7 + h)) = ∑ t ∈ range m, f t
  | zero => simp [nest]; congr 2; /-> ⊢ min m 7 % 8 = m -/ omega
  | succ d ih =>
    --> ih : ∀ (m : ℕ) (f : ℕ → ℕ), m ≤ 7 ^ (d + 1) → nest (d + 1) m f = ∑ t ∈ range m, f t
    --> h : m ≤ 7 ^ (d + 1 + 1)
    --> ⊢ (nest (d + 1) ((m + 6) / 7) fun t => ∑ h ∈ range (min (m - t * 7) 7 % 8), f (t * 7 + h)) = ∑ t ∈ range m, f t
    have k (n) : ∑ t ∈ range n, ∑ h ∈ range (min (m - t * 7) 7 % 8), f (t * 7 + h) = ∑ t ∈ range (min m (n * 7)), f t := by
      induction n with
      --> ⊢ ∑ t ∈ range 0, ∑ h ∈ range (min (m - t * 7) 7 % 8), f (t * 7 + h) = ∑ t ∈ range (min m (0 * 7)), f t
      | zero => simp
      | succ n ih =>
        --> ih : ∑ t ∈ range n, ∑ h ∈ range (min (m - t * 7) 7 % 8), f (t * 7 + h) = ∑ t ∈ range (min m (n * 7)), f t
        --> ⊢ ∑ t ∈ range (n + 1), … = ∑ t ∈ range (min m ((n + 1) * 7)), f t
        rw [sum_range_succ, ih, show min m ((n + 1) * 7) = min m (n * 7) + min (m - n * 7) 7 % 8 by omega, sum_range_add]
        --> ⊢ ∑ t ∈ range (min m (n * 7)), f t + ∑ h ∈ range (min (m - n * 7) 7 % 8), f (n * 7 + h) = ∑ x ∈ range (min m (n * 7)), f x + ∑ x ∈ range (min (m - n * 7) 7 % 8), f (min m (n * 7) + x)
        congr! 3 with x k; simp at k; /-> x : ℕ;  k : x < min (m - n * 7) 7 % 8  ⊢ n * 7 + x = min m (n * 7) + x -/ omega
    rw [ih _ _ (by rw [pow_succ] at h; omega), k]; congr 2; /-> ⊢ min m ((m + 6) / 7 * 7) = m -/ omega

def fast (w d top i j m : ℕ) :=
  let e := if i + j < 4294967296 ∧ m ≤ top then m / w * w else 0
  let o i t := (i % 4294967296 + (w - 1)) % 8589934592 + t % 4096 * w % 4096
  wino X Y (i + e) (j + e) (m - e) + nest d (e / w) fun t => unroll (masked X Y (o i t) (o j t)) (w / 2 - 1)

def Computes (f : ℕ → ℕ → ℕ → ℕ) := ∀ i j m, m ≤ 2400 → |dval (polar (f i j m) (wino X zero i 0 m) (wino Y zero j 0 m) m) - dot X Y i j m| ≤ (m + 256) / 2 ^ 48

variable {X Y}

theorem Narrow.wino (hX : Narrow X) (hY : Narrow Y) : Computes X Y (wino X Y) := fun i j m h => by
  --> ⊢ |dval (polar (Prog.wino X Y i j m) (Prog.wino X zero i 0 m) (Prog.wino Y zero j 0 m) m) - dot X Y i j m| ≤ (↑m + 256) / 2 ^ 48
  have k := wino_near X Y i j m
  --> k : |↑(Prog.wino X Y i j m) + ↑m * 316659348799488 - ↑(Prog.wino X zero i 0 m) - ↑(Prog.wino Y zero j 0 m) - 2 ^ 48 * dot X Y i j m| ≤ ↑m + 1
  have : -m ≤ dot X Y i j m := le_trans (by simp) <| sum_le_sum (f := fun _ => -1) fun g _ => by
    --> g : ℕ;  x✝ : g ∈ range m  ⊢ -1 ≤ val (X (i + g)) * val (Y (j + g))
    have a := hX (i + g); have b := hY (j + g); generalize X (i + g) = x at *; generalize Y (j + g) = y at *
    --> x : ℕ;  a : x < 2147483648;  y : ℕ;  b : y < 2147483648  ⊢ -1 ≤ val x * val y
    rify at a b; unfold val; /-> a : ↑x < 2147483648;  b : ↑y < 2147483648  ⊢ -1 ≤ (↑x - 805306368) / 1073741824 * ((↑y - 805306368) / 1073741824) -/ nlinarith only [a, b, x.cast_nonneg (α := ℝ), y.cast_nonneg (α := ℝ)]
  generalize Prog.wino X Y i j m = w, Prog.wino X zero i 0 m = x, Prog.wino Y zero j 0 m = y at *
  --> w x y : ℕ;  k : |↑w + ↑m * 316659348799488 - ↑x - ↑y - 2 ^ 48 * dot X Y i j m| ≤ ↑m + 1
  --> ⊢ |dval (polar w x y m) - dot X Y i j m| ≤ (↑m + 256) / 2 ^ 48
  rw [abs_le] at *; rify at h
  --> k : -(↑m + 1) ≤ … ∧ ↑w + ↑m * 316659348799488 - ↑x - ↑y - 2 ^ 48 * dot X Y i j m ≤ ↑m + 1
  --> h : ↑m ≤ 2400
  --> ⊢ -((↑m + 256) / 2 ^ 48) ≤ … ∧ dval (polar w x y m) - dot X Y i j m ≤ (↑m + 256) / 2 ^ 48
  have a : x + y ≤ w + m * 316659348799488 + 2 ^ 60 := by rify; /-> ⊢ ↑x + ↑y ≤ ↑w + ↑m * 316659348799488 + 2 ^ 60 -/ linarith
  have : polar w x y m * 256 + x + y ≤ w + m * 316659348799488 + 2 ^ 60 ∧ w + m * 316659348799488 + 2 ^ 60 ≤ polar w x y m * 256 + x + y + 255 := by unfold polar; /-> ⊢ (w + m * 316659348799488 + 1152921504606846976 - (x + y)) / 256 * 256 + x + y ≤ w + m * 316659348799488 + 2 ^ 60 ∧ w + m * 316659348799488 + 2 ^ 60 ≤ (w + m * 316659348799488 + 1152921504606846976 - (x + y)) / 256 * 256 + x + y + 255 -/ omega
  rify at this; unfold dval; /-> this : ↑(polar w x y m) * 256 + ↑x + ↑y ≤ ↑w + ↑m * 316659348799488 + 2 ^ 60 ∧ ↑w + ↑m * 316659348799488 + 2 ^ 60 ≤ ↑(polar w x y m) * 256 + ↑x + ↑y + 255  ⊢ -((↑m + 256) / 2 ^ 48) ≤ (↑(polar w x y m) - 4503599627370496) / 1099511627776 - dot X Y i j m ∧ (↑(polar w x y m) - 4503599627370496) / 1099511627776 - dot X Y i j m ≤ (↑m + 256) / 2 ^ 48 -/ constructor <;> linarith

theorem Narrow.fast (hX : Narrow X) (hY : Narrow Y) (w d top) {f} (e : f = fast X Y w (d + 1) top)
    (h : (w = 4 ∨ w = 8) ∧ top ≤ 2400 ∧ top / w ≤ 7 ^ (d + 1) := by decide) : Computes X Y f := by
  convert hX.wino hY; ext i j m
  --> i j m : ℕ  ⊢ f i j m = Prog.wino X Y i j m
  subst e; delta Prog.fast; extract_lets q o
  --> q : ℕ;  o : ℕ → ℕ → ℕ
  --> ⊢ (Prog.wino X Y (i + q) (j + q) (m - q) + nest (d + 1) (q / w) fun t => unroll (masked X Y (o i t) (o j t)) (w / 2 - 1)) = Prog.wino X Y i j m
  have hq : q = 0 ∨ i + j < 4294967296 ∧ m ≤ top ∧ q = m / w * w := by unfold q; /-> ⊢ (if i + j < 4294967296 ∧ m ≤ top then m / w * w else 0) = 0 ∨ i + j < 4294967296 ∧ m ≤ top ∧ (if i + j < 4294967296 ∧ m ≤ top then m / w * w else 0) = m / w * w -/ split <;> omega
  clear_value q
  have k (n) (hn : n ≤ q / w) : ∑ t ∈ range n, unroll (masked X Y (o i t) (o j t)) (w / 2 - 1) = ∑ g ∈ range (n * (w / 2)), cross X Y i j g := by
    induction n with
    --> hn : 0 ≤ q / w
    --> ⊢ ∑ t ∈ range 0, unroll (masked X Y (o i t) (o j t)) (w / 2 - 1) = ∑ g ∈ range (0 * (w / 2)), cross X Y i j g
    | zero => simp
    | succ n ih =>
      --> ih : n ≤ q / w → ∑ t ∈ range n, unroll (masked X Y (o i t) (o j t)) (w / 2 - 1) = ∑ g ∈ range (n * (w / 2)), cross X Y i j g
      --> hn : n + 1 ≤ q / w  ⊢ ∑ t ∈ range (n + 1), … = ∑ g ∈ range ((n + 1) * (w / 2)), cross X Y i j g
      have a : o i n = i + n * w + (w - 1) ∧ o j n = j + n * w + (w - 1) := by unfold o; /-> ⊢ (i % 4294967296 + (w - 1)) % 8589934592 + n % 4096 * w % 4096 = i + n * w + (w - 1) ∧ (j % 4294967296 + (w - 1)) % 8589934592 + n % 4096 * w % 4096 = j + n * w + (w - 1) -/ rcases h.1 with rfl | rfl <;> omega
      have b (i j) : (X i % 4294967296 + Y j % 4294967296) % 4294967296 = X i + Y j := by have := hX i; have := hY j; /-> this✝ : X i < 2147483648;  this : Y j < 2147483648 -/ omega
      rw [sum_range_succ, ih (by omega), add_one_mul, sum_range_add, a.1, a.2]; congr 1
      --> ⊢ unroll (masked X Y (i + n * w + (w - 1)) (j + n * w + (w - 1))) (w / 2 - 1) = ∑ x ∈ range (w / 2), cross X Y i j (n * (w / 2) + x)
      rcases h.1 with rfl | rfl <;> simp only [Nat.reduceDiv, Nat.reduceSub, unroll, masked, b] <;> simp [sum_range_succ, cross] <;> ring_nf
  have : q / w ≤ 7 ^ (d + 1) ∧ m / 2 = q / w * (w / 2) + (m - q) / 2 ∧ (m - q) % 2 = m % 2 ∧ q = 2 * (q / w * (w / 2)) := by rcases h.1 with rfl | rfl <;> omega
  obtain ⟨a, b, c, d⟩ := this
  --> h : (w = 4 ∨ w = 8) ∧ top ≤ 2400 ∧ top / w ≤ 7 ^ (d✝ + 1);  a : q / w ≤ 7 ^ (d✝ + 1)
  --> b : m / 2 = q / w * (w / 2) + (m - q) / 2;  c : (m - q) % 2 = m % 2;  d : q = 2 * (q / w * (w / 2))
  --> ⊢ (… + nest (d✝ + 1) (q / w) …) = Prog.wino X Y i j m
  rw [nest_eq _ _ _ a, k _ le_rfl, Prog.wino, Prog.wino, b, c, sum_range_add]
  generalize q / w * (w / 2) = n, (m - q) / 2 = r at d
  --> n r : ℕ;  d : q = 2 * n
  --> ⊢ (∑ g ∈ range r, cross X Y (i + q) (j + q) g + if m % 2 = 0 then 0 else (X (i + q + r * 2) + Y (j + q + r * 2)) ^ 2 / 8192) + ∑ g ∈ range n, cross X Y i j g = ∑ x ∈ range n, cross X Y i j x + ∑ x ∈ range r, cross X Y i j (n + x) + if m % 2 = 0 then 0 else (X (i + (n + r) * 2) + Y (j + (n + r) * 2)) ^ 2 / 8192
  simp only [d, cross, mul_add 2, add_mul _ _ 2, ← add_assoc, mul_comm n]; omega

end Numerics.Prog
end
end

section -- P.Edge
/-! The edge in an orthonormal frame that starts with the columns of `V`, and the norms of its blocks. -/

tidy
set_option backward.isDefEq.respectTransparency false
noncomputable section
namespace Numerics.Prog
open Ice Finset Matrix Matrix.Norms.Frobenius

/-- Leaves `rfl` to the kernel. -/
elab "krfl" : tactic => Lean.Elab.Tactic.closeMainGoalUsing `krfl fun e _ => do Lean.Meta.mkEqRefl (← Lean.instantiateMVars e).cleanupAnnotations.appArg!

macro "idx" "[" l:Lean.Parser.Tactic.simpLemma,* "]" p:(Lean.Parser.Tactic.location)? : tactic =>
  `(tactic| simp (disch := with_unfolding_all exact rfl) only [enc_div, enc_mod, enc_mk, $l,*] $(p)?)

variable {X Y Z : Type} [Code X] [Code Y] [Code Z] [Fintype Z] {A B : ℕ → ℕ}

def cell (A : ℕ → ℕ) (x : X) := val (A (enc x))

theorem computes (A B f w d top) (e : f = fast A B w (d + 1) top := by krfl) (a : Narrow A ∧ Narrow B := by constructor <;> exact fun _ => clamp_lt _)
    (h : (w = 4 ∨ w = 8) ∧ top ≤ 2400 ∧ top / w ≤ 7 ^ (d + 1) := by decide) : Computes A B f := a.1.fast a.2 w d top e h

theorem sum_first {m} (h : m ≤ Code.size Z) (f : ℕ → ℝ) : ∑ i ∈ range m, f i = ∑ z : Z, if enc z < m then f (enc z) else 0 := by
  rw [← sum_size Z fun i => if i < m then f i else 0, ← sum_filter]; congr; ext; simp; /-> ⊢ a✝ < m → a✝ < Code.size Z -/ omega

theorem Computes.first {f} (h : Computes A B f) (i j m) (k : m ≤ Code.size Z ∧ m ≤ 1024) : |dval (polar (f i j m) (wino A zero i 0 m) (wino B zero j 0 m) m) -
    ∑ z : Z, if enc z < m then val (A (i + enc z)) * val (B (j + enc z)) else 0| ≤ 5 / 2 ^ 40 := by
  grw [← sum_first k.1 fun z => val (A (i + z)) * val (B (j + z)), ← dot, h i j m (by omega), k.2]; /-> ⊢ (↑1024 + 256) / 2 ^ 48 ≤ 5 / 2 ^ 40 -/ norm_num

theorem Computes.row {f} (h : Computes A B f) (Z) [Code Z] [Fintype Z] (x : X) (y : Y) {m} (k : m ≤ 1024) (e : Code.size Z = m := by rfl) :
    |dval (polar (f (enc x * m) (enc y * m) m) (wino A zero (enc x * m) 0 m) (wino B zero (enc y * m) 0 m) m) - ∑ z : Z, cell A (x, z) * cell B (y, z)| ≤ 5 / 2 ^ 40 := by
  subst e; /-> k : Code.size Z ≤ 1024  ⊢ |dval (polar (f (enc x * Code.size Z) (enc y * Code.size Z) (Code.size Z)) (wino A zero (enc x * Code.size Z) 0 (Code.size Z)) (wino B zero (enc y * Code.size Z) 0 (Code.size Z)) (Code.size Z)) - ∑ z, cell A (x, z) * cell B (y, z)| ≤ 5 / 2 ^ 40 -/ simpa only [enc_lt, if_true, cell, enc_prod] using h.first (Z := Z) _ _ _ ⟨le_rfl, k⟩

theorem sum_fin {M : Type} [AddCommMonoid M] (m) (f : ℕ → M) : ∑ i ∈ range m, f i = ∑ i : Fin m, f (enc i) := sum_range f
theorem fine_all (A) (x : X) (h : squares A 0 (Code.size X) < 1152921504606846976) : Fine (A (enc x)) := by simpa using fine_of h (enc_lt x)

theorem Fine.cell {x : X} {z y} (h : Fine (A (enc x))) (k : |dval z - y| ≤ 5 / 2 ^ 40) (e : A (enc x) = Numerics.rnd z) : |cell A x - y| ≤ 4.71e-10 := by
  grw [Prog.cell, e, Fine.rnd (e ▸ h) k]; /-> ⊢ 466e-12 + 5 / 2 ^ 40 ≤ 471e-12 -/ norm_num

theorem psd_of {N C} {G : ℕ → ℕ → ℝ} (hN : N ≤ 112) (h : let R i j := G i j - dval (polar (wino C C (i * N) (j * N) N) (wino C zero (i * N) 0 N) (wino C zero (j * N) 0 N) N)
    ∀ i < N, ∑ j ∈ range N, (|R i j| + |R j i|) + 1 / 2147483648 ≤ 4 * R i i) (c : Narrow C) (y : Fin N → ℝ) : 0 ≤ ∑ i, ∑ j, y i * y j * G (enc i) (enc j) := by
  extract_lets R at h
  --> R : ℕ → ℕ → ℝ;  h : ∀ i < N, ∑ j ∈ range N, (|R i j| + |R j i|) + 1 / 2147483648 ≤ 4 * R i i
  let D i j := G i j - dot C C (i * N) (j * N) N
  have e (i j) : |D i j - R i j| ≤ 2e-12 := by grw [sub_sub_sub_cancel_left, c.wino c _ _ _ (by omega), hN]; /-> ⊢ (↑112 + 256) / 2 ^ 48 ≤ 2e-12 -/ norm_num
  have f (i j) : |D i j| ≤ |R i j| + 2e-12 := by linarith [e i j, abs_sub_abs_le_abs_sub (D i j) (R i j)]
  have a := dominant (G := fun i j : Fin N => D i j) (fun i => ?_) y
  --> a : 0 ≤ ∑ i, ∑ j, y i * y j * D ↑i ↑j
  · have : 0 ≤ quad 1 (fun r i : Fin N => val (C (i * N + r))) y := by simp [quad_one, sq_nonneg]
    simp [quad_eq, D, mul_sub, dot, sum_range] at a this; /-> a : ∑ x, ∑ x_1, y x * y x_1 * ∑ i, val (C (↑x * N + ↑i)) * val (C (↑x_1 * N + ↑i)) ≤ ∑ x, ∑ x_1, y x * y x_1 * G ↑x ↑x_1;  this : 0 ≤ ∑ x, ∑ x_1, y x * y x_1 * ∑ x_2, val (C (↑x * N + ↑x_2)) * val (C (↑x_1 * N + ↑x_2)) -/ exact this.trans a
  --> i : Fin N  ⊢ ∑ j, (|D ↑i ↑j| + |D ↑j ↑i|) ≤ 4 * D ↑i ↑i
  have := h i i.2; grw [f, f]; rify at hN; simp [sum_add_distrib, sum_range] at this ⊢; /-> hN : ↑N ≤ 112;  this : ∑ i_1, |R ↑i ↑i_1| + ∑ i_1, |R ↑i_1 ↑i| + 2147483648⁻¹ ≤ 4 * R ↑i ↑i  ⊢ ∑ x, |R ↑i ↑x| + ↑N * 2e-12 + (∑ x, |R ↑x ↑i| + ↑N * 2e-12) ≤ 4 * D ↑i ↑i -/ linarith [neg_le_of_abs_le (e i i)]

section
variable {X Y Z : Type} [Fintype X] [Fintype Y] [Fintype Z] [DecidableEq X] [DecidableEq Y] {W : Matrix X Y ℝ}
def keep (P : X → Prop) [DecidablePred P] : Matrix X X ℝ := diagonal fun x => if P x then 1 else 0

theorem nrm_keep (P : X → Prop) [DecidablePred P] (y) : nrm (keep P *ᵥ y) ^ 2 = ∑ x, if P x then y x ^ 2 else 0 := by simp [nrm_sq, keep, mulVec_diagonal]

theorem under_keep (P : X → Prop) [DecidablePred P] : Under (keep P) 1 := fun y => by rw [quad_one, nrm_keep]; gcongr; /-> x : X;  a✝ : x ∈ univ  ⊢ (if P x then y x ^ 2 else 0) ≤ 1 x ^ 2 * y x ^ 2 -/ split <;> simp [sq_nonneg]

theorem _root_.Ice.Under.near {A B : Matrix Y Z ℝ} {e} (h : Under W 1) (k : ‖A - B‖ ≤ e) : ‖W * A - W * B‖ ≤ e := by grw [← Matrix.mul_sub, h.norm, k]

theorem norm_trans {A B C : Matrix X Y ℝ} {a b c} (h : ‖A - B‖ ≤ a) (k : ‖B - C‖ ≤ b) (l : a + b ≤ c := by norm_num) : ‖A - C‖ ≤ c := by
  grw [norm_sub_le_norm_sub_add_norm_sub A B, h, k, l]

theorem iso_norm (h : Wᵀ * W = 1) (A : Matrix Y Z ℝ) : ‖W * A‖ = ‖A‖ := by
  rw [← sq_eq_sq₀ (norm_nonneg _) (norm_nonneg _), norm_sq, norm_sq, sum_comm (γ := Y)]; sums 1
  --> x✝¹ : Z;  x✝ : x✝¹ ∈ univ  ⊢ ∑ x, (W * A) x x✝¹ ^ 2 = ∑ x, A x x✝¹ ^ 2
  simpa [quad, mul_apply] using Carries.quad (v := 1) (w := 1) (fun _ _ _ => rfl) h (A · _)
end

variable [F : Checked] (n : Fin 3)

abbrev Sec := Fin 4
abbrev RR := Fin (RN n)
abbrev HH := Fin (HN n)
abbrev XW := (HH n ⊕ RR n) × Sec

abbrev edgeFacts := pass (edge_eq ▸ (blockFacts n).2.2.1 : edge' n = 1)

theorem dims : HN n ≤ 112 ∧ RN n ≤ 1024 ∧ RN n * 4 = chi n := by
  obtain ⟨_, _, -⟩ := (edgeFacts n).1; have : chi n ≤ _ := (sizes n).1; unfold RN; /-> left✝¹ : HN ↑n ≤ 112;  left✝ : chi ↑n % 4 = 0;  this : chi ↑n ≤ 4096  ⊢ HN ↑n ≤ 112 ∧ chi ↑n / 4 ≤ 1024 ∧ chi ↑n / 4 * 4 = chi ↑n -/ omega

instance HN_pos : NeZero (HN n) := ⟨(nH_le n).1.ne'⟩
instance RN_pos : NeZero (RN n) := ⟨by have := nH_le n; unfold RN; /-> this : 0 < nH ↑n ∧ nH ↑n * 4 ≤ chi ↑n  ⊢ chi ↑n / 4 ≠ 0 -/ omega⟩

def clH (c : HH n × Sec) : C5 := ⟨gX n (enc c), by unfold gX; /-> ⊢ (if enc c = 0 then 0 else if enc c / 4 < heavy (↑n) (enc c % 4) then 2 - enc c % 2 else 4 - enc c % 2) < 5 -/ split_ifs <;> omega⟩
def clX (x : XW n) : C5 := x.1.elim (clH n ⟨·, x.2⟩) fun _ => ⟨4 - enc x.2 % 2, by omega⟩
def sectors : XX n ≃ RR n × Sec := (Code.equiv.trans (finCongr (dims n).2.2)).symm

theorem enc_sectors (a) : enc ((sectors n).symm a) = enc a := rfl
theorem gX_eq (c) : gX n (enc c) = enc (clH n c) := rfl
theorem enc_zero {m} [NeZero m] (x : Fin m × Sec) : enc x = 0 ↔ x = (0, 0) := by simp [enc_prod, enc_fin, Prod.ext_iff]

theorem clX_spec (x) : (clX n x = 0 ↔ x = (.inl 0, 0)) ∧ enc (clX n x) % 2 = enc x.2 % 2 := by
  obtain ⟨i | r, t⟩ := x <;> simp [clX, clH, gX, Fin.ext_iff, enc_prod, enc_fin, -Fin.val_eq_zero_iff] <;> grind only

def sgX (x : XW n) : ℝ := (-1) ^ enc x.2

theorem gradeX : Grading (sgX n) (.inl 0, 0) (clX n) := ⟨(clX_spec n · |>.1), fun x => neg_one_pow_congr (by simp only [Nat.even_iff, ← enc_fin, clX_spec])⟩

variable {n} (s : KK n) (t : Sec)

def hop : Sec := ⟨sec n (enc t) (enc s), by unfold sec; /-> ⊢ (enc t + gK (↑n) (enc s)) % 2 + anti (↑n) (enc t) (enc s) % 2 * 2 < 4 -/ omega⟩

abbrev rowFacts (a : RR n × Sec) := (edgeFacts n).2.1 (enc a) ((sectors n).symm a).2 _ (enc_lt s)

theorem sec_eq (a : RR n × Sec) : sec n (enc a) (enc s) = enc (hop s a.2) := by idx [(rowFacts s a).1]; /-> ⊢ sec (↑n) (enc a.2) (enc s) = enc (hop s a.2) -/ rfl
@[simp] theorem hop_hop : hop s (hop s t) = t := Fin.ext <| by have := (rowFacts s (0, t)).2.1; idx [sec_eq] at this; /-> this : sec (↑n) (enc (hop s t)) (enc s) = enc t  ⊢ ↑(hop s (hop s t)) = ↑t -/ exact this
theorem tos_eq (x : KK n × HH n × Sec) : tos n (enc x) = enc (hop x.1 x.2.2) := by idx [tos]; /-> ⊢ sec (↑n) (enc x.2.2) (enc x.1) = enc (hop x.1 x.2.2) -/ rfl
theorem ml_eq (l : C5) : ml n (enc l) (enc s) = if clK n s = l then mult n (enc s) else 0 := by simp [ml, gK_eq, enc_inj]

variable (n) in
theorem of_definite {a l t} (h : definite n a l t = 1) (y : HH n → ℝ) : 0 ≤ ∑ i, ∑ j, y i * y j *
    if a = 5 then (if enc i = enc j then 1 - 1 / 16777216 else 0) + (1 - (enc i + enc j + t) : ℕ) - dval (VV n (enc i * 4 + t) (enc j * 4 + t)) else
    if gX n (enc i * 4 + t) = gX n (enc j * 4 + t) then (if enc i = enc j then room n a l t (gX n (enc i * 4 + t)) else 0) - gam n a l t (enc i) (enc j) else 0 := by
  delta definite at h; extract_lets G at h
  --> G : ℕ → ℕ → ℝ;  chol✝ : ℕ → ℕ → ℕ;  Cq✝ : ℕ → ℕ;  Cqc✝ Cqn✝ : ℕ → ℕ → ℕ;  Cqt✝ : ℕ → ℕ
  --> CC✝ : ℕ → ℕ → ℕ;  Rm✝ : ℕ → ℕ → ℝ
  --> h : (if ∀ i < HN ↑n, ∑ j ∈ range (HN ↑n), (|Rm✝ i j| + |Rm✝ j i|) + 1 / 2147483648 ≤ 4 * Rm✝ i i then 1 else 0) = 1
  exact psd_of (G := G) (dims n).1 (pass h) (fun _ => clamp_lt _) y

variable (n) in
def Vm : Matrix (HH n) (RR n) ℝ := of fun i r => cell (Vq n) ((i, t), r)

theorem Vm_vac {i r} (h : (r, t) = (0, 0) ∨ (i, t) = (0, 0)) : Vm n t i r = if r = 0 ∧ i = 0 then 1 else 0 := by
  idx [Vm, of_apply, cell, Vq, Vz, enc_zero, h, if_true]
  --> ⊢ val (clamp (805306368 + 1073741824 * (1 - (enc (r, t) + enc (i, t))))) = if r = 0 ∧ i = 0 then 1 else 0
  have : 1 - (enc (r, t) + enc (i, t)) = if r = 0 ∧ i = 0 then 1 else 0 := by simp [enc_prod, enc_fin, Fin.ext_iff, -Fin.val_eq_zero_iff] at h ⊢; /-> h : ↑r = 0 ∧ ↑t = 0 ∨ ↑i = 0 ∧ ↑t = 0  ⊢ 1 - (↑r * 4 + ↑t + (↑i * 4 + ↑t)) = if ↑r = 0 ∧ ↑i = 0 then 1 else 0 -/ grind only
  rw [this]; /-> ⊢ val (clamp (805306368 + 1073741824 * if r = 0 ∧ i = 0 then 1 else 0)) = if r = 0 ∧ i = 0 then 1 else 0 -/ split <;> norm_num [clamp, val]

variable (n) in
theorem under_V : Under (Vm n t) 1 := Under.tr (W := (Vm n t)ᵀ) fun y => by
  --> ⊢ quad 1 (Vm n t)ᵀ y ≤ ∑ j, 1 j ^ 2 * y j ^ 2
  have h := (edgeFacts n).2.2.2.2.1 (124 + t) (by omega)
  --> h : if 123 < 124 + ↑t then definite (↑n) 5 0 ((124 + ↑t) % 4) = 1 else 99 < 124 + ↑t ∨ ((124 + ↑t) / 20 + (124 + ↑t) / 4 % 5 + (124 + ↑t)) % 2 = 1 ∨ 0 ≤ room (↑n) ((124 + ↑t) / 20) ((124 + ↑t) / 4 % 5) ((124 + ↑t) % 4) (4 - (124 + ↑t) % 2) ∧ definite (↑n) ((124 + ↑t) / 20) ((124 + ↑t) / 4 % 5) ((124 + ↑t) % 4) = 1
  rw [if_pos (by omega), show (124 + t.1) % 4 = enc t by rw [enc_fin]; omega] at h
  --> h : definite (↑n) 5 0 (enc t) = 1
  let z i := if (i, t) = (0, 0) then 0 else y i
  have c : Narrow (Vq n) := fun _ => clamp_lt _
  have k := neg_le_of_abs_le (form_near (G := fun i j : HH n => dval (VV n (enc (i, t)) (enc (j, t)))) (H := fun i j => ∑ r, Vm n t i r * Vm n t j r)
    (fun i j => (c.wino c).row (RR n) (i, t) (j, t) (dims n).2.1) (by simp [dims]) z)
  --> k : -(112 * (5 / 2 ^ 40) * ∑ i, z i ^ 2) ≤ ∑ i, ∑ j, z i * z j * dval (VV (↑n) (enc (i, t)) (enc (j, t))) - ∑ i, ∑ j, z i * z j * ∑ r, Vm n t i r * Vm n t j r
  replace h := of_definite n h z
  --> h : 0 ≤ ∑ i, ∑ j, z i * z j * if 5 = 5 then (if enc i = enc j then 1 - 1 / 16777216 else 0) + ↑(1 - (enc i + enc j + enc t)) - dval (VV (↑n) (enc i * 4 + enc t) (enc j * 4 + enc t)) else if gX (↑n) (enc i * 4 + enc t) = gX (↑n) (enc j * 4 + enc t) then (if enc i = enc j then room (↑n) 5 0 (enc t) (gX (↑n) (enc i * 4 + enc t)) else 0) - gam (↑n) 5 0 (enc t) (enc i) (enc j) else 0
  have e (i j) : z i * z j * ((if i = j then 1 else 0) + (1 - (enc i + enc j + enc t) : ℕ) - ∑ r, Vm n t i r * Vm n t j r) =
      y i * y j * ((if i = j then 1 else 0) - ∑ r, Vm n t i r * Vm n t j r) := by
    clear h k
    by_cases a : (i, t) = (0, 0); cases a; /-> ⊢ z 0 * z j * ((if 0 = j then 1 else 0) + ↑(1 - (enc 0 + enc j + enc 0)) - ∑ r, Vm n 0 0 r * Vm n 0 j r) = y 0 * y j * ((if 0 = j then 1 else 0) - ∑ r, Vm n 0 0 r * Vm n 0 j r) -/ simp +contextual [z, Vm_vac, eq_comm (b := j)]
    --> a : ¬(i, t) = (0, 0)
    by_cases b : (j, t) = (0, 0); cases b; /-> a : ¬(i, 0) = (0, 0)  ⊢ z i * z 0 * ((if i = 0 then 1 else 0) + ↑(1 - (enc i + enc 0 + enc 0)) - ∑ r, Vm n 0 i r * Vm n 0 0 r) = y i * y 0 * ((if i = 0 then 1 else 0) - ∑ r, Vm n 0 i r * Vm n 0 0 r) -/ simp +contextual [z, Vm_vac]
    --> b : ¬(j, t) = (0, 0)
    simp only [z, a, b]; simp only [← enc_zero, enc_prod, size_fin] at a; rw [Nat.sub_eq_zero_of_le (by omega)]; /-> a : ¬enc i * 4 + enc t = 0  ⊢ ((if False then 0 else y i) * if False then 0 else y j) * ((if i = j then 1 else 0) + ↑0 - ∑ r, Vm n t i r * Vm n t j r) = … -/ simp
  replace e := congr(∑ i, ∑ j, $(e i j))
  --> e : ∑ i, ∑ j, … = ∑ i, ∑ j, …
  clear_value z; idx [] at h; simp [quad_eq, mul_sub, mul_add, sum_add_distrib, enc_inj, ← sq, ← sum_mul] at h e ⊢; linarith [sum_nonneg (s := univ) fun i _ => sq_nonneg (z i)]

variable (n) in
@[irreducible] def Wm := (under_V n t).frame.choose

theorem Wm_spec : (Wm n t)ᵀ * Wm n t = 1 ∧ ∀ i, Wm n t (.inl i) = Vm n t i := by unfold Wm; /-> ⊢ ⋯.chooseᵀ * ⋯.choose = 1 ∧ ∀ (i : HH n), ⋯.choose (Sum.inl i) = Vm n t i -/ exact (under_V n t).frame.choose_spec

theorem Wm_vac {t x r} (h : Wm n t x r ≠ 0) : clX n (x, t) = 0 ↔ (r, t) = (0, 0) := by
  rw [(clX_spec ..).1]; constructor <;> rintro ⟨⟩ <;> contrapose! h
  --> h : (r, 0) ≠ (0, 0)  ⊢ Wm n 0 (Sum.inl 0) r = 0
  · simpa [Wm_spec, Vm_vac] using h
  --> h : (x, 0) ≠ (Sum.inl 0, 0)  ⊢ Wm n 0 x 0 = 0
  · exact iso_single (x := .inl 0) (Wm_spec 0).1 (by simp [Wm_spec, Vm_vac]) (by simpa using h)

def Mb : Matrix (RR n) (RR n) ℝ := of fun a b => wu n 19 * sv (Es n (enc s) (enc (a, hop s t)) (enc (b, t)))
def Mq : Matrix (RR n) (RR n) ℝ := of fun a b => if enc b < rl n (enc (a, hop s t)) (enc s) then val (eq n (ptr n (enc (a, hop s t)) (enc s) + enc b)) else 0
def Am : Matrix (RR n) (HH n) ℝ := of fun r i => cell (Aq n) ((s, i, t), r)
def Bm : Matrix (HH n) (HH n) ℝ := of fun j i => cell (Bq n) ((s, i, t), j)
def Gb := Wm n (hop s t) * (Mb s t * (Wm n t)ᵀ)
abbrev Heavy (i : HH n) := (gX n (enc (i, t)) + 1) / 2 = 1

theorem Gb_inl (x i) : Gb s t x (.inl i) = (Wm n (hop s t) * (Mb s t * (Vm n t)ᵀ)) x i := by simp [Gb, mul_apply, (Wm_spec t).2]

theorem near_M : ‖Mq s t - Mb s t‖ ≤ (1024 : ℕ) * 6.2e-10 := by
  refine norm_entries _ (fun a b => ?_) (by grw [Fintype.card_fin, (dims n).2.1, sq])
  --> a b : RR n  ⊢ |Mq s t a b - Mb s t a b| ≤ 62e-11
  idx [Mq, Mb, of_apply, Es, sec_eq, hop_hop, true_and]; split
  --> h✝ : enc b < rl (↑n) (enc (a, hop s t)) (enc s)
  --> ⊢ |val (eq (↑n) (ptr (↑n) (enc (a, hop s t)) (enc s) + enc b)) - wu (↑n) 19 * sv (ent (ptr (↑n) (enc (a, hop s t)) (enc s) + enc b))| ≤ 62e-11
  · exact Fine.fixed (fine_of (X := eq n) (rowFacts s _).2.2 ‹_›) (edgeFacts n).1.2.2.1
  --> h✝ : ¬enc b < rl (↑n) (enc (a, hop s t)) (enc s)  ⊢ |0 - wu (↑n) 19 * sv 0| ≤ 62e-11
  · norm_num [sv, mag]

theorem near_A : ‖Am s t - Mb s t * (Vm n t)ᵀ‖ ≤ 8e-7 := by
  obtain ⟨h, r, c⟩ := dims n
  --> h : HN ↑n ≤ 112;  r : RN ↑n ≤ 1024;  c : RN ↑n * 4 = chi ↑n
  have k := near_M s t; rw [← frobenius_norm_transpose] at k
  --> k : ‖(Mq s t - Mb s t)ᵀ‖ ≤ ↑1024 * 62e-11
  replace k := (under_V n t).near (A := (Mq s t)ᵀ) (B := (Mb s t)ᵀ) k
  --> k : ‖Vm n t * (Mq s t)ᵀ - Vm n t * (Mb s t)ᵀ‖ ≤ ↑1024 * 62e-11
  rw [← frobenius_norm_transpose] at k; simp only [transpose_sub, transpose_mul, transpose_transpose] at k
  --> k : ‖Mq s t * (Vm n t)ᵀ - Mb s t * (Vm n t)ᵀ‖ ≤ ↑1024 * 62e-11
  refine norm_trans (norm_entries (e := 4.71e-10) 339 (fun a i => ?_) (by simp; nlinarith)) k
  --> a : RR n;  i : HH n  ⊢ |Am s t a i - (Mq s t * (Vm n t)ᵀ) a i| ≤ 471e-12
  refine (fine_all (Aq n) ((s, i, t), a) (edgeFacts n).2.2.1).cell (z := EV n (enc s) (enc (i, t)) (enc (a, hop s t))) ?_ (by idx [Aq, tos_eq])
  --> ⊢ |dval (EV (↑n) (enc s) (enc (i, t)) (enc (a, hop s t))) - (Mq s t * (Vm n t)ᵀ) a i| ≤ 5 / 2 ^ 40
  have := (row_ok ((sectors n).symm (a, hop s t)) (enc_lt s)).1; rw [enc_sectors] at this
  --> this : rl (↑n) (enc (a, hop s t)) (enc s) * 4 ≤ chi ↑n
  simp only [mul_apply, Mq, Vm, transpose_apply, of_apply, ite_mul, zero_mul, cell, enc_prod (Y := RR n)]
  --> ⊢ |… - ∑ x, if enc x < rl (↑n) (enc (a, hop s t)) (enc s) then val (eq (↑n) (ptr (↑n) (enc (a, hop s t)) (enc s) + enc x)) * val (Vq (↑n) (enc (i, t) * Code.size (RR n) + enc x)) else 0| ≤ 5 / 2 ^ 40
  exact (computes (eq n) (Vq n) (EVw n) 8 2 2400).first _ _ (rl ..) (by simp; /-> ⊢ rl (↑n) (enc (a, hop s t)) (enc s) ≤ RN ↑n ∧ rl (↑n) (enc (a, hop s t)) (enc s) ≤ 1024 -/ omega)

theorem near_B : ‖Bm s t - keep (Heavy (hop s t)) * (Vm n (hop s t) * (Mb s t * (Vm n t)ᵀ))‖ ≤ 8.6e-7 := by
  refine norm_trans (norm_entries (e := 4.71e-10) 112 (fun j i => ?_) (by grw [Fintype.card_fin, (dims n).1, sq])) ((under_keep _).near ((under_V n _).near (near_A s t)))
  --> j i : HH n  ⊢ |Bm s t j i - (keep (Heavy (hop s t)) * (Vm n (hop s t) * Am s t)) j i| ≤ 471e-12
  refine (fine_all (Bq n) ((s, i, t), j) (edgeFacts n).2.2.2.1).cell ?_ (by idx [Bq, tos_eq]; /-> ⊢ rnd (if (gX (↑n) (enc (j, hop s t)) + 1) / 2 = 1 then AV (↑n) (enc (s, i, t)) (enc (j, hop s t)) else 4503599627370496) = rnd ?m.169 -/ with_reducible rfl)
  --> ⊢ |dval (if (gX (↑n) (enc (j, hop s t)) + 1) / 2 = 1 then AV (↑n) (enc (s, i, t)) (enc (j, hop s t)) else 4503599627370496) - …| ≤ 5 / 2 ^ 40
  rw [keep, diagonal_mul]; split; swap; /-> h✝ : ¬(gX (↑n) (enc (j, hop s t)) + 1) / 2 = 1  ⊢ |dval 4503599627370496 - 0 * (Vm n (hop s t) * Am s t) j i| ≤ 5 / 2 ^ 40 -/ norm_num [dval]
  --> h✝ : (gX (↑n) (enc (j, hop s t)) + 1) / 2 = 1
  --> ⊢ |dval (AV (↑n) (enc (s, i, t)) (enc (j, hop s t))) - 1 * (Vm n (hop s t) * Am s t) j i| ≤ 5 / 2 ^ 40
  simp only [one_mul, mul_apply, mul_comm (Vm ..)]
  --> ⊢ |dval (AV (↑n) (enc (s, i, t)) (enc (j, hop s t))) - ∑ x, Am s t x i * Vm n (hop s t) j x| ≤ 5 / 2 ^ 40
  exact (computes (Aq n) (Vq n) (AVw n) 8 2 2400).row (RR n) (s, i, t) (j, hop s t) (dims n).2.1

def ps (w) (i j : HH n) := dval (Ps n w (enc (s, max i j, t)) (enc (s, min i j, t)) (1 - enc (hop s t)))

theorem ps_near (i j) : |ps s t 0 i j - ∑ r, if (r, hop s t) = (0, 0) then Am s t r i * Am s t r j else 0| ≤ 5 / 2 ^ 40 ∧
    |ps s t 1 i j - ∑ r, Bm s t r i * Bm s t r j| ≤ 5 / 2 ^ 40 ∧ |ps s t 2 i j - ∑ r, Am s t r i * Am s t r j| ≤ 5 / 2 ^ 40 := by
  wlog h : j ≤ i
  --> this : ∀ [F : Checked] {n : Fin 3} (s : KK n) (t : Sec) (i j : HH n), j ≤ i → |ps s t 0 i j - ∑ r, if (r, hop s t) = (0, 0) then Am s t r i * Am s t r j else 0| ≤ 5 / 2 ^ 40 ∧ |ps s t 1 i j - ∑ r, Bm s t r i * Bm s t r j| ≤ 5 / 2 ^ 40 ∧ |ps s t 2 i j - ∑ r, Am s t r i * Am s t r j| ≤ 5 / 2 ^ 40
  --> h : ¬j ≤ i
  · simpa only [ps, max_comm, min_comm, mul_comm] using this s t j i (le_of_not_ge h)
  --> s✝ : KK n✝;  h : j ≤ i
  have k := computes (Aq n) (Aq n) (AAw n) 8 2 2400; have d := dims n; have := NeZero.pos (RN n)
  --> k : Computes (Aq ↑n) (Aq ↑n) (AAw ↑n);  d : HN ↑n ≤ 112 ∧ RN ↑n ≤ 1024 ∧ RN ↑n * 4 = chi ↑n
  --> this : 0 < RN ↑n
  simp only [ps, max_eq_left h, min_eq_right h, Ps, reduceIte, Nat.reduceEqDiff]
  refine ⟨?_, (computes (Bq n) (Bq n) (BBw n) 4 1 196).row (HH n) (m := HN n) _ _ (by omega), k.row (RR n) _ _ d.2.1⟩
  --> ⊢ |dval (polar (AAw (↑n) (enc (s, i, t) * RN ↑n) (enc (s, j, t) * RN ↑n) (1 - enc (hop s t))) (Aqc (↑n) (enc (s, i, t) * RN ↑n) (1 - enc (hop s t))) (Aqc (↑n) (enc (s, j, t) * RN ↑n) (1 - enc (hop s t))) (1 - enc (hop s t))) - …| ≤ 5 / 2 ^ 40
  simp only [show ∀ r : RR n, (r, hop s t) = (0, 0) ↔ enc r < 1 - enc (hop s t) by simp only [← enc_zero, enc_prod, size_fin]; omega, Am, of_apply, cell, enc_prod (Y := RR n)]
  --> ⊢ |… - ∑ x, if enc x < 1 - enc (hop s t) then val (Aq (↑n) (enc (s, i, t) * Code.size (RR n) + enc x)) * val (Aq (↑n) (enc (s, j, t) * Code.size (RR n) + enc x)) else 0| ≤ 5 / 2 ^ 40
  exact k.first _ _ _ (by simp; /-> ⊢ 1 ≤ RN ↑n + enc (hop s t) ∧ 1 ≤ 1024 + enc (hop s t) -/ omega)

theorem le_block {θ : ℝ} (h : 0 < θ ∧ θ ≤ 1 / 16) (a : C5) (y) : let q w := ∑ i, ∑ j, y i * y j * ps s t w i j
    quad (mask (clX n ⟨·, hop s t⟩) a 1) (Gb s t · <| .inl ·) y ≤
      (1 + θ) * q ((enc a + 1) / 2) - (if 2 < enc a then (1 + θ) * q 0 + (1 - θ) * q 1 else 0) + 2 * spare θ * ∑ i, y i ^ 2 := by
  have c : Fintype.card (HH n) ≤ 112 := by simp [dims]
  have k (P) [DecidablePred P] (G x) := abs_le.1 <| gram_near (G := G) (e := 1 / 2 ^ 20) ((under_keep P).near ((near_A s t).trans (by norm_num))) x c h y
  have k0 := (k (fun r => (r, hop s t) = (0, 0)) (ps s t 0) fun i j => ?a).2
  --> k0 : nrm (((keep fun r => (r, hop s t) = (0, 0)) * (Mb s t * (Vm n t)ᵀ)) *ᵥ y) ^ 2 - ∑ i, ∑ j, y i * y j * ps s t 0 i j ≤ θ * ∑ i, ∑ j, y i * y j * ps s t 0 i j + (1 / θ + 1200) * (1 / 2 ^ 20 * nrm y) ^ 2
  have k1 := abs_le.1 <| gram_near (e := 1 / 2 ^ 20) ((near_B s t).trans (by norm_num)) (fun i j => (ps_near s t i j).2.1.trans (by norm_num)) c h y
  --> k1 : -(θ * ∑ i, ∑ j, y i * y j * ps s t 1 i j + (1 / θ + 1200) * (1 / 2 ^ 20 * nrm y) ^ 2) ≤ nrm ((keep (Heavy (hop s t)) * (Vm n (hop s t) * (Mb s t * (Vm n t)ᵀ))) *ᵥ y) ^ 2 - ∑ i, ∑ j, y i * y j * ps s t 1 i j ∧ nrm ((keep (Heavy (hop s t)) * (Vm n (hop s t) * (Mb s t * (Vm n t)ᵀ))) *ᵥ y) ^ 2 - ∑ i, ∑ j, y i * y j * ps s t 1 i j ≤ θ * ∑ i, ∑ j, y i * y j * ps s t 1 i j + (1 / θ + 1200) * (1 / 2 ^ 20 * nrm y) ^ 2
  have k2 := (k (fun r => (r, hop s t) ≠ (0, 0)) (fun i j => ps s t 2 i j - ps s t 0 i j) fun i j => ?b).2
  case a => refine le_trans ?_ ((ps_near s t i j).1.trans (by norm_num)); /-> i j : HH n  ⊢ |ps s t 0 i j - ∑ r, ((keep fun r => (r, hop s t) = (0, 0)) * Am s t) r i * ((keep fun r => (r, hop s t) = (0, 0)) * Am s t) r j| ≤ |ps s t 0 i j - ∑ r, if (r, hop s t) = (0, 0) then Am s t r i * Am s t r j else 0| -/ simp +contextual [keep]
  case b =>
    --> i j : HH n
    --> ⊢ |ps s t 2 i j - ps s t 0 i j - ∑ r, ((keep fun r => (r, hop s t) ≠ (0, 0)) * Am s t) r i * ((keep fun r => (r, hop s t) ≠ (0, 0)) * Am s t) r j| ≤ 10 * (1 / 2 ^ 20) ^ 2
    refine le_trans ?_ (((abs_sub ..).trans (add_le_add (ps_near s t i j).2.2 (ps_near s t i j).1)).trans (by norm_num))
    --> ⊢ … ≤ |ps s t 2 i j - ∑ r, Am s t r i * Am s t r j - (ps s t 0 i j - ∑ r, if (r, hop s t) = (0, 0) then Am s t r i * Am s t r j else 0)|
    rw [sub_sub_sub_comm, ← sum_sub_distrib]; /-> ⊢ … ≤ |ps s t 2 i j - ps s t 0 i j - ∑ x, (Am s t x i * Am s t x j - if (x, hop s t) = (0, 0) then Am s t x i * Am s t x j else 0)| -/ simp +contextual [keep, sub_ite, -Prod.mk.injEq]
  --> k2 : nrm (((keep fun r => (r, hop s t) ≠ (0, 0)) * (Mb s t * (Vm n t)ᵀ)) *ᵥ y) ^ 2 - ∑ i, ∑ j, y i * y j * (ps s t 2 i j - ps s t 0 i j) ≤ θ * ∑ i, ∑ j, y i * y j * (ps s t 2 i j - ps s t 0 i j) + (1 / θ + 1200) * (1 / 2 ^ 20 * nrm y) ^ 2
  simp only [Gb_inl]; generalize Mb s t * (Vm n t)ᵀ = A at *
  --> A : Matrix (RR n) (HH n) ℝ;  k0 : nrm ((… * A) *ᵥ y) ^ 2 - ∑ i, ∑ j, y i * y j * ps s t 0 i j ≤ …
  --> k1 : … ≤ nrm ((keep (Heavy (hop s t)) * (Vm n (hop s t) * A)) *ᵥ y) ^ 2 - ∑ i, ∑ j, y i * y j * ps s t 1 i j ∧ nrm ((keep (Heavy (hop s t)) * (Vm n (hop s t) * A)) *ᵥ y) ^ 2 - ∑ i, ∑ j, y i * y j * ps s t 1 i j ≤ …
  --> k2 : nrm ((… * A) *ᵥ y) ^ 2 - … ≤ …
  --> ⊢ quad … (fun x1 x2 => (Wm n (hop s t) * A) x1 x2) y ≤ ((1 + θ) * ∑ i, ∑ j, y i * y j * ps s t ((enc a + 1) / 2) i j - if 2 < enc a then (1 + θ) * ∑ i, ∑ j, y i * y j * ps s t 0 i j + (1 - θ) * ∑ i, ∑ j, y i * y j * ps s t 1 i j else 0) + 2 * spare θ * ∑ i, y i ^ 2
  simp only [← mulVec_mulVec, nrm_keep, mul_sub, sum_sub_distrib, mul_pow, nrm_sq y] at k0 k1 k2
  --> k0 : (∑ x, if (x, hop s t) = (0, 0) then (A *ᵥ y) x ^ 2 else 0) - ∑ i, ∑ j, y i * y j * ps s t 0 i j ≤ … + (1 / θ + 1200) * ((1 / 2 ^ 20) ^ 2 * ∑ a, y a ^ 2)
  --> k1 : -(… + (1 / θ + 1200) * ((1 / 2 ^ 20) ^ 2 * ∑ a, y a ^ 2)) ≤ (∑ x, if Heavy (hop s t) x then (Vm n (hop s t) *ᵥ A *ᵥ y) x ^ 2 else 0) - ∑ i, ∑ j, y i * y j * ps s t 1 i j ∧ (∑ x, if Heavy (hop s t) x then (Vm n (hop s t) *ᵥ A *ᵥ y) x ^ 2 else 0) - ∑ i, ∑ j, y i * y j * ps s t 1 i j ≤ … + (1 / θ + 1200) * ((1 / 2 ^ 20) ^ 2 * ∑ a, y a ^ 2)
  --> k2 : (∑ x, if (x, hop s t) ≠ (0, 0) then (A *ᵥ y) x ^ 2 else 0) - (∑ x, ∑ x_1, y x * y x_1 * ps s t 2 x x_1 - ∑ x, ∑ x_1, y x * y x_1 * ps s t 0 x x_1) ≤ θ * ∑ x, ∑ x_1, y x * y x_1 * ps s t 2 x x_1 - θ * ∑ x, ∑ x_1, y x * y x_1 * ps s t 0 x x_1 + (1 / θ + 1200) * ((1 / 2 ^ 20) ^ 2 * ∑ a, y a ^ 2)
  have e (w) (W : Matrix (HH n ⊕ RR n) _ ℝ) : quad w (W * A) y = quad w W (A *ᵥ y) := congrArg (fun z : _ → ℝ => ∑ x, w x * z x ^ 2) (mulVec_mulVec y W A).symm
  rw [e, spare, one_eq]; clear e
  --> ⊢ quad … (Wm n (hop s t)) (A *ᵥ y) ≤ … + 2 * ((1 / θ + 1200) / 1099511627776) * ∑ i, y i ^ 2
  generalize A *ᵥ y = z, hop s t = u at k0 k1 k2
  --> z : RR n → ℝ;  u : Sec
  --> k0 : (∑ x, if (x, u) = (0, 0) then z x ^ 2 else 0) - ∑ i, ∑ j, y i * y j * ps s t 0 i j ≤ …
  --> k1 : … ≤ (∑ x, if Heavy u x then (Vm n u *ᵥ z) x ^ 2 else 0) - ∑ i, ∑ j, y i * y j * ps s t 1 i j ∧ (∑ x, if Heavy u x then (Vm n u *ᵥ z) x ^ 2 else 0) - ∑ i, ∑ j, y i * y j * ps s t 1 i j ≤ …
  --> k2 : (∑ x, if (x, u) ≠ (0, 0) then z x ^ 2 else 0) - … ≤ …
  --> ⊢ quad (mask (fun x => clX n (x, u)) a 1) (Wm n u) z ≤ …
  have e0 := Carries.quad (v := mask (clX n ⟨·, u⟩) 0 1) (w := mask (·, u) (0, 0) 1) (fun _ _ h => if_congr (Wm_vac h) rfl rfl) (Wm_spec u).1 z
  --> e0 : quad (mask (fun x => clX n (x, u)) 0 1) (Wm n u) z = ∑ j, mask (fun x => (x, u)) (0, 0) 1 j * z j ^ 2
  have e1 : quad (fun x => if (enc (clX n (x, u)) + 1) / 2 = 1 then 1 else 0) (Wm n u) z = ∑ x, if Heavy u x then (Vm n u *ᵥ z) x ^ 2 else 0 := by
    simp [quad, clX, clH, Wm_spec, mulVec, dotProduct, enc_fin, show (4 - u.1 % 2 + 1) / 2 ≠ 1 by omega]
  have e2 := Carries.quad (v := fun x => if clX n (x, u) ≠ 0 then 1 else 0) (fun _ _ h => if_congr (Wm_vac h).not rfl rfl) (Wm_spec u).1 z
  --> e2 : quad (fun x => if clX n (x, u) ≠ 0 then 1 else 0) (fun x x_1 => Wm n u x x_1) z = ∑ j, (if ¬(j, u) = (0, 0) then 1 else 0) * z j ^ 2
  have m (v w) (h : ∀ x, mask (clX n ⟨·, u⟩) a 1 x + v x ≤ w x) : quad (mask (clX n ⟨·, u⟩) a 1) (Wm n u) z + quad v (Wm n u) z ≤ quad w (Wm n u) z := by
    simp only [quad, ← sum_add_distrib, ← add_mul]; /-> ⊢ ∑ x, (mask (fun x => clX n (x, u)) a 1 x + v x) * (∑ j, Wm n u x j * z j) ^ 2 ≤ ∑ i, w i * (∑ j, Wm n u i j * z j) ^ 2 -/ grw [h]
  simp only [mask, Pi.one_apply, ite_mul, one_mul, zero_mul] at e0 e2 m
  --> e0 : quad (mask (fun x => clX n (x, u)) 0 1) (Wm n u) z = ∑ x, if (x, u) = (0, 0) then z x ^ 2 else 0
  --> e2 : … = ∑ x, if ¬(x, u) = (0, 0) then z x ^ 2 else 0
  --> m : ∀ (v w : HH n ⊕ RR n → ℝ), (∀ (x : HH n ⊕ RR n), (if clX n (x, u) = a then 1 else 0) + v x ≤ w x) → …
  have : 0 ≤ (1 / θ + 1200) * ∑ i, y i ^ 2 := by have := h.1; /-> this : 0 < θ -/ positivity
  obtain rfl | e | e : a = 0 ∨ (enc a + 1) / 2 = 1 ∨ (enc a + 1) / 2 = 2 := by clear * -; decide +revert
  --> ⊢ quad (mask (fun x => clX n (x, u)) 0 1) (Wm n u) z ≤ ((1 + θ) * ∑ i, ∑ j, y i * y j * ps s t ((enc 0 + 1) / 2) i j - if 2 < enc 0 then … else 0) + …
  · simp [enc_fin, -one_div]; /-> ⊢ … ≤ (1 + θ) * ∑ x, ∑ x_1, y x * y x_1 * ps s t 0 x x_1 + … -/ linarith
  · have := (m 0 _ fun _ => by clear * - e; dsimp; grind only).trans_eq e1
    --> this : quad (mask (fun x => clX n (x, u)) a 1) (Wm n u) z + quad 0 (Wm n u) z ≤ ∑ x, if Heavy u x then (Vm n u *ᵥ z) x ^ 2 else 0
    rw [e, if_neg (by omega)]; rw [show quad 0 _ z = 0 by simp [quad]] at this; /-> this : quad (mask (fun x => clX n (x, u)) a 1) (Wm n u) z + 0 ≤ ∑ x, if Heavy u x then (Vm n u *ᵥ z) x ^ 2 else 0  ⊢ … ≤ (1 + θ) * ∑ i, ∑ j, y i * y j * ps s t 1 i j - 0 + … -/ linarith
  · have := (m (fun x => if (enc (clX n (x, u)) + 1) / 2 = 1 then 1 else 0) _ fun _ => by clear * - e; simp only [enc_fin] at *; grind only).trans_eq e2
    --> this : quad (mask (fun x => clX n (x, u)) a 1) (Wm n u) z + quad (fun x => if (enc (clX n (x, u)) + 1) / 2 = 1 then 1 else 0) (Wm n u) z ≤ ∑ x, if ¬(x, u) = (0, 0) then z x ^ 2 else 0
    rw [e, if_pos (by omega)]; /-> ⊢ … ≤ (1 + θ) * ∑ i, ∑ j, y i * y j * ps s t 2 i j - (… + …) + … -/ linarith

theorem le_light {θ : ℝ} (h : 0 < θ ∧ θ ≤ 1 / 16) : ∑ x, ∑ r, Gb s t x (.inr r) ^ 2 ≤
    (1 + θ) * ∑ r : RR n, (eqs n (enc (r, t)) (enc s) : ℝ) / 281474976710656 - (1 - θ) * ∑ i, ps s t 2 i i + 2 * spare θ := by
  have k {Y} [Fintype Y] {A B : Matrix (RR n) Y ℝ} {e g} (a : ‖A - B‖ ≤ e) (b : e ≤ 1 / 2 ^ 20) (c) :=
    abs_le.1 (sq_near (g := g) ((abs_norm_sub_norm_le ..).trans (a.trans b)) c h)
  --> k : ∀ {Y : Type ?u.101} [inst : Fintype Y] {A B : Matrix (RR n) Y ℝ} {e g : ℝ}, ‖A - B‖ ≤ e → e ≤ 1 / 2 ^ 20 → |g - ‖A‖ ^ 2| ≤ 1120 * (1 / 2 ^ 20) ^ 2 → -(θ * g + (1 / θ + 1200) * (1 / 2 ^ 20) ^ 2) ≤ ‖B‖ ^ 2 - g ∧ ‖B‖ ^ 2 - g ≤ θ * g + (1 / θ + 1200) * (1 / 2 ^ 20) ^ 2
  have a := (k (near_M s (hop s t)) (by norm_num) (by rw [sub_self]; norm_num)).2
  --> k : ∀ {Y : Type} [inst : Fintype Y] {A B : Matrix (RR n) Y ℝ} {e g : ℝ}, …
  --> a : ‖Mb s (hop s t)‖ ^ 2 - ‖Mq s (hop s t)‖ ^ 2 ≤ θ * ‖Mq s (hop s t)‖ ^ 2 + (1 / θ + 1200) * (1 / 2 ^ 20) ^ 2
  have b := (k (g := ∑ i, ps s t 2 i i) (near_A s t) (by norm_num) (by
    --> ⊢ |∑ i, ps s t 2 i i - ‖Am s t‖ ^ 2| ≤ 1120 * (1 / 2 ^ 20) ^ 2
    simp only [norm_sq, sq (Am ..)]; grw [sum_comm, ← sum_sub_distrib, abs_sum_le_sum_abs, (ps_near ..).2.2, Fin.sum_const, (dims n).1]; norm_num)).1
  --> b : -(θ * ∑ i, ps s t 2 i i + (1 / θ + 1200) * (1 / 2 ^ 20) ^ 2) ≤ ‖Mb s t * (Vm n t)ᵀ‖ ^ 2 - ∑ i, ps s t 2 i i
  have c : ‖Mq s (hop s t)‖ ^ 2 ≤ ∑ r : RR n, (eqs n (enc (r, t)) (enc s) : ℝ) / 281474976710656 := by
    rw [norm_sq]; gcongr with r
    --> r : RR n;  a✝ : r ∈ univ
    --> ⊢ ∑ j, Mq s (hop s t) r j ^ 2 ≤ ↑(eqs (↑n) (enc (r, t)) (enc s)) / 281474976710656
    have := (row_ok ((sectors n).symm (r, t)) (enc_lt s)).1; rw [enc_sectors, ← (dims n).2.2] at this
    --> this : rl (↑n) (enc (r, t)) (enc s) * 4 ≤ RN ↑n * 4
    refine le_trans ?_ (le_squares (X := eq n) (rowFacts s (r, t)).2.2); rw [sum_first (Z := RR n) (by simpa using this)]; /-> ⊢ ∑ j, Mq s (hop s t) r j ^ 2 ≤ ∑ z, if enc z < rl (↑n) (enc (r, t)) (enc s) then val (eq (↑n) (ptr (↑n) (enc (r, t)) (enc s) + enc z)) ^ 2 else 0 -/ simp [Mq]
  have d : ‖Gb s t‖ = ‖Mb s (hop s t)‖ := by
    rw [Gb, iso_norm (Wm_spec _).1, ← frobenius_norm_transpose, transpose_mul, transpose_transpose, iso_norm (Wm_spec _).1]
    --> ⊢ ‖(Mb s t)ᵀ‖ = ‖Mb s (hop s t)‖
    congr 1; ext; simp only [Mb, transpose_apply, of_apply, hop_hop, ← enc_sectors]; /-> i✝ j✝ : RR n  ⊢ wu (↑n) 19 * sv (Es (↑n) (enc s) (enc ((sectors n).symm (j✝, hop s t))) (enc ((sectors n).symm (i✝, t)))) = wu (↑n) 19 * sv (Es (↑n) (enc s) (enc ((sectors n).symm (i✝, t))) (enc ((sectors n).symm (j✝, hop s t)))) -/ rw [Es_symm (enc_lt s)]
  rw [← d, norm_sq] at a; simp only [fun x => Fintype.sum_sum_type (Gb s t x · ^ 2), sum_add_distrib, Gb_inl] at a
  --> a : ∑ x, ∑ x_1, (Wm n (hop s t) * (Mb s t * (Vm n t)ᵀ)) x x_1 ^ 2 + ∑ x, ∑ a₂, Gb s t x (Sum.inr a₂) ^ 2 - ‖Mq s (hop s t)‖ ^ 2 ≤ …
  rw [← norm_sq, iso_norm (Wm_spec _).1] at a; rw [spare, one_eq]; /-> a : ‖Mb s t * (Vm n t)ᵀ‖ ^ 2 + … - ‖Mq s (hop s t)‖ ^ 2 ≤ …  ⊢ ∑ x, ∑ r, Gb s t x (Sum.inr r) ^ 2 ≤ … + 2 * ((1 / θ + 1200) / 1099511627776) -/ linarith [mul_le_mul_of_nonneg_left c h.1.le]

variable (n) (a l b : C5)

def wg (u : KK n × (HH n ⊕ RR n)) : ℝ := ml n (enc l) (enc u.1) * mask (clX n ⟨·, hop u.1 t⟩) a 1 u.2
def Gs (u : KK n × (HH n ⊕ RR n)) := Gb u.1 t u.2

theorem wg_odd (h : (enc a + enc l + enc t) % 2 = 1) (u) : wg n t a l u = 0 := by
  have : _ = sec .. % 2 := (clX_spec n (u.2, hop u.1 t)).2
  --> this : enc (clX n (u.2, hop u.1 t)) % 2 = sec (↑n) (enc t) (enc u.1) % 2
  simp only [wg, ml_eq, mask, sec, gK_eq] at *; /-> this : enc (clX n (u.2, hop u.1 t)) % 2 = ((enc t + enc (clK n u.1)) % 2 + anti (↑n) (enc t) (enc u.1) % 2 * 2) % 2  ⊢ (↑(if clK n u.1 = l then mult (↑n) (enc u.1) else 0) * if clX n (u.2, hop u.1 t) = a then 1 u.2 else 0) = 0 -/ split_ifs <;> subst_vars <;> first | omega | simp

theorem Pr_eq (l w) {i j} (h : clH n (i, t) = clH n (j, t)) : Pr n l (enc t) w (enc i) (enc j) = ∑ s : KK n, ml n l (enc s) * ps s t w i j := by
  rw [Pr, show max (enc i) (enc j) = enc (max i j) from rfl, show min (enc i) (enc j) = enc (min i j) from rfl, Pn, Wl, if_pos]
  --> ⊢ (↑(∑ s ∈ range (KN ↑n), if ml (↑n) l s = 0 then 0 else ml (↑n) l s * Ps (↑n) w (s * CN ↑n + (enc (max i j) * 4 + enc t)) (s * CN ↑n + (enc (min i j) * 4 + enc t)) (1 - tos (↑n) (s * CN ↑n + (enc (max i j) * 4 + enc t)))) - ↑((∑ s ∈ range (KN ↑n), ml (↑n) l s) * 4503599627370496)) / 1099511627776 = …
  · push_cast; rw [sum_mul, ← sum_sub_distrib, sum_div]; codes s; idx [tos_eq, ps, dval]; /-> s : KK n  ⊢ ((if ml (↑n) l (enc s) = 0 then 0 else ↑(ml (↑n) l (enc s)) * ↑(Ps (↑n) w (enc (s, max i j, t)) (enc (s, min i j, t)) (1 - enc (hop s t)))) - ↑(ml (↑n) l (enc s)) * 4503599627370496) / 1099511627776 = ↑(ml (↑n) l (enc s)) * ((↑(Ps (↑n) w (enc (s, max i j, t)) (enc (s, min i j, t)) (1 - enc (hop s t))) - 4503599627370496) / 1099511627776) -/ split <;> simp [*, mul_sub, mul_div]
  --> ⊢ enc (min i j) ≤ enc (max i j) ∧ gX (↑n) (enc (max i j) * 4 + enc t) = gX (↑n) (enc (min i j) * 4 + enc t)
  · idx [gX_eq]; /-> ⊢ enc (min i j) ≤ enc (max i j) ∧ enc (clH n (max i j, t)) = enc (clH n (min i j, t)) -/ rcases le_total i j with k | k <;> simp [k, h, enc_fin]

theorem theta_ok : 0 < theta (enc l) ∧ theta (enc l) ≤ 1 / 16 := by fin_cases l <;> norm_num [theta, enc_fin]
theorem sum_KN {M : Type} [AddCommMonoid M] (f : ℕ → M) : ∑ s ∈ range (KN n), f s = ∑ s : KK n, f (enc s) := sum_size (KK n) f

theorem le_gam (y) (h : ∀ i, y i ≠ 0 → clH n (i, t) = b) : quad (wg n t a l) (Gs n t · <| .inl ·) y ≤ ∑ i, ∑ j, y i * y j * gam n (enc a) (enc l) (enc t) (enc i) (enc j) := by
  refine le_trans (le_of_eq ?_) ((sum_le_sum fun (s : KK n) (_ : s ∈ univ) => mul_le_mul_of_nonneg_left (le_block s t (theta_ok l) a y) (ml n (enc l) (enc s)).cast_nonneg).trans_eq ?_)
  --> ⊢ … = ∑ i, ↑(ml (↑n) (enc l) (enc i)) * quad (mask (fun x => clX n (x, hop i t)) a 1) (fun x1 x2 => Gb i t x1 (Sum.inl x2)) y
  · rw [quad, Fintype.sum_prod_type]; /-> ⊢ ∑ x, ∑ y_1, wg n t a l (x, y_1) * (∑ j, Gs n t (x, y_1) (Sum.inl j) * y j) ^ 2 = … -/ simp only [quad, wg, Gs, mul_sum, mul_assoc]
  --> ⊢ ∑ i, ↑(ml (↑n) (enc l) (enc i)) * (((1 + theta (enc l)) * (fun w => ∑ i_1, ∑ j, y i_1 * y j * ps i t w i_1 j) ((enc a + 1) / 2) - if 2 < enc a then (1 + theta (enc l)) * (fun w => ∑ i_1, ∑ j, y i_1 * y j * ps i t w i_1 j) 0 + (1 - theta (enc l)) * (fun w => ∑ i_1, ∑ j, y i_1 * y j * ps i t w i_1 j) 1 else 0) + 2 * spare (theta (enc l)) * ∑ i, y i ^ 2) = …
  have e (i j w) : y i * y j * Pr n (enc l) (enc t) w (enc i) (enc j) = y i * y j * ∑ s : KK n, ml n (enc l) (enc s) * ps s t w i j := by
    by_cases! k : y i * y j = 0; /-> k : y i * y j = 0 -/ simp [k]
    --> k : y i * y j ≠ 0
    rw [Pr_eq n t _ _ ((h i (left_ne_zero_of_mul k)).trans (h j (right_ne_zero_of_mul k)).symm)]
  replace e (w) : ∑ i, ∑ j, y i * y j * Pr n (enc l) (enc t) w (enc i) (enc j) = ∑ s : KK n, ml n (enc l) (enc s) * ∑ i, ∑ j, y i * y j * ps s t w i j := by
    simp only [e, mul_sum]; sums 2 0 0; /-> x✝⁵ : KK n;  x✝⁴ : x✝⁵ ∈ univ;  x✝³ : HH n;  x✝² : x✝³ ∈ univ;  x✝¹ : HH n;  x✝ : x✝¹ ∈ univ  ⊢ y x✝³ * y x✝¹ * (↑(ml (↑n) (enc l) (enc x✝⁵)) * ps x✝⁵ t w x✝³ x✝¹) = ↑(ml (↑n) (enc l) (enc x✝⁵)) * (y x✝³ * y x✝¹ * ps x✝⁵ t w x✝³ x✝¹) -/ ring
  by_cases k : 2 < enc a <;> simp [gam, k, mul_add, mul_sub, sum_add_distrib, mul_left_comm _ (1 + theta _), mul_left_comm _ (1 - theta _), ← mul_sum, ← sum_mul, e, enc_inj, Wl, sum_KN, sq] <;> ring

theorem le_rest : ∑ u, wg n t a l u * ∑ r, Gs n t u (.inr r) ^ 2 ≤ rest n (enc l) (enc t) := by
  trans ∑ s : KK n, ml n (enc l) (enc s) * ∑ x, ∑ r, Gb s t x (.inr r) ^ 2
  --> ⊢ … ≤ ∑ s, ↑(ml (↑n) (enc l) (enc s)) * ∑ x, ∑ r, Gb s t x (Sum.inr r) ^ 2
  · rw [Fintype.sum_prod_type]; simp only [wg, mul_assoc, ← mul_sum]; gcongr 3; /-> x : KK n;  a✝¹ : x ∈ univ;  i : HH n ⊕ RR n;  a✝ : i ∈ univ  ⊢ mask (fun x_1 => clX n (x_1, hop x t)) a 1 i * ∑ r, Gs n t (x, i) (Sum.inr r) ^ 2 ≤ ∑ r, Gb x t i (Sum.inr r) ^ 2 -/ exact mul_le_of_le_one_left (by positivity) (ite_le_one le_rfl zero_le_one)
  --> ⊢ ∑ s, ↑(ml (↑n) (enc l) (enc s)) * ∑ x, ∑ r, Gb s t x (Sum.inr r) ^ 2 ≤ rest (↑n) (enc l) (enc t)
  grw [le_light (θ := theta (enc l) / 16) _ _ (by constructor <;> linarith [theta_ok l]), rest, sum_comm]
  idx [↓sum_KN, sum_fin, Pr_eq, Wl]; rw [sum_comm (γ := HH n)]
  simp [mul_add, mul_sub, sum_add_distrib, mul_left_comm _ (1 + theta _ / 16), mul_left_comm _ (1 - theta _ / 16), ← mul_sum, ← sum_mul, ← sum_div, mul_div]; /-> ⊢ (∑ i, ↑(ml (↑n) (enc l) (enc i))) * (2 * spare (theta (enc l) / 16)) ≤ (2 * ∑ x, ↑(ml (↑n) (enc l) (enc x))) * spare (theta (enc l) / 16) -/ linarith

def WW : Matrix (XW n) (XX n) ℝ := (blockDiagonal (Wm n)).submatrix id (sectors n)
def ew (s : ℕ) (x y : XW n) := ∑ b, ∑ a, WW n x a * (wu n 19 * sv (Es n s (enc a) (enc b))) * WW n y b
def EW (k : KK n) (x y : XW n) := had (bar n) (ew n · x y) (enc k)

theorem gauge : Gauge (WW n) (EE n) (EW n) := by
  refine ⟨?_, fun k x y => ?_⟩
  --> ⊢ (WW n)ᵀ * WW n = 1
  · rw [WW, transpose_submatrix, ← submatrix_mul _ _ _ _ _ Function.bijective_id, blockDiagonal_transpose, ← blockDiagonal_mul]
    --> ⊢ (blockDiagonal fun k => (Wm n k)ᵀ * Wm n k).submatrix ⇑(sectors n) ⇑(sectors n) = 1
    simp [Wm_spec, ← Pi.one_def]
  --> k : KK n;  x y : XW n  ⊢ EW n k x y = ∑ b, ∑ a, WW n x a * EE n k a b * WW n y b
  · simp only [EW, ew, EE, had, raw_E, Pi.smul_apply, smul_eq_mul, mul_sum, ← sum_add_distrib, show svR ℝ = sv from rfl]; sums 0 0; ring

theorem WW_ne {x a} (h : WW n x a ≠ 0) : sgX n x = parity id a ∧ (clX n x = 0 ↔ a = 0) := by
  obtain ⟨⟨r, t⟩, rfl⟩ := (sectors n).symm.surjective a
  --> r : RR n;  t : Sec;  h : WW n x ((sectors n).symm (r, t)) ≠ 0
  --> ⊢ sgX n x = parity id ((sectors n).symm (r, t)) ∧ (clX n x = 0 ↔ (sectors n).symm (r, t) = 0)
  simp [WW, blockDiagonal_apply] at h; obtain ⟨rfl, h⟩ := h
  --> h : ¬Wm n x.2 x.1 r = 0
  --> ⊢ sgX n x = parity id ((sectors n).symm (r, x.2)) ∧ (clX n x = 0 ↔ (sectors n).symm (r, x.2) = 0)
  refine ⟨neg_one_pow_congr ?_, by rw [Wm_vac h, ← enc_zero, Fin.ext_iff]; /-> ⊢ enc (r, x.2) = 0 ↔ ↑((sectors n).symm (r, x.2)) = ↑0 -/ rfl⟩
  --> ⊢ Even (enc x.2) ↔ Even (id (enc ((sectors n).symm (r, x.2))))
  simp only [enc_sectors, enc_prod, Nat.even_iff, id, size_fin]; /-> ⊢ enc x.2 % 2 = 0 ↔ (enc r * 4 + enc x.2) % 2 = 0 -/ omega

theorem grownW : Grown (parity id) (tp (parity pa) (parity pa)) Vertex.a (EE n) 0 (sgX n) (EW n) :=
  (gauge n).grown (sym_EE n) (by simp [sgX, ← mul_pow]) fun _ _ h => (WW_ne n h).1

theorem ew_eq (x y) : ew n (enc s) x y = if x.2 = hop s y.2 then Gb s y.2 x.1 y.1 else 0 := by
  simp [ew, ← (sectors n).symm.sum_comp, WW, enc_sectors, blockDiagonal_apply, Fintype.sum_prod_type]
  --> ⊢ ∑ x_1, ∑ x_2, Wm n x.2 x.1 x_2 * (wu (↑n) 19 * sv (Es (↑n) (enc s) (enc (x_2, x.2)) (enc (x_1, y.2)))) * Wm n y.2 y.1 x_1 = …
  split
  --> h✝ : x.2 = hop s y.2  ⊢ … = Gb s y.2 x.1 y.1
  · simp only [Gb, mul_apply, Mb, mul_sum, of_apply, transpose_apply, *]; sums 1 0; /-> x✝³ : RR n;  x✝² : x✝³ ∈ univ;  x✝¹ : RR n;  x✝ : x✝¹ ∈ univ  ⊢ Wm n (hop s y.2) x.1 x✝³ * (wu (↑n) 19 * sv (Es (↑n) (enc s) (enc (x✝³, hop s y.2)) (enc (x✝¹, y.2)))) * Wm n y.2 y.1 x✝¹ = Wm n (hop s y.2) x.1 x✝³ * (wu (↑n) 19 * sv (Es (↑n) (enc s) (enc (x✝³, hop s y.2)) (enc (x✝¹, y.2))) * Wm n y.2 y.1 x✝¹) -/ ring
  --> h✝ : ¬x.2 = hop s y.2
  --> ⊢ ∑ x_1, ∑ x_2, Wm n x.2 x.1 x_2 * (wu (↑n) 19 * sv (Es (↑n) (enc s) (enc (x_2, x.2)) (enc (x_1, y.2)))) * Wm n y.2 y.1 x_1 = 0
  · have : y.2 ≠ hop s x.2 := fun e => by simp_all
    idx [Es, sec_eq, enc_inj, this]; /-> ⊢ ∑ x_1, ∑ x_2, Wm n x.2 x.1 x_2 * (wu (↑n) 19 * sv (if False ∧ enc x_1 < rl (↑n) (enc (x_2, x.2)) (enc s) then ent (ptr (↑n) (enc (x_2, x.2)) (enc s) + enc x_1) else 0)) * Wm n y.2 y.1 x_1 = 0 -/ simp [sv, mag]

theorem quad_had (y) : quad (mask (Prod.map (clX n) (clK n)) (a, l) 1) (m1 (EW n)) y = ∑ t, quad (wg n t a l) (Gs n t) (y ⟨·, t⟩) := by
  trans ∑ x, ∑ s : KK n, mult n (enc s) * (if clX n x = a ∧ gK n (enc s) = enc l then 1 else 0) * (∑ b, ew n (enc s) x b * y b) ^ 2
  --> ⊢ … = ∑ x, ∑ s, (↑(mult (↑n) (enc s)) * if clX n x = a ∧ gK (↑n) (enc s) = enc l then 1 else 0) * (∑ b, ew n (enc s) x b * y b) ^ 2
  · rw [quad, Fintype.sum_prod_type]; congr! 1 with x
    --> x : XW n;  a✝ : x ∈ univ
    --> ⊢ ∑ y_1, mask (Prod.map (clX n) (clK n)) (a, l) 1 (x, y_1) * (∑ j, m1 (EW n) (x, y_1) j * y j) ^ 2 = …
    convert sum_had (n := n) (fun s => if clX n x = a ∧ gK n s = enc l then (1 : ℝ) else 0) (by simp +contextual) (∑ b, ew n · x b * y b) using 4
    --> x✝ : KK n;  a✝ : x✝ ∈ univ
    --> ⊢ mask (Prod.map (clX n) (clK n)) (a, l) 1 (x, x✝) = (fun s => if clX n x = a ∧ gK (↑n) s = enc l then 1 else 0) (enc x✝)
    · simp [mask, gK_eq, enc_inj]
    --> x✝ : KK n;  a✝ : x✝ ∈ univ
    --> ⊢ ∑ j, m1 (EW n) (x, x✝) j * y j = had (bar ↑n) (fun x_1 => ∑ b, ew n x_1 x b * y b) (enc x✝)
    · simp only [m1, EW, had, mul_sum, ← sum_add_distrib]; sums 0; /-> a✝ : x✝² ∈ univ;  x✝ : x✝¹ ∈ univ  ⊢ (ew n (bar (↑n) (enc x✝²)) x x✝¹ + svR ℝ (sgn (enc x✝²) (bar (↑n) (enc x✝²))) * ew n (enc x✝²) x x✝¹) * y x✝¹ = ew n (bar (↑n) (enc x✝²)) x x✝¹ * y x✝¹ + svR ℝ (sgn (enc x✝²) (bar (↑n) (enc x✝²))) * (ew n (enc x✝²) x x✝¹ * y x✝¹) -/ ring
  --> ⊢ ∑ x, ∑ s, (↑(mult (↑n) (enc s)) * if clX n x = a ∧ gK (↑n) (enc s) = enc l then 1 else 0) * (∑ b, ew n (enc s) x b * y b) ^ 2 = …
  simp only [quad, Fintype.sum_prod_type (α₁ := KK n)]; rw [sum_comm (γ := Sec)]; sums 1; rename_i s _
  --> s : KK n;  x✝ : s ∈ univ
  --> ⊢ ∑ x, … = ∑ x, ∑ y_1, wg n x a l (s, y_1) * (∑ x_1, Gs n x (s, y_1) x_1 * y (x_1, x)) ^ 2
  have i : (hop s).Involutive := hop_hop s
  rw [Fintype.sum_prod_type_right, ← i.bijective.sum_comp]; sums 0 0
  --> x✝³ : Sec;  x✝² : x✝³ ∈ univ;  x✝¹ : HH n ⊕ RR n;  x✝ : x✝¹ ∈ univ
  --> ⊢ (↑(mult (↑n) (enc s)) * if clX n (x✝¹, hop s x✝³) = a ∧ gK (↑n) (enc s) = enc l then 1 else 0) * (∑ b, ew n (enc s) (x✝¹, hop s x✝³) b * y b) ^ 2 = wg n x✝³ a l (s, x✝¹) * (∑ x, Gs n x✝³ (s, x✝¹) x * y (x, x✝³)) ^ 2
  simp [ew_eq, i.injective.eq_iff, Fintype.sum_prod_type, wg, Gs, ml_eq, mask, gK_eq, enc_inj, ite_and]

theorem edgeBd : EdgeBd (clX n) (clK n) (EW n) (three (NE n 0)) := fun (a, l) b => bd_of_quad (by unfold m1 three; positivity) fun y => by
  --> ⊢ quad (mask (Prod.map (clX n) (clK n)) (a, l) 1) (m1 (EW n)) (mask (clX n) b y) ≤ m1 (three (NE (↑n) 0)) (a, l) b ^ 2 * ∑ j, mask (clX n) b y j ^ 2
  rw [quad_had, Fintype.sum_prod_type_right, mul_sum]; gcongr with t
  --> t : Sec;  a✝ : t ∈ univ
  --> ⊢ (quad (wg n t a l) (Gs n t) fun x => mask (clX n) b y (x, t)) ≤ m1 (three (NE (↑n) 0)) (a, l) b ^ 2 * ∑ x, mask (clX n) b y (x, t) ^ 2
  by_cases p : (enc a + enc l + enc t) % 2 = 1
  --> p : (enc a + enc l + enc t) % 2 = 1
  · simp only [quad, wg_odd n t a l p, zero_mul, sum_const_zero]; /-> ⊢ 0 ≤ m1 (three (NE (↑n) 0)) (a, l) b ^ 2 * ∑ x, mask (clX n) b y (x, t) ^ 2 -/ positivity
  --> p : ¬(enc a + enc l + enc t) % 2 = 1
  obtain ⟨x, k⟩ : ∃ x, x < 128 ∧ ¬123 < x ∧ ¬99 < x ∧ x / 20 = enc a ∧ x / 4 % 5 = enc l ∧ x % 4 = enc t ∧ x % 2 = enc t % 2 ∧ (enc a + enc l + x) % 2 ≠ 1 :=
    ⟨a * 20 + l * 4 + t, by simp only [enc_fin] at *; /-> p : ¬(↑a + ↑l + ↑t) % 2 = 1  ⊢ ↑a * 20 + ↑l * 4 + ↑t < 128 ∧ ¬123 < ↑a * 20 + ↑l * 4 + ↑t ∧ ¬99 < ↑a * 20 + ↑l * 4 + ↑t ∧ (↑a * 20 + ↑l * 4 + ↑t) / 20 = ↑a ∧ (↑a * 20 + ↑l * 4 + ↑t) / 4 % 5 = ↑l ∧ (↑a * 20 + ↑l * 4 + ↑t) % 4 = ↑t ∧ (↑a * 20 + ↑l * 4 + ↑t) % 2 = ↑t % 2 ∧ (↑a + ↑l + (↑a * 20 + ↑l * 4 + ↑t)) % 2 ≠ 1 -/ omega⟩
  have h := (edgeFacts n).2.2.2.2.1 x k.1; simp only [k, if_false, false_or] at h; clear k
  --> h : 0 ≤ room (↑n) (enc a) (enc l) (enc t) (4 - enc t % 2) ∧ definite (↑n) (enc a) (enc l) (enc t) = 1
  change _ ≤ Nr n 23 (enc a * 5 + enc l) (enc b) ^ 2 * _
  --> ⊢ … ≤ Nr (↑n) 23 (enc a * 5 + enc l) (enc b) ^ 2 * ∑ x, mask (clX n) b y (x, t) ^ 2
  have m (x) : mask (clX n) b y (x, t) ≠ 0 → clX n (x, t) = b := by simp +contextual [mask]
  generalize mask (clX n) b y = y at m
  --> m : ∀ (x : HH n ⊕ RR n), y (x, t) ≠ 0 → clX n (x, t) = b
  --> ⊢ (quad (wg n t a l) (Gs n t) fun x => y (x, t)) ≤ … * ∑ x, y (x, t) ^ 2
  have k : quad (wg n t a l) (Gs n t · <| .inl ·) (fun i => y (.inl i, t)) ≤ room n (enc a) (enc l) (enc t) (enc b) * ∑ i, y (.inl i, t) ^ 2 := by
    grw [le_gam n t a l b _ fun _ => m _, ← sub_nonneg, of_definite n h.2 fun i => y (.inl i, t)]
    apply le_of_eq; trans ∑ i, ∑ j, y (.inl i, t) * y (.inl j, t) * ((if i = j then room n (enc a) (enc l) (enc t) (enc b) else 0) - gam n (enc a) (enc l) (enc t) (enc i) (enc j))
    · refine sum_congr rfl fun i _ => sum_congr rfl fun j _ => mul_eq_mul_left_iff.2 (or_iff_not_imp_right.2 fun k => ?_)
      --> i : HH n;  x✝¹ : i ∈ univ;  j : HH n;  x✝ : j ∈ univ;  k : ¬y (Sum.inl i, t) * y (Sum.inl j, t) = 0
      --> ⊢ (long)
      have e : clH .. = _ := m _ (left_ne_zero_of_mul k); have f : clH .. = _ := m _ (right_ne_zero_of_mul k)
      --> e : clH n (i, (Sum.inl i, t).2) = b;  f : clH n (j, (Sum.inl j, t).2) = b  ⊢ (long)
      idx [gX_eq, e, f, enc_inj, if_true]; /-> ⊢ (if enc a = 5 then (if i = j then 1 - 1 / 16777216 else 0) + ↑(1 - (enc i + enc j + enc t)) - dval (VV (↑n) (enc (i, t)) (enc (j, t))) else (if i = j then … else 0) - gam (↑n) (enc a) (enc l) (enc t) (enc i) (enc j)) = (if i = j then room (↑n) (enc a) (enc l) (enc t) (enc b) else 0) - gam (↑n) (enc a) (enc l) (enc t) (enc i) (enc j) -/ exact if_neg a.2.ne
    --> ⊢ ∑ i, ∑ j, y (Sum.inl i, t) * y (Sum.inl j, t) * ((if i = j then … else 0) - gam (↑n) (enc a) (enc l) (enc t) (enc i) (enc j)) = room (↑n) (enc a) (enc l) (enc t) (enc b) * ∑ i, y (Sum.inl i, t) ^ 2 - ∑ i, ∑ j, y (Sum.inl i, t) * y (Sum.inl j, t) * gam (↑n) (enc a) (enc l) (enc t) (enc i) (enc j)
    · simp [mul_sub, ← sum_mul, sq]; /-> ⊢ (∑ i, y (Sum.inl i, t) * y (Sum.inl i, t)) * … = … * ∑ x, y (Sum.inl x, t) * y (Sum.inl x, t) -/ ring
  rw [room] at k; split at k
  --> h✝ : 4 - enc t % 2 = enc b
  --> k : … ≤ (Nr (↑n) 23 (enc a * 5 + enc l) (enc b) ^ 2 - rest (↑n) (enc l) (enc t)) * ∑ i, y (Sum.inl i, t) ^ 2
  · rw [room, if_pos rfl, ‹4 - _ = enc b›] at h
    --> h : 0 ≤ Nr (↑n) 23 (enc a * 5 + enc l) (enc b) ^ 2 - rest (↑n) (enc l) (enc t) ∧ …
    simpa only [sub_add_cancel] using quad_sum (y := (y ⟨·, t⟩)) (fun _ => by dsimp [wg, mask]; positivity) k (le_rest ..) h.1
  --> h✝ : ¬4 - enc t % 2 = enc b
  --> k : … ≤ (Nr (↑n) 23 (enc a * 5 + enc l) (enc b) ^ 2 - 0) * ∑ i, y (Sum.inl i, t) ^ 2
  · have z (r) : y (.inr r, t) = 0 := by_contra fun k => ‹¬4 - _ = enc b› (congrArg enc (m _ k))
    simpa [quad, z] using k

theorem le_frob (w) : ∑ u, ∑ v, (1 - w * (((clX n u.1).1 + clX n u.2) % 2) : ℕ) * dbl (EW n) (EW n) u v ^ 2 ≤ frob n w := by
  refine (fro_dbl (gk := clK n) (F := fun l a b => ef n (enc l) (enc a) (enc b)) (w := fun a b : C5 => (1 - w * ((a + b) % 2) : ℕ))
    (by simp) fun l a b => Real.sqrt_le_sqrt ?_).trans_eq (.symm (by codes u v; /-> u v : C5 × C5  ⊢ ↑(1 - w * ((enc u / 5 + enc u % 5) % 2)) * (∑ l ∈ range 5, ef (↑n) l (enc u / 5) (enc v / 5) * ef (↑n) l (enc u % 5) (enc v % 5)) ^ 2 = ↑(1 - w * ((↑u.1 + ↑u.2) % 2)) * dbl (fun l a b => ef (↑n) (enc l) (enc a) (enc b)) (fun l a b => ef (↑n) (enc l) (enc a) (enc b)) u v ^ 2 -/ simp [dbl, enc_div, enc_mod, enc_fin, sum_range]))
  --> l a b : C5
  --> ⊢ (∑ y, if clX n y = b then ∑ u, mask (Prod.map (clX n) (clK n)) (a, l) 1 u * m1 (EW n) u y ^ 2 else 0) ≤ ∑ t ∈ range 4, if (enc a + enc l + t) % 2 = 1 then 0 else (∑ i ∈ range (HN ↑n), if gX (↑n) (i * 4 + t) = enc b then gam (↑n) (enc a) (enc l) t i i else 0) + if 4 - t % 2 = enc b then rest (↑n) (enc l) t else 0
  have k (x t) := quad_had n a l (Pi.single (x, t) 1)
  --> k : ∀ (x : HH n ⊕ RR n) (t : Sec), quad (mask (Prod.map (clX n) (clK n)) (a, l) 1) (m1 (EW n)) (Pi.single (x, t) 1) = ∑ t_1, quad (wg n t_1 a l) (Gs n t_1) fun x_1 => Pi.single (x, t) 1 (x_1, t_1)
  simp [quad, Pi.single_apply, and_comm (b := (_ : Sec) = _), ite_and, -Sum.forall, -Fintype.sum_sum_type] at k
  --> k : ∀ (x : HH n ⊕ RR n) (t : Sec), ∑ x_1, mask (Prod.map (clX n) (clK n)) (a, l) 1 x_1 * m1 (EW n) x_1 (x, t) ^ 2 = ∑ x_1, wg n t a l x_1 * Gs n t x_1 x ^ 2
  rw [Fintype.sum_prod_type_right, sum_fin]; simp only [k]; gcongr with t; split; /-> t : Sec;  a✝ : t ∈ univ;  h✝ : (enc a + enc l + enc t) % 2 = 1  ⊢ (∑ x, if clX n (x, t) = b then ∑ x_1, wg n t a l x_1 * Gs n t x_1 x ^ 2 else 0) ≤ 0 -/ simp [wg_odd n t a l ‹_›]
  --> t : Sec;  a✝ : t ∈ univ;  h✝ : ¬(enc a + enc l + enc t) % 2 = 1
  --> ⊢ (∑ x, if clX n (x, t) = b then ∑ x_1, wg n t a l x_1 * Gs n t x_1 x ^ 2 else 0) ≤ (∑ i ∈ range (HN ↑n), if gX (↑n) (i * 4 + enc t) = enc b then gam (↑n) (enc a) (enc l) (enc t) i i else 0) + if 4 - enc t % 2 = enc b then rest (↑n) (enc l) (enc t) else 0
  rw [Fintype.sum_sum_type, sum_fin]; gcongr with i
  --> i : HH n;  a✝ : i ∈ univ
  --> ⊢ (if clX n (Sum.inl i, t) = b then ∑ x, wg n t a l x * Gs n t x (Sum.inl i) ^ 2 else 0) ≤ if gX (↑n) (enc i * 4 + enc t) = enc b then gam (↑n) (enc a) (enc l) (enc t) (enc i) (enc i) else 0
  · idx [gX_eq, enc_inj, clX, Sum.elim_inl]; split; swap; /-> h✝ : ¬clH n (i, t) = b  ⊢ 0 ≤ 0 -/ rfl
    --> h✝ : clH n (i, t) = b
    --> ⊢ ∑ x, wg n t a l x * Gs n t x (Sum.inl i) ^ 2 ≤ gam (↑n) (enc a) (enc l) (enc t) (enc i) (enc i)
    simpa [quad, Pi.single_apply] using le_gam n t a l b (Pi.single i 1) (by simpa [Pi.single_apply])
  --> ⊢ (∑ a₂, if clX n (Sum.inr a₂, t) = b then ∑ x, wg n t a l x * Gs n t x (Sum.inr a₂) ^ 2 else 0) ≤ …
  · simp only [clX, Sum.elim_inr, Fin.ext_iff, enc_fin b]; split; swap; /-> h✝ : ¬4 - enc t % 2 = ↑b  ⊢ ∑ x, 0 ≤ 0 -/ simp
    --> h✝ : 4 - enc t % 2 = ↑b
    --> ⊢ ∑ x, ∑ x_1, wg n t a l x_1 * Gs n t x_1 (Sum.inr x) ^ 2 ≤ rest (↑n) (enc l) (enc t)
    grw [← le_rest n t a, sum_comm]; /-> ⊢ ∑ y, ∑ x, wg n t a l y * Gs n t y (Sum.inr x) ^ 2 ≤ ∑ u, wg n t a l u * ∑ r, Gs n t u (Sum.inr r) ^ 2 -/ simp only [mul_sum, le_refl]

theorem mom_le : let m (r : XX n → ℝ) (p : KK n → ℝ) := mom r p Vertex.a (EE n) 0; ev (m 1 1) (m (parity id) (tp (parity pa) (parity pa))) 2 ≤ frob n 1 ∧ m 1 1 2 ≤ frob n 0 := by
  simp only [ev, ((grownW n).chan (grownW n) (sym_site ..)).two, ← sum_add_distrib, sum_div]
  --> ⊢ ∑ x, ∑ i, (dbl (EW n) (EW n) x i ^ 2 + tp (sgX n) (sgX n) x * dbl (EW n) (EW n) x i ^ 2) / 2 ≤ frob (↑n) 1 ∧ ∑ u, ∑ v, dbl (EW n) (EW n) u v ^ 2 ≤ frob (↑n) 0
  refine ⟨le_trans (le_of_eq ?_) (le_frob n 1), by simpa using le_frob n 0⟩
  --> ⊢ … = ∑ u, ∑ v, ↑(1 - 1 * ((↑(clX n u.1) + ↑(clX n u.2)) % 2)) * dbl (EW n) (EW n) u v ^ 2
  congr! 2 with u
  --> u : XW n × XW n;  a✝¹ : u ∈ univ;  x✝ : XW n × XW n;  a✝ : x✝ ∈ univ
  --> ⊢ (dbl (EW n) (EW n) u x✝ ^ 2 + tp (sgX n) (sgX n) u * dbl (EW n) (EW n) u x✝ ^ 2) / 2 = … * dbl (EW n) (EW n) u x✝ ^ 2
  simp only [tp, (gradeX n).sign, ← pow_add]; rw [neg_one_pow_eq_pow_mod_two]
  --> ⊢ (dbl (EW n) (EW n) u x✝ ^ 2 + (-1) ^ ((↑(clX n u.1) + ↑(clX n u.2)) % 2) * dbl (EW n) (EW n) u x✝ ^ 2) / 2 = …
  rcases Nat.mod_two_eq_zero_or_one (clX n u.1 + clX n u.2) with h | h <;> simp [h]

end Numerics.Prog
end
end

section -- P.Tails
/-! The gaps of the channels, and the sums of 14th powers of their eigenvalues. -/

tidy
set_option backward.isDefEq.respectTransparency false
noncomputable section
namespace Numerics.Prog
open Ice Finset Matrix Matrix.Norms.Frobenius

variable {X Y Z W G : Type} [Fintype X] [Fintype Y] [Fintype Z] [Fintype W] [Fintype G] [DecidableEq X] [DecidableEq Y] [DecidableEq Z] [DecidableEq W] [DecidableEq G] [Code G]

theorem exists_list (X) [Code X] {m N} {L : ℕ → ℕ} (P : ℕ → Prop) (h : (∀ i < m, L i < N ∧ P (L i) ∧ ∀ j < i, L j < L i) ∧
    ∀ x < N, ¬P x ∨ 0 < ∑ i ∈ range m, if L i = x then 1 else 0) (e : Code.size X = N) : ∃ ι : Fin m → X, Lists ι (P <| enc ·) ∧ ∀ i, L (enc i) = enc (ι i) := by
  subst e
  --> h : (∀ i < m, L i < Code.size X ∧ P (L i) ∧ ∀ j < i, L j < L i) ∧ ∀ x < Code.size X, …
  choose ι e using fun i : Fin m => exists_enc (h.1 i i.2).1
  --> ι : Fin m → X;  e : ∀ (i : Fin m), enc (ι i) = L ↑i
  refine ⟨ι, ⟨.of_comp (f := enc) (StrictMono.injective fun i j k => by simpa [e] using (h.1 j j.2).2.2 i k), fun x => ⟨fun k => ?_, ?_⟩⟩, fun i => (e i).symm⟩
  --> x : X;  k : (fun x => P (enc x)) x  ⊢ ∃ i, ι i = x
  · have := (h.2 _ (enc_lt x)).neg_resolve_left k; rw [sum_range] at this; /-> this : 0 < ∑ i, if L ↑i = enc x then 1 else 0 -/ simpa [← e, enc_inj, Finset.Nonempty] using this
  --> x : X  ⊢ (∃ i, ι i = x) → (fun x => P (enc x)) x
  · rintro ⟨i, rfl⟩; /-> i : Fin m  ⊢ P (enc (ι i)) -/ simp [e, h.1]

theorem cells [Code X] [Code Y] {A i m} (g : X → Y → G) (h : squares A i m < 1152921504606846976) (k : Code.size (X × Y) = m) (e : ∀ x y, enc (g x y) = i + enc (x, y)) :
    (∀ x y, Fine (A (enc (g x y)))) ∧ ‖of fun x y => cell A (g x y)‖ ^ 2 ≤ squares A i m / 281474976710656 := by
  subst k; simp only [norm_sq, cell, e, of_apply]
  --> h : squares A i (Code.size (X × Y)) < 1152921504606846976
  --> ⊢ (∀ (x : X) (y : Y), Fine (A (i + enc (x, y)))) ∧ ∑ x, ∑ x_1, val (A (i + enc (x, x_1))) ^ 2 ≤ ↑(squares A i (Code.size (X × Y))) / 281474976710656
  exact ⟨fun _ _ => fine_of h (enc_lt _), by grw [← le_squares h, sum_size, Fintype.sum_prod_type]⟩

theorem small_cells [Code X] [Code Y] (A) {i m} (g : X → Y → G) (h : squares A i m ≤ 5 * 140737488355328) (k : Code.size (X × Y) = m := by rfl)
    (e : ∀ x y, enc (g x y) = i + enc (x, y) := by intros; simp only [enc_prod, size_prod, size_fin, KN, nK, DA, DB, d1, d2]; ring) :
    (∀ x y, Fine (A (enc (g x y)))) ∧ ‖of fun x y => cell A (g x y)‖ ≤ 1.582 :=
  (cells g (by omega) k e).imp_right fun k => le_of_sq_le_sq (by grw [k, h]; norm_num) (by norm_num)

theorem mul_near {A A' : Matrix X Z ℝ} {B B' : Matrix Y Z ℝ} {a b} (h : ‖A - A'‖ ≤ a) (k : ‖B - B'‖ ≤ b) (p : ‖A‖ ≤ 1.582) (q : ‖B‖ ≤ 1.582) :
    ‖A * Bᵀ - A' * B'ᵀ‖ ≤ a * 1.582 + 1.582 * b + a * b := by
  have := (norm_nonneg _).trans h
  --> this : 0 ≤ a
  grw [show A * Bᵀ - A' * B'ᵀ = (A - A') * Bᵀ + A * (B - B')ᵀ - (A - A') * (B - B')ᵀ by simp [Matrix.sub_mul, Matrix.mul_sub], norm_sub_le, norm_add_le]
  --> ⊢ ‖(A - A') * Bᵀ‖ + ‖A * (B - B')ᵀ‖ + ‖(A - A') * (B - B')ᵀ‖ ≤ a * 1.582 + 1.582 * b + a * b
  grw [frobenius_norm_mul, frobenius_norm_mul, frobenius_norm_mul]; simp only [frobenius_norm_transpose]; /-> ⊢ ‖A - A'‖ * ‖B‖ + ‖A‖ * ‖B - B'‖ + ‖A - A'‖ * ‖B - B'‖ ≤ a * 1.582 + 1.582 * b + a * b -/ gcongr

theorem norm_inj {A : Matrix X Y ℝ} {B : Matrix Z W ℝ} {c} (h : ‖B‖ ≤ c) (f : X × Y → Z × W) (k : f.Injective) (e : ∀ x y, A x y = B (f (x, y)).1 (f (x, y)).2) : ‖A‖ ≤ c := by
  grw [← h, Ice.norm_le_iff, norm_sq]; simp only [e, ← Fintype.sum_prod_type']; /-> ⊢ ∑ x, B (f (x.1, x.2)).1 (f (x.1, x.2)).2 ^ 2 ≤ ∑ x, B x.1 x.2 ^ 2 -/ exact sum_inj k fun x => B x.1 x.2 ^ 2

def sqm (A : ℕ → ℕ) (N) : Matrix (Fin N) (Fin N) ℝ := of fun i j => cell A (i, j)

theorem square_near {N A f} (B) (h : Computes A A f) (hN : N ≤ 2400) (k : squares B 0 (N * N) < 1152921504606846976) (e : B = fun e =>
    let i := max (e / N) (e % N) / 8 * 8 + max (e / N) (e % N) % 8; let j := min (e / N) (e % N)
    rnd (if j ≤ i ∧ i < N then polar (f (i * N) (j * N) N) (wino A zero (i * N) 0 N) (wino A zero (j * N) 0 N) N else 0) := by krfl) :
    ‖sqm B N - sqm A N * (sqm A N)ᵀ‖ ≤ 1 / 524288 := by
  refine (norm_entries (e := 4.66e-10 + 1e-11) 2400 (fun i j => ?_) (by simp; nlinarith)).trans (by norm_num)
  --> i j : Fin N  ⊢ |sqm B N i j - (sqm A N * (sqm A N)ᵀ) i j| ≤ 466e-12 + 1e-11
  replace k := fine_all B (i, j) k
  --> k : Fine (B (enc (i, j)))
  idx [sqm, of_apply, cell, e, Nat.div_add_mod'] at k ⊢; apply k.rnd
  --> k : Fine (rnd (if min (enc i) (enc j) ≤ max (enc i) (enc j) ∧ max (enc i) (enc j) < N then polar (f (max (enc i) (enc j) * N) (min (enc i) (enc j) * N) N) (wino A zero (max (enc i) (enc j) * N) 0 N) (wino A zero (min (enc i) (enc j) * N) 0 N) N else 0))
  --> ⊢ |dval (if min (enc i) (enc j) ≤ max (enc i) (enc j) ∧ max (enc i) (enc j) < N then polar (f (max (enc i) (enc j) * N) (min (enc i) (enc j) * N) N) (wino A zero (max (enc i) (enc j) * N) 0 N) (wino A zero (min (enc i) (enc j) * N) 0 N) N else 0) - ((of fun i j => val (A (enc (i, j)))) * (of fun i j => val (A (enc (i, j))))ᵀ) i j| ≤ 1e-11
  refine le_trans (le_of_eq ?_) ((h (max (enc i) (enc j) * N) (min (enc i) (enc j) * N) N hN).trans (by grw [hN]; /-> ⊢ (↑2400 + 256) / 2 ^ 48 ≤ 1e-11 -/ norm_num))
  --> ⊢ … = |dval (polar (f (max (enc i) (enc j) * N) (min (enc i) (enc j) * N) N) (wino A zero (max (enc i) (enc j) * N) 0 N) (wino A zero (min (enc i) (enc j) * N) 0 N) N) - dot A A (max (enc i) (enc j) * N) (min (enc i) (enc j) * N) N|
  rw [if_pos (by simp only [enc_fin]; omega)]; congr 2
  --> ⊢ ((of fun i j => val (A (enc (i, j)))) * (of fun i j => val (A (enc (i, j))))ᵀ) i j = dot A A (max (enc i) (enc j) * N) (min (enc i) (enc j) * N) N
  rcases le_total i j with k | k <;> simp [k, mul_apply, enc_prod, enc_fin, dot, sum_range, mul_comm]

theorem exists_powers {A B C D : Matrix X X ℝ} {e} (b : ‖B - A * Aᵀ‖ ≤ e) (c : ‖C - B * Bᵀ‖ ≤ e) (d : ‖D - C * Cᵀ‖ ≤ e) :
    ∃ M : Fin 4 → Matrix X X ℝ, (M 0 = A ∧ M 1 = B ∧ M 2 = C ∧ M 3 = D) ∧ ∀ i : Fin 3, ‖M i.succ - M i.castSucc * (M i.castSucc)ᵀ‖ ≤ e :=
  ⟨![A, B, C, D], by simp [Fin.forall_fin_succ, *]⟩

theorem Fine.le {a b} (h : Fine (Numerics.rnd (a - b))) : b ≤ a := by have := h.out; unfold Numerics.rnd clamp at this; /-> this : 0 < min ((a - b - 4502774993649152) / 1024) 2147483647 ∧ min ((a - b - 4502774993649152) / 1024) 2147483647 < 2147483647 -/ omega

theorem le_minor {T : Matrix X X ℝ} {M : Fin 4 → Matrix X X ℝ} {n w b d c q x f} (p : 0 < f) (h : f ≤ minor n w b d c q x)
    (h0 : ‖M 0 - (knob n w 5 : ℝ) • T‖ ≤ knob n w 5 * (3 / 8192) + 1 / 524288) (k : ∀ i : Fin 3, ‖M i.succ - M i.castSucc * (M i.castSucc)ᵀ‖ ≤ 1 / 524288) :
    ∃ s, Reach b d c q (knob n w 6 / 1099511627776) x s ∧ ∀ v, nrm v ^ 2 = 1 → s ≤ |v ⬝ᵥ T *ᵥ v| → f ≤ (∑ i : Fin 4, knob n w i * nrm ((M i)ᵀ *ᵥ v) ^ 2) / 1048576 := by
  delta minor at h; extract_lets g r s y at h; split_ifs at h with l; swap; /-> g r s y : ℝ;  l : ¬(0 < r ∧ 3 * b ^ 2 ≤ 2 * g ∧ 0 ≤ s);  h : f ≤ 0 -/ linarith only [p, h]
  --> g r s y : ℝ;  l : 0 < r ∧ 3 * b ^ 2 ≤ 2 * g ∧ 0 ≤ s
  --> h : f ≤ (↑(knob n w 0) * y ^ 2 + ↑(knob n w 1) * next y ^ 2 + ↑(knob n w 2) * next (next y) ^ 2 + ↑(knob n w 3) * next (next (next y)) ^ 2) / 1048576
  refine ⟨s, ⟨l, by simp [s, g, r]⟩, fun v a e => ?_⟩
  --> v : X → ℝ;  a : nrm v ^ 2 = 1;  e : s ≤ |v ⬝ᵥ T *ᵥ v|
  have g0 : Grows (M 0) v y := by
    unfold y; rw [mul_sub, sub_sub (_ * _)]; refine grows ?_ h0
    --> ⊢ ↑(knob n w 5) * s * nrm v ^ 2 ≤ |v ⬝ᵥ (↑(knob n w 5) • T) *ᵥ v|
    grw [a, e]; /-> ⊢ ↑(knob n w 5) * |v ⬝ᵥ T *ᵥ v| * 1 ≤ |v ⬝ᵥ (↑(knob n w 5) • T) *ᵥ v| -/ simp [smul_mulVec]
  have g1 := g0.next (k 0); have g2 := g1.next (k 1); have g3 := g2.next (k 2)
  --> g1 : Grows (M (Fin.succ 0)) v (max (y ^ 2 - 1 / 524288) 0)
  --> g2 : Grows (M (Fin.succ 1)) v (max (max (y ^ 2 - 1 / 524288) 0 ^ 2 - 1 / 524288) 0)
  --> g3 : Grows (M (Fin.succ 2)) v (max (max (max (y ^ 2 - 1 / 524288) 0 ^ 2 - 1 / 524288) 0 ^ 2 - 1 / 524288) 0)
  have e {i y} (g : Grows (M i) v y) : knob n w i * y ^ 2 ≤ knob n w i * nrm ((M i)ᵀ *ᵥ v) ^ 2 := by grw [← g.sq, a, mul_one]
  rw [Fin.sum_univ_four]; /-> ⊢ f ≤ (↑(knob n w ↑0) * nrm ((M 0)ᵀ *ᵥ v) ^ 2 + ↑(knob n w ↑1) * nrm ((M 1)ᵀ *ᵥ v) ^ 2 + ↑(knob n w ↑2) * nrm ((M 2)ᵀ *ᵥ v) ^ 2 + ↑(knob n w ↑3) * nrm ((M 3)ᵀ *ᵥ v) ^ 2) / 1048576 -/ exact h.trans (div_le_div_of_nonneg_right (add_le_add (add_le_add_three (e g0) (e g1) (e g2)) (e g3)) (by simp))

theorem of_grid {g C μ : ℝ} (k : |μ| ≤ 1 / 4) (p : 0 < g ^ 14 * μ ^ 14 - C * μ ^ 2) :
    ∃ i < 8192, (i : ℕ) / 32768 < |μ| ∧ g ^ 14 * μ ^ 14 - C * μ ^ 2 ≤ (g * ((i + 1 : ℕ) / 32768)) ^ 14 - C * ((i + 1 : ℕ) / 32768) ^ 2 := by
  have : μ ≠ 0 := by rintro rfl; /-> k : |0| ≤ 1 / 4;  p : 0 < g ^ 14 * 0 ^ 14 - C * 0 ^ 2  ⊢ False -/ simp at p
  obtain ⟨i, e⟩ := Nat.exists_eq_add_one_of_ne_zero (n := ⌈|μ| * 32768⌉₊) (by positivity)
  --> i : ℕ;  e : ⌈|μ| * 32768⌉₊ = i + 1
  obtain ⟨a, c⟩ := (Nat.ceil_eq_iff (by simp)).1 e
  --> a : ↑(i + 1 - 1) < |μ| * 32768;  c : |μ| * 32768 ≤ ↑(i + 1)
  rw [Nat.add_sub_cancel] at a; refine ⟨i, by rify; linarith, by linarith, ?_⟩
  --> a : ↑i < |μ| * 32768
  --> ⊢ g ^ 14 * μ ^ 14 - C * μ ^ 2 ≤ (g * (↑(i + 1) / 32768)) ^ 14 - C * (↑(i + 1) / 32768) ^ 2
  rw [← le_div_iff₀ (by simp), ← div_le_one (by positivity), ← abs_of_nonneg (a := _ / 32768) (by positivity), ← abs_div, ← sq_le_one_iff_abs_le_one] at c
  --> c : (μ / (↑(i + 1) / 32768)) ^ 2 ≤ 1
  rw [← div_mul_cancel₀ μ (b := ((i + 1 : ℕ) / 32768 : ℝ)) (by positivity)] at p ⊢
  --> p : 0 < g ^ 14 * (μ / (↑(i + 1) / 32768) * (↑(i + 1) / 32768)) ^ 14 - C * (μ / (↑(i + 1) / 32768) * (↑(i + 1) / 32768)) ^ 2
  --> ⊢ g ^ 14 * (μ / (↑(i + 1) / 32768) * (↑(i + 1) / 32768)) ^ 14 - C * (μ / (↑(i + 1) / 32768) * (↑(i + 1) / 32768)) ^ 2 ≤ …
  generalize ((i + 1 : ℕ) / 32768 : ℝ) = x at *; generalize μ / x = t at *
  --> x t : ℝ;  p : 0 < g ^ 14 * (t * x) ^ 14 - C * (t * x) ^ 2;  c : t ^ 2 ≤ 1
  --> ⊢ g ^ 14 * (t * x) ^ 14 - C * (t * x) ^ 2 ≤ (g * x) ^ 14 - C * x ^ 2
  by_contra! h; have := mul_le_mul_of_nonneg_left (pow_le_one₀ (n := 6) (sq_nonneg t) c) (sq_nonneg (t * (g * x) ^ 7))
  --> h : (g * x) ^ 14 - C * x ^ 2 < g ^ 14 * (t * x) ^ 14 - C * (t * x) ^ 2
  --> this : (t * (g * x) ^ 7) ^ 2 * (t ^ 2) ^ 6 ≤ (t * (g * x) ^ 7) ^ 2 * 1  ⊢ False
  have e : g ^ 14 * (t * x) ^ 14 - C * (t * x) ^ 2 ≤ t ^ 2 * ((g * x) ^ 14 - C * x ^ 2) := by linarith only [this]
  exact h.not_ge (e.trans (mul_le_of_le_one_left (pos_of_mul_pos_right (p.trans_le e) (sq_nonneg t)).le c))

variable [F : Checked] (n : Fin 3)

structure Level (i) (f : Y → G) (r : Y → ℝ) (E e) : Prop where
  size : classes i = Code.size G
  grown : Grown (parity id) (tp (parity pa) (parity pa)) Vertex.a (EE n) i r E
  grade : Grading r e (cl5 ∘ f)
  bd : EdgeBd f (clK n) E (three (NE n i))

theorem cl5_id : cl5 = id := by decide
theorem level0 : Level n 0 (clX n) (sgX n) (EW n) (.inl 0, 0) := ⟨rfl, grownW n, cl5_id ▸ gradeX n, edgeBd n⟩

theorem Level.succ {n i r E e} {f : Y → G} {g} (h : Level n i f r E e) (k : EdgeBd g (clK n) E (three fun l a => NN n (34 - 11 * (i + 1)) (a * 5 + l))) (l : cl5 ∘ f = g) :
    Level n (i + 1) (Prod.map g (clK n)) (tp r (tp (parity pa) (parity pa))) (grow Vertex.a E) (e, 0, 0) :=
  ⟨rfl, h.2.succ (sym_site ..), grade_tp (l ▸ h.3) (gradeK n), edge_grow n i k h.2.1⟩

abbrev level1 := (level0 n).succ (g := clX n) (by convert edgeBd n using 2; ext; simp [NE]) (cl5_id ▸ rfl)

theorem exists_level (i) (hi : i < 3) : ∃ (Y G : Type) (_ : Fintype Y) (_ : DecidableEq Y) (_ : Fintype G) (_ : DecidableEq G) (_ : Code G) (f : Y → G), ∃ r E e, Level n i f r E e := by
  interval_cases i
  --> hi : 0 < 3  ⊢ ∃ Y G x x_1 x_2 x_3 x_4 f r E e, Level n 0 f r E e
  · exact ⟨XW n, C5, _, inferInstance, inferInstance, _, _, _, _, _, _, level0 n⟩
  --> hi : 1 < 3  ⊢ ∃ Y G x x_1 x_2 x_3 x_4 f r E e, Level n 1 f r E e
  · exact ⟨XW n × KK n, C5 × C5, _, inferInstance, inferInstance, _, _, _, _, _, _, level1 n⟩
  --> hi : 2 < 3  ⊢ ∃ Y G x x_1 x_2 x_3 x_4 f r E e, Level n 2 f r E e
  have k : EdgeBd (cl5 (G := C5 × C5)) id (three (NE n 1)) (three fun l a => NN n 12 (a * 5 + l)) := by
    apply blk_of n 12 <;> simp [sC, sn, sA, sM, sw, enc_div, enc_mod, m1, three, Nr, abs_div, s1_eq, -Prod.forall] <;> simp [enc_prod]
  have k := (level1 n).bd.trans k
  --> k : Blk (Prod.map cl5 id ∘ Prod.map (Prod.map (clX n) (clK n)) (clK n)) (cl5 ∘ Prod.map (clX n) (clK n)) (m1 (grow Vertex.a (EW n))) (m1 …)
  exact ⟨(XW n × KK n) × KK n, C5 × C5, _, inferInstance, inferInstance, _, _, _, _, _, _, (level1 n).succ (g := cl5 ∘ Prod.map (clX n) (clK n)) k rfl⟩

theorem gaps (j) (hj : j ≤ 4) : Gaps (mom 1 1 Vertex.a (EE n) j) (mom (parity id) (tp (parity pa) (parity pa)) Vertex.a (EE n) j) (con n 14) (con n 35) := by
  have h := (blockFacts n).2.2.2.2.2 j (by omega)
  --> h : Nr (↑n) (13 + j) 1 1 ≤ con (↑n) 35 ∧ Nr (↑n) (13 + j) 2 2 + Nr (↑n) (13 + j) 0 2 ^ 2 / 0.99 ≤ con (↑n) 14
  obtain ⟨i, j, rfl, k⟩ : ∃ a b, j = a + b ∧ a ≤ b ∧ b ≤ a + 1 := ⟨j / 2, j - j / 2, by omega⟩
  --> ⊢ Gaps (mom 1 1 Vertex.a (EE n) (i + j)) (mom (parity id) (tp (parity pa) (parity pa)) Vertex.a (EE n) (i + j)) (con (↑n) 14) (con (↑n) 35)
  obtain ⟨_, _, _, _, _, _, _, _, _, _, _, a⟩ := exists_level n i (by omega)
  --> w✝¹⁰ w✝⁹ : Type;  w✝⁸ : Fintype w✝¹⁰;  w✝⁷ : DecidableEq w✝¹⁰;  w✝⁶ : Fintype w✝⁹
  --> w✝⁵ : DecidableEq w✝⁹;  w✝⁴ : Code w✝⁹;  w✝³ : w✝¹⁰ → w✝⁹;  w✝² : w✝¹⁰ → ℝ
  --> w✝¹ : Bond (↑n / 2) × Bond (min (↑n) 1) → w✝¹⁰ → w✝¹⁰ → ℝ;  w✝ : w✝¹⁰;  a : Level n i w✝³ w✝² w✝¹ w✝
  obtain ⟨_, _, _, _, _, _, _, _, _, _, _, b⟩ := exists_level n j (by omega)
  --> w✝¹⁹ : Fintype w✝²¹;  w✝¹⁸ : DecidableEq w✝²¹;  w✝¹⁷ : Fintype w✝²⁰;  w✝¹⁶ : DecidableEq w✝²⁰
  --> w✝¹⁵ : Code w✝²⁰;  w✝¹⁴ : w✝²¹ → w✝²⁰;  w✝¹³ : w✝²¹ → ℝ
  --> w✝¹² : Bond (↑n / 2) × Bond (min (↑n) 1) → w✝²¹ → w✝²¹ → ℝ;  w✝¹¹ : w✝²¹
  --> a : Level n i w✝¹⁴ w✝¹³ w✝¹² w✝¹¹;  b : Level n j w✝³ w✝² w✝¹ w✝
  have l := (a.4.dbl b.4 a.2.1 b.2.1).trans (blk_dbl n 0 i j (by omega) a.1 b.1)
  --> l : Blk ((fun u => cap 0 (↑(cl5 u.1) + ↑(cl5 u.2))) ∘ Prod.map w✝¹⁴ w✝³) ((fun u => cap 0 (↑(cl5 u.1) + ↑(cl5 u.2))) ∘ Prod.map w✝¹⁴ w✝³) (dbl w✝¹² w✝¹) fun a b => Nr (↑n) (13 + 5 * 0 + (i + j)) ↑a ↑b
  exact l.gaps (a.3.tp b.3 0) (a.2.chan b.2 (sym_site ..)) h.1 h.2

def inW (c : HH n × Sec) : XW n := (.inl c.1, c.2)
def err (d c : HH n × Sec) (s : ℕ) := val (Bz n (s * CN n + enc c) (enc d)) - ew n s (inW n d) (inW n c)

theorem sum_err : ∑ d, ∑ c, (if enc (clH n d) < 3 then ∑ l : KK n, had (bar n) (err n d c) (enc l) ^ 2 else 0) ≤ 5.38e-5 ^ 2 := by
  have e (f : ℕ → ℝ) := sum_had (n := n) 1 (by simp) f
  --> e : ∀ (f : ℕ → ℝ), ∑ k, 1 (enc k) * had (bar ↑n) f (enc k) ^ 2 = ∑ k, (fun k => ↑(mult (↑n) k) * 1 k) (enc k) * f (enc k) ^ 2
  simp only [Pi.one_apply, one_mul, mul_one] at e; simp only [e, ite_sum_zero, ← mul_ite_zero]
  --> e : ∀ (f : ℕ → ℝ), ∑ x, had (bar ↑n) f (enc x) ^ 2 = ∑ x, ↑(mult (↑n) (enc x)) * f (enc x) ^ 2
  --> ⊢ (∑ x, ∑ x_1, ∑ x_2, ↑(mult (↑n) (enc x_2)) * if enc (clH n x) < 3 then err n x x_1 (enc x_2) ^ 2 else 0) ≤ 538e-7 ^ 2
  rw [sum_comm_cycle]; simp only [← mul_sum, Fintype.sum_prod_type_right (α₁ := HH n) (fun _ => ∑ _, _)]
  --> ⊢ (∑ x, ↑(mult (↑n) (enc x)) * ∑ y, ∑ x_1, ∑ x_2, if enc (clH n (x_1, y)) < 3 then err n (x_1, y) x_2 (enc x) ^ 2 else 0) ≤ 538e-7 ^ 2
  suffices k : ∀ (s : KK n) u, ∑ j, ∑ c, (if enc (clH n (j, u)) < 3 then err n (j, u) c (enc s) ^ 2 else 0) ≤ 8e-7 ^ 2 + 8.6e-7 ^ 2 by
    --> k : ∀ (s : KK n) (u : Sec), (∑ j, ∑ c, if enc (clH n (j, u)) < 3 then err n (j, u) c (enc s) ^ 2 else 0) ≤ 8e-7 ^ 2 + 86e-8 ^ 2
    grw [k, show ∀ s, mult n s ≤ 2 by grind only [mult], sum_const, card_univ, card_size, (sizes n).2]; /-> ⊢ 256 • (↑2 * ∑ y, (8e-7 ^ 2 + 86e-8 ^ 2)) ≤ 538e-7 ^ 2 -/ norm_num
  intro s u; obtain ⟨t, rfl⟩ : ∃ t, hop s t = u := ⟨_, hop_hop ..⟩
  --> s : KK n
  --> ⊢ (∑ j, ∑ c, if enc (clH n (j, hop s t)) < 3 then err n (j, hop s t) c (enc s) ^ 2 else 0) ≤ 8e-7 ^ 2 + 86e-8 ^ 2
  grw [← near_A s t, ← near_B s t, norm_sq, norm_sq, ← single_le_sum (a := (0 : RR n)) (by intros; positivity) (mem_univ _),
    ← Fintype.sum_ite_eq' (0 : HH n) fun _ => ∑ j, (Am s t - _) 0 j ^ 2]
  --> ⊢ … ≤ (∑ j, if j = 0 then ∑ j, (Am s t - Mb s t * (Vm n t)ᵀ) 0 j ^ 2 else 0) + ∑ i, ∑ j, (Bm s t - keep (Heavy (hop s t)) * (Vm n (hop s t) * (Mb s t * (Vm n t)ᵀ))) i j ^ 2
  simp only [ite_sum_zero, ← sum_add_distrib]; gcongr 1 with j; rw [Fintype.sum_prod_type]; gcongr 1 with i
  --> j : HH n;  a✝¹ : j ∈ univ;  i : HH n;  a✝ : i ∈ univ
  --> ⊢ (∑ y, if enc (clH n (j, hop s t)) < 3 then err n (j, hop s t) (i, y) (enc s) ^ 2 else 0) ≤ (if j = 0 then (Am s t - Mb s t * (Vm n t)ᵀ) 0 i ^ 2 else 0) + … j i ^ 2
  idx [err, Bz, ew_eq, tos_eq, inW, enc_inj, ne_eq, enc_zero, (Function.Involutive.injective (hop_hop s)).eq_iff]
  --> ⊢ (∑ x, if enc (clH n (j, hop s t)) < 3 then (val (if ¬t = x then 805306368 else if (j, hop s t) = (0, 0) then Aq (↑n) (enc (s, i, x) * RN ↑n) else Bq (↑n) (enc ((s, i, x), j))) - if t = x then Gb s x (Sum.inl j) (Sum.inl i) else 0) ^ 2 else 0) ≤ …
  rw [Fintype.sum_eq_single t fun _ h => by simp [h.symm]]
  --> ⊢ (if enc (clH n (j, hop s t)) < 3 then (val (if ¬t = t then 805306368 else if (j, hop s t) = (0, 0) then Aq (↑n) (enc (s, i, t) * RN ↑n) else Bq (↑n) (enc ((s, i, t), j))) - if t = t then Gb s t (Sum.inl j) (Sum.inl i) else 0) ^ 2 else 0) ≤ …
  simp only [Gb_inl, Matrix.sub_apply, keep, diagonal_mul]; generalize Mb s t * _ = A
  --> A : Matrix (RR n) (RR n) ℝ
  --> ⊢ (if enc (clH n (j, hop s t)) < 3 then (val (if ¬True then 805306368 else …) - if True then (Wm n (hop s t) * (Mb s t * (Vm n t)ᵀ)) (Sum.inl j) i else 0) ^ 2 else 0) ≤ (if j = 0 then (Am s t 0 i - (Mb s t * (Vm n t)ᵀ) 0 i) ^ 2 else 0) + (Bm s t j i - (if Heavy (hop s t) j then 1 else 0) * … j i) ^ 2
  by_cases h : (j, hop s t) = (0, 0)
  --> h : (j, hop s t) = (0, 0)
  · simp only [mul_apply, (Wm_spec _).2, Vm_vac _ (.inr h)]; obtain ⟨rfl, h⟩ := Prod.mk.inj h; /-> h✝ : hop s t = 0;  a✝ : 0 ∈ univ;  h : (0, hop s t) = (0, 0)  ⊢ (long) -/ simp [h, Am, cell, enc_prod, enc_fin, clH, gX, sq_nonneg]
  --> h : ¬(j, hop s t) = (0, 0)
  split; swap; /-> h✝ : ¬enc (clH n (j, hop s t)) < 3  ⊢ 0 ≤ (if j = 0 then (Am s t 0 i - (Mb s t * (Vm n t)ᵀ) 0 i) ^ 2 else 0) + (Bm s t j i - (if Heavy (hop s t) j then 1 else 0) * (Vm n (hop s t) * (Mb s t * (Vm n t)ᵀ)) j i) ^ 2 -/ positivity
  --> h✝ : enc (clH n (j, hop s t)) < 3
  --> ⊢ (val (if ¬True then 805306368 else Bq (↑n) (enc ((s, i, t), j))) - …) ^ 2 ≤ …
  have : Heavy (hop s t) j := by rw [← enc_zero] at h; simp only [Heavy, ← gX_eq, gX, h] at *; clear e; /-> h : ¬False;  h✝ : (if False then 0 else if enc (j, hop s t) / 4 < heavy (↑n) (enc (j, hop s t) % 4) then 2 - enc (j, hop s t) % 2 else 4 - enc (j, hop s t) % 2) < 3  ⊢ ((if False then 0 else if enc (j, hop s t) / 4 < heavy (↑n) (enc (j, hop s t) % 4) then 2 - enc (j, hop s t) % 2 else 4 - enc (j, hop s t) % 2) + 1) / 2 = 1 -/ grind only
  simp [h, if_pos this, mul_apply, Wm_spec, Bm, cell, enc_prod, CN]; /-> ⊢ 0 ≤ if j = 0 then (Am s t 0 i - ∑ x, Mb s t 0 x * Vm n t i x) ^ 2 else 0 -/ positivity

variable (v : Bit)

abbrev UU := Fin (UN n v)
abbrev tailFacts := pass ((edgeFacts n).2.2.2.2.2.2.2.2 v v.2)
@[irreducible] def state : UU n v → (HH n × Sec) × KK n := (exists_list _ (uc n v · < 3) (tailFacts n v).2.1 rfl).choose

theorem state_spec : Lists (state n v) (fun x => uc n v (enc x) < 3) ∧ ∀ i, listing n v (enc i) = enc (state n v i) := by
  unfold state; /-> ⊢ (Ice.Lists ⋯.choose fun x => uc (↑n) (↑v) (enc x) < 3) ∧ ∀ (i : UU n v), listing (↑n) (↑v) (enc i) = enc (⋯.choose i) -/ exact (exists_list _ (uc n v · < 3) (tailFacts n v).2.1 rfl).choose_spec

theorem ux_eq (x : UU n v × UU n v) : ux n v 0 (enc x) = enc (state n v x.1) ∧ ux n v 1 (enc x) = enc (state n v x.2) := by simp [ux, enc_div, enc_mod, state_spec]
theorem uc_eq (x : (HH n × Sec) × KK n) : uc n v (enc x) = enc (clH n x.1) + enc (clK n x.2) * (3 - 2 * v) := by idx [uc, gK_eq, gX_eq]

def Hm (x : UU n v × UU n v) : Matrix (Bond (n / 2)) (Bond (min n 1)) ℝ := of fun i j => cell (Hq n v) ((x, i), j)
def Ym : Matrix (UU n v × UU n v) (KK n) ℝ := of fun x l => cell (Yq n v) (x, l)
abbrev small_H (x : UU n v × UU n v) := small_cells (Hq n v) (fun (i : Bond (n / 2)) (j : Bond (min n 1)) => ((x, i), j)) ((tailFacts n v).2.2.2.1 _ (enc_lt x)).1
abbrev small_Y := small_cells (Yq n v) (fun (x : UU n v × UU n v) (l : KK n) => (x, l)) (tailFacts n v).2.2.1

theorem enc_assoc {X Y Z} [Code X] [Code Y] [Code Z] (x : X) (y : Y × Z) : enc ((x, y.1), y.2) = enc (x, y) := by simp only [enc_prod, size_prod]; /-> ⊢ (enc x * Code.size Y + enc y.1) * Code.size Z + enc y.2 = enc x * (Code.size Y * Code.size Z) + (enc y.1 * Code.size Z + enc y.2) -/ ring

theorem Hm_eq (x) (l : KK n) : Hm n v x l.1 l.2 = EW n l (inW n (state n v x.1).1) (inW n (state n v x.2).1) + had (bar n) (err n (state n v x.1).1 (state n v x.2).1) (enc l) := by
  have h := (small_H n v x).1 l.1 l.2
  --> h : Fine (Hq (↑n) (↑v) (enc ((x, l.1), l.2)))
  simp only [Hm, of_apply, cell, enc_assoc] at h ⊢; idx [Hq, ux_eq] at h ⊢
  --> h : Fine (Hz (↑n) (enc l) (bar (↑n) (enc l)) (enc (state n v x.2).1) (enc (state n v x.1).1))
  --> ⊢ val (Hz (↑n) (enc l) (bar (↑n) (enc l)) (enc (state n v x.2).1) (enc (state n v x.1).1)) = …
  have o := h.out.1; rw [Hz] at *; rw [h.eq] at o ⊢
  simp only [EW, had, err, sv_sgn, val]; split_ifs at o ⊢ <;> (try rw [Nat.cast_sub (by omega)]) <;> push_cast <;> ring

theorem near_L (t s : Bit) {h} (k j l i : Bond h) (e : lay n t = h := by rfl) : |val (Lq n t (wide h) (enc ((k, j), l)) (enc s) (enc i)) - (sB n t • layer h) s k j l i| ≤ 6.2e-10 := by
  subst e; idx [Lq]; /-> k j l i : Bond (lay ↑n ↑t)  ⊢ |val (clamp (Lz (↑n) (↑t) (enc s) (enc k) (enc j) (enc l) (enc i))) - (sB ↑n ↑t • layer (lay ↑n ↑t)) s k j l i| ≤ 62e-11 -/ exact ((blockFacts n).1 t t.2 s s.2 k k.2 j j.2 l l.2 i i.2).2

theorem near_site (hv : v.1 ≠ 0) (x : UU n v × UU n v) : ∑ l, (Ym n v x l - ∑ i : KK n, Hm n v x i.1 i.2 * Vertex.a (state n v x.1).2 (state n v x.2).2 l i) ^ 2 ≤ 8.7e-8 ^ 2 := by
  set k := (state n v x.1).2; set j := (state n v x.2).2
  --> ⊢ ∑ l, (Ym n v x l - ∑ i, Hm n v x i.1 i.2 * Vertex.a k j l i) ^ 2 ≤ 87e-9 ^ 2
  have w (h) : wide h ≤ 16 := by have := F.1.2.1.1.2.1; unfold wide; split <;> omega
  have u : uk n v (enc x) = enc (k.1, j.1) ∧ uj n v (enc x) = enc (k.2, j.2) := by idx [uk, uj, ux_eq, k, j, and_self]
  have a := (small_cells (La n) (fun (l : Bond (n / 2)) (i : Bit × Bond (n / 2)) => (((k.1, j.1), l), i)) ((edgeFacts n).2.2.2.2.2.2.1 _ (enc_lt (k.1, j.1)))).2
  --> a : ‖of fun x y => cell (La ↑n) (((k.1, j.1), x), y)‖ ≤ 1.582
  have b := (small_cells (Lb n) (fun (l : Bond (min n 1) × Bit) (i : Bond (min n 1)) => ((((k.2, j.2), l.1), l.2), i)) ((edgeFacts n).2.2.2.2.2.2.2.1 _ (enc_lt (k.2, j.2)))).2
  --> b : ‖of fun x y => cell (Lb ↑n) ((((k.2, j.2), x.1), x.2), y)‖ ≤ 1.582
  have z := small_cells (Zq n v) (fun (l : Bond (min n 1)) (i : Bit × Bond (n / 2)) => ((x, l), i)) (((tailFacts n v).2.2.2.1 _ (enc_lt x)).2.resolve_left hv)
  --> z : (∀ (x_1 : Bond (min (↑n) 1)) (y : Bit × Bond (↑n / 2)), Fine (Zq (↑n) (↑v) (enc ((x, x_1), y)))) ∧ ‖of fun x_1 y => cell (Zq ↑n ↑v) ((x, x_1), y)‖ ≤ 1.582
  let A := of fun l (i : Bit × _) => (sB n 0 • layer (n / 2)) i.1 k.1 j.1 l i.2
  let B := of fun (l : _ × Bit) i => (sB n 1 • layer (min n 1)) l.2 k.2 j.2 l.1 i
  have e : ‖of (fun (l : _ × Bit) i => cell (Zq n v) ((x, l.1), l.2, i)) - B * (Hm n v x)ᵀ‖ ≤ 3.4e-8 := by
    refine norm_trans (norm_entries (e := 4.71e-10) 23 (fun l i => ?_) ?s) (mul_near (norm_entries (e := 6.2e-10) 23 (fun l i => ?_) ?t) (b := 0) (by simp [Hm]) b (small_H n v x).2)
    case s | t => simp; grw [w]; (try grw [w]); simp
    --> l : Bond (min (↑n) 1) × Bit;  i : Bond (↑n / 2)
    --> ⊢ |of (fun l i => cell (Zq ↑n ↑v) ((x, l.1), l.2, i)) l i - ((of fun x y => cell (Lb ↑n) ((((k.2, j.2), x.1), x.2), y)) * (of fun x_1 y => cell (Hq ↑n ↑v) ((x, x_1), y))ᵀ) l i| ≤ 471e-12
    · exact (z.1 ..).cell ((computes (Lb n) (Hq n v) (LHw n v) 4 0 28).row (Bond _) (((k.2, j.2), l.1), l.2) (x, i) (m := DB n) ((w _).trans (by simp)))
        (by idx [Zq, Zf, u]; /-> ⊢ rnd (LH (↑n) (↑v) (enc (((k.2, j.2), l.1), l.2)) (enc (x, i))) = rnd (polar (LHw (↑n) (↑v) (enc (((k.2, j.2), l.1), l.2) * DB ↑n) (enc (x, i) * DB ↑n) (DB ↑n)) (wino (Lb ↑n) zero (enc (((k.2, j.2), l.1), l.2) * DB ↑n) 0 (DB ↑n)) (wino (Hq ↑n ↑v) zero (enc (x, i) * DB ↑n) 0 (DB ↑n)) (DB ↑n)) -/ krfl)
    --> l : Bond (min (↑n) 1) × Bit;  i : Bond (min (↑n) 1)
    --> ⊢ |of (fun x y => cell (Lb ↑n) ((((k.2, j.2), x.1), x.2), y)) l i - B l i| ≤ 62e-11
    · idx [of_apply, cell, Lb]; /-> ⊢ |val (Lq (↑n) 1 (DB ↑n) (enc ((k.2, j.2), l.1)) (enc l.2) (enc i)) - B l i| ≤ 62e-11 -/ exact near_L n 1 _ _ _ _ _
  --> e : ‖(of fun l i => cell (Zq ↑n ↑v) ((x, l.1), l.2, i)) - B * (Hm n v x)ᵀ‖ ≤ 34e-9
  replace e := norm_inj (A := of (fun l i => cell (Zq n v) ((x, l), i)) - of fun l (i : Bit × _) => (B * (Hm n v x)ᵀ) (l, i.1) i.2) e _ (Equiv.prodAssoc ..).symm.injective fun _ _ => rfl
  --> e : ‖(of fun l i => cell (Zq ↑n ↑v) ((x, l), i)) - of fun l i => (B * (Hm n v x)ᵀ) (l, i.1) i.2‖ ≤ 34e-9
  refine le_trans ?_ ((Ice.norm_le_iff (by norm_num)).1 <| norm_trans (A := of fun a b => Ym n v x (a, b)) (c := 8.7e-8) (norm_entries (e := 4.71e-10) 16 (fun a b => ?_) ?s)
    (mul_near (A' := A) (norm_entries (e := 6.2e-10) 23 (fun l i => ?_) ?t) e a z.2))
  case s | t => simp; grw [w]; (try grw [w]); try simp
  --> ⊢ … ≤ ∑ i, ∑ j, ((of fun a b => Ym n v x (a, b)) - A * (of fun l i => (B * (Hm n v x)ᵀ) (l, i.1) i.2)ᵀ) i j ^ 2
  · rw [Fintype.sum_prod_type]; apply le_of_eq; simp only [Matrix.sub_apply, of_apply]; congr! 4
    --> x✝¹ : Bond (↑n / 2);  a✝¹ : x✝¹ ∈ univ;  x✝ : Bond (min (↑n) 1);  a✝ : x✝ ∈ univ
    --> ⊢ ∑ i, Hm n v x i.1 i.2 * Vertex.a k j (x✝¹, x✝) i = (A * …) x✝¹ x✝
    simp only [site_eq, pair, mul_apply, transpose_apply, of_apply, A, B, Fintype.sum_prod_type, mul_sum]; sums 2 0 0; /-> a✝¹ : x✝⁷ ∈ univ;  a✝ : x✝⁶ ∈ univ;  x✝⁴ : x✝⁵ ∈ univ;  x✝² : x✝³ ∈ univ  ⊢ Hm n v x x✝³ x✝¹ * ((sB (↑n) 0 • layer (↑n / 2)) x✝⁵ k.1 j.1 x✝⁷ x✝³ * (sB (↑n) 1 • layer (min (↑n) 1)) x✝⁵ k.2 j.2 x✝⁶ x✝¹) = (sB (↑n) 0 • layer (↑n / 2)) x✝⁵ k.1 j.1 x✝⁷ x✝³ * ((sB (↑n) 1 • layer (min (↑n) 1)) x✝⁵ k.2 j.2 x✝⁶ x✝¹ * Hm n v x x✝³ x✝¹) -/ ring
  --> a : Bond (↑n / 2);  b : Bond (min (↑n) 1)
  --> ⊢ |of (fun a b => Ym n v x (a, b)) a b - ((of fun x y => cell (La ↑n) (((k.1, j.1), x), y)) * (of fun l i => cell (Zq ↑n ↑v) ((x, l), i))ᵀ) a b| ≤ 471e-12
  · exact ((small_Y n v).1 x (a, b)).cell ((computes (La n) (Zq n v) (LZw n v) 8 0 56).row (Bit × Bond _) ((k.1, j.1), a) (x, b) (m := 2 * DA n) (by grw [DA, d1, w]; /-> ⊢ 2 * 16 ≤ 1024 -/ simp))
      (by idx [Yq, u, hv, if_false]; /-> ⊢ rnd (LZ (↑n) (↑v) (enc ((k.1, j.1), a)) (enc (x, b))) = rnd (polar (LZw (↑n) (↑v) (enc ((k.1, j.1), a) * (2 * DA ↑n)) (enc (x, b) * (2 * DA ↑n)) (2 * DA ↑n)) (wino (La ↑n) zero (enc ((k.1, j.1), a) * (2 * DA ↑n)) 0 (2 * DA ↑n)) (wino (Zq ↑n ↑v) zero (enc (x, b) * (2 * DA ↑n)) 0 (2 * DA ↑n)) (2 * DA ↑n)) -/ krfl)
  --> l : Bond (↑n / 2);  i : Bit × Bond (↑n / 2)
  --> ⊢ |of (fun x y => cell (La ↑n) (((k.1, j.1), x), y)) l i - A l i| ≤ 62e-11
  · idx [of_apply, cell, La]; /-> ⊢ |val (Lq (↑n) 0 (DA ↑n) (enc ((k.1, j.1), l)) (enc i.1) (enc i.2)) - A l i| ≤ 62e-11 -/ exact near_L n 0 _ _ _ _ _

theorem sum_states (f : _ → _ → ℝ) (h0 : ∀ x y, 0 ≤ f x y) (h : ∀ a b, ∑ k, ∑ j, f (a, k) (b, j) ≤ 1.3 ^ 2 * ∑ l : KK n, had (bar n) (err n a b) (enc l) ^ 2) :
    ∑ x : UU n v × UU n v, f (state n v x.1) (state n v x.2) ≤ 7e-5 ^ 2 := by
  have s := (state_spec n v).1
  --> s : Ice.Lists (state n v) fun x => uc (↑n) (↑v) (enc x) < 3
  rw [Fintype.sum_prod_type]; dsimp only
  --> ⊢ ∑ x, ∑ y, f (state n v x) (state n v y) ≤ 7e-5 ^ 2
  grw [fun x => sum_inj s.1 (f x) (h0 x), s.sum fun x => ∑ y, f x y, show (7e-5 : ℝ) ^ 2 = 1.3 ^ 2 * (7e-5 / 1.3) ^ 2 by norm_num,
    ← (sum_err n).trans (c := (7e-5 / 1.3) ^ 2) (by norm_num), Fintype.sum_prod_type, mul_sum]
  --> ⊢ (∑ x, ∑ y, if uc (↑n) (↑v) (enc (x, y)) < 3 then ∑ y_1, f (x, y) y_1 else 0) ≤ ∑ i, 1.3 ^ 2 * ∑ c, if enc (clH n i) < 3 then ∑ l, had (bar ↑n) (err n i c) (enc l) ^ 2 else 0
  gcongr 1 with a; simp only [uc_eq]; split
  --> a : HH n × Sec;  a✝ : a ∈ univ;  h✝ : enc (clH n a) < 3
  --> ⊢ (∑ x, if enc (clH n a) + enc (clK n x) * (3 - 2 * ↑v) < 3 then ∑ y, f (a, x) y else 0) ≤ 1.3 ^ 2 * ∑ x, ∑ l, had (bar ↑n) (err n a x) (enc l) ^ 2
  · grw [mul_sum, ← h, sum_comm (γ := HH n × Sec)]; gcongr 1; rw [← Fintype.sum_prod_type]; /-> x : KK n;  a✝ : x ∈ univ  ⊢ (if enc (clH n a) + enc (clK n x) * (3 - 2 * ↑v) < 3 then ∑ y, f (a, x) y else 0) ≤ ∑ x_1, f (a, x) x_1 -/ split <;> simp [sum_nonneg, h0]
  --> a : HH n × Sec;  a✝ : a ∈ univ;  h✝ : ¬enc (clH n a) < 3
  --> ⊢ (∑ x, if enc (clH n a) + enc (clK n x) * (3 - 2 * ↑v) < 3 then ∑ y, f (a, x) y else 0) ≤ 1.3 ^ 2 * ∑ x, 0
  · rw [sum_eq_zero fun _ _ => if_neg (by omega)]; /-> ⊢ 0 ≤ 1.3 ^ 2 * ∑ x, 0 -/ simp

structure Sample (g : Y → C5) (E : KK n → Y → Y → ℝ) (ι : UU n v → Y) : Prop where
  list : Lists ι fun y => (g y).1 < 3
  cl : ∀ i, uc n v (enc (state n v i)) = g (ι i)
  near : ‖Ym n v - of fun x l => E l (ι x.1) (ι x.2)‖ ≤ 1.15e-4

theorem up_inj : (inW n).Injective := fun _ _ => by simp [inW, Prod.ext_iff]

theorem exists_up {x} (h : (clX n x).1 < 3) : ∃ c, inW n c = x := by
  obtain ⟨i | r, t⟩ := x; exact ⟨(i, t), rfl⟩; simp [clX] at h; /-> t : Sec;  r : RR n;  h : 4 - enc t % 2 < 3  ⊢ ∃ c, inW n c = (Sum.inr r, t) -/ omega

theorem clX_up (c) : clX n (inW n c) = clH n c := rfl

theorem sample0 (hv : 3 - 2 * v.1 = 3) : Sample n v (cl5 ∘ clX n) (EW n) fun i => inW n (state n v i).1 := by
  obtain ⟨s, t⟩ := (state_spec n v).1
  --> s : Function.Injective (state n v)
  --> t : ∀ (x : (HH n × Sec) × KK n), (fun x => uc (↑n) (↑v) (enc x) < 3) x ↔ ∃ i, state n v i = x
  replace t (x) : (clH n x.1).1 < 3 ∧ x.2 = (0, 0) ↔ ∃ i, state n v i = x := by simp only [← t, uc_eq, ← (gradeK n).zero, enc_fin, hv, Fin.ext_iff, Fin.val_zero]; /-> ⊢ ↑(clH n x.1) < 3 ∧ ↑(clK n x.2) = 0 ↔ ↑(clH n x.1) + ↑(clK n x.2) * 3 < 3 -/ omega
  have k (i) := (t _).2 ⟨i, rfl⟩
  --> k : ∀ (i : UU n v), ↑(clH n (state n v i).1) < 3 ∧ (state n v i).2 = (0, 0)
  rw [cl5_id]
  --> ⊢ Sample n v (id ∘ clX n) (EW n) fun i => inW n (state n v i).1
  refine ⟨⟨fun i j e => s (Prod.ext (up_inj n e) (by simp [k])), fun x => ⟨fun h => ?_, fun ⟨i, e⟩ => e ▸ (k i).1⟩⟩, by simp [uc_eq, hv, k, (gradeK n).zero, clX_up, enc_fin], ?_⟩
  --> x : XW n;  h : (fun y => ↑((id ∘ clX n) y) < 3) x  ⊢ ∃ i, (fun i => inW n (state n v i).1) i = x
  · obtain ⟨c, rfl⟩ := exists_up n h; /-> c : HH n × Sec;  h : ↑((id ∘ clX n) (inW n c)) < 3  ⊢ ∃ i, (fun i => inW n (state n v i).1) i = inW n c -/ exact ((t (c, 0, 0)).1 ⟨h, rfl⟩).imp (by simp +contextual)
  --> ⊢ ‖Ym n v - of fun x l => EW n l (inW n (state n v x.1).1) (inW n (state n v x.2).1)‖ ≤ 115e-6
  grw [Ice.norm_le_iff, ← (sum_states n v (fun x y => if x.2 = (0, 0) then if y.2 = (0, 0) then ∑ l : KK n, had (bar n) (err n x.1 y.1) (enc l) ^ 2 else 0 else 0)
    (by intros; positivity) fun _ _ => by simp; exact le_mul_of_one_le_left (by positivity) (by norm_num)).trans (c := 1.15e-4 ^ 2) (by norm_num)]
  --> ⊢ ∑ i, ∑ j, (Ym n v - …) i j ^ 2 ≤ ∑ x, if (state n v x.1).2 = (0, 0) then if (state n v x.2).2 = (0, 0) then ∑ l, had (bar ↑n) (err n (state n v x.1).1 (state n v x.2).1) (enc l) ^ 2 else 0 else 0
  have e (x l) : Ym n v x l = Hm n v x l.1 l.2 := by simp [Ym, Hm, cell, enc_assoc, Yq, if_pos (show v.1 = 0 by omega), -Fin.val_eq_zero_iff]
  simp [k, e, Hm_eq]

theorem sample1 (hv : 3 - 2 * v.1 = 1) : Sample n v (cl5 ∘ Prod.map (clX n) (clK n)) (grow Vertex.a (EW n)) (Prod.map (inW n) id ∘ state n v) := by
  obtain ⟨s, t⟩ := (state_spec n v).1
  --> s : Function.Injective (state n v)
  --> t : ∀ (x : (HH n × Sec) × KK n), (fun x => uc (↑n) (↑v) (enc x) < 3) x ↔ ∃ i, state n v i = x
  have c (x : C5 × C5) : ((cl5 x).1 < 3 ↔ x.1.1 + x.2 < 3) ∧ (x.1.1 + x.2 < 3 → cl5 x = x.1.1 + x.2) := by clear * -; decide +revert
  simp only [uc_eq, enc_fin, hv, mul_one] at t
  --> t : ∀ (x : (HH n × Sec) × KK n), ↑(clH n x.1) + ↑(clK n x.2) < 3 ↔ ∃ i, state n v i = x
  have k (i) := (t _).2 ⟨i, rfl⟩
  --> k : ∀ (i : UU n v), ↑(clH n (state n v i).1) + ↑(clK n (state n v i).2) < 3
  refine ⟨⟨((up_inj n).prodMap fun _ _ => id).comp s, fun (x, l) => (c _).1.trans ⟨fun h => ?_, fun ⟨i, e⟩ => e ▸ k i⟩⟩, by simp [uc_eq, hv, Prod.map, clX_up, enc_fin, c, k], ?_⟩
  --> x✝ : XW n × KK n;  x : XW n;  l : KK n
  --> h : ↑(Prod.map (clX n) (clK n) (x, l)).1 + ↑(Prod.map (clX n) (clK n) (x, l)).2 < 3
  --> ⊢ ∃ i, (Prod.map (inW n) id ∘ state n v) i = (x, l)
  · obtain ⟨c, rfl⟩ := exists_up n (x := x) (by dsimp at h; omega); /-> c : HH n × Sec;  h : ↑(Prod.map (clX n) (clK n) (inW n c, l)).1 + ↑(Prod.map (clX n) (clK n) (inW n c, l)).2 < 3  ⊢ ∃ i, (Prod.map (inW n) id ∘ state n v) i = (inW n c, l) -/ exact ((t (c, l)).1 h).imp (by simp +contextual)
  --> ⊢ ‖Ym n v - of fun x l => grow Vertex.a (EW n) l ((Prod.map (inW n) id ∘ state n v) x.1) ((Prod.map (inW n) id ∘ state n v) x.2)‖ ≤ 115e-6
  refine norm_trans (a := 512 * 8.7e-8) (b := 7e-5) (B := of fun x l => ∑ i : KK n, Hm n v x i.1 i.2 * Vertex.a (state n v x.1).2 (state n v x.2).2 l i) ?_ ?_ <;>
    rw [Ice.norm_le_iff] <;> simp only [Matrix.sub_apply, of_apply]
  --> ⊢ ∑ x, ∑ x_1, (Ym n v x x_1 - ∑ i, Hm n v x i.1 i.2 * Vertex.a (state n v x.1).2 (state n v x.2).2 x_1 i) ^ 2 ≤ (512 * 87e-9) ^ 2
  · grw [near_site n v (by omega), sum_const, card_univ, Fintype.card_prod, Fintype.card_fin, (tailFacts n v).1.1]; /-> ⊢ (512 * 512) • 87e-9 ^ 2 ≤ (512 * 87e-9) ^ 2 -/ norm_num
  --> ⊢ ∑ x, ∑ x_1, (∑ i, Hm n v x i.1 i.2 * Vertex.a (state n v x.1).2 (state n v x.2).2 x_1 i - grow Vertex.a (EW n) x_1 … …) ^ 2 ≤ 7e-5 ^ 2
  refine le_trans ?_ (sum_states n v (fun x y => ∑ l, (∑ i : KK n, had (bar n) (err n x.1 y.1) (enc i) * Vertex.a x.2 y.2 l i) ^ 2) (by intros; positivity) fun a b => ?_)
  --> ⊢ … ≤ ∑ x, ∑ l, (∑ i, had (bar ↑n) (err n (state n v x.1).1 (state n v x.2).1) (enc i) * Vertex.a (state n v x.1).2 (state n v x.2).2 l i) ^ 2
  · simp [Hm_eq, grow, add_mul, sum_add_distrib]
  --> a b : HH n × Sec
  --> ⊢ ∑ k, ∑ j, ∑ l, (∑ i, had (bar ↑n) (err n (a, k).1 (b, j).1) (enc i) * Vertex.a (a, k).2 (b, j).2 l i) ^ 2 ≤ 1.3 ^ 2 * ∑ l, had (bar ↑n) (err n a b) (enc l) ^ 2
  have := (blockFacts n).2.2.2.2.1.2.2
  --> this : 0 ≤ con (↑n) 2
  grw [← (edgeFacts n).1.2.2.2, mul_sum, ← (tab n).2.quad_le (d := fun _ => con n 2 ^ 2) (under n 3 ?_ ?_ ?_)]
  --> ⊢ … ≤ quad 1 (m3 Vertex.a) fun i => had (bar ↑n) (err n a b) (enc i)
  · apply le_of_eq; simp only [quad, Fintype.sum_prod_type (α₂ := KK n), Pi.one_apply, one_mul, m3]; sums 2 0 0; congr! 2; /-> x✝⁶ : KK n;  x✝⁵ : x✝⁶ ∈ univ;  x✝⁴ : KK n;  x✝³ : x✝⁴ ∈ univ;  x✝² : KK n;  x✝¹ : x✝² ∈ univ;  x✝ : KK n;  a✝ : x✝ ∈ univ  ⊢ had (bar ↑n) (err n a b) (enc x✝) * Vertex.a x✝⁴ x✝² x✝⁶ x✝ = Vertex.a x✝⁶ x✝ x✝⁴ x✝² * had (bar ↑n) (err n a b) (enc x✝) -/ rw [Vertex.sw, mul_comm]
  --> ⊢ 3 < 7 ∧ (if 3 < 3 then 25 else 125) = Code.size ((C5 × C5) × C5) ∧ (if 3 = 3 then 5 else 25) = Code.size C5
  all_goals simp [NG, ten, N4, Nr, limit, -Prod.forall] <;> simp [enc_prod]

variable {n v} {f : Y → G} {r : Y → ℝ} {E : KK n → Y → Y → ℝ} {e : Y} {ι : UU n v → Y}

theorem Level.vac (h : Level n v f r E e) (s : Sample n v (cl5 ∘ f) E ι) : 15 / 16 ≤ dbl E E (e, e) (e, e) := by
  obtain ⟨i, -⟩ := (s.1.2 e).1 (by simp only [(h.3.zero e).2]; /-> ⊢ ↑0 < 3 -/ decide)
  --> i : UU n v
  have : NeZero (UN n v) := i.neZero
  obtain ⟨-, a, b⟩ := (tailFacts n v).1
  --> a : listing (↑n) (↑v) 0 = 0;  b : 1862270976 ≤ Yq (↑n) (↑v) 0
  obtain rfl : ι 0 = e := by rw [← h.3.zero, Fin.ext_iff, ← s.cl, ← (state_spec n v).2]; /-> ⊢ uc (↑n) (↑v) (listing (↑n) (↑v) (enc 0)) = ↑0 -/ simpa [enc_fin, a, uc, gX, enc_prod, (gradeK n).zero _ |>.2] using Or.inl (gK_eq n (0, 0))
  --> ⊢ 15 / 16 ≤ dbl E E (ι 0, ι 0) (ι 0, ι 0)
  have k := norm_inj (A := of fun _ _ : Unit => Ym n v (0, 0) (0, 0) - E (0, 0) (ι 0) (ι 0)) s.near (fun _ => ((0, 0), 0, 0)) (fun _ _ _ => Subsingleton.elim ..) fun _ _ => rfl
  --> k : ‖of fun x x_1 => Ym n v (0, 0) (0, 0) - E (0, 0) (ι 0) (ι 0)‖ ≤ 115e-6
  rw [Ice.norm_le_iff] at k; simp [Ym, cell, enc_prod, enc_fin, val] at k
  --> k : ((↑(Yq (↑n) (↑v) 0) - 805306368) / 1073741824 - E (0, 0) (ι 0) (ι 0)) ^ 2 ≤ 115e-6 ^ 2
  grw [dbl, of_apply, ← single_le_sum (fun _ _ => mul_self_nonneg _) (mem_univ (0, 0))]
  --> ⊢ 15 / 16 ≤ E (0, 0) (ι 0, ι 0).1 (ι 0, ι 0).1 * E (0, 0) (ι 0, ι 0).1 (ι 0, ι 0).1
  rify at b; /-> b : 1862270976 ≤ ↑(Yq (↑n) (↑v) 0) -/ nlinarith only [b, (abs_le_of_sq_le_sq' k (by norm_num)).2]

theorem Sample.matrix {g p} (s : Sample n v g E ι) {κ : Fin (TN n v p) → UU n v × UU n v} (l : κ.Injective) (k : ∀ i, listing n (Prog.tw v p) (enc i) = enc (κ i))
    (hN : TN n v p ≤ 2400) (m : Mq0n n v p 0 (TN n v p * TN n v p) < 1152921504606846976) : ‖sqm (Mq0 n v p) _ - (knob n (Prog.tw v p) 5 : ℝ) •
      ((dbl E E).submatrix (Prod.map ι ι ∘ κ) (Prod.map ι ι ∘ κ) - (knob n (Prog.tw v p) 6 / 1099511627776 : ℝ) • 1)‖ ≤ knob n (Prog.tw v p) 5 * (3 / 8192) + 1 / 524288 := by
  have c : Narrow (Yq n v) := fun _ => by unfold Yq; /-> ⊢ (if ↑v = 0 then Hq (↑n) (↑v) x✝ else rnd (LZ (↑n) (↑v) (uk (↑n) (↑v) (x✝ / KN ↑n) * DA ↑n + x✝ % KN ↑n / DB ↑n) (x✝ / KN ↑n * DB ↑n + x✝ % KN ↑n % DB ↑n))) < 2147483648 -/ split <;> exact clamp_lt _
  have a := norm_trans (c := 3 / 8192) (A := of fun x y : UU n v × UU n v => dval (YY n v (enc x) (enc y))) (norm_entries (512 * 512)
    (fun x y => (computes (Yq n v) (Yq n v) (YYw n v) 8 1 392 (a := ⟨c, c⟩)).row (KK n) x y (m := KN n) ((sizes n).2.trans (by simp)))
    (by simp; grw [(tailFacts n v).1.1])) (mul_near s.near s.near (small_Y n v).2 (small_Y n v).2)
  --> a : ‖(of fun x y => dval (YY (↑n) (↑v) (enc x) (enc y))) - (of fun x l => E l (ι x.1) (ι x.2)) * (of fun x l => E l (ι x.1) (ι x.2))ᵀ‖ ≤ 3 / 8192
  let T := of fun i j => dval (YY n v (enc ((κ i).1, (κ j).1)) (enc ((κ i).2, (κ j).2)))
  refine norm_trans (B := (knob n (Prog.tw v p) 5 : ℝ) • (T - (knob n (Prog.tw v p) 6 / 1099511627776 : ℝ) • 1)) (b := knob n (Prog.tw v p) 5 * (3 / 8192))
    (norm_entries (e := 4.66e-10 + 0) 2400 (fun i j => ?_) (by grw [Fintype.card_fin, hN, sq])) ?_ (by push_cast; /-> ⊢ 2400 * (466e-12 + 0) + … ≤ ↑(knob (↑n) (tw (↑v) p) 5) * (3 / 8192) + 1 / 524288 -/ linarith only)
  --> i j : Fin (TN (↑n) (↑v) p)
  --> ⊢ |sqm (Mq0 (↑n) (↑v) p) (TN (↑n) (↑v) p) i j - (↑(knob (↑n) (tw (↑v) p) 5) • (T - …)) i j| ≤ 466e-12 + 0
  · have h := fine_all (Mq0 n v p) (i, j) m
    --> h : Fine (Mq0 (↑n) (↑v) p (enc (i, j)))
    idx [sqm, of_apply, cell, Mq0, k, Tf, enc_inj, l.eq_iff] at h ⊢; apply h.rnd
    --> h : Fine (rnd (YY (↑n) (↑v) (enc ((κ i).1, (κ j).1)) (enc ((κ i).2, (κ j).2)) * knob (↑n) (tw (↑v) p) 5 + 4503599627370496 - (4503599627370496 + if i = j then knob (↑n) (tw (↑v) p) 6 else 0) * knob (↑n) (tw (↑v) p) 5))
    --> ⊢ |dval (YY (↑n) (↑v) (enc ((κ i).1, (κ j).1)) (enc ((κ i).2, (κ j).2)) * knob (↑n) (tw (↑v) p) 5 + 4503599627370496 - (4503599627370496 + if i = j then knob (↑n) (tw (↑v) p) 6 else 0) * knob (↑n) (tw (↑v) p) 5) - …| ≤ 0
    rw [dval, Nat.cast_sub h.le]; simp [T, dval, one_apply]; split <;> ring
  --> ⊢ ‖↑(knob (↑n) (tw (↑v) p) 5) • (T - …) - ↑(knob (↑n) (tw (↑v) p) 5) • ((dbl E E).submatrix (Prod.map ι ι ∘ κ) (Prod.map ι ι ∘ κ) - (↑(knob (↑n) (tw (↑v) p) 6) / 1099511627776) • 1)‖ ≤ …
  rw [← smul_sub, sub_sub_sub_cancel_right, norm_smul, Real.norm_natCast]; gcongr
  --> ⊢ ‖T - (dbl E E).submatrix (Prod.map ι ι ∘ κ) (Prod.map ι ι ∘ κ)‖ ≤ 3 / 8192
  exact norm_inj a (Equiv.prodProdProdComm _ _ _ _ ∘ Prod.map κ κ) (.comp (Equiv.injective _) (l.prodMap l)) fun _ _ => rfl

theorem Level.covers (h : Level n v f r E e) (s : Sample n v (cl5 ∘ f) E ι) (p : Bit) :
    Covers (half (tp r r) ((-1) ^ (2 - p.1)) * dbl E E) ((⟨2 - p, by omega⟩ : C5) = 2) (if p.1 = 0 then 0.9025 * frob n 1 + 0.138 * frob n 0 - 0.98 else 2.02) (con n (37 + Prog.tw v p)) := by
  obtain ⟨⟨hN, g⟩, l, ⟨m0, m1, m2, m3⟩, grid, le⟩ := pass ((tailFacts n v).2.2.2.2 p p.2)
  --> hN : TN ↑n ↑v ↑p ≤ 2400;  g : 0 < knob (↑n) (tw ↑v ↑p) 5
  --> m0 : Mq0n (↑n) (↑v) (↑p) 0 (TN ↑n ↑v ↑p * TN ↑n ↑v ↑p) < 1152921504606846976
  --> m1 : Mq1n (↑n) (↑v) (↑p) 0 (TN ↑n ↑v ↑p * TN ↑n ↑v ↑p) < 1152921504606846976
  --> m2 : Mq2n (↑n) (↑v) (↑p) 0 (TN ↑n ↑v ↑p * TN ↑n ↑v ↑p) < 1152921504606846976
  --> m3 : Mq3n (↑n) (↑v) (↑p) 0 (TN ↑n ↑v ↑p * TN ↑n ↑v ↑p) < 1152921504606846976
  --> grid : ∀ i < 8192, (↑(knob (↑n) (tw ↑v ↑p) 5) * (↑(i + 1) / 32768)) ^ 14 ≤ C2 ↑n ↑v ↑p * (↑(i + 1) / 32768) ^ 2 + minor (↑n) (tw ↑v ↑p) (Nb (↑n) (↑v) 0 (2 - ↑p)) (Nb (↑n) (↑v) 0 (4 - ↑p)) (Nb (↑n) (↑v) (2 - ↑p) (4 - ↑p)) (Nb (↑n) (↑v) (4 - ↑p) (4 - ↑p)) (↑i / 32768)
  obtain ⟨κ, l, k⟩ := exists_list (UU n v × UU n v) (fun x => uc n v (ux n v 0 x) + uc n v (ux n v 1 x) = 2 - p) l rfl
  --> κ : Fin (TN ↑n ↑v ↑p) → UU n v × UU n v
  --> l : Ice.Lists κ fun x => uc (↑n) (↑v) (ux (↑n) (↑v) 0 (enc x)) + uc (↑n) (↑v) (ux (↑n) (↑v) 1 (enc x)) = 2 - ↑p
  --> k : ∀ (i : Fin (TN ↑n ↑v ↑p)), listing (↑n) (tw ↑v ↑p) (enc i) = enc (κ i)
  simp only [ux_eq, s.cl] at l
  --> l : Ice.Lists κ fun x => ↑((cl5 ∘ f) (ι x.1)) + ↑((cl5 ∘ f) (ι x.2)) = 2 - ↑p
  have L : Lists (Prod.map ι ι ∘ κ) fun u => cap 1 (cl5 (f u.1) + cl5 (f u.2)) = ⟨2 - p, by omega⟩ := by
    refine ⟨(s.1.1.prodMap s.1.1).comp l.1, fun (x, y) => .trans (b := (cl5 (f x)).1 + cl5 (f y) = 2 - p) (by simp only [cap, Fin.ext_iff]; omega) ⟨fun h => ?_, ?_⟩⟩
    --> x✝ : Y × Y;  x y : Y;  h : ↑(cl5 (f x)) + ↑(cl5 (f y)) = 2 - ↑p  ⊢ ∃ i, (Prod.map ι ι ∘ κ) i = (x, y)
    · obtain ⟨i, rfl⟩ := (s.1.2 x).1 (by dsimp; omega); obtain ⟨j, rfl⟩ := (s.1.2 y).1 (by dsimp; /-> i : UU n v;  h : ↑(cl5 (f (ι i))) + ↑(cl5 (f y)) = 2 - ↑p  ⊢ ↑(cl5 (f y)) < 3 -/ omega)
      --> i j : UU n v;  h : ↑(cl5 (f (ι i))) + ↑(cl5 (f (ι j))) = 2 - ↑p
      --> ⊢ ∃ i_1, (Prod.map ι ι ∘ κ) i_1 = (ι i, ι j)
      exact ((l.2 (i, j)).1 h).imp (by simp +contextual)
    --> x✝ : Y × Y;  x y : Y  ⊢ (∃ i, (Prod.map ι ι ∘ κ) i = (x, y)) → ↑(cl5 (f x)) + ↑(cl5 (f y)) = 2 - ↑p
    · rintro ⟨i, ⟨⟩⟩; /-> i : Fin (TN ↑n ↑v ↑p)  ⊢ ↑(cl5 (f (ι (κ i).1))) + ↑(cl5 (f (ι (κ i).2))) = 2 - ↑p -/ exact (l.2 _).2 ⟨i, rfl⟩
  obtain ⟨M, hM, sq⟩ := exists_powers (square_near (Mq1 n v p) (computes (Mq0 n v p) (Mq0 n v p) (MM0w n v p) 8 2 2400) hN m1)
    (square_near (Mq2 n v p) (computes (Mq1 n v p) (Mq1 n v p) (MM1w n v p) 8 2 2400) hN m2) (square_near (Mq3 n v p) (computes (Mq2 n v p) (Mq2 n v p) (MM2w n v p) 8 2 2400) hN m3)
  --> M : Fin 4 → Matrix (Fin (TN ↑n ↑v ↑p)) (Fin (TN ↑n ↑v ↑p)) ℝ
  --> hM : M 0 = sqm (Mq0 ↑n ↑v ↑p) (TN ↑n ↑v ↑p) ∧ M 1 = sqm (Mq1 ↑n ↑v ↑p) (TN ↑n ↑v ↑p) ∧ M 2 = sqm (Mq2 ↑n ↑v ↑p) (TN ↑n ↑v ↑p) ∧ M 3 = sqm (Mq3 ↑n ↑v ↑p) (TN ↑n ↑v ↑p)
  --> sq : ∀ (i : Fin 3), ‖M i.succ - M i.castSucc * (M i.castSucc)ᵀ‖ ≤ 1 / 524288
  have B := (h.4.dbl h.4 h.2.1 h.2.1).trans (blk_dbl n 1 v v (by omega) h.1 h.1)
  --> B : Blk ((fun u => cap 1 (↑(cl5 u.1) + ↑(cl5 u.2))) ∘ Prod.map f f) ((fun u => cap 1 (↑(cl5 u.1) + ↑(cl5 u.2))) ∘ Prod.map f f) (dbl E E) fun a b => Nr (↑n) (13 + 5 * 1 + (↑v + ↑v)) ↑a ↑b
  rw [← two_mul] at B
  --> B : Blk … … (dbl E E) fun a b => Nr (↑n) (13 + 5 * 1 + 2 * ↑v) ↑a ↑b
  replace B {F e} := B.covers (F := F) (e := e) (b := ⟨4 - p, by omega⟩) (h.2.chan h.2 (sym_site ..)) (h.3.tp h.3 1) (h.vac s) L (by simp [Fin.ext_iff]; /-> h : Level n (↑v) f r E e✝;  F e : ℝ  ⊢ 2 - ↑p = 2 ∧ 4 - ↑p = 4 ∨ 2 - ↑p = 1 ∧ 4 - ↑p = 3 -/ omega)
  refine B (knob n (Prog.tw v p) 5 ^ 14) (C2 n v p)
    (knob n (Prog.tw v p) 6 / 1099511627776) (fun y => (∑ i : Fin 4, knob n (Prog.tw v p) i * nrm ((M i)ᵀ *ᵥ y) ^ 2) / 1048576)
    (by positivity) (by unfold C2; positivity) (fun _ => by positivity) (fun W w => ?_) fun μ a b => ?_
  --> W : Matrix (Fin (TN ↑n ↑v ↑p)) (Fin (TN ↑n ↑v ↑p)) ℝ;  w : W * Wᵀ = 1
  --> ⊢ (C2 ↑n ↑v ↑p * if ↑p = 0 then … else 2.02) + ∑ u, (∑ i, ↑(knob (↑n) (tw ↑v ↑p) ↑i) * nrm ((M i)ᵀ *ᵥ Wᵀ u) ^ 2) / 1048576 ≤ ↑(knob (↑n) (tw ↑v ↑p) 5) ^ 14 * con (↑n) (37 + tw ↑v ↑p)
  · have c (A h) : ‖sqm A (TN n v p)‖ ^ 2 ≤ _ := (cells (i := 0) Prod.mk h rfl (by simp)).2
    --> c : ∀ (A : ℕ → ℕ), squares A 0 (Code.size (Fin (TN ↑n ↑v ↑p) × Fin (TN ↑n ↑v ↑p))) < 1152921504606846976 → ‖sqm A (TN ↑n ↑v ↑p)‖ ^ 2 ≤ ↑(squares A 0 (Code.size (Fin (TN ↑n ↑v ↑p) × Fin (TN ↑n ↑v ↑p)))) / 281474976710656
    simp only [← sum_div]; rw [sum_comm]; simp only [← mul_sum, sum_basis w]
    --> ⊢ … + (∑ x, ↑(knob (↑n) (tw ↑v ↑p) ↑x) * ‖M x‖ ^ 2) / 1048576 ≤ …
    grw [← le, Fin.sum_univ_four]; simp only [hM]
    gcongr _ + (_ * ?_ + _ * ?_ + _ * ?_ + _ * ?_) / _; /-> ⊢ ‖sqm (Mq0 ↑n ↑v ↑p) (TN ↑n ↑v ↑p)‖ ^ 2 ≤ ↑(Mq0n (↑n) (↑v) (↑p) 0 (TN ↑n ↑v ↑p * TN ↑n ↑v ↑p)) / 281474976710656 -/ exacts [c (Mq0 n v p) m0, c (Mq1 n v p) m1, c (Mq2 n v p) m2, c (Mq3 n v p) m3]
  --> μ : ℝ;  a : |μ| ≤ 1 / 4;  b : 0 < ↑(knob (↑n) (tw ↑v ↑p) 5) ^ 14 * μ ^ 14 - C2 ↑n ↑v ↑p * μ ^ 2
  --> ⊢ (long)
  obtain ⟨i, a, c, d⟩ := of_grid a b
  --> i : ℕ;  a : i < 8192;  c : ↑i / 32768 < |μ|
  --> d : ↑(knob (↑n) (tw ↑v ↑p) 5) ^ 14 * μ ^ 14 - C2 ↑n ↑v ↑p * μ ^ 2 ≤ (↑(knob (↑n) (tw ↑v ↑p) 5) * (↑(i + 1) / 32768)) ^ 14 - C2 ↑n ↑v ↑p * (↑(i + 1) / 32768) ^ 2
  --> ⊢ (long)
  exact ⟨_, c, le_minor b (d.trans (sub_le_iff_le_add'.2 (grid i a))) (hM.1 ▸ s.matrix l.1 k hN m0) sq⟩

theorem tails (n : Fin 3) (v : Bit) : Tails (mom 1 1 Vertex.a (EE n) (v + v)) (mom (parity id) (tp (parity pa) (parity pa)) Vertex.a (EE n) (v + v))
    (0.9025 * frob n 1 + 0.138 * frob n 0) (con n (37 + Prog.tw v 0)) (con n (37 + Prog.tw v 1)) := by
  have k {Y G} [Fintype Y] [DecidableEq Y] [Fintype G] [DecidableEq G] [Code G] {f : Y → G} {r E e ι} (h : Level n v f r E e) (s : Sample n v _ E ι) :=
    haveI : Nonempty Y := ⟨e⟩
    (h.2.chan h.2 (sym_site ..)).tail (F := 0.9025 * frob n 1 + 0.138 * frob n 0) (e := con n (37 + Prog.tw v 0)) (o := con n (37 + Prog.tw v 1)) (by simpa using h.covers s 0) (by simpa using h.covers s 1)
  fin_cases v; /-> ⊢ Tails (mom 1 1 Vertex.a (EE n) (↑((fun i => i) ⟨0, ⋯⟩) + ↑((fun i => i) ⟨0, ⋯⟩))) (mom (parity id) (tp (parity pa) (parity pa)) Vertex.a (EE n) (↑((fun i => i) ⟨0, ⋯⟩) + ↑((fun i => i) ⟨0, ⋯⟩))) … (con (↑n) (37 + tw (↑((fun i => i) ⟨0, ⋯⟩)) 0)) (con (↑n) (37 + tw (↑((fun i => i) ⟨0, ⋯⟩)) 1)) -/ exacts [k (level0 n) (sample0 n 0 rfl), k (level1 n) (sample1 n 1 rfl)]

end Numerics.Prog
end
end

section -- T.Tight
/-! The last steps of the chain, to first order in unknowns that nearly cancel. -/

tidy
open Finset Real
namespace Ice

variable {z m : ℕ → ℝ} {a c d L : ℕ} {s t tf t4 x y l u η δ ε ρ lo hi e e0 o0 e2 o2 l0 l1 l2 u0 u1 u2 η0 : ℝ}

theorem Spec.temple_lin (h : Spec z m) (g : OpGap z t) (n : Near m η) (hr : |rad z - 1| ≤ δ) (ht : t ≤ 1 / 2) (hη : η ≤ 1 / 4) :
    m 2 - (1 - t) * m 1 - t * m 0 - (1 + t) * δ * η ≤ (1 + t) * (rad z - 1) := by
  have := g.1; have := h.mom_nonneg
  --> this✝ : 0 ≤ t;  this : 0 ≤ m 0
  linear_combination h.temple_lo g (by grw [ht]; linarith [abs_le.1 n.1, abs_le.1 n.2]) + (mul_within hr n.2).2 + t * (mul_within hr n.1).2

structure Tight (x lo hi ε η : ℝ) : Prop where
  lo : 1 + lo - ε ≤ x
  hi : x ≤ 1 + hi + ε
  near : |x - 1| ≤ η

@[simp] def Power (L : ℕ) (η τ ε : ℝ) := L * η ≤ 1 / 8 ∧ (L * η) ^ 2 + τ ≤ ε ∧ ε ≤ L * η

theorem tight_pow {τ} (h : |x - 1| ≤ η) (k : x ^ L ≤ y ∧ y ≤ x ^ L + τ) (H : Power L η τ ε) : Tight y (L * (x - 1)) (L * (x - 1)) ε (2 * (L * η)) := by
  unfold Power at H
  --> H : ↑L * η ≤ 1 / 8 ∧ (↑L * η) ^ 2 + τ ≤ ε ∧ ε ≤ ↑L * η
  have k1 := pow_near h L (by linarith)
  --> k1 : 1 + ↑L * (x - 1) ≤ x ^ L ∧ x ^ L ≤ 1 + ↑L * (x - 1) + 0.53 * (↑L * η) ^ 2
  have k2 : |L * (x - 1)| ≤ L * η := by grw [abs_mul, h, Nat.abs_cast]
  refine ⟨?_, ?_, abs_le.2 ⟨?_, ?_⟩⟩ <;> linarith [abs_le.1 k2, sq_nonneg (L * η)]

/-- What the 2D bounds need to know about the top eigenvalues `l` of the strips. -/
def Strips (l : ℕ → ℝ) (s η lo hi : ℝ) : Prop := (∀ n ≤ 4, |l n - 1| ≤ η) ∧ lo ≤ l 3 - l 2 ∧ l 4 - (1 + s) * l 3 + s * l 2 ≤ (1 - s) * hi

theorem Bulk.strips {l d} (h : Bulk l t η lo hi d) (H : t ≤ s ∧ s ≤ 1 / 2) : Strips l s η lo (hi + d / (1 - s)) :=
  ⟨h.1, h.2, (h.3 s H.1 (by linarith)).trans_eq (by have : 0 < 1 - s := (by linarith); /-> ⊢ (1 - s) * hi + d = (1 - s) * (hi + d / (1 - s)) -/ field)⟩

theorem Spec.within (h : Spec z m) (hl : 1 - δ ≤ rad z) (hx : z a ≤ x) (H : Ev a ∧ 0 ≤ t ∧ x ≤ 1 - a * δ + t ^ a ∧ δ ≤ ρ ∧ 0 ≤ 1 + ρ ∧ x ≤ (1 + ρ) ^ a) :
    OpGap z t ∧ |rad z - 1| ≤ ρ := by
  obtain ⟨ha, t0, k, d, r, e⟩ := H
  --> ha : Ev a;  t0 : 0 ≤ t;  k : x ≤ 1 - ↑a * δ + t ^ a;  d : δ ≤ ρ;  r : 0 ≤ 1 + ρ;  e : x ≤ (1 + ρ) ^ a
  exact ⟨Gap.op ⟨ha, t0, by grw [hx, k, sub_le_pow hl h.rad_nonneg]⟩, abs_le.2 ⟨by linarith only [hl, d], sub_le_iff_le_add'.2 (h.rad_le ha r (hx.trans e))⟩⟩

theorem NetIn.tight {N} (I : NetIn N δ η0 tf t4 l1 u2 e0 o0 e2 o2) (B : Strips N.l s η lo hi) (he : High (N.Z a L) (N.Zm L a) e u) (hx : N.Z L c ≤ x) (t ρ ε1 ε2 ε : ℝ)
    (H : (Ev a ∧ 0 ≤ s ∧ e ≤ 1 - a * (L * δ) + s ^ a ∧ L * δ ≤ ρ ∧ 0 ≤ 1 + ρ ∧ e ≤ (1 + ρ) ^ a) ∧ (Ev L ∧ Ev c ∧ 0 ≤ t ∧ x + c * (L * δ) ≤ 1 + t ^ c) ∧ c ≤ L ∧ s ≤ 1 / 2 ∧
      Power L η (3 * tf ^ (L - 2)) ε1 ∧ Power L ρ (t ^ L) ε2 ∧ L * (2 * (1 + s) * (ε1 + ρ * (L * η)) / (1 - s)) + ε2 ≤ ε) :
    Tight (N.Z L L) (L * L * lo) (L * L * hi) ε (2 * (L * ρ)) := by
  obtain ⟨H, g, cL, s1, H1, H2, H3⟩ := H
  --> H : Ev a ∧ 0 ≤ s ∧ e ≤ 1 - ↑a * (↑L * δ) + s ^ a ∧ ↑L * δ ≤ ρ ∧ 0 ≤ 1 + ρ ∧ e ≤ (1 + ρ) ^ a
  --> g : Ev L ∧ Ev c ∧ 0 ≤ t ∧ x + ↑c * (↑L * δ) ≤ 1 + t ^ c;  cL : c ≤ L;  s1 : s ≤ 1 / 2
  --> H1 : Power L η (3 * tf ^ (L - 2)) ε1;  H2 : Power L ρ (t ^ L) ε2
  --> H3 : ↑L * (2 * (1 + s) * (ε1 + ρ * (↑L * η)) / (1 - s)) + ε2 ≤ ε
  have G := N.plane.graded L
  --> G : Graded (N.Z L) (N.Zm L) fun x => N.n x L
  have n (j) (hj : j ≤ 4 := by omega) := tight_pow (B.1 j hj) ((N.line j).tail (I.g j hj) g.1) H1
  --> n : ∀ (j : ℕ), autoParam (j ≤ 4) tight._auto_1_1 → Tight (N.n j L) (↑L * (N.l j - 1)) (↑L * (N.l j - 1)) ε1 (2 * (↑L * η))
  obtain ⟨ge, hρ⟩ := G.even.within ((I.le_rad g.1).trans (N.radZ g.1).ge) (by rw [ev, N.plane.swap]; linarith only [he.1]) H
  --> ge : OpGap (ev (N.Z L) (N.Zm L)) s;  hρ : |rad (ev (N.Z L) (N.Zm L)) - 1| ≤ ρ
  have k1 := G.even.shift.temple_near ge ⟨(n 2).3, (n 3).3⟩ hρ; have k2 := G.even.shift.mom_le 1
  --> k1 : (1 - s) * (rad (ev (N.Z L) (N.Zm L)) - 1) ≤ N.n (2 + 2) L - (1 + s) * N.n (1 + 2) L + s * N.n (0 + 2) L + (1 + s) * ρ * (2 * (↑L * η))
  --> k2 : N.n (1 + 2) L ≤ rad (ev (N.Z L) (N.Zm L)) ^ 1 * N.n (0 + 2) L
  simp only [N.radZ g.1, Nat.reduceAdd] at k1 k2 hρ
  --> k1 : (1 - s) * (rad (N.Z L) - 1) ≤ N.n 4 L - (1 + s) * N.n 3 L + s * N.n 2 L + (1 + s) * ρ * (2 * (↑L * η))
  --> k2 : N.n 3 L ≤ rad (N.Z L) ^ 1 * N.n 2 L;  hρ : |rad (N.Z L) - 1| ≤ ρ
  have := ge.1; have := (abs_nonneg _).trans hρ; have := (abs_nonneg _).trans (B.1 4 le_rfl)
  --> this✝¹ : 0 ≤ s;  this✝ : 0 ≤ ρ;  this : 0 ≤ η
  have : 0 ≤ ε1 := by linarith only [(n 2).1, (n 2).2]
  have p : 0 < 1 - s := by linarith only [s1]
  obtain ⟨a1, a2, a3⟩ := tight_pow hρ ⟨G.full.rad_pow_le g.1, G.full.gap_mono (I.gap hx g) g.1 cL⟩ H2
  --> a1 : 1 + ↑L * (rad (N.Z L) - 1) - ε2 ≤ N.Z L L;  a2 : N.Z L L ≤ 1 + ↑L * (rad (N.Z L) - 1) + ε2
  --> a3 : |N.Z L L - 1| ≤ 2 * (↑L * ρ)
  refine ⟨?_, ?_, a3⟩
  --> ⊢ 1 + ↑L * ↑L * lo - ε ≤ N.Z L L
  · grw [← ge.1, ← ge.1] at H3
    --> H3 : ↑L * (2 * (1 + 0) * (ε1 + ρ * (↑L * η)) / (1 - 0)) + ε2 ≤ ε
    linear_combination a1 + (L : ℝ) * (k2 + (mul_within hρ (n 2).3).2 + (n 3).1 + (n 2).2 + (L : ℝ) * B.2.1) + H3
  --> ⊢ N.Z L L ≤ 1 + ↑L * ↑L * hi + ε
  · grw [← (le_div_iff₀ (a := rad (N.Z L) - 1 - L * hi) p).2 (by linear_combination k1 + (n 4).2 + (1 + s) * (n 3).1 + s * (n 2).2 + (L : ℝ) * B.2.2 : _ ≤ 2 * (1 + s) * (ε1 + ρ * (L * η)))] at H3
    --> H3 : ↑L * (rad (N.Z L) - 1 - ↑L * hi) + ε2 ≤ ε
    linear_combination a2 + H3

variable {C : Net3} {N : Fin 3 → Net2} {σ : Fin 3 → ℝ}

theorem SpaceIn.tight {k} (I : SpaceIn C N σ δ) (h : Tight ((N k).Z L L) lo hi ε η) (H : Wide L L ∧ ↑(L * L) * δ ≤ η ∧ η ≤ 0.001 ∧ 2 * (0.8 ^ L) ^ L ≤ η ^ 2) :
    Tight (C.m L L k) (L * L * (σ k - 1) + lo) (L * L * (σ k - 1) + hi) (ε + 4 * η ^ 2) (3 * η) := by
  obtain ⟨W, d, e, w⟩ := H; obtain ⟨a1, a2, a3⟩ := h
  --> W : Wide L L;  d : ↑(L * L) * δ ≤ η;  e : η ≤ 1e-3;  w : 2 * (0.8 ^ L) ^ L ≤ η ^ 2
  --> a1 : 1 + lo - ε ≤ (N k).Z L L;  a2 : (N k).Z L L ≤ 1 + hi + ε;  a3 : |(N k).Z L L - 1| ≤ η
  have := (abs_nonneg _).trans (I.near k); have s := mul_le_mul_of_nonneg_left e ((abs_nonneg _).trans a3)
  --> this : 0 ≤ δ;  s : η * η ≤ η * 1e-3
  obtain ⟨b1, b2⟩ := pow_near (I.near k) (L * L) (by linarith only [d, e])
  --> b1 : 1 + ↑(L * L) * (σ k - 1) ≤ σ k ^ (L * L)
  --> b2 : σ k ^ (L * L) ≤ 1 + ↑(L * L) * (σ k - 1) + 0.53 * (↑(L * L) * δ) ^ 2
  have b := mul_within (Nat.abs_cast (L * L)).le (I.near k)
  --> b : -(↑(L * L) * δ) ≤ ↑(L * L) * (σ k - 1) ∧ ↑(L * L) * (σ k - 1) ≤ ↑(L * L) * δ
  grw [d] at b2; grw [← (C.sn k k.2).pow (u := 0.8) (by decide) ((I.x k).trans (by norm_num)) (by norm_num) W] at w
  --> w : 2 * C.nU (↑k) L L ≤ η ^ 2;  b2 : σ k ^ (L * L) ≤ 1 + ↑(L * L) * (σ k - 1) + 0.53 * η ^ 2
  have b3 : |σ k ^ (L * L) - 1| ≤ 1.1 * η := abs_le.2 ⟨by linarith only [b1, b, d], by linarith only [b2, b, d, s, sq_nonneg η]⟩
  push_cast at b1 b2; simp only [Net3.m, I.eq]
  --> b1 : 1 + ↑L * ↑L * (σ k - 1) ≤ σ k ^ (L * L)
  --> b2 : σ k ^ (L * L) ≤ 1 + ↑L * ↑L * (σ k - 1) + 0.53 * η ^ 2
  --> ⊢ Tight (σ k ^ (L * L) * (N k).Z L L + 2 * C.nU (↑k) L L) (↑L * ↑L * (σ k - 1) + lo) (↑L * ↑L * (σ k - 1) + hi) (ε + 4 * η ^ 2) (3 * η)
  refine ⟨?_, ?_, abs_le.2 ⟨?_, ?_⟩⟩ <;> linarith only [a1, a2, b1, b2, abs_le.1 a3, abs_le.1 b3, mul_within a3 b3, s, w, sq_nonneg η, ((C.sn k k.2).2 L).nonneg W.1]

/-- The trial state lies in a sector with the gap `t`. -/
def Gapped (C : Net3) (L t η) := Near (C.m L L) 0.003 → ∃ z, Spec z (C.m L L) ∧ OpGap z t ∧ |rad z - 1| ≤ η ∧ rad (C.Z L L) ≤ rad z ∧ rad z ≤ rad (C.z L L)

theorem SpaceIn.quarter (I : SpaceIn C N σ δ) (hl : Low3 C.Z (1 - l)) (g : High (C.z a L L) (C.Zm L L a) e u) (n)
    (g4 : ev (C.z L (4 * a)) (C.Zm L (4 * a)) n ≤ rad (C.z L L) ^ a + x) (g2 : ev (C.z L (2 * a)) (C.Zm L (2 * a)) (2 * n) ≤ rad (C.z L L) ^ a + y) (w t)
    (H : L = 4 * n ∧ 0 ≤ t ∧ (Wall L L a w ∧ Wall L n (4 * a) w ∧ Wall L (2 * n) (2 * a) w ∧ Wall L a L w) ∧
      e + 12 * x + 3 * y + (w ^ L) ^ L + 4 * (w ^ L) ^ n + (w ^ L) ^ (2 * n) + 5 * (w ^ L) ^ a ≤ 1 - a * (L * (L * l)) + 16 * t ^ a ∧
      L * (L * l) ≤ η ∧ 0 ≤ 1 + η ∧ e + (w ^ L) ^ L ≤ (1 + η) ^ a ∧ (1 + η) ^ a < 2 * 0.99 ^ a) : Gapped C L t η := fun m => by
  --> ⊢ ∃ z, Spec z (C.m L L) ∧ OpGap z t ∧ |rad z - 1| ≤ η ∧ rad (C.Z L L) ≤ rad z ∧ rad z ≤ rad (C.z L L)
  obtain ⟨hL, t0, ⟨W, W2, W3, W4⟩, H, η1, η0, η2, η3⟩ := H
  --> hL : L = 4 * n;  t0 : 0 ≤ t;  W : Wall L L a w;  W2 : Wall L n (4 * a) w
  --> W3 : Wall L (2 * n) (2 * a) w;  W4 : Wall L a L w
  --> H : e + 12 * x + 3 * y + (w ^ L) ^ L + 4 * (w ^ L) ^ n + (w ^ L) ^ (2 * n) + 5 * (w ^ L) ^ a ≤ 1 - ↑a * (↑L * (↑L * l)) + 16 * t ^ a
  --> η1 : ↑L * (↑L * l) ≤ η;  η0 : 0 ≤ 1 + η;  η2 : e + (w ^ L) ^ L ≤ (1 + η) ^ a
  --> η3 : (1 + η) ^ a < 2 * 0.99 ^ a
  have ha := W.2.1; have G := C.graded L L
  --> ha : Ev a;  G : Graded (C.z L L) (C.Zm L L) (C.m L L)
  have up : ev (C.z L L) (C.Zm L L) a ≤ e + (w ^ L) ^ L := by unfold ev; /-> ⊢ (C.z L L a + C.Zm L L a) / 2 ≤ e + (w ^ L) ^ L -/ linarith only [(I.spin W).1, g.1, W.1.2.1.even.pow_nonneg (w ^ L)]
  obtain ⟨z, S, R, k⟩ := C.fold L n a hL W2.1.2.1 ha
  --> z : ℕ → ℝ;  S : Spec z ((fun a b k => (C.n k a b + 2 * C.nU k a b) / 3) L L)
  --> R : Spec ((fun a b => ev (zf (C.Z a b) (C.ZU a b)) (C.Zm a b)) L L - z) 0
  --> k : 16 * z a ≤ (fun a b => ev (zf (C.Z a b) (C.ZU a b)) (C.Zm a b)) L L a + 12 * (fun a b => ev (zf (C.Z a b) (C.ZU a b)) (C.Zm a b)) L (4 * a) n + 3 * (fun a b => ev (zf (C.Z a b) (C.ZU a b)) (C.Zm a b)) L (2 * a) (2 * n) + 4 * C.ZU L n (4 * a) + C.ZU L (2 * n) (2 * a) + 5 * C.ZU L a L
  replace S : Spec z (C.m L L) := (S.smul zero_le_three).congr (fun _ _ => rfl) fun _ => by unfold Net3.m; /-> ⊢ C.n x✝ L L + 2 * C.nU x✝ L L = 3 * (fun a b k => (C.n k a b + 2 * C.nU k a b) / 3) L L x✝ -/ ring
  have r := G.even.rad_part S R ha <| by
    --> ⊢ ev (C.z L L) (C.Zm L L) a < 2 * rad z ^ a
    grw [up, η2, ← S.rRay (l := 0.99) le_rfl le_rfl (by constructor <;> linarith only [abs_le.1 m.1, abs_le.1 m.2])]; /-> ⊢ (1 + η) ^ a < 2 * 0.99 ^ a -/ exact η3
  --> r : rad z = rad (ev (C.z L L) (C.Zm L L))
  have e := G.rad_ge.antisymm (G.rad_le fun c hc => (C.S.twist c L hc).nonneg W.1.1)
  --> g : High (C.z a L L) (C.Zm L L a) e✝ u
  --> H : e✝ + 12 * x + 3 * y + (w ^ L) ^ L + 4 * (w ^ L) ^ n + (w ^ L) ^ (2 * n) + 5 * (w ^ L) ^ a ≤ …
  --> η2 : e✝ + (w ^ L) ^ L ≤ (1 + η) ^ a;  up : ev (C.z L L) (C.Zm L L) a ≤ e✝ + (w ^ L) ^ L
  --> e : rad (ev (C.z L L) (C.Zm L L)) = rad (C.z L L)
  refine ⟨z, S, Gap.op ⟨ha, t0, ?_⟩, ?_⟩ <;> rw [r]; swap
  --> ⊢ |rad (ev (C.z L L) (C.Zm L L)) - 1| ≤ η ∧ rad (C.Z L L) ≤ rad (ev (C.z L L) (C.Zm L L)) ∧ rad (ev (C.z L L) (C.Zm L L)) ≤ rad (C.z L L)
  · exact ⟨abs_le.2 ⟨by linarith only [hl.le W.1, η1], sub_le_iff_le_add'.2 (G.even.rad_le ha η0 (up.trans η2))⟩, (hl.le W.1).2, e.le⟩
  --> ⊢ z a ≤ rad (ev (C.z L L) (C.Zm L L)) ^ a + t ^ a
  simp only [← Net3.z.eq_1] at k; rw [← e] at g2 g4
  --> g4 : ev (C.z L (4 * a)) (C.Zm L (4 * a)) n ≤ rad (ev (C.z L L) (C.Zm L L)) ^ a + x
  --> g2 : ev (C.z L (2 * a)) (C.Zm L (2 * a)) (2 * n) ≤ rad (ev (C.z L L) (C.Zm L L)) ^ a + y
  --> k : 16 * z a ≤ ev (C.z L L) (C.Zm L L) a + 12 * ev (C.z L (4 * a)) (C.Zm L (4 * a)) n + 3 * ev (C.z L (2 * a)) (C.Zm L (2 * a)) (2 * n) + 4 * C.ZU L n (4 * a) + C.ZU L (2 * n) (2 * a) + 5 * C.ZU L a L
  linarith only [k, g2, g4, up, sub_le_pow ((hl.le W.1).elim le_trans) G.even.rad_nonneg a, H, I.wall W2, I.wall W3, I.wall W4]

/-- The gap is better if `m 2` is small. If it isn't, the first claim is void and the second is easy. -/
theorem SpaceIn.last (I : SpaceIn C N σ δ) (h0 : Tight ((N 0).Z L L) l0 u0 ε η) (h1 : Tight ((N 1).Z L L) l1 u1 ε η) (h2 : Tight ((N 2).Z L L) l2 u2 ε η)
    (g : C.m L L 2 ≤ C.m L L 0 + 2 * x → Gapped C L t η) (H : (Wide L L ∧ ↑(L * L) * δ ≤ η ∧ η ≤ 0.001 ∧ 2 * (0.8 ^ L) ^ L ≤ η ^ 2) ∧ 0 ≤ t ∧ t ≤ 1 / 2 ∧ 0 ≤ x) :
    (u2 - (1 + t) * l1 + t * u0 + L * L * (σ 2 - (1 + t) * σ 1 + t * σ 0) + (1 + t) * (2 * ε + 11 * η ^ 2) ≤ (1 - t) * x → rad (C.Z L L) ≤ 1 + x) ∧
    ((1 - t) * u1 + t * u0 - l2 + L * L * ((1 - t) * σ 1 + t * σ 0 - σ 2) + 2 * ε + (11 + 3 * t) * η ^ 2 ≤ (1 + t) * x → 1 - x ≤ rad (C.z L L)) := by
  obtain ⟨H, t0, t1, x0⟩ := H
  --> H : Wide L L ∧ ↑(L * L) * δ ≤ η ∧ η ≤ 1e-3 ∧ 2 * (0.8 ^ L) ^ L ≤ η ^ 2;  t0 : 0 ≤ t;  t1 : t ≤ 1 / 2
  --> x0 : 0 ≤ x
  replace h0 : Tight (C.m L L 0) .. := I.tight h0 H; replace h1 : Tight (C.m L L 1) .. := I.tight h1 H; replace h2 : Tight (C.m L L 2) .. := I.tight h2 H
  have S := (C.graded L L).full; have p : 0 < 1 - t := by linarith only [t1]
  --> S : Spec (C.z L L) (C.m L L)
  replace g (h) := g h (by constructor <;> linarith only [h0.3, h1.3, H.2.2.1])
  --> g : C.m L L 2 ≤ C.m L L 0 + 2 * x → ∃ z, Spec z (C.m L L) ∧ OpGap z t ∧ |rad z - 1| ≤ η ∧ rad (C.Z L L) ≤ rad z ∧ rad z ≤ rad (C.z L L)
  refine ⟨fun k => ?_, fun k => ?_⟩
  --> k : u2 - (1 + t) * l1 + t * u0 + ↑L * ↑L * (σ 2 - (1 + t) * σ 1 + t * σ 0) + (1 + t) * (2 * ε + 11 * η ^ 2) ≤ (1 - t) * x
  --> ⊢ rad (C.Z L L) ≤ 1 + x
  · replace k : C.m L L 2 - (1 + t) * C.m L L 1 + t * C.m L L 0 + (1 + t) * η * (3 * η) ≤ (1 - t) * x := by linear_combination k + h2.2 + (1 + t) * h1.1 + t * h0.2
    obtain ⟨z, Z, g, r, e, -⟩ := g (le_of_mul_le_mul_left (by linear_combination 2 * k + (1 + t) * (S.var + 6 * sq_nonneg η)) p)
    --> z : ℕ → ℝ;  Z : Spec z (C.m L L);  g : OpGap z t;  r : |rad z - 1| ≤ η;  e : rad (C.Z L L) ≤ rad z
    exact e.trans (le_of_mul_le_mul_left (by linear_combination Z.temple_near g ⟨h0.3, h1.3⟩ r + k) p)
  --> k : (1 - t) * u1 + t * u0 - l2 + ↑L * ↑L * ((1 - t) * σ 1 + t * σ 0 - σ 2) + 2 * ε + (11 + 3 * t) * η ^ 2 ≤ (1 + t) * x
  --> ⊢ 1 - x ≤ rad (C.z L L)
  rcases le_total (C.m L L 2) (C.m L L 0 + 2 * x) with h | h
  --> h : C.m L L 2 ≤ C.m L L 0 + 2 * x
  · obtain ⟨z, Z, g, r, -, e⟩ := g h
    --> z : ℕ → ℝ;  Z : Spec z (C.m L L);  g : OpGap z t;  r : |rad z - 1| ≤ η;  e : rad z ≤ rad (C.z L L)
    refine (le_of_mul_le_mul_left (a := 1 + t) ?_ (by positivity)).trans e
    --> ⊢ (1 + t) * (1 - x) ≤ (1 + t) * rad z
    linear_combination Z.temple_lin g ⟨h0.3, h1.3⟩ r t1 (by linarith only [H.2.2.1]) + k + h2.1 + (1 - t) * h1.2 + t * h0.2
  --> h : C.m L L 0 + 2 * x ≤ C.m L L 2
  refine (sub_le_self _ x0).trans (le_of_sq_le_sq (le_of_mul_le_mul_right (a := C.m L L 0) ?_ ?_) S.rad_nonneg) <;> linarith only [S.mom_le 2, h, x0, abs_le.1 h0.3, H.2.2.1]

theorem exists_mul_pow_lt (C : ℝ) (hx : 0 < x) (h : x < y) : ∃ n : ℕ, ∀ c, n ≤ c → C * x ^ c < y ^ c := by
  have k := (one_lt_div hx).2 h
  --> k : 1 < y / x
  obtain ⟨n, hn⟩ := pow_unbounded_of_one_lt C k
  --> n : ℕ;  hn : C < (y / x) ^ n
  exact ⟨n, fun c hc => by grw [← lt_div_iff₀ (by positivity), ← div_pow, ← hc]; /-> c : ℕ;  hc : n ≤ c  ⊢ C < (y / x) ^ n -/ exacts [hn, k.le]⟩

/-- The logarithm of the spectral radius is convex in the width. -/
theorem Sheet.low {Z} (h : Sheet Z) (ha : Ev a) (hL : Ev L) (aL : a < L) (hx : x ≤ rad (Z L)) (hy : rad (Z a) ≤ y) (y0 : 0 < y) (l0 : 0 < l)
    (H : l ^ (L - a) * y < x) : Low2 Z l := by
  obtain ⟨C, _, hC⟩ := (h.2 a).le_mul
  --> C : ℝ;  left✝ : 0 < C;  hC : ∀ (c : ℕ), Ev c → Z a c ≤ C * rad (Z a) ^ c
  obtain ⟨n, hn⟩ := exists_mul_pow_lt C (by positivity) H
  --> n : ℕ;  hn : ∀ (c : ℕ), n ≤ c → C * (l ^ (L - a) * y) ^ c < x ^ c
  refine ⟨l0, fun b c hb hc => (h.2 b).pow_le hc (by positivity) ((h.2 b).le_rad 1 n fun c hc nc => ?_)⟩
  --> b : ℕ;  hb : Ev b;  hc✝ : Ev c✝;  c : ℕ;  hc : Ev c;  nc : n ≤ c  ⊢ (l ^ b) ^ c ≤ 1 * Z b c
  rw [one_mul, h.1, pow_right_comm]
  --> ⊢ (l ^ c) ^ b ≤ Z c b
  refine (h.2 c).pow_le hb (by positivity) (not_lt.1 fun k => (hn c nc).not_ge ?_)
  --> k : rad (Z c) < l ^ c  ⊢ x ^ c ≤ C * (l ^ (L - a) * y) ^ c
  have := (h.2 c).rad_nonneg; have := (h.2 a).rad_nonneg
  --> this✝ : 0 ≤ rad (Z c);  this : 0 ≤ rad (Z a)
  grw [(h.2 L).pow_le hc (le_trans (by positivity) H.le) hx, h.1, (h.2 c).le_pow ha hL aL.le, h.1, hC c hc, hy, k]
  --> ⊢ C * y ^ c * (l ^ c) ^ (L - a) ≤ C * (l ^ (L - a) * y) ^ c
  apply le_of_eq; /-> ⊢ C * y ^ c * (l ^ c) ^ (L - a) = C * (l ^ (L - a) * y) ^ c -/ ring

theorem SpaceIn.low_of (I : SpaceIn C N σ δ) (hx : x ≤ rad (C.z L L)) (g : Gap (C.z L L) c t) (a u v w e l) (H : Wall L a L u ∧ L = a + 2 ∧ c ≤ a ∧ 0 < e ∧ 0 < l ∧ 0 < v ∧
    t ^ a + (u ^ L) ^ a ≤ x ^ a * (L * e) ∧ l ≤ v * (1 - e) ∧ v ^ L ≤ w ∧ w ^ L ≤ x) : Low3 C.Z l := by
  obtain ⟨W, La, ca, e0, l0, v0, H, hl, hv, hw⟩ := H
  --> W : Wall L a L u;  La : L = a + 2;  ca : c ≤ a;  e0 : 0 < e;  l0 : 0 < l;  v0 : 0 < v
  --> H : t ^ a + (u ^ L) ^ a ≤ x ^ a * (↑L * e);  hl : l ≤ v * (1 - e);  hv : v ^ L ≤ w;  hw : w ^ L ≤ x
  have hu := I.wall W; have sh := C.sheet; have G := C.graded L L; obtain ⟨⟨hL, ha, -⟩, -⟩ := W
  --> hu : C.ZU L a L ≤ (u ^ L) ^ a;  sh : ∀ (c : ℕ), Sheet (C.Z c)
  --> G : Graded (C.z L L) (C.Zm L L) (C.m L L);  hL : Ev L;  ha : Ev a
  clear I; obtain ⟨Z, ZU, _, _, _, _, _, _, _, S, _, _, _⟩ := C; dsimp only [Net3.z] at *
  --> Z ZU Zm✝ n✝ nU✝ nm✝ o✝ oU✝ om✝ : ℕ → ℕ → ℕ → ℝ;  S : Space Z ZU Zm✝ n✝ nU✝ nm✝
  --> O✝ : Space Z ZU Zm✝ o✝ oU✝ om✝;  sn✝ : ∀ k < 3, Sheet (nU✝ k);  so✝ : ∀ k < 3, Sheet (oU✝ k)
  --> fold✝ : Folds (fun a b => ev (zf (Z a b) (ZU a b)) (Zm✝ a b)) ZU fun a b k => (n✝ k a b + 2 * nU✝ k a b) / 3
  --> hx : x ≤ rad (zf (Z L L) (ZU L L));  g : Gap (zf (Z L L) (ZU L L)) c t;  hu : ZU L a L ≤ (u ^ L) ^ a
  --> sh : ∀ (c : ℕ), Sheet (Z c)
  --> G : Graded (zf (Z L L) (ZU L L)) (Zm✝ L L) ({ Z := Z, ZU := ZU, Zm := Zm✝, n := n✝, nU := nU✝, nm := nm✝, o := o✝, oU := oU✝, om := om✝, S := S, O := O✝, sn := sn✝, so := so✝, fold := fold✝ }.m L L)
  --> ⊢ Low3 Z l
  have w0 := (pow_pos v0 L).trans_le hv; have x0 := (pow_pos w0 L).trans_le hw
  --> w0 : 0 < w;  x0 : 0 < x
  obtain ⟨f, f0, hf⟩ : ∃ f : ℝ, 0 < f ∧ rad (zf (Z L L) (ZU L L)) = (f ^ L) ^ L :=
    ⟨_, rpow_pos_of_pos (x0.trans_le hx) (↑(L * L))⁻¹, by rw [← pow_mul, rpow_inv_natCast_pow G.full.rad_nonneg (by simp [hL.2])]⟩
  have k1 : (f ^ L) ^ L ≤ rad (Z L L) := hf ▸ G.full.rad_mono (S.full L L) 1 fun c hc => by unfold zf; /-> ca : c✝ ≤ a;  g : Gap (zf (Z L L) (ZU L L)) c✝ t;  hc : Ev c  ⊢ (Z L L c + 2 * ZU L L c) / 3 ≤ 1 * Z L L c -/ linarith only [(S.flux L L).nonneg hc]
  have k2 : rad (Z L a) ≤ (f ^ a * exp (e / L)) ^ L := by
    refine ((S.full L a).rad_mono (S.graded L a).full 3 fun c hc => by unfold zf; linarith only [(S.wall c L hc).nonneg ha]).trans ((S.graded L a).full.rad_le hL (by positivity) ?_)
    --> ⊢ zf (Z L a) (ZU L a) L ≤ ((f ^ a * rexp (e / ↑L)) ^ L) ^ L
    have k := G.full.gap_mono g ha ca
    --> k : zf (Z L L) (ZU L L) a ≤ rad (zf (Z L L) (ZU L L)) ^ a + t ^ a
    grw [hx, hf] at H; rw [hf] at k
    --> H : t ^ a + (u ^ L) ^ a ≤ ((f ^ L) ^ L) ^ a * (↑L * e)
    --> k : zf (Z L L) (ZU L L) a ≤ ((f ^ L) ^ L) ^ a + t ^ a
    grw [mul_pow, ← exp_nat_mul, mul_div_cancel₀ _ (mod_cast hL.2), mul_pow, ← exp_nat_mul, ← add_one_le_exp, zf, (sh L).1]
    --> ⊢ (Z L L a + 2 * ZU L a L) / 3 ≤ ((f ^ a) ^ L) ^ L * (↑L * e + 1)
    rw [zf] at k; /-> k : (Z L L a + 2 * ZU L L a) / 3 ≤ ((f ^ L) ^ L) ^ a + t ^ a -/ linear_combination 2 * (S.wall a L ha).nonneg hL / 3 + k + H + hu + (S.wall L L hL).nonneg ha / 3
  have key : (f / exp e) ^ 2 * (f ^ a * exp (e / L)) < f ^ L / exp e := by
    refine (mul_lt_mul_of_pos_left (mul_lt_mul_of_pos_left (exp_lt_exp.2 (div_lt_self e0 (by norm_cast; omega))) (by positivity)) (by positivity)).trans_eq ?_
    --> ⊢ (f / rexp e) ^ 2 * (f ^ a * rexp e) = f ^ L / rexp e
    rw [La]; /-> ⊢ (f / rexp e) ^ 2 * (f ^ a * rexp e) = f ^ (a + 2) / rexp e -/ field
  have d : L - a = 2 := by omega
  have k3 : Low2 (Z L) (f ^ L / exp e) := (sh L).low ha hL (by omega) k1 k2 (by positivity) (by positivity) <| by
    --> ⊢ (f ^ L / rexp e) ^ (L - a) * (f ^ a * rexp (e / ↑L)) ^ L < (f ^ L) ^ L
    rw [d, mul_pow, ← exp_nat_mul, mul_div_cancel₀ _ (mod_cast hL.2)]
    --> ⊢ (f ^ L / rexp e) ^ 2 * ((f ^ a) ^ L * rexp e) < (f ^ L) ^ L
    exact lt_of_eq_of_lt (by rw [La]; field) (div_lt_self (by positivity) (one_lt_exp_iff.2 e0))
  obtain ⟨C, _, hC⟩ := (S.full L a).le_mul
  --> C : ℝ;  left✝ : 0 < C;  hC : ∀ (c : ℕ), Ev c → Z L a c ≤ C * rad (Z L a) ^ c
  obtain ⟨n, hn⟩ := exists_mul_pow_lt (C + 1) (by positivity) key
  --> n : ℕ
  --> hn : ∀ (c : ℕ), n ≤ c → (C + 1) * ((f / rexp e) ^ 2 * (f ^ a * rexp (e / ↑L))) ^ c < (f ^ L / rexp e) ^ c
  refine ⟨l0, fun b d c hb hd hc => (S.full b d).pow_le hc (by positivity) ((S.full b d).le_rad 1 n fun c hc nc => ?_)⟩
  --> ca : c✝¹ ≤ a;  g : Gap (zf (Z L L) (ZU L L)) c✝¹ t;  b d : ℕ;  hb : Ev b;  hd : Ev d;  hc✝ : Ev c✝
  --> hc : Ev c;  nc : n ≤ c  ⊢ ((l ^ b) ^ d) ^ c ≤ 1 * Z b d c
  have k4 : Low2 (Z c) ((f / exp e) ^ c) := by
    refine (sh c).low (y := (C + 1) * (f ^ a * exp (e / L)) ^ c) ha hL (by omega) (funext (S.swap L c) ▸ k3.rad (S.full L c) hc)
      ((S.full c a).rad_le hL (by positivity) ?_) (by positivity) (by positivity) (lt_of_eq_of_lt (by rw [‹L - a = 2›]; ring) (hn c nc))
    --> ⊢ Z c a L ≤ ((C + 1) * (f ^ a * rexp (e / ↑L)) ^ c) ^ L
    have := (S.full L a).rad_nonneg
    --> this : 0 ≤ rad (Z L a)
    grw [S.rot, (sh L).1, hC c hc, k2, mul_pow (C + 1), ← le_self_pow₀ (a := C + 1) (by linarith) hL.2, pow_right_comm]; gcongr; /-> ⊢ C ≤ C + 1 -/ simp
  grw [← hw, ← hv, hf, pow_le_pow_iff_left₀ (by positivity) (by positivity) hL.2, pow_le_pow_iff_left₀ v0.le f0.le hL.2] at hx
  --> hx : v ≤ f
  grw [one_sub_le_exp_neg, exp_neg, hx] at hl
  --> hl : l ≤ f * (rexp e)⁻¹
  grw [one_mul, S.rot, ← k4.2 b d hb hd, hl]; apply le_of_eq; /-> ⊢ (((f * (rexp e)⁻¹) ^ b) ^ d) ^ c = (((f / rexp e) ^ c) ^ b) ^ d -/ ring

end Ice
end

section -- P.Final
/-! What the facts say about the model. -/

tidy
noncomputable section
namespace Numerics.Prog
open Ice Finset Matrix

def priors (c : ℕ → ℝ) : Prior := ⟨c 0, c 1, c 2, c 3, c 4, c 5, c 6, c 7, c 8, c 9, c 10, c 11, c 12, c 13, c 14, c 15, c 16, c 17, c 18, c 19, c 20,
  c 21, c 22, c 23, c 24, c 25, c 26, c 27, c 28, c 29, c 30, c 31, c 32, c 33, c 34⟩

def Known (c : ℕ → ℝ) (q : Norms) (N : Net2) := NetIn N (con 0 43) (c 34) (c 35) (c 36) (c 37) (c 38) (c 39) (c 40) (c 41) (c 42) ∧ Errs N.l (priors c) q

def cost (c : ℕ → ℝ) (q : Norms) (σ : ℝ) := ∑ i ∈ range 14, c (44 + i) * q.get i + c 58 * (σ - 1 + q.main) - c 34 / 10 ^ 12

variable [F : Checked] (n : Fin 3)

theorem base_pos (j) (h : j < 4 := by omega) : 0 < base n j := (F.1.2.2.2.1 n n.2).1 j h

def units : AddChar (Fin 4 → ℤ) ℝ :=
  ⟨fun d => 1 / ∏ j : Fin 4, base n j ^ d j, by simp, by simp [fun j : Fin 4 => zpow_add₀ (base_pos n j).ne', prod_mul_distrib, mul_comm]⟩

theorem units_eq (d) : units n (digits d) = unit n d := by simp only [units, unit, digits, prod_range, AddChar.coe_mk, zpow_natCast]

def scaled := (raw ℝ n).scale (units n) dim
def xw (w : ℕ) (a : XX n) := WX n w (enc a)
def kw (w : ℕ) (k : KK n) := WK n w (enc k)

theorem units_dim {w} (h : w < 26) : units n (dim w) = wu n w := by simp [dim, h, units_eq, wu]
theorem scaled_x {w} (h : w < 21) : (scaled n).x w = xw n w := by ext; /-> x✝ : XX n  ⊢ (scaled n).x w x✝ = xw n w x✝ -/ simp [scaled, units_dim n (h.trans (by simp)), raw_x, xR, h, xw, WX, big_eq]

abbrev root {X} (f : X → ℝ) (x) := √(f x)

theorem roots : (∀ a : XX n, 0 ≤ WX n 11 (enc a) ∧ 0 ≤ WX n 7 (enc a) ∧ 0 ≤ WX n 8 (enc a) ∧ 0 ≤ WX n 10 (enc a)) ∧ 0 ≤ WX n 12 0 ∧ ∀ w k, 0 ≤ WK n w k := by
  obtain ⟨-, c, x, -, l, -⟩ := F.1.2.2.2.1 n n.2
  --> l : 1 ≤ con (↑n) 24 ^ 2 * WX (↑n) 12 0
  have k {a b c : ℝ} (h : a ≤ b ^ 2 * c) (e : 0 < a := by positivity) : 0 ≤ c := (pos_of_mul_pos_right (e.trans_le h) (sq_nonneg _)).le
  refine ⟨fun a => ?_, k l, fun w _ => mul_nonneg (wu_pos n w).le (by simp)⟩
  --> a : XX n
  --> ⊢ 0 ≤ WX (↑n) 11 (enc a) ∧ 0 ≤ WX (↑n) 7 (enc a) ∧ 0 ≤ WX (↑n) 8 (enc a) ∧ 0 ≤ WX (↑n) 10 (enc a)
  obtain ⟨x, y, -⟩ := x _ (enc_lt a); have := (c _ (enc_lt a)).1
  --> x : |WX (↑n) 5 (enc a)| ≤ 1 ∧ |1 / WX (↑n) 5 (enc a)| ≤ WX (↑n) 11 (enc a) ∧ |1 / WX (↑n) 5 (enc a)| ≤ con (↑n) 22 ^ 2 * WX (↑n) 7 (enc a) ∧ |1 / WX (↑n) 5 (enc a)| ≤ con (↑n) 11 ^ 2
  --> y : 1 ≤ con (↑n) 23 ^ 2 * WX (↑n) 8 (enc a) ∧ 1 ≤ WX (↑n) 8 (enc a) * WX (↑n) 10 (enc a) ∧ 1 ≤ con (↑n) 8 ^ 2 * WX (↑n) 10 (enc a)
  --> this : WX (↑n) 5 (enc a) ≠ 0
  exact ⟨(abs_nonneg _).trans x.2.1, k x.2.2.1, k y.1, k y.2.2⟩

def cert : Cert (KK n) (XX n) :=
  ⟨⟨lin (EE n), xw n 5, { toD1 := by rw [lin_eq]; infer_instance, ct := by ext a; simp [lin, (sym_EE n).lr _ a] },
      fun a => ((F.1.2.2.2.1 n n.2).2.1 _ (enc_lt a)).1⟩,
    xw n 6, xw n 20, root (xw n 11), root (xw n 7), root (xw n 8), root (xw n 10), √(WX n 12 0), root (kw n 22), root (kw n 23), root (kw n 24), root (kw n 25),
    fun k => if enc (clK n k) = 0 then 100 else 1,
    fun i => (scaled n).x (13 + i), fun i => (scaled n).x (16 + i), fun y => ⟨ti n (enc y.1) (enc y.2), Nat.mod_lt _ three_pos⟩,
    fun y => ti n (enc y.1) (enc y.2) = 0 ∧ counts n 2 (slot n (enc y.1) (enc y.2)) = 1⟩

theorem le_kw {j} (h : 2 - min j 1 ≤ Kz n 22 0 j) : 1 ≤ WK n 22 j ∧ (j = 0 → 2 ≤ WK n 22 j) := by simp [WK, wu, wdim, unit]; /-> ⊢ 1 ≤ Kz (↑n) 22 0 j ∧ (j = 0 → 2 ≤ Kz (↑n) 22 0 j) -/ omega

theorem gives : (scaled n).Gives (cert n) (kw n) := by
  have h (a : XX n) := ((F.1.2.2.2.1 n n.2).2.1 _ (enc_lt a)).2
  have b0 := base_pos n 0; have b1 := base_pos n 1; have b2 := (base_pos n 2).ne'; have b3 := (base_pos n 3).ne'
  --> b0 : 0 < base (↑n) 0;  b1 : 0 < base (↑n) 1;  b2 : base (↑n) 2 ≠ 0;  b3 : base (↑n) 3 ≠ 0
  simp [base] at b0 b1 b2 b3
  --> b0 : 0 < c4 ↑n;  b1 : 0 < big (↑n) 3 0 7;  b2 : ¬big (↑n) 4 0 7 = 0 ∧ ¬c4 ↑n = 0
  --> b3 : ¬big (↑n) 9 0 7 = 0
  refine ⟨congr(lin ($(units_dim n (w := 19) (by simp)) • (raw ℝ n).E)).symm, congr($(units_dim n (w := 20) (by simp)) • site n), fun w => ?_, ?_,
    by simp [cert, scaled_x, funext_iff, xw, root, roots], by simp [cert], by simp [cert, funext_iff, kw, root, roots]⟩
  --> w : ℕ
  --> ⊢ (scaled n).y w = fun y => if w < 21 then (scaled n).x w y.1 else if w < 26 then kw n w y.2 else ↑((w - 25) / 2 ^ ↑((cert n).ti y) % 2)
  · ext; rcases lt_or_ge w 26 with k | k
    --> x✝ : XX n × KK n;  k : w < 26
    --> ⊢ (scaled n).y w x✝ = if w < 21 then (scaled n).x w x✝.1 else if w < 26 then kw n w x✝.2 else ↑((w - 25) / 2 ^ ↑((cert n).ti x✝) % 2)
    · by_cases e : w < 21 <;> simp [scaled, raw_x, raw_y, xR, Kz, units_dim, kw, WK, k, e]
    --> x✝ : XX n × KK n;  k : 26 ≤ w
    --> ⊢ (scaled n).y w x✝ = if w < 21 then (scaled n).x w x✝.1 else if w < 26 then kw n w x✝.2 else ↑((w - 25) / 2 ^ ↑((cert n).ti x✝) % 2)
    · simp [scaled, raw_y, xR, Kz, dim, units_eq, unit, cert, k.not_gt, show ¬w < 21 by omega]
  --> ⊢ (scaled n).x 1 = -1 • 1 ∧ (scaled n).x 2 = 2 • 1 ∧ (scaled n).x 3 = 1 ∧ (scaled n).x 4 = 1 ∧ (scaled n).x 9 = 1 ∧ (scaled n).x 12 = (cert n).la ^ 2 • 1
  · rw [show (cert n).la ^ 2 = _ from Real.sq_sqrt (roots n).2.1]
    --> ⊢ (scaled n).x 1 = -1 • 1 ∧ (scaled n).x 2 = 2 • 1 ∧ (scaled n).x 3 = 1 ∧ (scaled n).x 4 = 1 ∧ (scaled n).x 9 = 1 ∧ (scaled n).x 12 = WX (↑n) 12 0 • 1
    simp [funext_iff, scaled_x, xw, WX, h, wu, wdim, unit, prod_range_succ, base, b1.le, b1.ne', mul_div_cancel₀, b0.ne', b2, b3]

abbrev got (i : Fin 3 × Fin 26) := (cert i.1).norms.get i.2

theorem sum_got (m) (h : m < 32) : ∑ i, (if pid i.1 i.2 = m then lamb i.1 i.2 * got i else 0) = big 3 0 m 64 := by
  rw [← sound ⟨m, h⟩, folded, Fintype.sum_prod_type]
  --> ⊢ (∑ x, ∑ y, if pid ↑(x, y).1 ↑(x, y).2 = m then lamb ↑(x, y).1 ↑(x, y).2 * got (x, y) else 0) = ∑ n, ∑ q, if pid ↑n ↑q = ↑⟨m, h⟩ then bigR ℝ (↑n) 0 (↑q) 64 * (raw ℝ n).qty (slots ℝ n) (fun x1 x2 => ↑(counts (↑n) x1 (enc x2))) ↑q else 0
  congr! 3 with n _ q
  --> n : Fin 3;  a✝² : n ∈ univ;  q : Fin 26;  a✝¹ : q ∈ univ;  a✝ : pid ↑n ↑q = ↑⟨m, h⟩
  --> ⊢ lamb ↑(n, q).1 ↑(n, q).2 * got (n, q) = …
  have e := (gives n).qty q.2 fun v => (slots_mul n v).trans <| by congr 1; ext; simp [cert, counts]; /-> v : ℕ;  x✝ : XK n  ⊢ (if ti (↑n) (enc x✝.1) (enc x✝.2) = 0 then if v = if slot (↑n) (enc x✝.1) (enc x✝.2) % blocks (↑n) 0 < 4 then 1 else 2 then 0 else 2 else 0) = if ⟨ti (↑n) (enc x✝.1) (enc x✝.2), ⋯⟩ = 0 ∧ ¬v = if ti (↑n) (enc x✝.1) (enc x✝.2) = 0 ∧ slot (↑n) (enc x✝.1) (enc x✝.2) % blocks (↑n) 0 < 4 then 1 else 2 then 2 else 0 -/ grind
  --> e : (scaled n).qty (slots ℝ n) (fun v s => ↑(counts (↑n) v (enc s))) ↑q = 4 * (cert n).norms.get ↑q
  rw [scaled, Raw.scale_qty _ _ _ _ (homogeneous q q.2), units_eq] at e
  --> e : unit (↑n) (qdim ↑q) * (raw ℝ n).qty (slots ℝ n) … ↑q = 4 * (cert n).norms.get ↑q
  have := unit_pos n (qdim q)
  --> this : 0 < unit (↑n) (qdim ↑q)
  simp only [lamb, got, big_eq]; field_simp; /-> ⊢ 4 * big (↑n) 0 (↑q) 64 * (cert n).norms.get ↑q = big (↑n) 0 (↑q) 64 * unit (↑n) (qdim ↑q) * … -/ linear_combination -big n 0 q 64 * e

theorem weight (q) (h : 14 ≤ q ∧ q < 25) : 0 < lamb n q ∧ |big 3 0 (pid n q) 64| < lamb n q * prior n q :=
  ((F.1.2.2.2.2.2.1.2 n n.2).2.2.2 q h.2).resolve_left h.1.not_gt

theorem pid_spec (n q : ℕ) : (q < 14 ∨ 24 < q → pid n q = 0) ∧ (q = 23 ∨ q = 24 → pid n q = n * 2 + q - 22) ∧
    (14 ≤ q ∧ q < 23 → 7 ≤ pid n q ∧ pid n q < 32 ∧ (pid n q % 2 = 0 ↔ q = 17)) := by unfold pid; split_ifs <;> omega

theorem prior_pos (q) (h : 14 ≤ q ∧ q < 25 := by omega) : 0 < prior n q :=
  pos_of_mul_pos_right ((abs_nonneg _).trans_lt (weight n q h).2) (weight n q h).1.le

def Signs := ∀ n, 0 ≤ (cert n).norms.μ

theorem shares {q} (hq : 14 ≤ q ∧ q < 23) (H : q = 17 → Signs) : (cert n).norms.get q ≤ prior n q := by
  have := (pid_spec n q).2.2 hq
  --> this : 7 ≤ pid (↑n) q ∧ pid (↑n) q < 32 ∧ (pid (↑n) q % 2 = 0 ↔ q = 17)
  obtain ⟨w0, w⟩ := weight n q (by omega)
  --> w0 : 0 < lamb (↑n) q;  w : |big 3 0 (pid (↑n) q) 64| < lamb (↑n) q * prior (↑n) q
  grw [← sum_got _ this.2.1, ← le_abs_self, ← single_le_sum (fun i _ => ?_) (mem_univ (n, ⟨q, by omega⟩))] at w
  --> w : (if pid ↑(n, ⟨q, ⋯⟩).1 ↑(n, ⟨q, ⋯⟩).2 = pid (↑n) q then lamb ↑(n, ⟨q, ⋯⟩).1 ↑(n, ⟨q, ⋯⟩).2 * got (n, ⟨q, ⋯⟩) else 0) < lamb (↑n) q * prior (↑n) q
  · exact le_of_lt (by simpa [w0] using w)
  --> w : (∑ i, if pid ↑i.1 ↑i.2 = pid (↑n) q then lamb ↑i.1 ↑i.2 * got i else 0) < lamb (↑n) q * prior (↑n) q
  --> i : Fin 3 × Fin 26;  x✝ : i ∈ univ
  --> ⊢ 0 ≤ if pid ↑i.1 ↑i.2 = pid (↑n) q then lamb ↑i.1 ↑i.2 * got i else 0
  have := pid_spec i.1 i.2
  --> this : (↑i.2 < 14 ∨ 24 < ↑i.2 → pid ↑i.1 ↑i.2 = 0) ∧ (↑i.2 = 23 ∨ ↑i.2 = 24 → pid ↑i.1 ↑i.2 = ↑i.1 * 2 + ↑i.2 - 22) ∧ (14 ≤ ↑i.2 ∧ ↑i.2 < 23 → 7 ≤ pid ↑i.1 ↑i.2 ∧ pid ↑i.1 ↑i.2 < 32 ∧ (pid ↑i.1 ↑i.2 % 2 = 0 ↔ ↑i.2 = 17))
  split; swap; /-> h✝ : ¬pid ↑i.1 ↑i.2 = pid (↑n) q  ⊢ 0 ≤ 0 -/ rfl
  --> h✝ : pid ↑i.1 ↑i.2 = pid (↑n) q  ⊢ 0 ≤ lamb ↑i.1 ↑i.2 * got i
  refine mul_nonneg (weight _ _ (by omega)).1.le ?_
  --> ⊢ 0 ≤ got i
  rw [got, Norms.get]; split; /-> h✝ : ↑i.2 < 23 ∧ ↑i.2 ≠ 17  ⊢ (long) -/ exact sq_nonneg _
  --> h✝ : ¬(↑i.2 < 23 ∧ ↑i.2 ≠ 17)  ⊢ (long)
  simp [show i.2.1 = 17 by omega, H (by omega) i.1]

variable (ok : ∀ n < 3, (priors (con n)).Ok)
include ok

omit ok in
theorem pointwise : let B := priors (con n); (cert n).Point B.A2 B.κQ B.u B.row B.Z B.T B.k1 B.k2 B.ν B.ε1 B.ε2 := by
  obtain ⟨-, -, x, k, l, e0, e1, e2, -⟩ := F.1.2.2.2.1 n n.2
  --> k : ∀ k < nK ↑n, 1 ≤ WK (↑n) 23 k * WK (↑n) 24 k ∧ 2 - min k 1 ≤ Kz (↑n) 22 0 k
  --> l : 1 ≤ con (↑n) 24 ^ 2 * WX (↑n) 12 0;  e0 : ∑ a ∈ range (chi ↑n), |WX (↑n) 5 a| ≤ 4
  --> e1 : ∑ a ∈ range (chi ↑n), (WX (↑n) 5 a * (1 / WX (↑n) 5 a - WX (↑n) 6 a)) ^ 2 ≤ con (↑n) 12 ^ 2
  --> e2 : ∑ a ∈ range (chi ↑n), (WX (↑n) 5 a * (1 / WX (↑n) 5 a - WX (↑n) 6 a) * WX (↑n) 5 a) ^ 2 ≤ con (↑n) 13 ^ 2
  replace x (a : XX n) := x _ (enc_lt a)
  simp only [one_div, sumX] at x e0 e1 e2
  --> e0 : ∑ a, |WX (↑n) 5 (enc a)| ≤ 4
  --> e1 : ∑ a, (WX (↑n) 5 (enc a) * ((WX (↑n) 5 (enc a))⁻¹ - WX (↑n) 6 (enc a))) ^ 2 ≤ con (↑n) 12 ^ 2
  --> e2 : ∑ a, (WX (↑n) 5 (enc a) * ((WX (↑n) 5 (enc a))⁻¹ - WX (↑n) 6 (enc a)) * WX (↑n) 5 (enc a)) ^ 2 ≤ con (↑n) 13 ^ 2
  constructor <;> simp only [cert, priors, scaled_x, Nat.reduceAdd, Nat.reduceLT, xw, kw, root, Real.sq_sqrt, roots]
  --> ⊢ ∀ (x : XX n), |WX (↑n) 5 (enc x)| ≤ 1 ∧ |(WX (↑n) 5 (enc x))⁻¹| ≤ WX (↑n) 11 (enc x) ∧ |(WX (↑n) 5 (enc x))⁻¹| ≤ con (↑n) 22 ^ 2 * WX (↑n) 7 (enc x) ∧ |(WX (↑n) 5 (enc x))⁻¹| ≤ con (↑n) 11 ^ 2
  exacts [(x · |>.1), (x · |>.2.1), (x · |>.2.2.1), (x · |>.2.2.2.1), fun a => (x a).2.2.2.2.imp_right fun h k e =>
    have e : ti .. = 2 := congr($e.1); have h := h _ (enc_lt k); ⟨if_neg (gK_eq n k ▸ by omega), h.1.neg_resolve_left e⟩,
    fun j => (k _ (enc_lt j)).imp_right (le_kw n · |>.1), l, e0, e1, e2]

theorem below : (cert n).norms.Below (priors (con n)) := by
  have μ : Signs := fun n => by
    --> ⊢ 0 ≤ (cert n).norms.μ
    have s := @shares _ n
    --> s : ∀ {q : ℕ}, 14 ≤ q ∧ q < 23 → (q = 17 → Signs) → (cert n).norms.get q ≤ prior (↑n) q
    have c := (pointwise n).ok (ok n n.2) (le_of_abs_le (by simpa [Norms.get, prior] using @s 20)) (le_of_abs_le (by simpa [Norms.get, prior] using @s 21))
    --> c : (cert n).Cols (priors (con ↑n)).u (priors (con ↑n)).row (priors (con ↑n)).Z (priors (con ↑n)).T (priors (con ↑n)).k1 (priors (con ↑n)).k2 (priors (con ↑n)).ν (priors (con ↑n)).ε1 (priors (con ↑n)).ε2
    exact nonneg_of_mul_nonneg_right ((sq_nonneg _).trans (c.dx _)) (pow_pos c.la.1 2)
  have h (q) (h : 14 ≤ q ∧ q < 23 := by omega) := shares n h fun _ => μ
  --> h : ∀ (q : ℕ), autoParam (14 ≤ q ∧ q < 23) below._auto_1_4 → (cert n).norms.get q ≤ prior (↑n) q
  have x (q) (h : q = 23 ∨ q = 24 := by omega) : |(cert n).norms.get q| ≤ prior n q := by
    obtain ⟨w0, w⟩ := weight n q (by omega); have := (pid_spec n q).2.1 h
    --> w0 : 0 < lamb (↑n) q;  w : |big 3 0 (pid (↑n) q) 64| < lamb (↑n) q * prior (↑n) q
    --> this : pid (↑n) q = ↑n * 2 + q - 22
    rw [← sum_got _ (by omega), Fintype.sum_eq_single (n, ⟨q, by omega⟩) fun i k => if_neg ?_] at w
    --> w : |if pid ↑(n, ⟨q, ⋯⟩).1 ↑(n, ⟨q, ⋯⟩).2 = pid (↑n) q then lamb ↑(n, ⟨q, ⋯⟩).1 ↑(n, ⟨q, ⋯⟩).2 * got (n, ⟨q, ⋯⟩) else 0| < lamb (↑n) q * prior (↑n) q
    · exact le_of_lt (by simpa [abs_of_pos w0, w0] using w)
    --> w : |∑ i, if pid ↑i.1 ↑i.2 = pid (↑n) q then lamb ↑i.1 ↑i.2 * got i else 0| < lamb (↑n) q * prior (↑n) q
    --> i : Fin 3 × Fin 26;  k : i ≠ (n, ⟨q, ⋯⟩)  ⊢ ¬pid ↑i.1 ↑i.2 = pid (↑n) q
    · have := pid_spec i.1 i.2; simp only [ne_eq, Prod.ext_iff, Fin.ext_iff] at k; /-> this : (↑i.2 < 14 ∨ 24 < ↑i.2 → pid ↑i.1 ↑i.2 = 0) ∧ (↑i.2 = 23 ∨ ↑i.2 = 24 → pid ↑i.1 ↑i.2 = ↑i.1 * 2 + ↑i.2 - 22) ∧ (14 ≤ ↑i.2 ∧ ↑i.2 < 23 → 7 ≤ pid ↑i.1 ↑i.2 ∧ pid ↑i.1 ↑i.2 < 32 ∧ (pid ↑i.1 ↑i.2 % 2 = 0 ↔ ↑i.2 = 17));  k : ¬(↑i.1 = ↑n ∧ ↑i.2 = q) -/ omega
  obtain ⟨_, _, _⟩ := (F.1.2.2.2.2.2.1.2 n n.2).1
  --> left✝¹ : 0 ≤ con (↑n) 15;  left✝ : 0 ≤ con (↑n) 16;  right✝ : 0 ≤ con (↑n) 17
  obtain ⟨-, -, -, -, -, -, -, -, -, -, -, -, -, -, l : 0 < con n 22, -⟩ := (ok n n.2).1
  --> l : 0 < con (↑n) 22
  have := h 14; have := h 15; have := h 16; have := h 17; have := h 18; have := h 19; have := h 20; have := h 21; have := h 22; have := x 23; have := x 24
  --> this✝⁹ : (cert n).norms.get 14 ≤ prior (↑n) 14;  this✝⁸ : (cert n).norms.get 15 ≤ prior (↑n) 15
  --> this✝⁷ : (cert n).norms.get 16 ≤ prior (↑n) 16;  this✝⁶ : (cert n).norms.get 17 ≤ prior (↑n) 17
  --> this✝⁵ : (cert n).norms.get 18 ≤ prior (↑n) 18;  this✝⁴ : (cert n).norms.get 19 ≤ prior (↑n) 19
  --> this✝³ : (cert n).norms.get 20 ≤ prior (↑n) 20;  this✝² : (cert n).norms.get 21 ≤ prior (↑n) 21
  --> this✝¹ : (cert n).norms.get 22 ≤ prior (↑n) 22;  this✝ : |(cert n).norms.get 23| ≤ prior (↑n) 23
  --> this : |(cert n).norms.get 24| ≤ prior (↑n) 24
  clear h x μ ok; simp [Norms.get, prior] at *
  --> this✝⁹ : (cert n).norms.r0 ^ 2 ≤ con (↑n) 15 ^ 2;  this✝⁸ : (cert n).norms.r1 ^ 2 ≤ con (↑n) 16 ^ 2
  --> this✝⁷ : (cert n).norms.d ^ 2 ≤ con (↑n) 17 ^ 2;  this✝⁶ : (cert n).norms.μ ≤ con (↑n) 18 ^ 2
  --> this✝⁵ : (cert n).norms.y ^ 2 ≤ (con (↑n) 19 ^ 2 / con (↑n) 22) ^ 2
  --> this✝⁴ : (cert n).norms.c ^ 2 ≤ con (↑n) 20;  this✝³ : |(cert n).norms.n0| ≤ 1
  --> this✝² : |(cert n).norms.n1| ≤ 1;  this✝¹ : |(cert n).norms.n2| ≤ 1
  --> this✝ : |(cert n).norms.x0| ≤ con (↑n) 21;  this : |(cert n).norms.x1| ≤ con (↑n) 21
  constructor <;> try simp only [priors]
  case' y => rw [← le_div_iff₀' l]
  --> ⊢ (cert n).norms.y ≤ con (↑n) 19 ^ 2 / con (↑n) 22
  all_goals first | with_reducible assumption | with_reducible exact le_of_abs_le ‹_› | (refine le_of_sq_le_sq ?_ (by positivity); with_reducible assumption)

theorem bounds : (cert n).Bounds (priors (con n)) (0, 0, 0) := by
  have z := (F.1.2.2.2.1 n n.2).2.2.2.2.2.2.2.2.1
  --> z : √(1 - 2 * (WX (↑n) 5 0 * (wu (↑n) 19 * sv (Es (↑n) 0 0 0))) ^ 2 + (1 + con (↑n) 15) ^ 2) + 1 / 1000 ≤ con (↑n) 9
  obtain ⟨a, a2, a3⟩ := (blockFacts n).2.2.2.2.1
  --> a : 0 ≤ con (↑n) 0;  a2 : 0 ≤ con (↑n) 1;  a3 : 0 ≤ con (↑n) 2
  have one : ∑ a, xw n 5 a ^ 4 = 1 := by
    have b := base_pos n 0
    --> b : 0 < base (↑n) 0
    have e : c4 n ^ 4 = ∑ a : XX n, big n 5 (enc a) 7 ^ 4 := by rw [c4, pow_mul _ 2 2, Real.sq_sqrt, Real.sq_sqrt, sumX] <;> positivity
    simp [base] at b; /-> b : 0 < c4 ↑n -/ simp [xw, WX, mul_pow, ← mul_sum, ← e, wu, wdim, unit, prod_range_succ, base, b.ne']
  obtain ⟨κ, ⟨-, -, e⟩, -, -, -, -, a1, -⟩ := (ok n n.2).1
  --> κ : 0 < con (↑n) 4 ∧ con (↑n) 4 ≤ con (↑n) 10 ∧ con (↑n) 10 ≤ 1;  e : 0 ≤ con (↑n) 3
  --> a1 : 0 ≤ con (↑n) 25
  have x (a : XX n) (k : KK n) := (((F.1.2.2.2.1 n n.2).2.2.1 _ (enc_lt a)).2.2.2.2.2 _ (enc_lt k)).2
  --> x : ∀ (a : XX n) (k : KK n), (if enc a = 0 then 2 else 0) < gK (↑n) (enc k) ∨ ti (↑n) (enc a) (enc k) = 0 ∧ counts (↑n) 2 (slot (↑n) (enc a) (enc k)) = 1
  have zk := (gradeK n).zero
  --> zk : ∀ (x : Bond (↑n / 2) × Bond (min (↑n) 1)), clK n x = 0 ↔ x = (0, 0)
  simp only [gK_eq, Fin.ext_iff, Fin.val_zero, enc_fin, priors] at x zk κ
  --> x : ∀ (a : XX n) (k : KK n), (if ↑a = 0 then 2 else 0) < ↑(clK n k) ∨ ti (↑n) (↑a) (enc k) = 0 ∧ counts (↑n) 2 (slot (↑n) (↑a) (enc k)) = 1
  --> zk : ∀ (x : Bond (↑n / 2) × Bond (min (↑n) 1)), ↑(clK n x) = 0 ↔ x = (0, 0)
  refine ⟨(tab n).site (under n 0 ?_ ?_ ?_) (under n 3 ?_ ?_ ?_) a a3, ?a, ⟨_, (level1 n).bd.cold (c := Prod.map (fun x : XX n => (⟨min x 1, by omega⟩ : C5)) (clK n)) (z := (min · 1) ∘ enc) (w := heat n ∘ enc)
    (gauge n) rfl ?g ?b ?w e (under n 4 ?_ ?_ ?_) (under n 5 ?_ ?_ ?_) (under n 6 ?_ ?_ ?_) ?c, ?d⟩, (tab n).flat (s := fun u => (2 - min (enc u) 1 : ℕ)) ?f (under n 2 ?_ ?_ ?_) a1,
    ⟨by simp +contextual [cert], fun a => by simpa [cert, (zk _).2] using! x a (0, 0), ?k, card_size (KK n) ▸ (sizes n).2⟩, pointwise n, one, ok n n.2, below n ok⟩
  case w => intro; dsimp [heat, priors]; /-> a✝ : Fin 5 × C5  ⊢ (0 < if enc a✝ % 5 = 0 ∨ enc a✝ < 3 then con (↑n) 10 else con (↑n) 4) ∧ (if enc a✝ % 5 = 0 ∨ enc a✝ < 3 then con (↑n) 10 else con (↑n) 4) ≤ con (↑n) 10 -/ split <;> simp [κ, κ.1.trans_le κ.2.1]
  case k => simpa [cert, root, roots, kw, enc_prod, enc_fin] using (le_kw n ((F.1.2.2.2.1 n n.2).2.2.2.1 _ (enc_lt (X := KK n) (0, 0))).2).2
  case f => intro u; simp only [lift2, Prod.ext_iff (x := u), ← zk]; congr 1; norm_cast; simp [enc_prod, enc_fin, -Fin.val_eq_zero_iff]; /-> u : KK n × KK n  ⊢ 2 - min (↑(clK n u.1) * 5 + ↑(clK n u.2)) 1 = if clK n u.1 = 0 ∧ clK n u.2 = 0 then 2 else 1 -/ split <;> omega
  case d =>
    --> ⊢ ∀ (j : XX n × KK n), ((heat ↑n ∘ enc) ∘ Prod.map (fun x => ⟨min (↑x) 1, ⋯⟩) (clK n)) j ^ 2 ≤ (if (cert n).hot j = true then (priors (con ↑n)).κh else (priors (con ↑n)).κ) ^ 2
    intro j; have := x j.1 j.2; have := pow_le_pow_left₀ κ.1.le κ.2.1 2
    --> j : XX n × KK n
    --> this✝ : (if ↑j.1 = 0 then 2 else 0) < ↑(clK n j.2) ∨ ti (↑n) (↑j.1) (enc j.2) = 0 ∧ counts (↑n) 2 (slot (↑n) (↑j.1) (enc j.2)) = 1
    --> this : con (↑n) 4 ^ 2 ≤ con (↑n) 10 ^ 2
    simp only [heat, Function.comp, enc_prod (X := C5), cert, priors, enc_fin, size_fin, Prod.map]; clear zk z one; /-> ⊢ (if (min (↑j.1) 1 * 5 + ↑(clK n j.2)) % 5 = 0 ∨ min (↑j.1) 1 * 5 + ↑(clK n j.2) < 3 then con (↑n) 10 else con (↑n) 4) ^ 2 ≤ (if decide (ti (↑n) (↑j.1) (enc j.2) = 0 ∧ counts (↑n) 2 (slot (↑n) (↑j.1) (enc j.2)) = 1) = true then con (↑n) 10 else con (↑n) 4) ^ 2 -/ grind only [min_def]
  case a =>
    --> ⊢ Dom (turn (KK n) (XX n)) (φ (dk (KK n) (XX n) (cert n).kq) * dk (KK n) (XX n × KK n) (cert n).kr) (priors (con ↑n)).A2
    rw [show (cert n).kq = (fun l => √(wu n 25 * mag (kz n 25 (enc l)))) ∘ clK n by ext; /-> x✝ : KK n  ⊢ (cert n).kq x✝ = ((fun l => √(wu (↑n) 25 * ↑(mag (kz (↑n) 25 (enc l))))) ∘ clK n) x✝ -/ simp [cert, root, kw, WK, Kz, gK_eq]]
    --> ⊢ Dom (turn (KK n) (XX n)) (φ (dk (KK n) (XX n) ((fun l => √(wu (↑n) 25 * ↑(mag (kz (↑n) 25 (enc l))))) ∘ clK n)) * dk (KK n) (XX n × KK n) (cert n).kr) (priors (con ↑n)).A2
    refine (tab n).tilt (v := fun l => if enc l = 0 then 100 else 1) (under n 1 ?_ ?_ ?_) a2 <;> simp [NG, Nr, ten, N4, limit, enc_div, enc_mod, priors]
    --> ⊢ ∀ (a b a_1 b_1 : C5), NN (↑n) 10 (enc a * 5 + enc b) (enc a_1 * 5 + enc b_1) = NN (↑n) 10 (enc (a, b)) (enc (a_1, b_1))
    exacts [by simp [enc_prod], fun _ _ => by split <;> ring]
  case b => intro j; simp only [Prod.ext_iff (x := j), ← zk, Fin.ext_iff, Fin.val_zero, Function.comp, enc_prod, enc_fin, size_fin, Prod.map]; /-> j : XX n × KK n  ⊢ min (min (↑j.1) 1 * 5 + ↑(clK n j.2)) 1 = if ↑j.1 = 0 ∧ ↑(clK n j.2) = 0 then 0 else 1 -/ split <;> omega
  case g => intro y x h k; have := (WW_ne n h).2; simp only [heat, Function.comp, enc_prod, enc_fin, size_fin, Prod.map, Fin.ext_iff, Fin.val_zero] at this ⊢; /-> y : XW n;  x : XX n;  h : WW n y x ≠ 0;  k : KK n;  this : ↑(clX n y) = 0 ↔ ↑x = 0  ⊢ min (↑(clX n y) * 5 + ↑(clK n k)) 1 = min (min (↑x) 1 * 5 + ↑(clK n k)) 1 ∧ (if (↑(clX n y) * 5 + ↑(clK n k)) % 5 = 0 ∨ ↑(clX n y) * 5 + ↑(clK n k) < 3 then con (↑n) 10 else con (↑n) 4) = if (min (↑x) 1 * 5 + ↑(clK n k)) % 5 = 0 ∨ min (↑x) 1 * 5 + ↑(clK n k) < 3 then con (↑n) 10 else con (↑n) 4 -/ exact ⟨by omega, if_congr (by omega) rfl rfl⟩
  case c =>
    --> ⊢ ‖proj (KK n) (0, 0, 0) - (cert n).F * (cert n).Fᴴ‖ + 1 / 1000 ≤ (priors (con ↑n)).ζ
    grw [(cert n).zeta (E := EE n) rfl one (below n ok).r0]
    --> ⊢ √(1 - 2 * ((cert n).w 0 * EE n (0, 0) 0 0) ^ 2 + (1 + (priors (con ↑n)).r0) ^ 2) + 1 / 1000 ≤ (priors (con ↑n)).ζ
    obtain ⟨k, e⟩ := exists_enc (X := KK n) (bar_ok (0, 0)).1
    --> k : KK n;  e : enc k = bar (↑n) (enc (0, 0))
    obtain rfl := ((gradeK n).zero k).1 (by rw [← ((gradeK n).zero _).2 rfl, ← enc_inj, ← gK_eq, ← gK_eq, e, (bar_ok _).2.2])
    --> e : enc (0, 0) = bar (↑n) (enc (0, 0))
    simp [enc_prod, enc_fin] at e
    --> e : 0 = bar (↑n) 0
    simpa [cert, priors, xw, EE, raw_E, had, enc_prod, enc_fin, ← e, sgn, show svR ℝ = sv from rfl] using z
  --> ⊢ 0 < 7 ∧ (if 0 < 3 then 25 else 125) = Code.size (C5 × C5) ∧ (if 0 = 3 then 5 else 25) = Code.size (C5 × C5)
  all_goals simp [NG, ten, N4, Nr, m1, three, limit, priors, enc_div, enc_mod, ↓← div_eq_mul_inv, -Prod.forall] <;> simp [enc_prod]

def plane := (cert n).net rfl (sym_site n (wu n 20)) (sym_EE n) (0, 0)

theorem known : Known (con n) (cert n).norms (plane n) := by
  have k := (F.1.2.2.2.1 n n.2).2.2.2.2.2.2.2.2.2.1; rw [rv_eq] at k
  exact (bounds n ok).net rfl _ _ (fun v p => con n (37 + Prog.tw v p)) (gaps n) (mom_le n) (edgeFacts n).2.2.2.2.2.1 (tails n) k

theorem result : ∃ (C : Net3) (N σ : _) (q : Fin 3 → _), C.Z = Zw uW ∧ SpaceIn C N σ (con 0 43) ∧ Known (con 0) (q 0) (N 0) ∧ Known (con 1) (q 1) (N 1) ∧ Known (con 2) (q 2) (N 2) ∧
    cost (con 0) (q 0) (σ 0) + cost (con 1) (q 1) (σ 1) + cost (con 2) (q 2) (σ 2) ≤ 0 := by
  have f (n : Fin 3) := (F.1.2.2.2.1 n n.2).2.2.2.2.2.2.2.2.2.2
  --> f : ∀ (n : Fin 3), |sigma ↑n - 1| ≤ con 0 43 ∧ 0 < sigma ↑n ∧ rU ↑n ≤ 28e-3
  refine ⟨model, plane, (sigma ·), (cert · |>.norms), rfl, ⟨fixIn, (f · |>.1), fun n a b => ?_, fun n => (le_rU n).trans (f n).2.2, (known · ok |>.1.low)⟩, known 0 ok, known 1 ok, known 2 ok, ?_⟩
  --> n : Fin 3;  a b : ℕ
  --> ⊢ model.n (↑n) a b = sigma ↑n ^ (a * b) * (plane n).Z a b ∧ model.nm (↑n) a b = sigma ↑n ^ (a * b) * (plane n).Zm b a
  · have e : scl n • site n = sigma n • Vertex.a := by simp [Vertex.a, smul_smul, sigma, wu, (unit_pos ..).ne']
    simp only [model, net3, moms n, e, Zt_smul, plane, Ctm.net, true_and]; /-> ⊢ sigma ↑n ^ (a * b) * Zt (tp (parity pa) (parity pa)) 1 Vertex.a a b = sigma ↑n ^ (a * b) * Zt 1 (tp (parity pa) (parity pa)) Vertex.a b a -/ rw [Zt_swap Vertex.sw]
  --> ⊢ cost (con 0) ((fun x => (cert x).norms) 0) ((fun x => sigma ↑x) 0) + cost (con 1) ((fun x => (cert x).norms) 1) ((fun x => sigma ↑x) 1) + cost (con 2) ((fun x => (cert x).norms) 2) ((fun x => sigma ↑x) 2) ≤ 0
  refine (Fin.sum_univ_three fun n => cost (con n) (cert n).norms (sigma n)).ge.trans (le_trans ?_ F.1.2.2.2.2.2.1.1)
  --> ⊢ ∑ i, cost (con ↑i) (cert i).norms (sigma ↑i) ≤ uF * big 3 0 0 64 + ∑ n ∈ range 3, con n 58 * (sigma n - 1)
  rw [← sum_got 0 (by simp), Fintype.sum_prod_type, mul_sum, sum_range, ← sum_add_distrib]
  --> ⊢ … ≤ ∑ x, ((uF * ∑ y, if pid ↑(x, y).1 ↑(x, y).2 = 0 then lamb ↑(x, y).1 ↑(x, y).2 * got (x, y) else 0) + con (↑x) 58 * (sigma ↑x - 1))
  gcongr with n
  --> n : Fin 3;  a✝ : n ∈ univ
  --> ⊢ cost (con ↑n) (cert n).norms (sigma ↑n) ≤ (uF * ∑ y, if pid ↑(n, y).1 ↑(n, y).2 = 0 then lamb ↑(n, y).1 ↑(n, y).2 * got (n, y) else 0) + con (↑n) 58 * (sigma ↑n - 1)
  obtain ⟨-, h, k, -⟩ := F.1.2.2.2.2.2.1.2 n n.2
  --> h : ∀ q < 14, con (↑n) (44 + q) ≤ uF * lamb (↑n) q
  --> k : |con (↑n) 58 - uF * lamb (↑n) 25| ≤ 1 / 10000000000000
  replace k := le_of_abs_le ((abs_mul ..).trans_le (mul_le_mul k (bounds n ok).Z.1 (abs_nonneg _) (by positivity)))
  --> k : (con (↑n) 58 - uF * lamb (↑n) 25) * (cert n).norms.main ≤ 1 / 10000000000000 * (10 * (priors (con ↑n)).η)
  replace h := sum_le_sum fun i hi => mul_le_mul_of_nonneg_right (a := (cert n).norms.get i) (h i (mem_range.1 hi))
    (by rw [Norms.get, if_pos (by simp at hi; omega)]; /-> i : ℕ;  hi : i ∈ range 14  ⊢ (long) -/ positivity)
  --> h : ∑ i ∈ range 14, con (↑n) (44 + i) * (cert n).norms.get i ≤ ∑ i ∈ range 14, uF * lamb (↑n) i * (cert n).norms.get i
  simp only [got, priors] at h k ⊢
  --> k : (con (↑n) 58 - uF * lamb (↑n) 25) * (cert n).norms.main ≤ 1 / 10000000000000 * (10 * con (↑n) 34)
  --> ⊢ … ≤ (uF * ∑ x, if pid ↑n ↑x = 0 then lamb ↑n ↑x * (cert n).norms.get ↑x else 0) + con (↑n) 58 * (sigma ↑n - 1)
  grw [cost, h]; simp [Fin.sum_univ_succ, sum_range_succ, pid, show ∀ q : Norms, q.get 25 = q.main from fun _ => pow_one _]; linarith only [k]

end Numerics.Prog
end
end
```
